# Rate-distortion function of a binary Markov source: bounds proved in Lean

## Problem

A source emits bits. The first is uniform, and each later one differs from the one before with probability 1/25, independently. The number is the rate-distortion function at Hamming distortion 1/16: the limit, per source bit, of the least mutual information in bits between a block of the source and a reproduction that is wrong in at most a sixteenth of its places on average.

## Result

The exact value is between 0.083992756611073666 and 0.0839927566220036. The gap is 1.3e-10 of its size. This result is probabilistic: some of the numerical facts use random numbers, and the proof shows that the chance of a false bound passing is at most 10⁻⁹.

## The claim in Lean 4

```lean
import Mathlib

namespace Problem

noncomputable section

abbrev Word (n : ℕ) := Fin (n + 1) → Bool

def source {n : ℕ} (x : Word n) : ℝ :=
  1 / 2 * ∏ i : Fin n, if x i.castSucc = x i.succ then 24 / 25 else 1 / 25

/-- `W x y` is the probability that `x` is reproduced as `y`. -/
def Faithful (n : ℕ) (W : Word n → Word n → ℝ) : Prop :=
  (∀ x, W x ∈ stdSimplex ℝ (Word n)) ∧
    ∑ x, ∑ y, source x * W x y * (hammingDist x y : ℝ) ≤ ((n : ℝ) + 1) / 16

def information (n : ℕ) (W : Word n → Word n → ℝ) : ℝ :=
  ∑ x, ∑ y, source x * W x y * Real.logb 2 (W x y / ∑ x', source x' * W x' y)

def blockRate (n : ℕ) : ℝ := sInf (information n '' {W | Faithful n W})

end

end Problem

noncomputable def value : ℝ :=
  Filter.limsup (fun n : ℕ => Problem.blockRate n / ((n : ℝ) + 1)) Filter.atTop

def Lower (b : ℝ) : Prop := b ≤ value

def Upper (b : ℝ) : Prop := value ≤ b
```

## Numerical facts for the lower bound

The proof assumes some finite numerical facts, as the proposition `Facts`, with their definitions in the namespace `Numerics`. They were checked in ball arithmetic by a generated program, which isn't shown.

Some assertions are random. `Passes d` says that those hold for a draw `d` of independent uniform numbers, whose law is `Chance.law`. Of them, `Facts` says only that they hold with probability above 10⁻⁹.

## Proof for the lower bound

Comments that start with `-->` or `/->` are Lean's own output: what is new in the first goal and its hypotheses before the next tactic, apart from very long entries. In them, … is a subterm that hasn't changed since that goal or hypothesis was last shown.

```lean
/-! Only to elaborate faster: instance search forgets the instances about types that do not occur in this proof. -/
open Lean Meta DiscrTree in
def pruneTrie (p : InstanceEntry → Bool) : Nat → Trie InstanceEntry → Trie InstanceEntry
  | 0, t => t
  | n + 1, .node vs cs => .node (vs.filter p) <| cs.filterMap fun (k, t) =>
    match pruneTrie p n t with | .node a b => bif a.isEmpty && b.isEmpty then none else some (k, .node a b)

-- Left out here: 36 repetitive declarations (ly_sizes, ly_logs, ly_edges, …, y_probe).
theorem Facts.y_eps (h : Facts) : (Numerics.«yeps» ≤ (1099511627776 : ℕ)) :=
  h.2.2.2.2.2.2.2.2.2.2.2.2.2.2.2.2.2.2.2.2.2.2.2.2.2.2.2.2.2.2.2.2.2.2.2.2.1
theorem Facts.rate (h : Facts) : ((0.083992756611073666 : ℝ) ≤ ((((Numerics.«lyBound» + ((Real.log Numerics.«v1z») / (16 : ℝ))) - (Real.log (Numerics.«v1rho» * ((1 : ℝ) + ((Nat.cast Numerics.«yeps» : ℝ) / (Nat.cast ((2 : ℕ) ^ (60 : ℕ)) : ℝ)))))) / (Real.log (2 : ℝ))))) :=
  h.2.2.2.2.2.2.2.2.2.2.2.2.2.2.2.2.2.2.2.2.2.2.2.2.2.2.2.2.2.2.2.2.2.2.2.2.2.1
theorem Passes.ly {d} (h : Passes d) : 0 < Numerics.lyBound ∧ Numerics.lyBound ≤ Numerics.lyTotal d := (h.1.2 0 h.1.1).1.resolve_left (lt_irrefl 0)
theorem Facts.v1_jobs (h : Facts) : (∀ «m» : ℕ, «m» < Numerics.«v1jobs» → ((Numerics.«v1job» «m») = (0 : ℕ))) := …  -- left out, as it's much like another proof
section -- Pair.Mirror


/-! The inner functions of `lyTotal`, copied by src/helper3/mirror.py. -/

namespace Ly
open Numerics
noncomputable def start (j : ℕ) : ℕ := (((((lyLast (lyEnd j) ((lyKey (lyOps - (1 : ℕ))) / ((2 : ℕ) * lyJ))) * (lamN + (1 : ℕ))) + (1 : ℕ)) % (4294967296 : ℕ)))
noncomputable def image (e : ℕ) (u : ℕ) : ℕ := let src : ℕ := ((Ly.start ) (e / (2 : ℕ))); let rd__zero : ℕ := ((0 : ℕ) - (0 : ℕ)); let rd_0 (i_ : ℕ) (d_0 : ℕ) (d_1 : ℕ) (d_2 : ℕ) (d_3 : ℕ) (d_4 : ℕ) (d_5 : ℕ) (d_6 : ℕ) (d_7 : ℕ) (d_8 : ℕ) (d_9 : ℕ) (d_10 : ℕ) (d_11 : ℕ) (d_12 : ℕ) (d_13 : ℕ) (d_14 : ℕ) (d_15 : ℕ) (d_16 : ℕ) (d_17 : ℕ) (d_18 : ℕ) (d_19 : ℕ) (d_20 : ℕ) (d_21 : ℕ) (d_22 : ℕ) (d_23 : ℕ) (d_24 : ℕ) (d_25 : ℕ) (d_26 : ℕ) (d_27 : ℕ) (d_28 : ℕ) (d_29 : ℕ) (d_30 : ℕ) (d_31 : ℕ) (d_32 : ℕ) (d_33 : ℕ) (d_34 : ℕ) (d_35 : ℕ) (d_36 : ℕ) (d_37 : ℕ) (d_38 : ℕ) (d_39 : ℕ) (d_40 : ℕ) (d_41 : ℕ … (29636 more characters)
noncomputable def drop (e : ℕ) (u : ℕ) : ℕ := let x : ℕ := ((Ly.image ) e u); let y : ℕ := (((1152921504606846976 : ℕ) + (lyWide x)) - (lyLog ((16777216 : ℕ) * ((lyTotal.work ) (((Ly.start ) (lyTo e)) + u))))); (if (((17179869184 : ℕ) ≤ x) ∧ (x ≤ (18446744073709551615 : ℕ))) then ((y / (1024 : ℕ)) + (1 : ℕ)) else (0 : ℕ))
noncomputable def tiled (i : ℕ) : ℕ := (((Ly.drop ) (lyEdge (min ((((i / (32 : ℕ)) / lamN) * (32 : ℕ)) + (i % (32 : ℕ))) (((2 : ℕ) * lyJ) - (1 : ℕ)))) ((i / (32 : ℕ)) % lamN)))
noncomputable def D (e : ℕ) (u : ℕ) : ℕ := (((Ly.tiled ) ((lySlot e) + ((32 : ℕ) * u))))
noncomputable def defect (j : ℕ) (u : ℕ) : ℕ := let term (k : ℕ) : ℕ := let x : ℕ := ((Ly.tiled ) ((lyTile k) + ((32 : ℕ) * u))); (if (x = (0 : ℕ)) then (18446744073709551615 : ℕ) else ((lyMul (lyShare k) ((2048 : ℕ) * x)) + (3 : ℕ))); let p : ℕ := (lyPtr j); (∑ k ∈ Finset.range (lyDeg j), (term (p + k)))
noncomputable def fits (s : ℕ) (u : ℕ) : ℕ := let x : ℕ := ((lyTotal.work ) (s + u)); (if (((33554432 : ℕ) ≤ x) ∧ ((x < (1099511627776 : ℕ)) ∧ (((1024 : ℕ) * x) ≤ ((lyHull u) * ((lyTotal.work ) s))))) then (0 : ℕ) else (18446744073709551615 : ℕ))
noncomputable def top (j : ℕ) : ℕ := ((lyTotal.worst (Ly.start ) (Ly.defect ) (Ly.fits ) j) lamN)
noncomputable def scale (e : ℕ) (u : ℕ) : ℕ := ((if ((e < ((2 : ℕ) * lyJ)) ∧ (u < lamN)) then ((4611686018427387904 : ℕ) / (((((Ly.image ) e u) + ((33 : ℕ) * (lyWidth (((e % (2 : ℕ)) * lamN) + u)))) / (8388608 : ℕ)) + (1 : ℕ))) else (0 : ℕ)))
noncomputable def piece (s : ℕ) (p : ℕ) : ℕ := (((lyTerm (lamVal p) ((lyTotal.work ) (s + (lamCol p)))) / (8388608 : ℕ)))
noncomputable def chance (e : ℕ) (u : ℕ) (k : ℕ) : ℕ := ((((Ly.scale ) e u) * ((Ly.piece ) ((Ly.start ) (e / (2 : ℕ))) ((lamPtr (((e % (2 : ℕ)) * lamN) + u)) + k))))
noncomputable def other (x : ℕ) (q : ℕ) (s : ℕ) (p : ℕ) (n : ℕ) (best : ℕ) : ℕ := let k : ℕ := (∑ i ∈ Finset.range n, (if (((lyTotal.below (Ly.piece ) q s p best) (i + (1 : ℕ))) ≤ x) then (1 : ℕ) else (0 : ℕ))); (if ((k < n) ∧ ((k ≠ best) ∧ ((((lyTotal.below (Ly.piece ) q s p best) k) ≤ x) ∧ (x < (((lyTotal.below (Ly.piece ) q s p best) k) + (q * ((Ly.piece ) s (p + k)))))))) then ((lamCol (p + k)) + (1 : ℕ)) else (0 : ℕ))
noncomputable def move (e : ℕ) (u : ℕ) (x : ℕ) : ℕ := let p : ℕ := (lamPtr (((e % (2 : ℕ)) * lamN) + u)); let best : ℕ := (((lyHead (((e % (2 : ℕ)) * lamN) + u)) / (1099511627776 : ℕ)) % (512 : ℕ)); (if ((best < (lyWidth (((e % (2 : ℕ)) * lamN) + u))) ∧ (x < ((Ly.chance ) e u best))) then ((lamCol (p + best)) + (1 : ℕ)) else ((Ly.other ) x ((Ly.scale ) e u) ((Ly.start ) (e / (2 : ℕ))) p (lyWidth (((e % (2 : ℕ)) * lamN) + u)) best))
noncomputable def ratio (e : ℕ) (u : ℕ) (v : ℕ) (mode : ℕ) (x : ℕ) : ℕ := let r : ℕ := (((if (mode < (2 : ℕ)) then ((e % (2 : ℕ)) + (2 : ℕ)) else (e % (2 : ℕ))) * lamN) + u); let k : ℕ := (((lyPick r x) / (1099511627776 : ℕ)) % (512 : ℕ)); (if ((k < (lyWidth (((e % (2 : ℕ)) * lamN) + u))) ∧ ((lamCol ((lamPtr (((e % (2 : ℕ)) * lamN) + u)) + k)) = v)) then (lyOver ((Ly.chance ) e u k) x (lyLo ((lyAt r) + k)) (lyHi ((lyAt r) + k))) else (0 : ℕ))
noncomputable def factor (e : ℕ) (w : ℕ) (w2 : ℕ) (mode : ℕ) (x : ℕ) (g : ℕ) : ℝ := let z : ℕ := (lyCuts w mode); ((((Nat.cast (lyOver g ((x / (8388608 : ℕ)) / (8388608 : ℕ)) ((z % (4294967296 : ℕ)) * ((1 : ℕ) - (e % (2 : ℕ)))) (if ((e % (2 : ℕ)) = (0 : ℕ)) then (z / (4294967296 : ℕ)) else (z % (4294967296 : ℕ)))) : ℝ)) * (Nat.cast ((Ly.ratio ) e (w % (65536 : ℕ)) (w2 % (65536 : ℕ)) mode ((x / (8388608 : ℕ)) % (8388608 : ℕ))) : ℝ)) * (Nat.cast ((Ly.ratio ) e ((w / (65536 : ℕ)) % (65536 : ℕ)) ((w2 / (65536 : ℕ)) % (65536 : ℕ)) mode (x % (8388608 : ℕ))) : ℝ))
noncomputable def crude (j : ℕ) (u : ℕ) (v : ℕ) : ℕ := let single (k : ℕ) : ℕ := let x : ℕ := ((Ly.tiled ) ((lyTile k) + ((32 : ℕ) * u))); let y : ℕ := ((Ly.tiled ) ((lyTile k) + ((32 : ℕ) * v))); let z : ℕ := (min (((max x y) - (min x y)) / (262144 : ℕ)) (2147483648 : ℕ)); (lyMul (lyShare k) (((9223372036854775808 : ℕ) + (z * z)) - ((2048 : ℕ) * (x + y)))); let p : ℕ := (lyPtr j); ((lyMul (lyIn j) ((2 : ℕ) * (((∑ k ∈ Finset.range (lyDeg j), (single (p + k))) + ((2 : ℕ) * ((Ly.top ) j))) - (4611686018427387904 : ℕ)))) + (1 : ℕ))
noncomputable def calm (q : ℕ) : ℕ := (((∑ i ∈ Finset.range ((lyFirst (q + (1 : ℕ))) - (lyFirst q)), ((Ly.crude ) ((lyFirst q) + i) (0 : ℕ) (0 : ℕ))) + (1815 : ℕ)))
noncomputable def eight (a : ℕ) (b : ℕ) (k : ℕ) : ℕ := let rd__zero : ℕ := ((0 : ℕ) - (0 : ℕ)); let rd_0 (i_ : ℕ) (d_0 : ℕ) (d_1 : ℕ) (d_2 : ℕ) (d_3 : ℕ) (d_4 : ℕ) (d_5 : ℕ) (d_6 : ℕ) (d_7 : ℕ) (d_8 : ℕ) (d_9 : ℕ) (d_10 : ℕ) (d_11 : ℕ) (d_12 : ℕ) (d_13 : ℕ) (d_14 : ℕ) (d_15 : ℕ) (d_16 : ℕ) (d_17 : ℕ) (d_18 : ℕ) (d_19 : ℕ) (d_20 : ℕ) (d_21 : ℕ) (d_22 : ℕ) (d_23 : ℕ) (d_24 : ℕ) (d_25 : ℕ) (d_26 : ℕ) (d_27 : ℕ) (d_28 : ℕ) (d_29 : ℕ) (d_30 : ℕ) (d_31 : ℕ) (d_32 : ℕ) (d_33 : ℕ) (d_34 : ℕ) (d_35 : ℕ) (d_36 : ℕ) (d_37 : ℕ) (d_38 : ℕ) (d_39 : ℕ) (d_40 : ℕ) (d_41 : ℕ) (d_42 : ℕ) (d_43 : ℕ) (d_44 : ℕ) ( … (25586 more characters)
noncomputable def rough (q : ℕ) (u : ℕ) (v : ℕ) : ℕ := let a : ℕ := ((32 : ℕ) * ((q * (13424 : ℕ)) + u)); let b : ℕ := ((32 : ℕ) * ((q * (13424 : ℕ)) + v)); (((Ly.calm ) q) + (if (u = v) then (0 : ℕ) else (((((Ly.eight ) (a + (0 : ℕ)) (b + (0 : ℕ)) (((32 : ℕ) * q) + (0 : ℕ))) + ((Ly.eight ) (a + (8 : ℕ)) (b + (8 : ℕ)) (((32 : ℕ) * q) + (8 : ℕ)))) + ((Ly.eight ) (a + (16 : ℕ)) (b + (16 : ℕ)) (((32 : ℕ) * q) + (16 : ℕ)))) + ((Ly.eight ) (a + (24 : ℕ)) (b + (24 : ℕ)) (((32 : ℕ) * q) + (24 : ℕ))))))
noncomputable def d0 (dr : Chance.Draw) : Chance.Draw := (Chance.part (Chance.part dr (0 : ℕ)) (0 : ℕ))
noncomputable def d1 (dr : Chance.Draw) : Chance.Draw := (Chance.part dr (1 : ℕ))
noncomputable def d2 (dr : Chance.Draw) : Chance.Draw := (Chance.part dr (2 : ℕ))
noncomputable def coin (dr : Chance.Draw) (i : ℕ) : ℕ := ((lyCoin (Ly.d0 dr) i))
noncomputable def spare (dr : Chance.Draw) (s : ℕ) (r : ℕ) (m : ℕ) : ℕ := ((if (s = (0 : ℕ)) then (lyCoins (Ly.d1 dr) r m) else (lyCoins (Ly.d2 dr) r m)))
noncomputable def span (dr : Chance.Draw) (h : ℕ) : ℕ := ((lyCoins (Chance.part dr (3 : ℕ)) (0 : ℕ) h))
noncomputable def dice (dr : Chance.Draw) (b : ℕ) : ℕ := ((lyCoins (Chance.part dr (4 : ℕ)) (0 : ℕ) b))
noncomputable def mine (coin : ℕ → ℕ) (b : ℕ) (m0 : ℕ) (m : ℕ) : ℕ := ((coin (((4096 : ℕ) * m) + ((if (m < m0) then ((b / (8 : ℕ)) + (2048 : ℕ)) else b) % (4096 : ℕ)))))
noncomputable def letter (coin : ℕ → ℕ) (b : ℕ) (m0 : ℕ) (n : ℕ) (m : ℕ) : ℕ := ((if ((m < n) ∧ (((((lyTotal.walk m0 (Ly.mine coin b m0)) (m + (1 : ℕ))) / (4294967296 : ℕ)) % (128 : ℕ)) = (0 : ℕ))) then (1 : ℕ) else (0 : ℕ)))
noncomputable def edge (n : ℕ) (j : ℕ) (letter : ℕ → ℕ) (m : ℕ) : ℕ := ((((2 : ℕ) * ((lyTotal.cell n j letter) (n - (m + (1 : ℕ))))) + (letter m)))
noncomputable def state (coin : ℕ → ℕ) (spare : ℕ → ℕ → ℕ → ℕ) (b : ℕ) (m0 : ℕ) (edge : ℕ → ℕ) (s : ℕ) (r : ℕ) (m : ℕ) : ℕ := ((if (r < lyM) then (((lyTotal.run (Ly.move ) spare edge) s r m) - (1 : ℕ)) else ((if (s = (0 : ℕ)) then ((lyTotal.walk m0 (Ly.mine coin b m0)) m) else (((lyTotal.walk m0 (Ly.mine coin b m0)) m) / (65536 : ℕ))) % (65536 : ℕ))))
noncomputable def load (coin : ℕ → ℕ) (spare : ℕ → ℕ → ℕ → ℕ) (b : ℕ) (m0 : ℕ) (n : ℕ) (edge : ℕ → ℕ) (s : ℕ) (r : ℕ) : ℝ := ((((Nat.cast n : ℝ) * lyC) - ((Nat.cast (∑ m ∈ Finset.range n, ((Ly.D ) (edge m) ((Ly.state coin spare b m0 edge) s r m))) : ℝ) / (70368744177664 : ℝ))))
noncomputable def now (coin : ℕ → ℕ) (spare : ℕ → ℕ → ℕ → ℕ) (b : ℕ) (m0 : ℕ) (n : ℕ) (edge : ℕ → ℕ) (s : ℕ) : ℝ := ((Real.log (∑ r ∈ Finset.range (lyM + (1 : ℕ)), (Real.exp ((Ly.load coin spare b m0 n edge) s r)))))
noncomputable def after (coin : ℕ → ℕ) (spare : ℕ → ℕ → ℕ → ℕ) (b : ℕ) (m0 : ℕ) (n : ℕ) (edge : ℕ → ℕ) (s : ℕ) (e : ℕ) : ℝ := ((Real.log (∑ r ∈ Finset.range (lyM + (1 : ℕ)), (Real.exp (((Ly.load coin spare b m0 n edge) s r) + (lyC - ((Nat.cast ((Ly.D ) e ((Ly.state coin spare b m0 edge) s r n)) : ℝ) / (70368744177664 : ℝ))))))))
noncomputable def surplus (coin : ℕ → ℕ) (spare : ℕ → ℕ → ℕ → ℕ) (b : ℕ) (m0 : ℕ) (n : ℕ) (j : ℕ) (edge : ℕ → ℕ) (e : ℕ) : ℝ := (((Nat.cast (lyFlow e) : ℝ) * (((lyPsi ((Ly.after coin spare b m0 n edge) (0 : ℕ) e) ((Ly.after coin spare b m0 n edge) (1 : ℕ) e)) - (lyPsi ((Ly.now coin spare b m0 n edge) (0 : ℕ)) ((Ly.now coin spare b m0 n edge) (1 : ℕ)))) - (lyC - ((Nat.cast ((Ly.top ) j) : ℝ) / (72057594037927936 : ℝ))))))
noncomputable def odds (coin : ℕ → ℕ) (b : ℕ) (m0 : ℕ) (n : ℕ) (letter : ℕ → ℕ) (count : ℕ → ℕ) (edge : ℕ → ℕ) : ℝ := ((∏ m ∈ Finset.range n, ((Ly.factor ) (edge m) ((lyTotal.walk m0 (Ly.mine coin b m0)) m) ((lyTotal.walk m0 (Ly.mine coin b m0)) (m + (1 : ℕ))) ((m0 + (1 : ℕ)) - m) ((Ly.mine coin b m0) m) (if ((count (m + (1 : ℕ))) < lyK) then (((24 : ℕ) - ((23 : ℕ) * (letter m))) * (184467422290351442 : ℕ)) else (0 : ℕ)))) / (((4611686018427387904 : ℝ)) ^ ((2 : ℕ) * n)))
noncomputable def share (coin : ℕ → ℕ) (spare : ℕ → ℕ → ℕ → ℕ) (b : ℕ) (m0 : ℕ) (n : ℕ) (j : ℕ) (edge : ℕ → ℕ) : ℝ := ((Nat.cast ((Ly.crude ) j ((Ly.state coin spare b m0 edge) (0 : ℕ) lyM n) ((Ly.state coin spare b m0 edge) (1 : ℕ) lyM n)) : ℝ) / (∑ r ∈ Finset.range (lyM + (1 : ℕ)), (∑ r2 ∈ Finset.range (lyM + (1 : ℕ)), ((Nat.cast ((Ly.crude ) j ((Ly.state coin spare b m0 edge) (0 : ℕ) r n) ((Ly.state coin spare b m0 edge) (1 : ℕ) r2 n)) : ℝ)))))
noncomputable def worth (coin : ℕ → ℕ) (spare : ℕ → ℕ → ℕ → ℕ) (b : ℕ) (m0 : ℕ) (n : ℕ) (j : ℕ) (letter : ℕ → ℕ) (count : ℕ → ℕ) (edge : ℕ → ℕ) : ℝ := ((((Ly.odds coin b m0 n letter count edge) * (Nat.cast (∏ r ∈ Finset.range lyM, (min ((lyTotal.run (Ly.move ) spare edge) (0 : ℕ) r n) (1 : ℕ))) : ℝ)) * (Nat.cast (∏ r ∈ Finset.range lyM, (min ((lyTotal.run (Ly.move ) spare edge) (1 : ℕ) r n) (1 : ℕ))) : ℝ)) * ((Ly.share coin spare b m0 n j edge) * (max (∑ k ∈ Finset.range (lyDeg j), ((Ly.surplus coin spare b m0 n j edge) (lyEdge ((lyPtr j) + k)))) (0 : ℝ))))
noncomputable def value (coin : ℕ → ℕ) (spare : ℕ → ℕ → ℕ → ℕ) (b : ℕ) (m0 : ℕ) (n : ℕ) (j : ℕ) : ℝ := (if (((lyTotal.cut (Ly.letter coin b m0 n)) n) = m0) then (Ly.worth coin spare b m0 n j (Ly.letter coin b m0 n) (lyTotal.count (Ly.letter coin b m0 n)) (Ly.edge n j (Ly.letter coin b m0 n))) else (0 : ℝ))
noncomputable def launch (coin : ℕ → ℕ) (span : ℕ → ℕ) (h : ℕ) : ℕ := let m0 : ℕ := (lySpan (span h)); let tilt (e : ℕ) (z : ℕ) : ℕ := let side (s : ℕ) : ℕ := ((((((Ly.D ) e s) + (4503599627370496 : ℕ)) - (lyS (((e % (2 : ℕ)) * lamN) + s))) / (1024 : ℕ))); (if ((z % (65536 : ℕ)) = ((z / (65536 : ℕ)) % (65536 : ℕ))) then ((2 : ℕ) * (side (z % (65536 : ℕ)))) else ((side (z % (65536 : ℕ))) + (side ((z / (65536 : ℕ)) % (65536 : ℕ))))); let pastLog : ℕ := ((((((∑ i ∈ Finset.range m0, (tilt ((lyTotal.pastEdge coin h m0) i) ((lyTotal.past coin h m0) ((m0 - (1 : ℕ)) - i)))) / (65536 : ℕ)) + (((lyTotal.past coin h m0) m0) / (549755813888 : ℕ))) + (83886080 : ℕ)) - ((134217728 : ℕ) * m0)) - ((2 : ℕ) * (lyLn ((lyTotal.work ) ((Ly.start ) (((lyTotal.pastEdge coin h m0) m0) / (2 : ℕ))))))); (((((lyTotal.past coin h m0) m0) % (4294967296 : ℕ)) + (((((pastLog + (lyLn (4398046511104 : ℕ))) - (lyLn (lyBridge m0 lyK))) + ((2 : ℕ) * (lyLn ((lyTotal.work ) ((Ly.start ) (0 : ℕ)))))) / (1024 : ℕ)) * (70368744177664 : ℕ))) + (m0 * (4294967296 : ℕ)))
noncomputable def w0 (coin : ℕ → ℕ) (span : ℕ → ℕ) (b : ℕ) : ℕ := ((Ly.launch coin span) (b / (8 : ℕ)))
noncomputable def death (coin : ℕ → ℕ) (span : ℕ → ℕ) (b : ℕ) (goal : ℕ) : ℕ := let half (lo : ℕ) (s : ℕ) : ℕ := ((if (((lo + s) < (256 : ℕ)) ∧ (((1 : ℕ) - ((lyTotal.path coin b (Ly.w0 coin span b)) ((lo + s) + (1 : ℕ)))) ≤ goal)) then (lo + s) else lo)); (half (half (half (half (half (half (half (half (0 : ℕ) (128 : ℕ)) (64 : ℕ)) (32 : ℕ)) (16 : ℕ)) (8 : ℕ)) (4 : ℕ)) (2 : ℕ)) (1 : ℕ))
noncomputable def steps (coin : ℕ → ℕ) (span : ℕ → ℕ) (b : ℕ) : ℕ := (((Ly.death coin span b) (0 : ℕ)) + (1 : ℕ))
noncomputable def tries (coin : ℕ → ℕ) (span : ℕ → ℕ) (b : ℕ) : ℕ := ((min (((lyTotal.hope coin b (Ly.w0 coin span b)) (Ly.steps coin span b)) / (193798 : ℕ)) (62 : ℕ)) + (1 : ℕ))
noncomputable def moment (coin : ℕ → ℕ) (span : ℕ → ℕ) (b : ℕ) (goal : ℕ) : ℕ := let half (lo : ℕ) (s : ℕ) : ℕ := ((if (((lo + s) < (Ly.steps coin span b)) ∧ (((lyTotal.hope coin b (Ly.w0 coin span b)) (lo + s)) ≤ goal)) then (lo + s) else lo)); (half (half (half (half (half (half (half (half (0 : ℕ) (128 : ℕ)) (64 : ℕ)) (32 : ℕ)) (16 : ℕ)) (8 : ℕ)) (4 : ℕ)) (2 : ℕ)) (1 : ℕ))
noncomputable def time (coin : ℕ → ℕ) (span : ℕ → ℕ) (b : ℕ) (x1 : ℕ) (k : ℕ) : ℕ := ((((Ly.moment coin span b) ((((((k * (262144 : ℕ)) + x1) + (1 : ℕ)) * ((lyTotal.hope coin b (Ly.w0 coin span b)) (Ly.steps coin span b))) - (1 : ℕ)) / ((Ly.tries coin span b) * (262144 : ℕ)))) % (256 : ℕ)))
noncomputable def scan (w : ℕ) (q : ℕ) : ℕ := (((min (((min ((Ly.rough ) q (w % (65536 : ℕ)) ((w / (65536 : ℕ)) % (65536 : ℕ))) (1125899906842624 : ℕ)) * (1024 : ℕ)) / (lyGuess w)) (549755813888 : ℕ)) + (1 : ℕ)))
noncomputable def which (coin : ℕ → ℕ) (span : ℕ → ℕ) (b : ℕ) (x0 : ℕ) (x1 : ℕ) (goal : ℕ) : ℕ := let half (lo : ℕ) (s : ℕ) : ℕ := ((if (((lo + s) < (Ly.tries coin span b)) ∧ (((lyTotal.found coin b x0 (Ly.w0 coin span b) (Ly.time coin span b x1) (Ly.scan )) (lo + s)) ≤ goal)) then (lo + s) else lo)); (half (half (half (half (half (half (0 : ℕ) (32 : ℕ)) (16 : ℕ)) (8 : ℕ)) (4 : ℕ)) (2 : ℕ)) (1 : ℕ))
noncomputable def medium (coin : ℕ → ℕ) (span : ℕ → ℕ) (b : ℕ) (t : ℕ) (j : ℕ) (y : ℕ) : ℕ := let u : ℕ := (((lyTotal.path coin b (Ly.w0 coin span b)) t) % (65536 : ℕ)); let v : ℕ := ((((lyTotal.path coin b (Ly.w0 coin span b)) t) / (65536 : ℕ)) % (65536 : ℕ)); let tilt (e : ℕ) (z : ℕ) : ℕ := let side (s : ℕ) : ℕ := ((((((Ly.D ) e s) + (4503599627370496 : ℕ)) - (lyS (((e % (2 : ℕ)) * lamN) + s))) / (1024 : ℕ))); (if ((z % (65536 : ℕ)) = ((z / (65536 : ℕ)) % (65536 : ℕ))) then ((2 : ℕ) * (side (z % (65536 : ℕ)))) else ((side (z % (65536 : ℕ))) + (side ((z / (65536 : ℕ)) % (65536 : ℕ))))); let pathLog : ℕ := ((((((∑ i ∈ Finset.range t, (tilt ((lyTotal.pathEdge coin b (Ly.w0 coin span b) t j) i) ((lyTotal.path coin b (Ly.w0 coin span b)) ((t - (1 : ℕ)) - i)))) / (65536 : ℕ)) + (((lyTotal.path coin b (Ly.w0 coin span b)) t) / (549755813888 : ℕ))) + (83886080 : ℕ)) - ((134217728 : ℕ) * t)) - ((2 : ℕ) * (lyLn ((lyTotal.work ) ((Ly.start ) (((lyTotal.pathEdge coin b (Ly.w0 coin span b) t j) t) / (2 : ℕ))))))); (lyExp (min (((((((y + pathLog) + (((Ly.w0 coin span b) / (70368744177664 : ℕ)) * (1024 : ℕ))) + (lyLn ((lyTotal.work ) (((Ly.start ) j) + u)))) + (lyLn ((lyTotal.work ) (((Ly.start ) j) + v)))) + (lyLn ((Ly.crude ) j u v))) - (351727976 : ℕ)) / (4096 : ℕ)) (8191 : ℕ)))
noncomputable def turn (x0 : ℕ) (k : ℕ) : ℕ := ((x0 + ((633 : ℕ) * k)) % (1024 : ℕ))
noncomputable def j0 (x0 : ℕ) (k : ℕ) : ℕ := (lyFirst (((Ly.turn x0 k) * (362 : ℕ)) / (1024 : ℕ)))
noncomputable def size (x0 : ℕ) (k : ℕ) : ℕ := ((lyFirst ((((Ly.turn x0 k) * (362 : ℕ)) / (1024 : ℕ)) + (1 : ℕ))) - (Ly.j0 x0 k))
noncomputable def chosen (coin : ℕ → ℕ) (span : ℕ → ℕ) (b : ℕ) (t : ℕ) : ℕ := ((lyTotal.path coin b (Ly.w0 coin span b)) (t + (1 : ℕ)))
noncomputable def mark (coin : ℕ → ℕ) (span : ℕ → ℕ) (b : ℕ) (x0 : ℕ) (k : ℕ) (t : ℕ) (i : ℕ) : ℕ := (((((18446744073709551615 : ℕ) / ((lyTotal.within (Ly.crude ) (Ly.j0 x0 k) (Ly.chosen coin span b t)) (Ly.size x0 k))) * ((lyTotal.within (Ly.crude ) (Ly.j0 x0 k) (Ly.chosen coin span b t)) (min i (Ly.size x0 k)))) / (281472829227008 : ℕ)))
noncomputable def place (coin : ℕ → ℕ) (span : ℕ → ℕ) (b : ℕ) (x0 : ℕ) (k : ℕ) (t : ℕ) (goal : ℕ) : ℕ := let half (lo : ℕ) (s : ℕ) : ℕ := ((if (((lo + s) < (Ly.size x0 k)) ∧ (((Ly.mark coin span b x0 k t) (lo + s)) ≤ goal)) then (lo + s) else lo)); (half (half (half (half (half (0 : ℕ) (16 : ℕ)) (8 : ℕ)) (4 : ℕ)) (2 : ℕ)) (1 : ℕ))
noncomputable def finish (coin : ℕ → ℕ) (span : ℕ → ℕ) (value : ℕ → ℕ → ℕ → ℕ → ℝ) (b : ℕ) (final : ℕ) (x0 : ℕ) (x1 : ℕ) (x2 : ℕ) (x3 : ℕ) (k : ℕ) (t : ℕ) (j : ℕ) : ℕ := let f0 : ℕ := (lyGroup (Ly.turn x0 k) j); let f1 : ℕ := (lyOver (4611686018427387904 : ℕ) ((k * (262144 : ℕ)) + x1) (((((lyTotal.hope coin b (Ly.w0 coin span b)) t) * (Ly.tries coin span b)) * (262144 : ℕ)) / ((lyTotal.hope coin b (Ly.w0 coin span b)) (Ly.steps coin span b))) (((((lyTotal.hope coin b (Ly.w0 coin span b)) (t + (1 : ℕ))) * (Ly.tries coin span b)) * (262144 : ℕ)) / ((lyTotal.hope coin b (Ly.w0 coin span b)) (Ly.steps coin span b)))); let f2 : ℕ := (lyOver (4611686018427387904 : ℕ) x2 ((((lyTotal.found coin b x0 (Ly.w0 coin span b) (Ly.time coin span b x1) (Ly.scan )) k) * (262144 : ℕ)) / ((lyTotal.found coin b x0 (Ly.w0 coin span b) (Ly.time coin span b x1) (Ly.scan )) (Ly.tries coin span b))) ((((lyTotal.found coin b x0 (Ly.w0 coin span b) (Ly.time coin span b x1) (Ly.scan )) (k + (1 : ℕ))) * (262144 : ℕ)) / ((lyTotal.found coin b x0 (Ly.w0 coin span b) (Ly.time coin span b x1) (Ly.scan )) (Ly.tries coin span b)))); let f3 : ℕ := (lyOver (4611686018427387904 : ℕ) x3 ((Ly.mark coin span b x0 k t) (j - (Ly.j0 x0 k))) ((Ly.mark coin span b x0 k t) ((j - (Ly.j0 x0 k)) + (1 : ℕ)))); (if (final = (0 : ℕ)) then ((Ly.medium coin span b) (t + (1 : ℕ)) j ((((lyLn f0) + (lyLn f1)) + (lyLn f2)) + (lyLn f3))) else (lyFloor ((((((lyScale * (lyOdds (span (b / (8 : ℕ))) (lyFrom (final - (1 : ℕ))) (lyFrom final))) * (value b (final - (1 : ℕ)) (final + t) j)) * (Nat.cast f0 : ℝ)) * (Nat.cast f1 : ℝ)) * (Nat.cast f2 : ℝ)) * (Nat.cast f3 : ℝ)) (0 : ℕ) (1125899906842624 : ℕ)))
noncomputable def settle (coin : ℕ → ℕ) (span : ℕ → ℕ) (value : ℕ → ℕ → ℕ → ℕ → ℝ) (b : ℕ) (final : ℕ) (x0 : ℕ) (x1 : ℕ) (x2 : ℕ) (x3 : ℕ) (k : ℕ) (t : ℕ) : ℕ := ((Ly.finish coin span value b final x0 x1 x2 x3 k t) (((Ly.j0 x0 k) + ((Ly.place coin span b x0 k t) x3)) % lyJ))
noncomputable def best (coin : ℕ → ℕ) (span : ℕ → ℕ) (b : ℕ) (x0 : ℕ) (x1 : ℕ) (x2 : ℕ) : ℕ := (((Ly.which coin span b x0 x1) ((((x2 + (1 : ℕ)) * ((lyTotal.found coin b x0 (Ly.w0 coin span b) (Ly.time coin span b x1) (Ly.scan )) (Ly.tries coin span b))) - (1 : ℕ)) / (262144 : ℕ))) % (64 : ℕ))
noncomputable def branch (coin : ℕ → ℕ) (span : ℕ → ℕ) (value : ℕ → ℕ → ℕ → ℕ → ℝ) (b : ℕ) (final : ℕ) (x0 : ℕ) (x1 : ℕ) (x2 : ℕ) (x3 : ℕ) : ℕ := ((Ly.settle coin span value b final x0 x1 x2 x3) (Ly.best coin span b x0 x1 x2) ((Ly.time coin span b x1) (Ly.best coin span b x0 x1 x2)))
noncomputable def play (coin : ℕ → ℕ) (span : ℕ → ℕ) (dice : ℕ → ℕ) (value : ℕ → ℕ → ℕ → ℕ → ℝ) (b : ℕ) (final : ℕ) : ℕ := let x : ℕ := (dice b); ((Ly.branch coin span value) b final (((x / (65536 : ℕ)) / (262144 : ℕ)) / (262144 : ℕ)) (((x / (65536 : ℕ)) / (262144 : ℕ)) % (262144 : ℕ)) ((x / (65536 : ℕ)) % (262144 : ℕ)) (x % (65536 : ℕ)))
noncomputable def notch (coin : ℕ → ℕ) (span : ℕ → ℕ) (dice : ℕ → ℕ) (value : ℕ → ℕ → ℕ → ℕ → ℝ) (b : ℕ) : ℕ := ((((4611686018427387904 : ℕ) / ((lyTotal.tally (Ly.play coin span dice value)) lyB)) * ((lyTotal.tally (Ly.play coin span dice value)) b)))
noncomputable def winner (coin : ℕ → ℕ) (span : ℕ → ℕ) (dice : ℕ → ℕ) (value : ℕ → ℕ → ℕ → ℕ → ℝ) (goal : ℕ) : ℕ := let half (lo : ℕ) (s : ℕ) : ℕ := ((if (((lo + s) < lyB) ∧ (((Ly.notch coin span dice value) (lo + s)) ≤ goal)) then (lo + s) else lo)); (half (half (half (half (half (half (half (half (half (half (half (0 : ℕ) (1024 : ℕ)) (512 : ℕ)) (256 : ℕ)) (128 : ℕ)) (64 : ℕ)) (32 : ℕ)) (16 : ℕ)) (8 : ℕ)) (4 : ℕ)) (2 : ℕ)) (1 : ℕ))
noncomputable def sample (coin : ℕ → ℕ) (span : ℕ → ℕ) (dice : ℕ → ℕ) (value : ℕ → ℕ → ℕ → ℕ → ℝ) (x : ℕ) : ℝ := let b : ℕ := (((Ly.winner coin span dice value) x) % lyB); (((lyOdds x ((Ly.notch coin span dice value) b) ((Ly.notch coin span dice value) (b + (1 : ℕ)))) * (Nat.cast ((Ly.play coin span dice value) b (((lySpan (span (b / (8 : ℕ)))) % (16384 : ℕ)) + (1 : ℕ))) : ℝ)) * lyUnit)
noncomputable def score (dr : Chance.Draw) : ℝ := (Real.log ((1 : ℝ) + ((((Ly.sample (Ly.coin dr) (Ly.span dr) (Ly.dice dr) (Ly.value (Ly.coin dr) (Ly.spare dr))) (lyCoins (Chance.part dr (5 : ℕ)) (0 : ℕ) (0 : ℕ))) - lyCentre) / lyStake)))
noncomputable def sure : ℝ := (((∑ j ∈ Finset.range lyJ, (((Nat.cast (lyIn j) : ℝ) * (lyC - ((Nat.cast ((Ly.top ) j) : ℝ) / (72057594037927936 : ℝ)))) - ((11 : ℝ) * ((Nat.cast (((25 : ℕ) * (lyEta j)) - (lyIn j)) : ℝ))))) / (14411518807585587200 : ℝ)))
noncomputable def quiet : ℝ := ((((((0.9999999 : ℝ) * lyKappa) * ((0.96 : ℝ) ^ lyK)) * (∑ j ∈ Finset.range lyJ, (∑ k ∈ Finset.range (lyDeg j), ((Nat.cast (lyFlow (lyEdge ((lyPtr j) + k))) : ℝ) * (((Nat.cast ((Ly.top ) j) : ℝ) / (72057594037927936 : ℝ)) - ((Nat.cast ((Ly.D ) (lyEdge ((lyPtr j) + k)) (0 : ℕ)) : ℝ) / (70368744177664 : ℝ))))))) / (14411518807585587200 : ℝ)))
noncomputable def bonus (d : Chance.Draw) : ℝ := ((lyCentre + ((lyStake * ((∑ i ∈ Finset.range lyRuns, ((Ly.score ) (Chance.part d i))) - (20.724 : ℝ))) / (Nat.cast lyRuns : ℝ))))
abbrev Ok : Prop := ((∀ j : ℕ, j < lyJ → (((Ly.top ) j) < (9223372036854775808 : ℕ))) ∧ (∀ u : ℕ, u < lamN → ((lyKappa * (Nat.cast ((lyTotal.mixed ) lyK (0 : ℕ) u) : ℝ)) ≤ (Nat.cast ((lyTotal.mixed ) lyK (1 : ℕ) u) : ℝ))))
theorem total_eq (d) : lyTotal d = (if ((∀ j : ℕ, j < lyJ → (((Ly.top ) j) < (9223372036854775808 : ℕ))) ∧ (∀ u : ℕ, u < lamN → ((lyKappa * (Nat.cast ((lyTotal.mixed ) lyK (0 : ℕ) u) : ℝ)) ≤ (Nat.cast ((lyTotal.mixed ) lyK (1 : ℕ) u) : ℝ)))) then (((Ly.sure ) + (Ly.quiet )) + (Ly.bonus d)) else (0 : ℝ)) := by
  delta lyTotal; extract_lets +onlyGivenNames -merge -underBinder start; clear_value (eq : start = _); obtain rfl : (Ly.start ) = start := Eq.symm <| eq; extract_lets +onlyGivenNames -merge -underBinder image; clear_value (eq : image = _); obtain rfl : (Ly.image ) = image := Eq.symm <| eq; extract_lets +onlyGivenNames -merge -underBinder drop; clear_value (eq : drop = _); obtain rfl : (Ly.drop ) = drop := Eq.symm <| eq; extract_lets +onlyGivenNames -merge -underBinder tiled; clear_value (eq : tiled = _); obtain rfl : (Ly.tiled ) = tiled := Eq.symm <| eq; extract_lets +onlyGivenNames -merge -un … (10333 more characters)
end Ly

end

section -- Pair.Arith


/-! Fixed-point arithmetic (helper5). -/

namespace Ly
open Finset Real Numerics

theorem mul_spec (a b : ℕ) : lyMul a b * 2 ^ 64 ≤ a * b ∧ a * b ≤ (lyMul a b + 3) * 2 ^ 64 := by
  have h : a * b = 2 ^ 64 * (a / 4294967296 * (b / 4294967296)) + 2 ^ 32 * (a / 4294967296 * (b % 4294967296)) +
      2 ^ 32 * (a % 4294967296 * (b / 4294967296)) + a % 4294967296 * (b % 4294967296) := by
    conv_lhs => rw [← Nat.div_add_mod a 4294967296, ← Nat.div_add_mod b 4294967296]
    --> ⊢ (4294967296 * (a / 4294967296) + a % 4294967296) * (4294967296 * (b / 4294967296) + b % 4294967296) = …
    ring
  have : a % 4294967296 * (b % 4294967296) ≤ 4294967296 * 4294967296 := Nat.mul_le_mul (by omega) (by omega)
  unfold lyMul; /-> ⊢ (a / 4294967296 * (b / 4294967296) + a / 4294967296 * (b % 4294967296) / 4294967296 + a % 4294967296 * (b / 4294967296) / 4294967296) * 2 ^ 64 ≤ a * b ∧ a * b ≤ (a / 4294967296 * (b / 4294967296) + a / 4294967296 * (b % 4294967296) / 4294967296 + a % 4294967296 * (b / 4294967296) / 4294967296 + 3) * 2 ^ 64 -/ omega

theorem div_spec (a : ℕ) {b : ℕ} (h : 0 < b) : ((a / b : ℕ) : ℝ) * b ≤ a ∧ (a : ℝ) + 1 ≤ b * ((a / b : ℕ) + 1) :=
  ⟨mod_cast Nat.div_mul_le_self a b, mod_cast Nat.lt_mul_div_succ a h⟩

def Logs : Prop := ∀ m : ℕ, m < 65536 → |(lyLogs (m + 1) : ℝ) - 72057594037927936 * log (m + 1 : ℕ)| ≤ 40

theorem log_spec (H : Logs) {x : ℕ} (h1 : 2 ^ 49 ≤ x) (h2 : x < 2 ^ 64) :
    |lyLog x + 2 ^ 56 * log (x / 2 ^ 64)| ≤ 3200 := by
  have tab (m : ℕ) (h : 0 < m) (h' : m ≤ 65536) := abs_le.1 (Nat.sub_add_cancel h ▸ H (m - 1) (by omega))
  --> tab : ∀ (m : ℕ), 0 < m → m ≤ 65536 → -40 ≤ ↑(lyLogs m) - 72057594037927936 * log ↑m ∧ ↑(lyLogs m) - 72057594037927936 * log ↑m ≤ 40
  unfold lyLog; extract_lets k y r
  --> k y r : ℕ
  --> ⊢ |↑(lyLogs k + lyLogs (18446744073709551615 / y) + r / 256 + r / 131072 * (r / 131072) / 549755813888 - 749197772179843110) + 2 ^ 56 * log (↑x / 2 ^ 64)| ≤ 3200
  have k0 : 0 < k := Nat.div_pos (by omega) (by omega)
  have k1 : k * _ ≤ _ := Nat.div_mul_le_self _ _
  --> k1 : k * (x / 562949953421312 + 1) ≤ 32768
  have k2 : _ < _ * (k + 1) := Nat.lt_mul_div_succ _ (by omega)
  --> k2 : 32768 < (x / 562949953421312 + 1) * (k + 1)
  obtain ⟨i, hi⟩ : ∃ i, x / 562949953421312 = i + 1 := ⟨x / 562949953421312 - 1, by omega⟩
  rw [hi] at k1 k2
  --> k2 : 32768 < (i + 1 + 1) * (k + 1);  k1 : k * (i + 1 + 1) ≤ 32768
  have k3 : 16384 ≤ (i + 1) * k := show 16383 < _ by nlinarith
  have k4 : 2 ^ 63 ≤ x * k ∧ x * k < 2 ^ 64 := by
    have := hi ▸ div_spec x (b := 562949953421312) (by omega)
    --> this : ↑(i + 1) * ↑562949953421312 ≤ ↑x ∧ ↑x + 1 ≤ ↑562949953421312 * (↑(i + 1) + 1)
    clear_value k
    rify at k0 k1 k3 this ⊢
    --> k0 : 0 < ↑k;  k1 : ↑k * (↑i + 1 + 1) ≤ 32768;  k3 : 16384 ≤ (↑i + 1) * ↑k
    --> this : (↑i + 1) * 562949953421312 ≤ ↑x ∧ ↑x + 1 ≤ 562949953421312 * (↑i + 1 + 1)
    --> ⊢ 2 ^ 63 ≤ ↑x * ↑k ∧ ↑x * ↑k < 2 ^ 64
    constructor <;> nlinarith only [k0, k1, k3, this.1, this.2]
  have y1 : 2 ^ 48 ≤ y := by omega
  have r1 : r < y := Nat.mod_lt _ (by omega)
  have r2 : (r : ℝ) + 1 ≤ 2 ^ 49 := by norm_cast; /-> ⊢ r + 1 ≤ 2 ^ 49 -/ omega
  have m1 : _ + r = _ := Nat.div_add_mod 18446744073709551615 y
  --> m1 : y * (18446744073709551615 / y) + r = 18446744073709551615
  have m0 : 0 < 18446744073709551615 / y := Nat.div_pos (by omega) (by omega)
  generalize 18446744073709551615 / y = m at *
  --> m : ℕ;  m1 : y * m + r = 18446744073709551615;  m0 : 0 < m
  --> ⊢ |↑(lyLogs k + lyLogs m + r / 256 + … - 749197772179843110) + 2 ^ 56 * log (↑x / 2 ^ 64)| ≤ 3200
  have tk := tab k k0 ((Nat.div_le_self _ _).trans (by norm_num))
  --> tk : -40 ≤ ↑(lyLogs k) - 72057594037927936 * log ↑k ∧ ↑(lyLogs k) - 72057594037927936 * log ↑k ≤ 40
  have t2 := tab 2 (by omega) (by omega)
  --> t2 : -40 ≤ ↑(lyLogs 2) - 72057594037927936 * log ↑2 ∧ ↑(lyLogs 2) - 72057594037927936 * log ↑2 ≤ 40
  rw [lyLogs, lyLogs] at t2
  norm_num at t2
  --> t2 : 72057594037927936 * log 2 ≤ 49946518145322914 ∧ 49946518145322874 ≤ 40 + 72057594037927936 * log 2
  have y2 : (y : ℝ) * _ ≤ _ ∧ _ ≤ _ * ((y : ℝ) + 1) := div_spec (x * k) (b := 32768) (by omega)
  --> y2 : ↑y * ↑32768 ≤ ↑(x * k) ∧ ↑(x * k) + 1 ≤ ↑32768 * (↑y + 1)
  clear_value k y r
  have d1 := div_spec r (b := 256) (by omega)
  --> d1 : ↑(r / 256) * ↑256 ≤ ↑r ∧ ↑r + 1 ≤ ↑256 * (↑(r / 256) + 1)
  have d2 := div_spec r (b := 131072) (by omega)
  --> d2 : ↑(r / 131072) * ↑131072 ≤ ↑r ∧ ↑r + 1 ≤ ↑131072 * (↑(r / 131072) + 1)
  generalize r / 256 = a, r / 131072 = b at d1 d2
  --> a b : ℕ;  d1 : ↑a * ↑256 ≤ ↑r ∧ ↑r + 1 ≤ ↑256 * (↑a + 1)
  --> d2 : ↑b * ↑131072 ≤ ↑r ∧ ↑r + 1 ≤ ↑131072 * (↑b + 1)
  --> ⊢ |↑(lyLogs k + lyLogs m + a + b * b / 549755813888 - 749197772179843110) + 2 ^ 56 * log (↑x / 2 ^ 64)| ≤ 3200
  have d3 := div_spec (b * b) (b := 549755813888) (by omega)
  --> d3 : ↑(b * b / 549755813888) * ↑549755813888 ≤ ↑(b * b) ∧ ↑(b * b) + 1 ≤ ↑549755813888 * (↑(b * b / 549755813888) + 1)
  generalize b * b / 549755813888 = c at d3
  --> c : ℕ;  d3 : ↑c * ↑549755813888 ≤ ↑(b * b) ∧ ↑(b * b) + 1 ≤ ↑549755813888 * (↑c + 1)
  --> ⊢ |↑(lyLogs k + lyLogs m + a + c - 749197772179843110) + 2 ^ 56 * log (↑x / 2 ^ 64)| ≤ 3200
  clear k1 k2 k3 k4 hi r1
  rify at h1 h2 y1 m1
  --> h1 : 2 ^ 49 ≤ ↑x;  h2 : ↑x < 2 ^ 64;  y1 : 2 ^ 48 ≤ ↑y;  m1 : ↑y * ↑m + ↑r = 18446744073709551615
  push_cast at y2 d1 d2 d3
  --> d1 : ↑a * 256 ≤ ↑r ∧ ↑r + 1 ≤ 256 * (↑a + 1);  d2 : ↑b * 131072 ≤ ↑r ∧ ↑r + 1 ≤ 131072 * (↑b + 1)
  --> y2 : ↑y * 32768 ≤ ↑x * ↑k ∧ ↑x * ↑k + 1 ≤ 32768 * (↑y + 1)
  --> d3 : ↑c * 549755813888 ≤ ↑b * ↑b ∧ ↑b * ↑b + 1 ≤ 549755813888 * (↑c + 1)
  have tm := tab m m0 (by rify; /-> ⊢ ↑m ≤ 65536 -/ nlinarith only [m1, y1, r.cast_nonneg (α := ℝ), m.cast_nonneg (α := ℝ)])
  --> tm : -40 ≤ ↑(lyLogs m) - 72057594037927936 * log ↑m ∧ ↑(lyLogs m) - 72057594037927936 * log ↑m ≤ 40
  have x0 : (0 : ℝ) < x := by linarith
  have y0 : (0 : ℝ) < y := by linarith
  have l0 : log (x / 2 ^ 64) ≤ 0 := log_nonpos (by positivity) (by linarith)
  have l1 := log_le_log (by positivity) y2.1
  --> l1 : log (↑y * 32768) ≤ log (↑x * ↑k)
  have l2 := log_le_log (x := x * k) (y := y * 32768 * (1 + 1 / 2 ^ 48)) (by positivity) (by linarith)
  --> l2 : log (↑x * ↑k) ≤ log (↑y * 32768 * (1 + 1 / 2 ^ 48))
  have l3 := log_le_sub_one_of_pos (x := 1 + 1 / 2 ^ 48) (by positivity)
  --> l3 : log (1 + 1 / 2 ^ 48) ≤ 1 + 1 / 2 ^ 48 - 1
  have e0 : 0 < ((r : ℝ) + 1) / 2 ^ 64 := by positivity
  have l4 := abs_le.1 <| (abs_log_sub_add_sum_range_le (x := (r + 1) / 2 ^ 64) (by rw [abs_of_pos e0]; linarith) 2).trans
    (c := (2 ^ 49 / 2 ^ 64) ^ 3 / 0.999) (by rw [abs_of_pos e0]; gcongr; /-> ⊢ 0.999 ≤ 1 - (↑r + 1) / 2 ^ 64 -/ linarith)
  --> l4 : -((2 ^ 49 / 2 ^ 64) ^ 3 / 0.999) ≤ ∑ i ∈ range 2, ((↑r + 1) / 2 ^ 64) ^ (i + 1) / (↑i + 1) + log (1 - (↑r + 1) / 2 ^ 64) ∧ ∑ i ∈ range 2, ((↑r + 1) / 2 ^ 64) ^ (i + 1) / (↑i + 1) + log (1 - (↑r + 1) / 2 ^ 64) ≤ (2 ^ 49 / 2 ^ 64) ^ 3 / 0.999
  rw [show 1 - ((r : ℝ) + 1) / 2 ^ 64 = y * m / 2 ^ 64 by linarith] at l4
  --> l4 : -((2 ^ 49 / 2 ^ 64) ^ 3 / 0.999) ≤ … + log (↑y * ↑m / 2 ^ 64) ∧ … + log (↑y * ↑m / 2 ^ 64) ≤ (2 ^ 49 / 2 ^ 64) ^ 3 / 0.999
  have sq : (b * 131072 : ℝ) ^ 2 ≤ (r + 1) ^ 2 ∧ (r + 1) ^ 2 ≤ (b * 131072 : ℝ) ^ 2 + 2 ^ 67 :=
    ⟨by gcongr; linarith, by nlinarith only [d2.1, d2.2, r2, b.cast_nonneg (α := ℝ)]⟩
  simp (disch := positivity) only [log_div, log_mul, show (32768 : ℝ) = 2 ^ 15 by norm_num, log_pow, sum_range_succ,
    sum_range_zero] at l0 l1 l2 l4 ⊢
  --> l0 : log ↑x - ↑64 * log 2 ≤ 0;  l1 : log ↑y + ↑15 * log 2 ≤ log ↑x + log ↑k
  --> l2 : log ↑x + log ↑k ≤ log ↑y + ↑15 * log 2 + log (1 + 1 / 2 ^ 48)
  --> l4 : -((2 ^ 49 / 2 ^ 64) ^ 3 / 0.999) ≤ 0 + ((↑r + 1) / 2 ^ 64) ^ (0 + 1) / (↑0 + 1) + ((↑r + 1) / 2 ^ 64) ^ (1 + 1) / (↑1 + 1) + (log ↑y + log ↑m - ↑64 * log 2) ∧ 0 + ((↑r + 1) / 2 ^ 64) ^ (0 + 1) / (↑0 + 1) + ((↑r + 1) / 2 ^ 64) ^ (1 + 1) / (↑1 + 1) + (log ↑y + log ↑m - ↑64 * log 2) ≤ (2 ^ 49 / 2 ^ 64) ^ 3 / 0.999
  --> ⊢ |↑(lyLogs k + lyLogs m + a + c - 749197772179843110) + 2 ^ 56 * (log ↑x - ↑64 * log 2)| ≤ 3200
  obtain h | h := le_total (lyLogs k + lyLogs m + a + c) 749197772179843110
  --> h : lyLogs k + lyLogs m + a + c ≤ 749197772179843110
  · rw [Nat.sub_eq_zero_of_le h, abs_le]; rify at h; push_cast at *; constructor <;> linarith
  --> h : 749197772179843110 ≤ lyLogs k + lyLogs m + a + c
  · rw [Nat.cast_sub h, abs_le]; push_cast at *; constructor <;> linarith

/-- The matrix of `lam` for the letter `a`. -/
noncomputable def step (a : Bool) (v : ℕ → ℝ) (u : ℕ) : ℝ :=
  let r := a.toNat * lamN + u
  ∑ k ∈ range (lamPtr (r + 1) - lamPtr r), lamVal (lamPtr r + k) / 2 ^ 48 * v (lamCol (lamPtr r + k))

theorem wide_spec (H : Logs) {x : ℕ} (h1 : 2 ^ 34 ≤ x) (h2 : x < 2 ^ 64) : |lyWide x + 2 ^ 56 * log (x / 2 ^ 64)| ≤ 3240 := by
  unfold lyWide; split_ifs with h
  --> h : 562949953421312 ≤ x  ⊢ |↑(lyLog x) + 2 ^ 56 * log (↑x / 2 ^ 64)| ≤ 3240
  · linarith [log_spec H h h2]
  --> h : ¬562949953421312 ≤ x  ⊢ |↑(lyLog (32768 * x) + lyLogs 32768) + 2 ^ 56 * log (↑x / 2 ^ 64)| ≤ 3240
  have a := log_spec H (x := 32768 * x) (by omega) (by omega)
  --> a : |↑(lyLog (32768 * x)) + 2 ^ 56 * log (↑(32768 * x) / 2 ^ 64)| ≤ 3200
  have b := H 32767 (by omega)
  --> b : |↑(lyLogs (32767 + 1)) - 72057594037927936 * log ↑(32767 + 1)| ≤ 40
  push_cast at *
  --> h1 : 17179869184 ≤ x;  h2 : x < 18446744073709551616
  --> b : |↑(lyLogs 32768) - 72057594037927936 * log 32768| ≤ 40
  --> a : |↑(lyLog (32768 * x)) + 2 ^ 56 * log (32768 * ↑x / 2 ^ 64)| ≤ 3200
  --> ⊢ |↑(lyLog (32768 * x)) + ↑(lyLogs 32768) + 2 ^ 56 * log (↑x / 2 ^ 64)| ≤ 3240
  rw [mul_div_assoc, log_mul (by simp) (by positivity)] at a
  --> a : |↑(lyLog (32768 * x)) + 2 ^ 56 * (log 32768 + log (↑x / 2 ^ 64))| ≤ 3200
  rw [abs_le] at *; /-> b : -40 ≤ ↑(lyLogs 32768) - 72057594037927936 * log 32768 ∧ ↑(lyLogs 32768) - 72057594037927936 * log 32768 ≤ 40;  a : -3200 ≤ … ∧ ↑(lyLog (32768 * x)) + 2 ^ 56 * (log 32768 + log (↑x / 2 ^ 64)) ≤ 3200  ⊢ -3240 ≤ … ∧ ↑(lyLog (32768 * x)) + ↑(lyLogs 32768) + 2 ^ 56 * log (↑x / 2 ^ 64) ≤ 3240 -/ constructor <;> linarith

theorem term_spec (w x) : lyTerm w x * 536870912 ≤ w * x ∧ w * x ≤ (lyTerm w x + 33) * 536870912 := by
  have a := congr($(Nat.div_add_mod w 536870912) * x)
  --> a : (536870912 * (w / 536870912) + w % 536870912) * x = w * x
  have b := congr(w % 536870912 * $(Nat.div_add_mod x 32))
  --> b : w % 536870912 * (32 * (x / 32) + x % 32) = w % 536870912 * x
  have : w % 536870912 * (x % 32) ≤ 536870912 * 32 := by gcongr <;> omega
  rw [add_mul, mul_assoc] at a
  --> a : 536870912 * (w / 536870912 * x) + w % 536870912 * x = w * x
  rw [mul_add, mul_left_comm] at b
  --> b : 32 * (w % 536870912 * (x / 32)) + w % 536870912 * (x % 32) = w % 536870912 * x
  unfold lyTerm; /-> ⊢ (w / 536870912 * x + w % 536870912 * (x / 32) / 16777216) * 536870912 ≤ w * x ∧ w * x ≤ (w / 536870912 * x + w % 536870912 * (x / 32) / 16777216 + 33) * 536870912 -/ omega

theorem floor_le {a : ℝ} {lo n : ℕ} (h : lo ≤ a) : lyFloor a lo n ≤ a := by
  fun_induction lyFloor a lo n with
  --> h : ↑lo✝ ≤ a  ⊢ ↑lo✝ ≤ a
  | case1 => exact h
  --> h✝ : ¬n✝ = 0
  --> ih : ↑(if h : ↑(lo✝ + n✝) < a then lo✝ + n✝ else lo✝) ≤ a → ↑(lyFloor a (if h : ↑(lo✝ + n✝) < a then lo✝ + n✝ else lo✝) (n✝ / 2)) ≤ a
  --> h : ↑lo✝ ≤ a  ⊢ ↑(lyFloor a (if ↑(lo✝ + n✝) < a then lo✝ + n✝ else lo✝) (n✝ / 2)) ≤ a
  | case2 _ _ _ ih => exact ih (by split_ifs <;> linarith)

noncomputable def row (r : ℕ) : (ℕ → ℝ) →ₗ[ℝ] ℝ :=
  ∑ k ∈ range (lyWidth r), (lamVal (lamPtr r + k) / 2 ^ 48 : ℝ) • .proj (lamCol (lamPtr r + k))

theorem row_eq (r v) : row r v = ∑ k ∈ range (lyWidth r), lamVal (lamPtr r + k) / 2 ^ 48 * v (lamCol (lamPtr r + k)) := by
  simp [row]

theorem row_spec (r) (v : ℕ → ℕ) {x} (h : ∑ k ∈ range (lyWidth r), lyTerm (lamVal (lamPtr r + k)) (v (lamCol (lamPtr r + k))) = x) :
    x ≤ 2 ^ 19 * row r (v ·) ∧ 2 ^ 19 * row r (v ·) ≤ x + ∑ _ ∈ range (lyWidth r), 33 := by
  simp only [← h, row_eq, Nat.cast_sum, mul_sum, ← sum_add_distrib]
  --> ⊢ ∑ x ∈ range (lyWidth r), ↑(lyTerm (lamVal (lamPtr r + x)) (v (lamCol (lamPtr r + x)))) ≤ ∑ i ∈ range (lyWidth r), 2 ^ 19 * (↑(lamVal (lamPtr r + i)) / 2 ^ 48 * ↑(v (lamCol (lamPtr r + i)))) ∧ ∑ i ∈ range (lyWidth r), 2 ^ 19 * (↑(lamVal (lamPtr r + i)) / 2 ^ 48 * ↑(v (lamCol (lamPtr r + i)))) ≤ ∑ x ∈ range (lyWidth r), (↑(lyTerm (lamVal (lamPtr r + x)) (v (lamCol (lamPtr r + x)))) + 33)
  constructor <;> refine sum_le_sum fun k _ => ?_ <;>
  · have := term_spec (lamVal (lamPtr r + k)) (v (lamCol (lamPtr r + k)))
    rify at this; linarith

end Ly

end

section -- Core.Words


/-!
Words, the source laws, the expectation operator `E`, and the kernels `K` (bits) and `Kw` (walls).

Everything comes in two representations.
* bits: a word is the string itself. Laws `P` (stationary) and `Pc a` (the bit before is `a`). Kernel `K z`.
* walls: a letter is `true` when the bit differs from the one before. Law `Pw` (i.i.d.). Kernel `Kw z e`,
  where `e` says whether the two strings differed at the place before.
-/

namespace RD
noncomputable section
open Finset

/-! ## Sums over words -/

/-- All words of length `n`. -/
def words : ℕ → Finset (List Bool)
  | 0 => {[]}
  | n + 1 => (words n).image (List.cons false) ∪ (words n).image (List.cons true)

@[simp] theorem mem_words {n : ℕ} {w : List Bool} : w ∈ words n ↔ w.length = n := by
  induction n generalizing w with
  --> ⊢ w ∈ words 0 ↔ w.length = 0
  | zero => simp [words]
  --> ih : ∀ {w : List Bool}, w ∈ words n ↔ w.length = n  ⊢ w ∈ words (n + 1) ↔ w.length = n + 1
  | succ n ih => rcases w with _ | ⟨_ | _, w⟩ <;> simp [words, ih]

theorem words_nonempty (n : ℕ) : (words n).Nonempty := ⟨List.replicate n false, by simp⟩

section Sums
variable {M : Type*} [AddCommMonoid M]

@[simp] theorem sum_words_zero (f : List Bool → M) : ∑ w ∈ words 0, f w = f [] := by simp [words]

theorem sum_words_succ (n : ℕ) (f : List Bool → M) :
    ∑ w ∈ words (n + 1), f w = ∑ w ∈ words n, f (false :: w) + ∑ w ∈ words n, f (true :: w) := by
  rw [words, sum_union, sum_image, sum_image]
  --> ⊢ Set.InjOn (List.cons true) ↑(words n)
  · intro a _ b _ h; /-> a : List Bool;  a✝¹ : a ∈ ↑(words n);  b : List Bool;  a✝ : b ∈ ↑(words n);  h : true :: a = true :: b  ⊢ a = b -/ simpa using h
  --> ⊢ Set.InjOn (List.cons false) ↑(words n)
  · intro a _ b _ h; /-> a : List Bool;  a✝¹ : a ∈ ↑(words n);  b : List Bool;  a✝ : b ∈ ↑(words n);  h : false :: a = false :: b  ⊢ a = b -/ simpa using h
  --> ⊢ Disjoint (image (List.cons false) (words n)) (image (List.cons true) (words n))
  · simp [Finset.disjoint_left]

theorem sum_words_succ_of (a : Bool) (n : ℕ) (f : List Bool → M) :
    ∑ w ∈ words (n + 1), f w = ∑ w ∈ words n, f (a :: w) + ∑ w ∈ words n, f ((!a) :: w) := by
  rw [sum_words_succ]; /-> ⊢ ∑ w ∈ words n, f (false :: w) + ∑ w ∈ words n, f (true :: w) = … -/ cases a <;> simp [add_comm]

theorem sum_words_add (m n : ℕ) (f : List Bool → M) :
    ∑ w ∈ words (m + n), f w = ∑ u ∈ words m, ∑ v ∈ words n, f (u ++ v) := by
  induction m generalizing f with
  --> ⊢ ∑ w ∈ words (0 + n), f w = ∑ u ∈ words 0, ∑ v ∈ words n, f (u ++ v)
  | zero => simp
  --> ih : ∀ (f : List Bool → M), ∑ w ∈ words (m + n), f w = ∑ u ∈ words m, ∑ v ∈ words n, f (u ++ v)
  --> ⊢ ∑ w ∈ words (m + 1 + n), f w = ∑ u ∈ words (m + 1), ∑ v ∈ words n, f (u ++ v)
  | succ m ih => rw [Nat.add_right_comm, sum_words_succ, sum_words_succ, ih, ih]; /-> ⊢ ∑ u ∈ words m, ∑ v ∈ words n, f (false :: (u ++ v)) + ∑ u ∈ words m, ∑ v ∈ words n, f (true :: (u ++ v)) = ∑ w ∈ words m, ∑ v ∈ words n, f (false :: w ++ v) + ∑ w ∈ words m, ∑ v ∈ words n, f (true :: w ++ v) -/ rfl

theorem sum_words_snoc (n : ℕ) (f : List Bool → M) :
    ∑ w ∈ words (n + 1), f w = ∑ w ∈ words n, (f (w ++ [false]) + f (w ++ [true])) := by
  rw [sum_words_add]; simp [sum_words_succ]

theorem sum_words_bij (g h : List Bool → List Bool) (hg : ∀ w, (g w).length = w.length)
    (hgh : ∀ w, g (h w) = w) (hhg : ∀ w, h (g w) = w) (n : ℕ) (f : List Bool → M) :
    ∑ w ∈ words n, f (g w) = ∑ w ∈ words n, f w := by
  refine sum_nbij' g h ?_ ?_ ?_ ?_ ?_ <;> simp [hg, hgh, hhg]
  --> ⊢ ∀ (a : List Bool), a.length = n → (h a).length = n
  intro w hw; /-> w : List Bool;  hw : w.length = n  ⊢ (h w).length = n -/ rw [← hg, hgh, hw]

theorem sum_words_reverse (n : ℕ) (f : List Bool → M) :
    ∑ w ∈ words n, f w.reverse = ∑ w ∈ words n, f w :=
  sum_words_bij _ List.reverse (by simp) (by simp) (by simp) n f

theorem sum_words_flip (n : ℕ) (f : List Bool → M) :
    ∑ w ∈ words n, f (w.map not) = ∑ w ∈ words n, f w :=
  sum_words_bij _ (List.map not) (by simp) (by simp [Function.comp_def]) (by simp [Function.comp_def]) n f

end Sums

@[simp] theorem card_words (n : ℕ) : (words n).card = 2 ^ n := by
  induction n with
  --> ⊢ #(words 0) = 2 ^ 0
  | zero => rfl
  --> ih : #(words n) = 2 ^ n  ⊢ #(words (n + 1)) = 2 ^ (n + 1)
  | succ n ih => rw [card_eq_sum_ones, sum_words_succ]; simp [ih]; /-> ⊢ 2 ^ n + 2 ^ n = 2 ^ (n + 1) -/ ring

/-! ## Walls and bits -/

/-- The walls of a string of bits, when the bit before it is `a`. -/
def walls : Bool → List Bool → List Bool
  | _, [] => []
  | a, b :: x => (a ^^ b) :: walls b x

/-- The bits of a string of walls, when the bit before it is `a`. -/
def bits : Bool → List Bool → List Bool
  | _, [] => []
  | a, u :: w => (a ^^ u) :: bits (a ^^ u) w

@[simp] theorem walls_nil (a : Bool) : walls a [] = [] := rfl
@[simp] theorem walls_cons (a b : Bool) (x : List Bool) : walls a (b :: x) = (a ^^ b) :: walls b x := rfl
@[simp] theorem bits_nil (a : Bool) : bits a [] = [] := rfl
@[simp] theorem bits_cons (a u : Bool) (w : List Bool) : bits a (u :: w) = (a ^^ u) :: bits (a ^^ u) w := rfl

@[simp] theorem length_walls (a : Bool) (x : List Bool) : (walls a x).length = x.length := by
  induction x generalizing a <;> simp [*]

@[simp] theorem length_bits (a : Bool) (w : List Bool) : (bits a w).length = w.length := by
  induction w generalizing a <;> simp [*]

@[simp] theorem walls_bits (a : Bool) (w : List Bool) : walls a (bits a w) = w := by
  induction w generalizing a <;> simp [*]

@[simp] theorem bits_walls (a : Bool) (x : List Bool) : bits a (walls a x) = x := by
  induction x generalizing a <;> simp [*]

theorem walls_flip (a : Bool) (x : List Bool) : walls (!a) (x.map not) = walls a x := by
  induction x generalizing a <;> simp [*]

theorem bits_not (a : Bool) (w : List Bool) : bits (!a) w = (bits a w).map not := by
  induction w generalizing a with
  --> ⊢ bits (!a) [] = List.map not (bits a [])
  | nil => rfl
  --> u : Bool;  ih : ∀ (a : Bool), bits (!a) w = List.map not (bits a w)
  --> ⊢ bits (!a) (u :: w) = List.map not (bits a (u :: w))
  | cons u w ih => simp only [bits_cons, List.map_cons, Bool.not_xor, ih]

theorem walls_append (a : Bool) (x y : List Bool) :
    walls a (x ++ y) = walls a x ++ walls (x.getLastD a) y := by
  induction x generalizing a with
  --> ⊢ walls a ([] ++ y) = walls a [] ++ walls ([].getLastD a) y
  | nil => rfl
  --> b : Bool;  ih : ∀ (a : Bool), walls a (x ++ y) = walls a x ++ walls (x.getLastD a) y
  --> ⊢ walls a (b :: x ++ y) = walls a (b :: x) ++ walls ((b :: x).getLastD a) y
  | cons b x ih => simp only [List.cons_append, walls_cons, ih, List.getLastD_cons]

theorem bits_append (a : Bool) (u v : List Bool) :
    bits a (u ++ v) = bits a u ++ bits ((bits a u).getLastD a) v := by
  induction u generalizing a with
  --> ⊢ bits a ([] ++ v) = bits a [] ++ bits ((bits a []).getLastD a) v
  | nil => rfl
  --> b : Bool;  x : List Bool
  --> ih : ∀ (a : Bool), bits a (x ++ v) = bits a x ++ bits ((bits a x).getLastD a) v
  --> ⊢ bits a (b :: x ++ v) = bits a (b :: x) ++ bits ((bits a (b :: x)).getLastD a) v
  | cons b x ih => simp only [List.cons_append, bits_cons, ih, List.getLastD_cons]

theorem sum_words_walls {M : Type*} [AddCommMonoid M] (a : Bool) (n : ℕ) (f : List Bool → M) :
    ∑ x ∈ words n, f (walls a x) = ∑ w ∈ words n, f w :=
  sum_words_bij _ (bits a) (by simp) (by simp) (by simp) n f

theorem sum_words_bits {M : Type*} [AddCommMonoid M] (a : Bool) (n : ℕ) (f : List Bool → M) :
    ∑ w ∈ words n, f (bits a w) = ∑ x ∈ words n, f x :=
  sum_words_bij _ (walls a) (by simp) (by simp) (by simp) n f

/-! ## Expectation under any law -/

/-- A probability distribution on the words of each length. -/
class IsLaw (p : List Bool → ℝ) : Prop where
  nonneg : ∀ w, 0 ≤ p w
  sum_eq : ∀ n, ∑ w ∈ words n, p w = 1

/-- The expectation of `f` over the words of length `n` under the law `p`. -/
def E (p : List Bool → ℝ) (n : ℕ) (f : List Bool → ℝ) : ℝ := ∑ w ∈ words n, p w * f w

section Linear
variable {p : List Bool → ℝ} {n : ℕ} {f g : List Bool → ℝ} {c : ℝ}

theorem E_congr (h : ∀ w, w.length = n → f w = g w) : E p n f = E p n g :=
  sum_congr rfl fun w hw => by rw [h w (mem_words.1 hw)]

theorem E_add (f g : List Bool → ℝ) : E p n (fun w => f w + g w) = E p n f + E p n g := by
  simp [E, mul_add, sum_add_distrib]

theorem E_sub (f g : List Bool → ℝ) : E p n (fun w => f w - g w) = E p n f - E p n g := by
  simp [E, mul_sub]

theorem E_neg (f : List Bool → ℝ) : E p n (fun w => -f w) = -E p n f := by simp [E]

theorem E_const_mul (c : ℝ) (f : List Bool → ℝ) : E p n (fun w => c * f w) = c * E p n f := by
  simp only [E, mul_sum, mul_left_comm]

theorem E_mul_const (c : ℝ) (f : List Bool → ℝ) : E p n (fun w => f w * c) = E p n f * c := by
  simp only [E, sum_mul, mul_assoc]

theorem E_div_const (c : ℝ) (f : List Bool → ℝ) : E p n (fun w => f w / c) = E p n f / c :=
  E_mul_const _ _

theorem E_sum {ι : Type*} (s : Finset ι) (f : ι → List Bool → ℝ) :
    E p n (fun w => ∑ i ∈ s, f i w) = ∑ i ∈ s, E p n (f i) := by
  simp only [E, mul_sum]; /-> ⊢ ∑ x ∈ words n, ∑ i ∈ s, p x * f i x = ∑ i ∈ s, ∑ w ∈ words n, p w * f i w -/ exact sum_comm

theorem E_comm (q : List Bool → ℝ) (m : ℕ) (f : List Bool → List Bool → ℝ) :
    E p n (fun u => E q m (fun v => f u v)) = E q m (fun v => E p n (fun u => f u v)) := by
  simp only [E, mul_sum]; rw [sum_comm]; /-> ⊢ ∑ y ∈ words m, ∑ x ∈ words n, p x * (q y * f x y) = ∑ x ∈ words m, ∑ i ∈ words n, q x * (p i * f i x) -/ simp only [mul_left_comm]

variable [IsLaw p]

@[simp] theorem E_const (c : ℝ) : E p n (fun _ => c) = c := by
  simp [E, ← sum_mul, IsLaw.sum_eq]

@[simp] theorem E_zero (f : List Bool → ℝ) : E p 0 f = f [] := by
  have : p [] = 1 := by simpa using IsLaw.sum_eq (p := p) 0
  simp [E, this]

theorem E_mono (h : ∀ w, w.length = n → f w ≤ g w) : E p n f ≤ E p n g :=
  sum_le_sum fun w hw => mul_le_mul_of_nonneg_left (h w (mem_words.1 hw)) (IsLaw.nonneg w)

theorem le_E (h : ∀ w, w.length = n → c ≤ f w) : c ≤ E p n f := by
  simpa using E_mono (p := p) (f := fun _ => c) h

theorem E_le (h : ∀ w, w.length = n → f w ≤ c) : E p n f ≤ c := by
  simpa using E_mono (p := p) (g := fun _ => c) h

theorem E_nonneg (h : ∀ w, w.length = n → 0 ≤ f w) : 0 ≤ E p n f := le_E h

theorem abs_E_le (f : List Bool → ℝ) : |E p n f| ≤ E p n (fun w => |f w|) :=
  abs_le'.2 ⟨E_mono fun _ _ => le_abs_self _, by rw [← E_neg]; /-> ⊢ (E p n fun w => -f w) ≤ E p n fun w => |f w| -/ exact E_mono fun _ _ => neg_le_abs _⟩

theorem E_pos (h : ∀ w, w.length = n → 0 < f w) : 0 < E p n f := by
  obtain ⟨w, hw, hm⟩ := exists_min_image _ f (words_nonempty n)
  --> w : List Bool;  hw : w ∈ words n;  hm : ∀ x' ∈ words n, f w ≤ f x'
  exact (h w (mem_words.1 hw)).trans_le (le_E fun v hv => hm v (mem_words.2 hv))

/-- Jensen's inequality. -/
theorem E_log_le (h : ∀ w, w.length = n → 0 < f w) :
    E p n (fun w => Real.log (f w)) ≤ Real.log (E p n f) := by
  have h0 : 0 < E p n f := E_pos h
  have : E p n (fun w => Real.log (f w) - Real.log (E p n f)) ≤ E p n (fun w => f w / E p n f - 1) :=
    E_mono fun w hw => by
      --> w : List Bool;  hw : w.length = n  ⊢ Real.log (f w) - Real.log (E p n f) ≤ f w / E p n f - 1
      rw [← Real.log_div (h w hw).ne' h0.ne']
      --> ⊢ Real.log (f w / E p n f) ≤ f w / E p n f - 1
      exact Real.log_le_sub_one_of_pos (div_pos (h w hw) h0)
  rw [E_sub, E_sub, E_div_const, div_self h0.ne', E_const, E_const] at this
  --> this : (E p n fun w => Real.log (f w)) - Real.log (E p n f) ≤ 1 - 1
  linarith

theorem exp_E_le (f : List Bool → ℝ) : Real.exp (E p n f) ≤ E p n (fun w => Real.exp (f w)) := by
  rw [← Real.le_log_iff_exp_le (E_pos fun _ _ => Real.exp_pos _)]
  --> ⊢ E p n f ≤ Real.log (E p n fun x => Real.exp (f x))
  simpa using E_log_le (p := p) (n := n) (f := fun w => Real.exp (f w)) fun _ _ => Real.exp_pos _

end Linear

/-! ## The source as walls: i.i.d. -/

/-- The probability of a letter: `true` is a wall. -/
def pw : Bool → ℝ
  | false => 24 / 25
  | true => 1 / 25

@[simp] theorem pw_false : pw false = 24 / 25 := rfl
@[simp] theorem pw_true : pw true = 1 / 25 := rfl
theorem pw_pos (u : Bool) : 0 < pw u := by cases u <;> norm_num

/-- The law of the walls of the source. -/
def Pw : List Bool → ℝ
  | [] => 1
  | u :: w => pw u * Pw w

@[simp] theorem Pw_nil : Pw [] = 1 := rfl
@[simp] theorem Pw_cons (u : Bool) (w : List Bool) : Pw (u :: w) = pw u * Pw w := rfl

theorem Pw_pos (w : List Bool) : 0 < Pw w := by
  induction w with
  --> ⊢ 0 < Pw []
  | nil => simp
  --> u : Bool;  ih : 0 < Pw w  ⊢ 0 < Pw (u :: w)
  | cons u w ih => exact mul_pos (pw_pos u) ih

@[simp] theorem Pw_append (u v : List Bool) : Pw (u ++ v) = Pw u * Pw v := by
  induction u <;> simp [*, mul_assoc]

@[simp] theorem Pw_reverse (w : List Bool) : Pw w.reverse = Pw w := by
  induction w <;> simp [*, mul_comm]

instance isLaw_Pw : IsLaw Pw where
  nonneg w := (Pw_pos w).le
  sum_eq n := by
    --> ⊢ ∑ w ∈ words n, Pw w = 1
    induction n with
    --> ⊢ ∑ w ∈ words 0, Pw w = 1
    | zero => simp
    --> ih : ∑ w ∈ words n, Pw w = 1  ⊢ ∑ w ∈ words (n + 1), Pw w = 1
    | succ n ih => simp only [sum_words_succ, Pw_cons, ← mul_sum, ih]; /-> ⊢ pw false * 1 + pw true * 1 = 1 -/ norm_num

/-- First letter outside. -/
theorem Ew_succ (n : ℕ) (f : List Bool → ℝ) : E Pw (n + 1) f =
    24 / 25 * E Pw n (fun w => f (false :: w)) + 1 / 25 * E Pw n (fun w => f (true :: w)) := by
  simp only [E, sum_words_succ, Pw_cons, mul_sum, mul_assoc, pw_false, pw_true]

/-- First letter inside. -/
theorem Ew_cons (n : ℕ) (f : List Bool → ℝ) :
    E Pw (n + 1) f = E Pw n (fun w => 24 / 25 * f (false :: w) + 1 / 25 * f (true :: w)) := by
  rw [Ew_succ, E_add, E_const_mul, E_const_mul]

theorem Ew_append (m n : ℕ) (f : List Bool → ℝ) :
    E Pw (m + n) f = E Pw m (fun u => E Pw n (fun v => f (u ++ v))) := by
  simp only [E, sum_words_add, Pw_append, mul_sum, mul_assoc]

/-- Last letter inside. -/
theorem Ew_snoc (n : ℕ) (f : List Bool → ℝ) :
    E Pw (n + 1) f = E Pw n (fun w => 24 / 25 * f (w ++ [false]) + 1 / 25 * f (w ++ [true])) := by
  rw [Ew_append]; /-> ⊢ (E Pw n fun u => E Pw 1 fun v => f (u ++ v)) = … -/ simp only [Ew_succ, E_zero]

/-- Last letter outside. -/
theorem Ew_succ' (n : ℕ) (f : List Bool → ℝ) : E Pw (n + 1) f =
    24 / 25 * E Pw n (fun w => f (w ++ [false])) + 1 / 25 * E Pw n (fun w => f (w ++ [true])) := by
  rw [Ew_snoc, E_add, E_const_mul, E_const_mul]

theorem Ew_reverse (n : ℕ) (f : List Bool → ℝ) : E Pw n (fun w => f w.reverse) = E Pw n f := by
  simpa [E] using sum_words_reverse n fun w => Pw w * f w

theorem Ew_take (m n : ℕ) (f : List Bool → ℝ) : E Pw (m + n) (fun w => f (w.take m)) = E Pw m f := by
  rw [Ew_append]; /-> ⊢ (E Pw m fun u => E Pw n fun v => f (List.take m (u ++ v))) = E Pw m f -/ exact E_congr fun u hu => by simp [List.take_left' hu]

theorem Ew_drop (m n : ℕ) (f : List Bool → ℝ) : E Pw (m + n) (fun w => f (w.drop m)) = E Pw n f := by
  rw [Ew_append, E_congr (g := fun _ => E Pw n f), E_const]
  --> ⊢ ∀ (w : List Bool), w.length = m → (E Pw n fun v => f (List.drop m (w ++ v))) = E Pw n f
  intro u hu; /-> u : List Bool;  hu : u.length = m  ⊢ (E Pw n fun v => f (List.drop m (u ++ v))) = E Pw n f -/ simp [List.drop_left' hu]

/-- The entropy rate of the source, in nats. -/
def entropy : ℝ := Real.log 25 - 24 / 25 * Real.log 24

theorem entropy_eq : entropy = -(24 / 25 * Real.log (24 / 25) + 1 / 25 * Real.log (1 / 25)) := by
  rw [entropy, Real.log_div, Real.log_div, Real.log_one] <;> first | ring1 | norm_num

theorem Ew_log_Pw (n : ℕ) : E Pw n (fun w => Real.log (Pw w)) = -(n * entropy) := by
  induction n with
  --> ⊢ (E Pw 0 fun w => Real.log (Pw w)) = -(↑0 * entropy)
  | zero => simp
  | succ n ih =>
    --> ih : (E Pw n fun w => Real.log (Pw w)) = -(↑n * entropy)
    --> ⊢ (E Pw (n + 1) fun w => Real.log (Pw w)) = -(↑(n + 1) * entropy)
    simp only [Ew_succ, Pw_cons, Real.log_mul (pw_pos _).ne' (Pw_pos _).ne', E_add, E_const, ih]
    --> ⊢ 24 / 25 * (Real.log (pw false) + -(↑n * entropy)) + 1 / 25 * (Real.log (pw true) + -(↑n * entropy)) = -(↑(n + 1) * entropy)
    simp only [pw_false, pw_true, entropy_eq]; push_cast; /-> ⊢ 24 / 25 * (Real.log (24 / 25) + -(↑n * -(24 / 25 * Real.log (24 / 25) + 1 / 25 * Real.log (1 / 25)))) + 1 / 25 * (Real.log (1 / 25) + -(↑n * -(24 / 25 * Real.log (24 / 25) + 1 / 25 * Real.log (1 / 25)))) = -((↑n + 1) * -(24 / 25 * Real.log (24 / 25) + 1 / 25 * Real.log (1 / 25))) -/ ring

/-! ## The source as bits: Markov -/

/-- The law of the source, given that the bit before is `a`. -/
def Pc (a : Bool) (x : List Bool) : ℝ := Pw (walls a x)

/-- The stationary law of the source. -/
def P : List Bool → ℝ
  | [] => 1
  | a :: x => 1 / 2 * Pc a x

@[simp] theorem Pc_nil (a : Bool) : Pc a [] = 1 := rfl
@[simp] theorem Pc_cons (a b : Bool) (x : List Bool) : Pc a (b :: x) = pw (a ^^ b) * Pc b x := rfl
@[simp] theorem P_nil : P [] = 1 := rfl
@[simp] theorem P_cons (a : Bool) (x : List Bool) : P (a :: x) = 1 / 2 * Pc a x := rfl
theorem Pc_pos (a : Bool) (x : List Bool) : 0 < Pc a x := Pw_pos _

theorem P_eq (x : List Bool) : P x = (Pc false x + Pc true x) / 2 := by
  rcases x with _ | ⟨_ | _, x⟩ <;> simp <;> ring

theorem P_pos (x : List Bool) : 0 < P x := by
  rw [P_eq]; /-> ⊢ 0 < (Pc false x + Pc true x) / 2 -/ linarith [Pc_pos false x, Pc_pos true x]

theorem Pc_flip (a : Bool) (x : List Bool) : Pc (!a) (x.map not) = Pc a x := by
  simp only [Pc, walls_flip]

@[simp] theorem P_flip (x : List Bool) : P (x.map not) = P x := by
  cases x <;> simp [Pc_flip]

theorem Pc_append (a : Bool) (x y : List Bool) : Pc a (x ++ y) = Pc a x * Pc (x.getLastD a) y := by
  simp only [Pc, walls_append, Pw_append]

theorem P_append_cons (x : List Bool) (a : Bool) (y : List Bool) :
    P (x ++ a :: y) = 1 / 2 * Pc a x.reverse * Pc a y := by
  induction x using List.reverseRecOn generalizing a y with
  --> ⊢ P ([] ++ a :: y) = 1 / 2 * Pc a [].reverse * Pc a y
  | nil => simp
  --> b : Bool;  ih : ∀ (a : Bool) (y : List Bool), P (x ++ a :: y) = 1 / 2 * Pc a x.reverse * Pc a y
  --> ⊢ P (x ++ [b] ++ a :: y) = 1 / 2 * Pc a (x ++ [b]).reverse * Pc a y
  | append_singleton x b ih => simp [ih, Bool.xor_comm]; /-> ⊢ 2⁻¹ * Pc b x.reverse * (pw (b ^^ a) * Pc a y) = 2⁻¹ * (pw (b ^^ a) * Pc b x.reverse) * Pc a y -/ ring

@[simp] theorem P_reverse (x : List Bool) : P x.reverse = P x := by
  cases x <;> simp [P_append_cons]

instance isLaw_Pc (a : Bool) : IsLaw (Pc a) where
  nonneg w := (Pc_pos a w).le
  sum_eq n := (sum_words_walls a n Pw).trans (IsLaw.sum_eq n)

instance isLaw_P : IsLaw P where
  nonneg w := (P_pos w).le
  sum_eq n := by simp only [P_eq, ← sum_div, sum_add_distrib, IsLaw.sum_eq]; /-> ⊢ (1 + 1) / 2 = 1 -/ norm_num

theorem Ec_eq_Ew (a : Bool) (n : ℕ) (f : List Bool → ℝ) :
    E (Pc a) n f = E Pw n (fun w => f (bits a w)) := by
  simpa [E, Pc] using sum_words_walls a n fun w => Pw w * f (bits a w)

theorem Ec_walls (a : Bool) (n : ℕ) (f : List Bool → ℝ) :
    E (Pc a) n (fun x => f (walls a x)) = E Pw n f := by
  simp [Ec_eq_Ew]

theorem Ec_succ (a : Bool) (n : ℕ) (f : List Bool → ℝ) : E (Pc a) (n + 1) f =
    24 / 25 * E (Pc a) n (fun x => f (a :: x)) + 1 / 25 * E (Pc (!a)) n (fun x => f ((!a) :: x)) := by
  simp [Ec_eq_Ew, Ew_succ]

theorem Ec_append (a : Bool) (m n : ℕ) (f : List Bool → ℝ) :
    E (Pc a) (m + n) f = E (Pc a) m (fun x => E (Pc (x.getLastD a)) n (fun y => f (x ++ y))) := by
  simp only [E, sum_words_add, Pc_append, mul_sum, mul_assoc]

theorem Ec_snoc (a : Bool) (n : ℕ) (f : List Bool → ℝ) : E (Pc a) (n + 1) f =
    E (Pc a) n (fun x => 24 / 25 * f (x ++ [x.getLastD a]) + 1 / 25 * f (x ++ [!x.getLastD a])) := by
  rw [Ec_append]; /-> ⊢ (E (Pc a) n fun x => E (Pc (x.getLastD a)) 1 fun y => f (x ++ y)) = … -/ simp only [Ec_succ, E_zero]

theorem Ec_flip (a : Bool) (n : ℕ) (f : List Bool → ℝ) :
    E (Pc a) n (fun x => f (x.map not)) = E (Pc (!a)) n f := by
  simp only [Ec_eq_Ew, bits_not]

theorem E_eq_Ec (n : ℕ) (f : List Bool → ℝ) : E P n f = (E (Pc false) n f + E (Pc true) n f) / 2 := by
  simp only [E, P_eq, ← sum_add_distrib, sum_div]; /-> ⊢ ∑ x ∈ words n, (Pc false x + Pc true x) / 2 * f x = ∑ i ∈ words n, (Pc false i * f i + Pc true i * f i) / 2 -/ exact sum_congr rfl fun _ _ => by ring

theorem E_succ (n : ℕ) (f : List Bool → ℝ) : E P (n + 1) f =
    (E (Pc false) n (fun x => f (false :: x)) + E (Pc true) n (fun x => f (true :: x))) / 2 := by
  simp only [E_eq_Ec, Ec_succ, Bool.not_false, Bool.not_true]; /-> ⊢ (((24 / 25 * E (Pc false) n fun x => f (false :: x)) + 1 / 25 * …) + ((24 / 25 * E (Pc true) n fun x => f (true :: x)) + 1 / 25 * E (Pc false) n fun x => f (false :: x))) / 2 = ((E (Pc false) n fun x => f (false :: x)) + E (Pc true) n fun x => f (true :: x)) / 2 -/ ring

theorem E_reverse (n : ℕ) (f : List Bool → ℝ) : E P n (fun x => f x.reverse) = E P n f := by
  simpa [E] using sum_words_reverse n fun w => P w * f w

theorem E_flip (n : ℕ) (f : List Bool → ℝ) : E P n (fun x => f (x.map not)) = E P n f := by
  simpa [E] using sum_words_flip n fun w => P w * f w

theorem E_take (m n : ℕ) (f : List Bool → ℝ) : E P (m + n) (fun x => f (x.take m)) = E P m f := by
  have (a : Bool) : E (Pc a) (m + n) (fun x => f (x.take m)) = E (Pc a) m f := by
    rw [Ec_append]; /-> ⊢ (E (Pc a) m fun x => E (Pc (x.getLastD a)) n fun y => f (List.take m (x ++ y))) = E (Pc a) m f -/ exact E_congr fun u hu => by simp [List.take_left' hu]
  simp only [E_eq_Ec, this]

/-- Stationarity. -/
theorem E_tail (n : ℕ) (f : List Bool → ℝ) : E P (n + 1) (fun x => f x.tail) = E P n f := by
  rw [E_succ, E_eq_Ec]; /-> ⊢ ((E (Pc false) n fun x => f (false :: x).tail) + E (Pc true) n fun x => f (true :: x).tail) / 2 = (E (Pc false) n f + E (Pc true) n f) / 2 -/ rfl

theorem E_drop (m n : ℕ) (f : List Bool → ℝ) : E P (m + n) (fun x => f (x.drop m)) = E P n f := by
  induction m with
  --> ⊢ (E P (0 + n) fun x => f (List.drop 0 x)) = E P n f
  | zero => simp
  --> ih : (E P (m + n) fun x => f (List.drop m x)) = E P n f
  --> ⊢ (E P (m + 1 + n) fun x => f (List.drop (m + 1) x)) = E P n f
  | succ m ih => rw [← ih, ← E_tail (m + n), Nat.add_right_comm]; /-> ⊢ (E P (m + n + 1) fun x => f (List.drop (m + 1) x)) = E P (m + n + 1) fun x => f (List.drop m x.tail) -/ simp

/-- The past and the future are independent given the present. -/
theorem E_split (m n : ℕ) (f : List Bool → ℝ) : E P (m + (n + 1)) f =
    (∑ a : Bool, E (Pc a) m fun x => E (Pc a) n fun y => f (x.reverse ++ a :: y)) / 2 := by
  rw [E, sum_words_add, ← sum_words_reverse]
  --> ⊢ ∑ w ∈ words m, ∑ v ∈ words (n + 1), P (w.reverse ++ v) * f (w.reverse ++ v) = …
  simp only [E, sum_words_succ, P_append_cons, List.reverse_reverse, Fintype.sum_bool, mul_sum,
    ← sum_add_distrib, sum_div]
  --> ⊢ ∑ x ∈ words m, ∑ x_1 ∈ words n, (1 / 2 * Pc false x * Pc false x_1 * f (x.reverse ++ false :: x_1) + 1 / 2 * Pc true x * Pc true x_1 * f (x.reverse ++ true :: x_1)) = ∑ x ∈ words m, ∑ i ∈ words n, (Pc true x * (Pc true i * f (x.reverse ++ true :: i)) + Pc false x * (Pc false i * f (x.reverse ++ false :: i))) / 2
  exact sum_congr rfl fun _ _ => sum_congr rfl fun _ _ => by ring

/-! ## The kernel on bits -/

/-- The Hamming distance. -/
def ham : List Bool → List Bool → ℕ
  | a :: x, b :: y => (a ^^ b).toNat + ham x y
  | _, _ => 0

@[simp] theorem ham_cons (a b : Bool) (x y : List Bool) :
    ham (a :: x) (b :: y) = (a ^^ b).toNat + ham x y := rfl
@[simp] theorem ham_nil_left (y : List Bool) : ham [] y = 0 := by simp [ham]
@[simp] theorem ham_nil_right (x : List Bool) : ham x [] = 0 := by simp [ham]
@[simp] theorem ham_self (x : List Bool) : ham x x = 0 := by induction x <;> simp [*]

theorem ham_comm (x y : List Bool) : ham x y = ham y x := by
  induction x generalizing y with
  --> ⊢ ham [] y = ham y []
  | nil => simp
  --> a : Bool;  ih : ∀ (y : List Bool), ham x y = ham y x  ⊢ ham (a :: x) y = ham y (a :: x)
  | cons a x ih => cases y <;> simp [ih, Bool.xor_comm]

/-- `K z f x = ∑ y, z ^ ham x y * f y`, over the `y` as long as `x`. -/
def K (z : ℝ) : (List Bool → ℝ) → List Bool → ℝ
  | f, [] => f []
  | f, a :: x => K z (fun y => f (a :: y)) x + z * K z (fun y => f ((!a) :: y)) x

section Kernel
variable {z : ℝ} {f g : List Bool → ℝ} {x : List Bool}

@[simp] theorem K_nil (z : ℝ) (f : List Bool → ℝ) : K z f [] = f [] := rfl

theorem K_cons (z : ℝ) (f : List Bool → ℝ) (a : Bool) (x : List Bool) :
    K z f (a :: x) = K z (fun y => f (a :: y)) x + z * K z (fun y => f ((!a) :: y)) x := rfl

theorem K_eq_sum (z : ℝ) (f : List Bool → ℝ) (x : List Bool) :
    K z f x = ∑ y ∈ words x.length, z ^ ham x y * f y := by
  induction x generalizing f with
  --> ⊢ K z f [] = ∑ y ∈ words [].length, z ^ ham [] y * f y
  | nil => simp
  --> a : Bool;  ih : ∀ (f : List Bool → ℝ), K z f x = ∑ y ∈ words x.length, z ^ ham x y * f y
  --> ⊢ K z f (a :: x) = ∑ y ∈ words (a :: x).length, z ^ ham (a :: x) y * f y
  | cons a x ih => simp [K_cons, ih, sum_words_succ_of a, mul_sum, pow_add, mul_assoc]

theorem K_eq_E (z : ℝ) (f : List Bool → ℝ) (x : List Bool) :
    K z f x = E (fun y => z ^ ham x y) x.length f := K_eq_sum z f x

theorem K_congr (h : ∀ y, y.length = x.length → f y = g y) : K z f x = K z g x := by
  simp only [K_eq_E, E_congr h]

theorem K_add (f g : List Bool → ℝ) : K z (fun y => f y + g y) x = K z f x + K z g x := by
  simp only [K_eq_E, E_add]

theorem K_sub (f g : List Bool → ℝ) : K z (fun y => f y - g y) x = K z f x - K z g x := by
  simp only [K_eq_E, E_sub]

theorem K_neg (f : List Bool → ℝ) : K z (fun y => -f y) x = -K z f x := by
  simp only [K_eq_E, E_neg]

theorem K_const_mul (c : ℝ) (f : List Bool → ℝ) : K z (fun y => c * f y) x = c * K z f x := by
  simp only [K_eq_E, E_const_mul]

theorem K_mul_const (c : ℝ) (f : List Bool → ℝ) : K z (fun y => f y * c) x = K z f x * c := by
  simp only [K_eq_E, E_mul_const]

theorem K_sum {ι : Type*} (s : Finset ι) (f : ι → List Bool → ℝ) :
    K z (fun y => ∑ i ∈ s, f i y) x = ∑ i ∈ s, K z (f i) x := by
  simp only [K_eq_E, E_sum]

@[simp] theorem K_const (c : ℝ) : K z (fun _ => c) x = (1 + z) ^ x.length * c := by
  induction x with
  --> ⊢ K z (fun x => c) [] = (1 + z) ^ [].length * c
  | nil => simp
  --> a : Bool;  ih : K z (fun x => c) x = (1 + z) ^ x.length * c
  --> ⊢ K z (fun x => c) (a :: x) = (1 + z) ^ (a :: x).length * c
  | cons a x ih => simp only [K_cons, ih, List.length_cons]; /-> ⊢ (1 + z) ^ x.length * c + z * ((1 + z) ^ x.length * c) = (1 + z) ^ (x.length + 1) * c -/ ring

theorem K_mono (hz : 0 ≤ z) (h : ∀ y, y.length = x.length → f y ≤ g y) : K z f x ≤ K z g x := by
  simp only [K_eq_sum]
  --> ⊢ ∑ y ∈ words x.length, z ^ ham x y * f y ≤ ∑ y ∈ words x.length, z ^ ham x y * g y
  exact sum_le_sum fun y hy => mul_le_mul_of_nonneg_left (h y (mem_words.1 hy)) (by positivity)

theorem K_nonneg (hz : 0 ≤ z) (h : ∀ y, 0 ≤ f y) : 0 ≤ K z f x := by
  simpa using K_mono (f := fun _ => 0) (x := x) hz fun y _ => h y

theorem term_le_K (hz : 0 ≤ z) (h : ∀ y, 0 ≤ f y) {y : List Bool} (hy : y.length = x.length) :
    z ^ ham x y * f y ≤ K z f x := by
  rw [K_eq_sum]
  --> ⊢ z ^ ham x y * f y ≤ ∑ y ∈ words x.length, z ^ ham x y * f y
  exact single_le_sum (f := fun y => z ^ ham x y * f y)
    (fun y _ => mul_nonneg (by positivity) (h y)) (mem_words.2 hy)

theorem self_le_K (hz : 0 ≤ z) (h : ∀ y, 0 ≤ f y) : f x ≤ K z f x := by
  simpa using term_le_K (x := x) hz h rfl

theorem K_append (z : ℝ) (f : List Bool → ℝ) (x x' : List Bool) :
    K z f (x ++ x') = K z (fun y => K z (fun y' => f (y ++ y')) x') x := by
  induction x generalizing f <;> simp [K_cons, *]

theorem K_snoc (z : ℝ) (f : List Bool → ℝ) (a : Bool) (x : List Bool) :
    K z f (x ++ [a]) = K z (fun y => f (y ++ [a])) x + z * K z (fun y => f (y ++ [!a])) x := by
  simp only [K_append, K_cons, K_nil, K_add, K_const_mul]

theorem K_reverse (z : ℝ) (f : List Bool → ℝ) (x : List Bool) :
    K z f x.reverse = K z (fun y => f y.reverse) x := by
  induction x generalizing f <;> simp [K_cons, K_snoc, *]

theorem K_flip (z : ℝ) (f : List Bool → ℝ) (x : List Bool) :
    K z f (x.map not) = K z (fun y => f (y.map not)) x := by
  induction x generalizing f <;> simp [K_cons, *]

theorem K_comm (f : List Bool → List Bool → ℝ) (x x' : List Bool) :
    K z (fun y => K z (fun y' => f y y') x') x = K z (fun y' => K z (fun y => f y y') x) x' := by
  simp only [K_eq_E]; /-> ⊢ (E (fun y => z ^ ham x y) x.length fun y => E (fun y => z ^ ham x' y) x'.length fun y' => f y y') = E (fun y => z ^ ham x' y) x'.length fun y' => E (fun y => z ^ ham x y) x.length fun y => f y y' -/ exact E_comm _ _ _

/-- `K` is symmetric. -/
theorem sum_mul_K (z : ℝ) (n : ℕ) (f g : List Bool → ℝ) :
    ∑ x ∈ words n, f x * K z g x = ∑ y ∈ words n, g y * K z f y := by
  have (f g : List Bool → ℝ) : ∑ x ∈ words n, f x * K z g x =
      ∑ x ∈ words n, ∑ y ∈ words n, f x * (z ^ ham x y * g y) :=
    sum_congr rfl fun x hx => by rw [K_eq_sum, mem_words.1 hx, mul_sum]
  rw [this, this, sum_comm]
  --> ⊢ ∑ y ∈ words n, ∑ x ∈ words n, f x * (z ^ ham x y * g y) = ∑ x ∈ words n, ∑ y ∈ words n, g x * (z ^ ham x y * f y)
  exact sum_congr rfl fun _ _ => sum_congr rfl fun _ _ => by rw [ham_comm]; /-> x✝³ : List Bool;  x✝² : x✝³ ∈ words n;  x✝¹ : List Bool;  x✝ : x✝¹ ∈ words n  ⊢ f x✝¹ * (z ^ ham x✝³ x✝¹ * g x✝³) = g x✝³ * (z ^ ham x✝³ x✝¹ * f x✝¹) -/ ring

end Kernel

/-! ## The kernel on walls -/

/-- `K` between strings of walls. `e` says whether the two strings of bits differed at the place before. -/
def Kw (z : ℝ) : Bool → (List Bool → ℝ) → List Bool → ℝ
  | _, f, [] => f []
  | e, f, u :: w =>
    Kw z false (fun v => f ((e ^^ u) :: v)) w + z * Kw z true (fun v => f ((!(e ^^ u)) :: v)) w

section KernelW
variable {z : ℝ} {e : Bool} {f g : List Bool → ℝ} {w : List Bool}

@[simp] theorem Kw_nil (z : ℝ) (e : Bool) (f : List Bool → ℝ) : Kw z e f [] = f [] := rfl

theorem Kw_cons (z : ℝ) (e : Bool) (f : List Bool → ℝ) (u : Bool) (w : List Bool) :
    Kw z e f (u :: w) =
      Kw z false (fun v => f ((e ^^ u) :: v)) w + z * Kw z true (fun v => f ((!(e ^^ u)) :: v)) w := rfl

theorem Kw_true_cons (z : ℝ) (f : List Bool → ℝ) (u : Bool) (w : List Bool) :
    Kw z true f (u :: w) = Kw z false f ((!u) :: w) := by
  simp [Kw_cons]

theorem K_walls (z : ℝ) (a b : Bool) (f : List Bool → ℝ) (x : List Bool) :
    K z (fun y => f (walls b y)) x = Kw z (a ^^ b) f (walls a x) := by
  induction x generalizing a b f with
  --> ⊢ K z (fun y => f (walls b y)) [] = Kw z (a ^^ b) f (walls a [])
  | nil => rfl
  | cons c x ih =>
    --> c : Bool
    --> ih : ∀ (a b : Bool) (f : List Bool → ℝ), K z (fun y => f (walls b y)) x = Kw z (a ^^ b) f (walls a x)
    --> ⊢ K z (fun y => f (walls b y)) (c :: x) = Kw z (a ^^ b) f (walls a (c :: x))
    simp only [K_cons, walls_cons, Kw_cons]
    --> ⊢ K z (fun y => f ((b ^^ c) :: walls c y)) x + z * K z (fun y => f ((b ^^ !c) :: walls (!c) y)) x = Kw z false (fun v => f ((a ^^ b ^^ (a ^^ c)) :: v)) (walls c x) + z * Kw z true (fun v => f ((!(a ^^ b ^^ (a ^^ c))) :: v)) (walls c x)
    rw [ih c c fun v => f ((b ^^ c) :: v), ih c (!c) fun v => f ((b ^^ !c) :: v)]
    --> ⊢ Kw z (c ^^ c) (fun v => f ((b ^^ c) :: v)) (walls c x) + z * Kw z (c ^^ !c) (fun v => f ((b ^^ !c) :: v)) (walls c x) = …
    cases a <;> cases b <;> cases c <;> rfl

theorem Kw_eq_K (z : ℝ) (e : Bool) (f : List Bool → ℝ) (w : List Bool) :
    Kw z e f w = K z (fun y => f (walls e y)) (bits false w) := by
  simp [K_walls z false]

theorem Kw_eq_sum (z : ℝ) (e : Bool) (f : List Bool → ℝ) (w : List Bool) :
    Kw z e f w = ∑ v ∈ words w.length, z ^ ham (bits false w) (bits e v) * f v := by
  rw [Kw_eq_K, K_eq_sum, ← sum_words_bits e]; /-> ⊢ ∑ w_1 ∈ words (bits false w).length, z ^ ham (bits false w) (bits e w_1) * f (walls e (bits e w_1)) = … -/ simp

theorem Kw_congr (h : ∀ v, v.length = w.length → f v = g v) : Kw z e f w = Kw z e g w := by
  simp only [Kw_eq_K]; /-> ⊢ K z (fun y => f (walls e y)) (bits false w) = K z (fun y => g (walls e y)) (bits false w) -/ exact K_congr fun y hy => h _ (by simpa using hy)

theorem Kw_add (f g : List Bool → ℝ) : Kw z e (fun v => f v + g v) w = Kw z e f w + Kw z e g w := by
  simp only [Kw_eq_K, K_add]

theorem Kw_sub (f g : List Bool → ℝ) : Kw z e (fun v => f v - g v) w = Kw z e f w - Kw z e g w := by
  simp only [Kw_eq_K, K_sub]

theorem Kw_neg (f : List Bool → ℝ) : Kw z e (fun v => -f v) w = -Kw z e f w := by
  simp only [Kw_eq_K, K_neg]

theorem Kw_const_mul (c : ℝ) (f : List Bool → ℝ) : Kw z e (fun v => c * f v) w = c * Kw z e f w := by
  simp only [Kw_eq_K, K_const_mul]

theorem Kw_mul_const (c : ℝ) (f : List Bool → ℝ) : Kw z e (fun v => f v * c) w = Kw z e f w * c := by
  simp only [Kw_eq_K, K_mul_const]

theorem Kw_sum {ι : Type*} (s : Finset ι) (f : ι → List Bool → ℝ) :
    Kw z e (fun v => ∑ i ∈ s, f i v) w = ∑ i ∈ s, Kw z e (f i) w := by
  simp only [Kw_eq_K, K_sum]

@[simp] theorem Kw_const (c : ℝ) : Kw z e (fun _ => c) w = (1 + z) ^ w.length * c := by
  simp [Kw_eq_K]

theorem Kw_mono (hz : 0 ≤ z) (h : ∀ v, v.length = w.length → f v ≤ g v) : Kw z e f w ≤ Kw z e g w := by
  simp only [Kw_eq_K]; /-> ⊢ K z (fun y => f (walls e y)) (bits false w) ≤ K z (fun y => g (walls e y)) (bits false w) -/ exact K_mono hz fun y hy => h _ (by simpa using hy)

theorem Kw_nonneg (hz : 0 ≤ z) (h : ∀ v, 0 ≤ f v) : 0 ≤ Kw z e f w := by
  rw [Kw_eq_K]; /-> ⊢ 0 ≤ K z (fun y => f (walls e y)) (bits false w) -/ exact K_nonneg hz fun _ => h _

theorem self_le_Kw (hz : 0 ≤ z) (h : ∀ v, 0 ≤ f v) : f w ≤ Kw z false f w := by
  simpa [Kw_eq_K] using self_le_K (x := bits false w) hz fun y => h (walls false y)

end KernelW

/-! ## Weights -/

/-- Nonnegative, and not zero on all the words of any one length. -/
structure IsWeight (Q : List Bool → ℝ) : Prop where
  nonneg : ∀ y, 0 ≤ Q y
  exists_pos : ∀ n, ∃ y : List Bool, y.length = n ∧ 0 < Q y

theorem IsWeight.of_pos {Q : List Bool → ℝ} (h : ∀ y, 0 < Q y) : IsWeight Q :=
  ⟨fun y => (h y).le, fun n => ⟨List.replicate n false, by simp, h _⟩⟩

theorem IsWeight.comp_walls {Q : List Bool → ℝ} (h : IsWeight Q) (a : Bool) :
    IsWeight fun y => Q (walls a y) :=
  ⟨fun _ => h.nonneg _, fun n => let ⟨v, h1, h2⟩ := h.exists_pos n; ⟨bits a v, by simpa, by simpa⟩⟩

theorem IsWeight.K_pos {Q : List Bool → ℝ} (h : IsWeight Q) {z : ℝ} (hz : 0 < z) (x : List Bool) :
    0 < K z Q x := by
  obtain ⟨y, h1, h2⟩ := h.exists_pos x.length
  --> y : List Bool;  h1 : y.length = x.length;  h2 : 0 < Q y
  exact lt_of_lt_of_le (by positivity) (term_le_K hz.le h.nonneg h1)

theorem IsWeight.Kw_pos {Q : List Bool → ℝ} (h : IsWeight Q) {z : ℝ} (hz : 0 < z) (e : Bool)
    (w : List Bool) : 0 < Kw z e Q w := by
  rw [Kw_eq_K]; /-> ⊢ 0 < K z (fun y => Q (walls e y)) (bits false w) -/ exact (h.comp_walls e).K_pos hz _

theorem IsWeight.sum_pos {Q : List Bool → ℝ} (h : IsWeight Q) (n : ℕ) : 0 < ∑ y ∈ words n, Q y :=
  sum_pos' (fun y _ => h.nonneg y) (by simpa using h.exists_pos n)

/-- The flip-symmetric function of bits that a function of walls stands for. -/
def ofWalls (f : List Bool → ℝ) : List Bool → ℝ
  | [] => 1
  | a :: x => f (walls a x)

@[simp] theorem ofWalls_nil (f : List Bool → ℝ) : ofWalls f [] = 1 := rfl
@[simp] theorem ofWalls_cons (f : List Bool → ℝ) (a : Bool) (x : List Bool) :
    ofWalls f (a :: x) = f (walls a x) := rfl

theorem K_ofWalls (z : ℝ) (f : List Bool → ℝ) :
    K z (ofWalls f) = ofWalls fun w => Kw z false f w + z * Kw z true f w := by
  funext x
  --> x : List Bool  ⊢ K z (ofWalls f) x = ofWalls (fun w => Kw z false f w + z * Kw z true f w) x
  cases x with
  --> ⊢ K z (ofWalls f) [] = ofWalls (fun w => Kw z false f w + z * Kw z true f w) []
  | nil => rfl
  --> a : Bool  ⊢ K z (ofWalls f) (a :: x) = ofWalls (fun w => Kw z false f w + z * Kw z true f w) (a :: x)
  | cons a x => simp [K_cons, K_walls z a]

theorem E_ofWalls (n : ℕ) (φ : ℝ → ℝ) (f : List Bool → ℝ) :
    E P (n + 1) (fun x => φ (ofWalls f x)) = E Pw n (fun w => φ (f w)) := by
  simp [E_succ, Ec_eq_Ew]

theorem IsWeight.ofWalls {Q : List Bool → ℝ} (h : IsWeight Q) : IsWeight (ofWalls Q) where
  nonneg y := by cases y <;> simp [h.nonneg]
  exists_pos n := by
    --> ⊢ ∃ y, y.length = n ∧ 0 < RD.ofWalls Q y
    cases n with
    --> ⊢ ∃ y, y.length = 0 ∧ 0 < RD.ofWalls Q y
    | zero => exact ⟨[], rfl, by simp⟩
    --> ⊢ ∃ y, y.length = n + 1 ∧ 0 < RD.ofWalls Q y
    | succ n => obtain ⟨v, h1, h2⟩ := h.exists_pos n; /-> v : List Bool;  h1 : v.length = n;  h2 : 0 < Q v -/ exact ⟨false :: bits false v, by simpa, by simpa⟩

end
end RD

end

section -- Core.Rate


/-! Growth rates: of sequences (`RateGe`), of means (`MeanGe`), of mean logarithms (`LyapGe`), of sums and of maxima. -/

namespace RD
noncomputable section
open Finset Filter

/-- `u n ≥ n a - o(n)`. -/
def RateGe (u : ℕ → ℝ) (a : ℝ) : Prop := ∀ b < a, ∀ᶠ n : ℕ in atTop, n * b ≤ u n

/-- `u n ≤ n a + o(n)`. -/
def RateLe (u : ℕ → ℝ) (a : ℝ) : Prop := ∀ b > a, ∀ᶠ n : ℕ in atTop, u n ≤ n * b

section Rates
variable {u v : ℕ → ℝ} {a b c : ℝ}

theorem RateGe.neg (h : RateGe u a) : RateLe (fun n => -u n) (-a) := fun b hb =>
  (h (-b) (by linarith)).mono fun n hn => by linarith

theorem RateLe.neg (h : RateLe u a) : RateGe (fun n => -u n) (-a) := fun b hb =>
  (h (-b) (by linarith)).mono fun n hn => by linarith

theorem RateLe.of_neg (h : RateGe (fun n => -u n) (-a)) : RateLe u a := by simpa using h.neg
theorem RateGe.of_neg (h : RateLe (fun n => -u n) (-a)) : RateGe u a := by simpa using h.neg

theorem RateGe.mono (h : RateGe u a) (hb : b ≤ a) : RateGe u b := fun c hc => h c (hc.trans_le hb)
theorem RateLe.mono (h : RateLe u a) (hb : a ≤ b) : RateLe u b := fun c hc => h c (hb.trans_lt hc)

theorem RateGe.of_forall_lt (h : ∀ b < a, RateGe u b) : RateGe u a := fun b hb =>
  h ((a + b) / 2) (by linarith) b (by linarith)

theorem RateLe.of_forall_gt (h : ∀ b > a, RateLe u b) : RateLe u a := fun b hb =>
  h ((a + b) / 2) (by linarith) b (by linarith)

theorem rateGe_linear (a : ℝ) : RateGe (fun n => n * a) a := fun _ hb =>
  .of_forall fun n => mul_le_mul_of_nonneg_left hb.le n.cast_nonneg

theorem rateLe_linear (a : ℝ) : RateLe (fun n => n * a) a := fun _ hb =>
  .of_forall fun n => mul_le_mul_of_nonneg_left hb.le n.cast_nonneg

theorem RateGe.of_eventually_le (h : RateGe u a) (C : ℝ) (huv : ∀ᶠ n in atTop, u n - C ≤ v n) :
    RateGe v a := by
  intro b hb
  --> b : ℝ;  hb : b < a  ⊢ ∀ᶠ (n : ℕ) in atTop, ↑n * b ≤ v n
  have hpos : 0 < (a - b) / 2 := by linarith
  filter_upwards [h ((a + b) / 2) (by linarith), huv,
    (tendsto_natCast_atTop_atTop.atTop_mul_const hpos).eventually_ge_atTop C] with n h1 h2 h3
  --> n : ℕ;  h1 : ↑n * ((a + b) / 2) ≤ u n;  h2 : u n - C ≤ v n;  h3 : C ≤ ↑n * ((a - b) / 2)
  linarith

theorem RateLe.of_eventually_le (h : RateLe u a) (C : ℝ) (huv : ∀ᶠ n in atTop, v n ≤ u n + C) :
    RateLe v a :=
  .of_neg (h.neg.of_eventually_le C (huv.mono fun n hn => by linarith))

theorem RateGe.of_le (h : RateGe u a) (C : ℝ) (huv : ∀ n, u n - C ≤ v n) : RateGe v a :=
  h.of_eventually_le C (.of_forall huv)

theorem RateLe.of_le (h : RateLe u a) (C : ℝ) (huv : ∀ n, v n ≤ u n + C) : RateLe v a :=
  h.of_eventually_le C (.of_forall huv)

theorem RateGe.of_const (C : ℝ) (h : ∀ n : ℕ, n * a - C ≤ u n) : RateGe u a :=
  (rateGe_linear a).of_le C h

theorem RateLe.of_const (C : ℝ) (h : ∀ n : ℕ, u n ≤ n * a + C) : RateLe u a :=
  (rateLe_linear a).of_le C h

theorem RateGe.exists_const (h : RateGe u a) (hb : b < a) : ∃ C, 0 ≤ C ∧ ∀ n : ℕ, n * b - C ≤ u n := by
  have : IsBoundedUnder (· ≤ ·) atTop fun n : ℕ => n * b - u n :=
    isBoundedUnder_of_eventually_le (a := 0) ((h b hb).mono fun n hn => by linarith)
  obtain ⟨C, hC⟩ := this.bddAbove_range
  --> C : ℝ;  hC : C ∈ upperBounds (Set.range fun n => ↑n * b - u n)
  refine ⟨|C|, abs_nonneg _, fun n => ?_⟩
  --> n : ℕ  ⊢ ↑n * b - |C| ≤ u n
  have : n * b - u n ≤ C := hC ⟨n, rfl⟩
  linarith [le_abs_self C]

theorem RateLe.exists_const (h : RateLe u a) (hb : a < b) : ∃ C, 0 ≤ C ∧ ∀ n : ℕ, u n ≤ n * b + C :=
  let ⟨C, h0, hC⟩ := h.neg.exists_const (neg_lt_neg hb)
  ⟨C, h0, fun n => by linarith [hC n]⟩

theorem RateGe.add (hu : RateGe u a) (hv : RateGe v b) : RateGe (fun n => u n + v n) (a + b) := by
  intro c hc
  --> c : ℝ;  hc : c < a + b  ⊢ ∀ᶠ (n : ℕ) in atTop, ↑n * c ≤ (fun n => u n + v n) n
  filter_upwards [hu ((c + a - b) / 2) (by linarith), hv ((c + b - a) / 2) (by linarith)] with n h1 h2
  --> n : ℕ;  h1 : ↑n * ((c + a - b) / 2) ≤ u n;  h2 : ↑n * ((c + b - a) / 2) ≤ v n  ⊢ ↑n * c ≤ u n + v n
  linarith

theorem RateLe.add (hu : RateLe u a) (hv : RateLe v b) : RateLe (fun n => u n + v n) (a + b) :=
  .of_neg (by simpa only [neg_add] using hu.neg.add hv.neg)

theorem RateGe.sub (hu : RateGe u a) (hv : RateLe v b) : RateGe (fun n => u n - v n) (a - b) :=
  hu.add hv.neg

theorem RateLe.sub (hu : RateLe u a) (hv : RateGe v b) : RateLe (fun n => u n - v n) (a - b) :=
  hu.add hv.neg

theorem RateGe.const_mul (h : RateGe u a) (hc : 0 ≤ c) : RateGe (fun n => c * u n) (c * a) := by
  rcases hc.eq_or_lt with rfl | hc
  --> hc : 0 ≤ 0  ⊢ RateGe (fun n => 0 * u n) (0 * a)
  · exact .of_const 0 (by simp)
  --> hc : 0 < c
  intro b hb
  --> b : ℝ;  hb : b < c * a  ⊢ ∀ᶠ (n : ℕ) in atTop, ↑n * b ≤ (fun n => c * u n) n
  filter_upwards [h (b / c) ((div_lt_iff₀' hc).2 hb)] with n hn
  --> n : ℕ;  hn : ↑n * (b / c) ≤ u n  ⊢ ↑n * b ≤ c * u n
  rwa [← mul_div_assoc, div_le_iff₀' hc] at hn

theorem RateLe.const_mul (h : RateLe u a) (hc : 0 ≤ c) : RateLe (fun n => c * u n) (c * a) :=
  .of_neg (by simpa only [mul_neg] using h.neg.const_mul hc)

theorem RateGe.sum {ι : Type*} (s : Finset ι) {u : ι → ℕ → ℝ} {a : ι → ℝ}
    (h : ∀ i ∈ s, RateGe (u i) (a i)) : RateGe (fun n => ∑ i ∈ s, u i n) (∑ i ∈ s, a i) := by
  induction s using Finset.cons_induction with
  --> h : ∀ i ∈ ∅, RateGe (u i) (a i)  ⊢ RateGe (fun n => ∑ i ∈ ∅, u i n) (∑ i ∈ ∅, a i)
  | empty => exact .of_const 0 (by simp)
  | cons i s hi ih =>
    --> i : ι;  hi : i ∉ s
    --> ih : (∀ i ∈ s, RateGe (u i) (a i)) → RateGe (fun n => ∑ i ∈ s, u i n) (∑ i ∈ s, a i)
    --> h : ∀ i_1 ∈ cons i s hi, RateGe (u i_1) (a i_1)
    --> ⊢ RateGe (fun n => ∑ i ∈ cons i s hi, u i n) (∑ i ∈ cons i s hi, a i)
    simp only [sum_cons]; /-> ⊢ RateGe (fun n => u i n + ∑ i ∈ s, u i n) (a i + ∑ i ∈ s, a i) -/ exact (h i (by simp)).add (ih fun j hj => h j (by simp [hj]))

theorem RateLe.sum {ι : Type*} (s : Finset ι) {u : ι → ℕ → ℝ} {a : ι → ℝ}
    (h : ∀ i ∈ s, RateLe (u i) (a i)) : RateLe (fun n => ∑ i ∈ s, u i n) (∑ i ∈ s, a i) :=
  .of_neg (by simpa using RateGe.sum s fun i hi => (h i hi).neg)

theorem RateGe.shift (h : RateGe u a) (k : ℕ) : RateGe (fun n => u (n + k)) a :=
  .of_forall_lt fun b hb => (rateGe_linear b).of_eventually_le (-(k * b))
    (((tendsto_add_atTop_nat k).eventually (h b hb)).mono fun n hn => by push_cast at hn; /-> hn : (↑n + ↑k) * b ≤ u (n + k)  ⊢ ↑n * b - -(↑k * b) ≤ u (n + k) -/ linarith)

theorem RateGe.of_shift (k : ℕ) (h : RateGe (fun n => u (n + k)) a) : RateGe u a := by
  refine .of_forall_lt fun b hb => (rateGe_linear b).of_eventually_le (k * b) ?_
  --> b : ℝ;  hb : b < a  ⊢ ∀ᶠ (n : ℕ) in atTop, ↑n * b - ↑k * b ≤ u n
  rw [← map_add_atTop_eq_nat k, eventually_map]
  --> ⊢ ∀ᶠ (a : ℕ) in atTop, ↑(a + k) * b - ↑k * b ≤ u (a + k)
  exact (h b hb).mono fun n hn => by push_cast; /-> n : ℕ;  hn : ↑n * b ≤ (fun n => u (n + k)) n  ⊢ (↑n + ↑k) * b - ↑k * b ≤ u (n + k) -/ linarith

theorem RateLe.shift (h : RateLe u a) (k : ℕ) : RateLe (fun n => u (n + k)) a :=
  .of_neg (h.neg.shift k)

theorem RateLe.of_shift (k : ℕ) (h : RateLe (fun n => u (n + k)) a) : RateLe u a :=
  .of_neg (.of_shift k h.neg)

theorem RateGe.of_step (h : ∀ᶠ n in atTop, u n + a ≤ u (n + 1)) : RateGe u a := by
  obtain ⟨k, hk⟩ := eventually_atTop.1 h
  --> k : ℕ;  hk : ∀ (b : ℕ), k ≤ b → u b + a ≤ u (b + 1)
  refine .of_shift k (.of_const (-u k) fun n => ?_)
  --> n : ℕ  ⊢ ↑n * a - -u k ≤ u (n + k)
  induction n with
  --> ⊢ ↑0 * a - -u k ≤ u (0 + k)
  | zero => simp
  --> ih : ↑n * a - -u k ≤ u (n + k)  ⊢ ↑(n + 1) * a - -u k ≤ u (n + 1 + k)
  | succ n ih => rw [Nat.add_right_comm]; push_cast; /-> ⊢ (↑n + 1) * a - -u k ≤ u (n + k + 1) -/ linarith [hk (n + k) (by omega)]

theorem RateLe.of_step (h : ∀ᶠ n in atTop, u (n + 1) ≤ u n + a) : RateLe u a :=
  .of_neg (.of_step (h.mono fun n hn => by linarith))

/-- Cesàro. -/
theorem RateGe.of_tendsto {r : ℕ → ℝ} (hr : Tendsto r atTop (nhds a))
    (h : ∀ᶠ n in atTop, u n + r n ≤ u (n + 1)) : RateGe u a :=
  .of_forall_lt fun b hb => .of_step (by
    --> ⊢ ∀ᶠ (n : ℕ) in atTop, u n + b ≤ u (n + 1)
    filter_upwards [h, hr.eventually_const_lt hb] with n h1 h2; /-> n : ℕ;  h1 : u n + r n ≤ u (n + 1);  h2 : b < r n -/ linarith)

theorem RateLe.of_tendsto {r : ℕ → ℝ} (hr : Tendsto r atTop (nhds a))
    (h : ∀ᶠ n in atTop, u (n + 1) ≤ u n + r n) : RateLe u a :=
  .of_neg (.of_tendsto hr.neg (h.mono fun n hn => by linarith))

theorem RateGe.le_of_rateLe (ha : RateGe u a) (hb : RateLe u b) : a ≤ b := by
  by_contra! h
  --> h : b < a  ⊢ False
  obtain ⟨n, h1, h2⟩ := ((ha.sub hb ((a - b) / 2) (by linarith)).and (eventually_ge_atTop 1)).exists
  --> n : ℕ;  h1 : ↑n * ((a - b) / 2) ≤ (fun n => u n - u n) n;  h2 : 1 ≤ n
  have : (1 : ℝ) ≤ n := by exact_mod_cast h2
  nlinarith

end Rates

/-- The mean of `F` over the words of length `n` is at least `n a - o(n)`. -/
def MeanGe (p F : List Bool → ℝ) (a : ℝ) : Prop := RateGe (fun n => E p n F) a

def MeanLe (p F : List Bool → ℝ) (a : ℝ) : Prop := RateLe (fun n => E p n F) a

/-- The Lyapunov exponent of `f` under the law `p` is at least `a`. -/
def LyapGe (p f : List Bool → ℝ) (a : ℝ) : Prop := MeanGe p (fun x => Real.log (f x)) a

def LyapLe (p f : List Bool → ℝ) (a : ℝ) : Prop := MeanLe p (fun x => Real.log (f x)) a

/-- The sum of `Q` over the words of length `n` is `O(ρ ^ n)`. -/
def SumLe (Q : List Bool → ℝ) (ρ : ℝ) : Prop := ∃ C, ∀ n, ∑ y ∈ words n, Q y ≤ C * ρ ^ n

/-- The maximum of `c` over the words of length `n` is `O(ρ ^ n)`. -/
def MaxLe (c : List Bool → ℝ) (ρ : ℝ) : Prop := ∃ C, ∀ y, c y ≤ C * ρ ^ y.length

section Means
variable {p F G f g : List Bool → ℝ} {a b c : ℝ}

theorem MeanGe.mono (h : MeanGe p F a) (hb : b ≤ a) : MeanGe p F b := RateGe.mono h hb
theorem MeanLe.mono (h : MeanLe p F a) (hb : a ≤ b) : MeanLe p F b := RateLe.mono h hb
theorem LyapGe.mono (h : LyapGe p f a) (hb : b ≤ a) : LyapGe p f b := RateGe.mono h hb
theorem LyapLe.mono (h : LyapLe p f a) (hb : a ≤ b) : LyapLe p f b := RateLe.mono h hb

theorem MeanGe.neg (h : MeanGe p F a) : MeanLe p (fun w => -F w) (-a) := by
  simpa only [MeanLe, E_neg] using RateGe.neg h

theorem MeanLe.neg (h : MeanLe p F a) : MeanGe p (fun w => -F w) (-a) := by
  simpa only [MeanGe, E_neg] using RateLe.neg h

theorem MeanLe.of_neg (h : MeanGe p (fun w => -F w) (-a)) : MeanLe p F a := by simpa using h.neg

theorem MeanGe.add (hF : MeanGe p F a) (hG : MeanGe p G b) : MeanGe p (fun w => F w + G w) (a + b) := by
  simpa only [MeanGe, E_add] using RateGe.add hF hG

theorem MeanLe.add (hF : MeanLe p F a) (hG : MeanLe p G b) : MeanLe p (fun w => F w + G w) (a + b) := by
  simpa only [MeanLe, E_add] using RateLe.add hF hG

theorem MeanGe.sub (hF : MeanGe p F a) (hG : MeanLe p G b) : MeanGe p (fun w => F w - G w) (a - b) :=
  hF.add hG.neg

theorem MeanLe.sub (hF : MeanLe p F a) (hG : MeanGe p G b) : MeanLe p (fun w => F w - G w) (a - b) :=
  hF.add hG.neg

theorem MeanGe.const_mul (h : MeanGe p F a) (hc : 0 ≤ c) : MeanGe p (fun w => c * F w) (c * a) := by
  simpa only [MeanGe, E_const_mul] using RateGe.const_mul h hc

theorem MeanLe.const_mul (h : MeanLe p F a) (hc : 0 ≤ c) : MeanLe p (fun w => c * F w) (c * a) := by
  simpa only [MeanLe, E_const_mul] using RateLe.const_mul h hc

variable [IsLaw p]

theorem E_length (n : ℕ) (a : ℝ) : E p n (fun w => w.length * a) = n * a :=
  (E_congr fun w hw => by rw [hw]).trans (E_const _)

theorem meanGe_length (a : ℝ) : MeanGe p (fun w => w.length * a) a := by
  simpa only [MeanGe, E_length] using rateGe_linear a

theorem meanLe_length (a : ℝ) : MeanLe p (fun w => w.length * a) a := by
  simpa only [MeanLe, E_length] using rateLe_linear a

theorem MeanGe.of_le (h : MeanGe p F a) (C : ℝ) (hFG : ∀ w, F w - C ≤ G w) : MeanGe p G a :=
  RateGe.of_le h C fun n => by simpa [E_sub] using E_mono (p := p) (n := n) fun w _ => hFG w

theorem MeanLe.of_le (h : MeanLe p F a) (C : ℝ) (hFG : ∀ w, G w ≤ F w + C) : MeanLe p G a :=
  .of_neg (h.neg.of_le C fun w => by linarith [hFG w])

/-- The usual way to a Lyapunov bound: `f` is above a constant times `exp F`. -/
theorem MeanGe.lyapGe (h : MeanGe p F a) (hc : 0 < c) (hf : ∀ w, c * Real.exp (F w) ≤ f w) :
    LyapGe p f a :=
  h.of_le (-Real.log c) fun w => by
    --> ⊢ F w - -Real.log c ≤ Real.log (f w)
    have := Real.log_le_log (by positivity) (hf w)
    --> this : Real.log (c * Real.exp (F w)) ≤ Real.log (f w)
    rw [Real.log_mul hc.ne' (Real.exp_ne_zero _), Real.log_exp] at this
    --> this : Real.log c + F w ≤ Real.log (f w)
    linarith

theorem MeanLe.lyapLe (h : MeanLe p F a) (h0 : ∀ w, 0 < f w) (hf : ∀ w, f w ≤ c * Real.exp (F w)) :
    LyapLe p f a :=
  h.of_le (Real.log c) fun w => by
    --> ⊢ Real.log (f w) ≤ F w + Real.log c
    have := Real.log_le_log (h0 w) (hf w)
    --> this : Real.log (f w) ≤ Real.log (c * Real.exp (F w))
    rw [Real.log_mul (left_ne_zero_of_mul ((h0 w).trans_le (hf w)).ne') (Real.exp_ne_zero _),
      Real.log_exp] at this
    --> this : Real.log (f w) ≤ Real.log c + F w
    linarith

theorem LyapGe.of_le (h : LyapGe p f a) (h0 : ∀ w, 0 < f w) (hc : 0 < c) (hfg : ∀ w, c * f w ≤ g w) :
    LyapGe p g a :=
  MeanGe.lyapGe h hc fun w => by rw [Real.exp_log (h0 w)]; /-> ⊢ c * f w ≤ g w -/ exact hfg w

theorem LyapLe.of_le (h : LyapLe p f a) (hf : ∀ w, 0 < f w) (hg : ∀ w, 0 < g w)
    (hfg : ∀ w, g w ≤ c * f w) : LyapLe p g a :=
  MeanLe.lyapLe h hg fun w => by rw [Real.exp_log (hf w)]; /-> ⊢ g w ≤ ?m.22 * f w -/ exact hfg w

end Means

/-! ## Drift conditions (submartingales). Typically `F` = accumulated gain + potential of the state. -/

section Drift
variable {F : List Bool → ℝ} {a : ℝ}

theorem meanGe_of_cons (h : ∀ w, F w + a ≤ 24 / 25 * F (false :: w) + 1 / 25 * F (true :: w)) :
    MeanGe Pw F a :=
  RateGe.of_step (.of_forall fun n => by
    --> ⊢ E Pw n F + a ≤ E Pw (n + 1) F
    rw [Ew_cons]; /-> ⊢ E Pw n F + a ≤ E Pw n fun w => 24 / 25 * F (false :: w) + 1 / 25 * F (true :: w) -/ exact le_trans (by rw [E_add, E_const]) (E_mono fun w _ => h w))

theorem meanGe_of_snoc (h : ∀ w, F w + a ≤ 24 / 25 * F (w ++ [false]) + 1 / 25 * F (w ++ [true])) :
    MeanGe Pw F a :=
  RateGe.of_step (.of_forall fun n => by
    --> ⊢ E Pw n F + a ≤ E Pw (n + 1) F
    rw [Ew_snoc]; /-> ⊢ E Pw n F + a ≤ E Pw n fun w => 24 / 25 * F (w ++ [false]) + 1 / 25 * F (w ++ [true]) -/ exact le_trans (by rw [E_add, E_const]) (E_mono fun w _ => h w))

theorem meanLe_of_cons (h : ∀ w, 24 / 25 * F (false :: w) + 1 / 25 * F (true :: w) ≤ F w + a) :
    MeanLe Pw F a :=
  .of_neg (meanGe_of_cons fun w => by linarith [h w])

theorem meanLe_of_snoc (h : ∀ w, 24 / 25 * F (w ++ [false]) + 1 / 25 * F (w ++ [true]) ≤ F w + a) :
    MeanLe Pw F a :=
  .of_neg (meanGe_of_snoc fun w => by linarith [h w])

/-- First bit inside. -/
theorem E_cons (n : ℕ) (f : List Bool → ℝ) : E P (n + 1 + 1) f =
    E P (n + 1) (fun x => 24 / 25 * f (x.headD false :: x) + 1 / 25 * f ((!x.headD false) :: x)) := by
  simp only [E_succ, Ec_succ, List.headD_cons, E_add, E_const_mul, Bool.not_false, Bool.not_true]; ring

theorem meanGe_of_cons_bits
    (h : ∀ b x, F (b :: x) + a ≤ 24 / 25 * F (b :: b :: x) + 1 / 25 * F ((!b) :: b :: x)) :
    MeanGe P F a := by
  refine RateGe.of_shift 1 (.of_step (.of_forall fun n => ?_))
  --> n : ℕ  ⊢ E P (n + 1) F + a ≤ E P (n + 1 + 1) F
  rw [E_cons]
  --> ⊢ E P (n + 1) F + a ≤ E P (n + 1) fun x => 24 / 25 * F (x.headD false :: x) + 1 / 25 * F ((!x.headD false) :: x)
  refine le_trans (by rw [E_add, E_const]) (E_mono (f := fun w => F w + a) ?_)
  --> ⊢ ∀ (w : List Bool), w.length = n + 1 → F w + a ≤ 24 / 25 * F (w.headD false :: w) + 1 / 25 * F ((!w.headD false) :: w)
  rintro (_ | ⟨b, x⟩) hw
  --> hw : [].length = n + 1  ⊢ F [] + a ≤ 24 / 25 * F [[].headD false] + 1 / 25 * F [! [].headD false]
  · simp at hw
  --> b : Bool;  x : List Bool;  hw : (b :: x).length = n + 1
  --> ⊢ F (b :: x) + a ≤ 24 / 25 * F ((b :: x).headD false :: b :: x) + 1 / 25 * F ((!(b :: x).headD false) :: b :: x)
  · exact h b x

theorem meanGe_of_snoc_bits
    (h : ∀ b x, F (x ++ [b]) + a ≤ 24 / 25 * F (x ++ [b] ++ [b]) + 1 / 25 * F (x ++ [b] ++ [!b])) :
    MeanGe P F a := by
  have : MeanGe P (fun x => F x.reverse) a :=
    meanGe_of_cons_bits fun b x => by simpa only [List.reverse_cons] using h b x.reverse
  simpa only [MeanGe, E_reverse] using this

theorem meanLe_of_cons_bits
    (h : ∀ b x, 24 / 25 * F (b :: b :: x) + 1 / 25 * F ((!b) :: b :: x) ≤ F (b :: x) + a) :
    MeanLe P F a :=
  .of_neg (meanGe_of_cons_bits fun b x => by linarith [h b x])

theorem meanLe_of_snoc_bits
    (h : ∀ b x, 24 / 25 * F (x ++ [b] ++ [b]) + 1 / 25 * F (x ++ [b] ++ [!b]) ≤ F (x ++ [b]) + a) :
    MeanLe P F a :=
  .of_neg (meanGe_of_snoc_bits fun b x => by linarith [h b x])

end Drift

/-! ## The source itself, and passing from walls to bits -/

theorem lyapGe_Pw : LyapGe Pw Pw (-entropy) := RateGe.of_const 0 (by simp [Ew_log_Pw])
theorem lyapLe_Pw : LyapLe Pw Pw (-entropy) := RateLe.of_const 0 (by simp [Ew_log_Pw])

theorem E_log_P (n : ℕ) : E P (n + 1) (fun x => Real.log (P x)) = -Real.log 2 - n * entropy := by
  simp only [E_succ, P_cons, Real.log_mul (one_div_ne_zero two_ne_zero) (Pc_pos _ _).ne', E_add, E_const]
  --> ⊢ ((Real.log (1 / 2) + E (Pc false) n fun w => Real.log (Pc false w)) + (Real.log (1 / 2) + E (Pc true) n fun w => Real.log (Pc true w))) / 2 = -Real.log 2 - ↑n * entropy
  simp [Ec_eq_Ew, Pc, Ew_log_Pw, sub_eq_add_neg]

theorem lyapGe_P : LyapGe P P (-entropy) :=
  RateGe.of_shift 1 (.of_const (Real.log 2) fun n => by rw [E_log_P]; /-> ⊢ ↑n * -entropy - Real.log 2 ≤ -Real.log 2 - ↑n * entropy -/ linarith)

theorem lyapLe_P : LyapLe P P (-entropy) :=
  RateLe.of_shift 1 (.of_const (-Real.log 2) fun n => by rw [E_log_P]; /-> ⊢ -Real.log 2 - ↑n * entropy ≤ ↑n * -entropy + -Real.log 2 -/ linarith)

theorem sumLe_of_isLaw (p : List Bool → ℝ) [IsLaw p] : SumLe p 1 := ⟨1, by simp [IsLaw.sum_eq]⟩

section Transfer
variable {f : List Bool → ℝ} {a ρ z : ℝ}

theorem LyapGe.ofWalls (h : LyapGe Pw f a) : LyapGe P (ofWalls f) a :=
  RateGe.of_shift 1 (by simp only [E_ofWalls]; /-> ⊢ RateGe (fun n => E Pw n fun w => Real.log (f w)) a -/ exact h)

theorem LyapLe.ofWalls (h : LyapLe Pw f a) : LyapLe P (ofWalls f) a :=
  RateLe.of_shift 1 (by simp only [E_ofWalls]; /-> ⊢ RateLe (fun n => E Pw n fun w => Real.log (f w)) a -/ exact h)

theorem SumLe.pos (h : SumLe f ρ) (hf : IsWeight f) :
    0 < ρ ∧ ∃ C, 0 < C ∧ ∀ n, ∑ y ∈ words n, f y ≤ C * ρ ^ n := by
  obtain ⟨C, hC⟩ := h
  --> C : ℝ;  hC : ∀ (n : ℕ), ∑ y ∈ words n, f y ≤ C * ρ ^ n
  have h0 := (hf.sum_pos 0).trans_le (hC 0)
  --> h0 : 0 < C * ρ ^ 0
  have h1 := (hf.sum_pos 1).trans_le (hC 1)
  --> h1 : 0 < C * ρ ^ 1
  simp only [pow_zero, mul_one, pow_one] at h0 h1
  --> h0 : 0 < C;  h1 : 0 < C * ρ
  exact ⟨by nlinarith, C, h0, hC⟩

theorem MaxLe.pos (h : MaxLe f ρ) (hf : ∀ y, 0 < f y) :
    0 < ρ ∧ ∃ C, 0 < C ∧ ∀ y, f y ≤ C * ρ ^ y.length := by
  obtain ⟨C, hC⟩ := h
  --> C : ℝ;  hC : ∀ (y : List Bool), f y ≤ C * ρ ^ y.length
  have h0 := (hf []).trans_le (hC [])
  --> h0 : 0 < C * ρ ^ [].length
  have h1 := (hf [false]).trans_le (hC [false])
  --> h1 : 0 < C * ρ ^ [false].length
  simp at h0 h1
  --> h0 : 0 < C;  h1 : 0 < C * ρ
  exact ⟨by nlinarith, C, h0, hC⟩

theorem SumLe.ofWalls (h : SumLe f ρ) (hρ : 0 < ρ) : SumLe (ofWalls f) ρ := by
  obtain ⟨C, hC⟩ := h
  --> C : ℝ;  hC : ∀ (n : ℕ), ∑ y ∈ words n, f y ≤ C * ρ ^ n
  refine ⟨max 1 (2 * C / ρ), ?_⟩
  --> ⊢ ∀ (n : ℕ), ∑ y ∈ words n, RD.ofWalls f y ≤ max 1 (2 * C / ρ) * ρ ^ n
  rintro (_ | n)
  --> ⊢ ∑ y ∈ words 0, RD.ofWalls f y ≤ max 1 (2 * C / ρ) * ρ ^ 0
  · simp
  --> n : ℕ  ⊢ ∑ y ∈ words (n + 1), RD.ofWalls f y ≤ max 1 (2 * C / ρ) * ρ ^ (n + 1)
  simp only [sum_words_succ, ofWalls_cons, sum_words_walls]
  --> ⊢ ∑ w ∈ words n, f w + ∑ w ∈ words n, f w ≤ max 1 (2 * C / ρ) * ρ ^ (n + 1)
  calc _ ≤ 2 * (C * ρ ^ n) := by linarith [hC n]
    _ = 2 * C / ρ * ρ ^ (n + 1) := by field_simp; /-> ⊢ C * ρ ^ n * ρ = C * ρ ^ (n + 1) -/ ring
    _ ≤ _ := by gcongr; /-> ⊢ 2 * C / ρ ≤ max 1 (2 * C / ρ) -/ exact le_max_right _ _

theorem MaxLe.ofWalls (h : MaxLe f ρ) (hρ : 0 < ρ) : MaxLe (ofWalls f) ρ := by
  obtain ⟨C, hC⟩ := h
  --> C : ℝ;  hC : ∀ (y : List Bool), f y ≤ C * ρ ^ y.length
  refine ⟨max 1 (C / ρ), ?_⟩
  --> ⊢ ∀ (y : List Bool), RD.ofWalls f y ≤ max 1 (C / ρ) * ρ ^ y.length
  rintro (_ | ⟨a, y⟩)
  --> ⊢ RD.ofWalls f [] ≤ max 1 (C / ρ) * ρ ^ [].length
  · simp
  --> a : Bool;  y : List Bool  ⊢ RD.ofWalls f (a :: y) ≤ max 1 (C / ρ) * ρ ^ (a :: y).length
  calc _ ≤ C * ρ ^ y.length := by simpa using hC (walls a y)
    _ = C / ρ * ρ ^ (a :: y).length := by rw [List.length_cons]; field_simp; /-> ⊢ C * ρ ^ y.length * ρ = C * ρ ^ (y.length + 1) -/ ring
    _ ≤ _ := by gcongr; /-> ⊢ C / ρ ≤ max 1 (C / ρ) -/ exact le_max_right _ _

theorem MaxLe.K_ofWalls (h : MaxLe (Kw z false f) ρ) (hz : 0 ≤ z) (hρ : 0 < ρ) :
    MaxLe (K z (RD.ofWalls f)) ρ := by
  obtain ⟨C, hC⟩ := h
  --> C : ℝ;  hC : ∀ (y : List Bool), Kw z false f y ≤ C * ρ ^ y.length
  rw [RD.K_ofWalls]
  --> ⊢ MaxLe (RD.ofWalls fun w => Kw z false f w + z * Kw z true f w) ρ
  refine MaxLe.ofWalls ⟨(1 + z) * C, fun w => ?_⟩ hρ
  --> w : List Bool  ⊢ (fun w => Kw z false f w + z * Kw z true f w) w ≤ (1 + z) * C * ρ ^ w.length
  have : Kw z true f w ≤ C * ρ ^ w.length := by
    cases w with
    --> ⊢ Kw z true f [] ≤ C * ρ ^ [].length
    | nil => exact hC []
    --> u : Bool  ⊢ Kw z true f (u :: w) ≤ C * ρ ^ (u :: w).length
    | cons u w => rw [Kw_true_cons]; /-> ⊢ Kw z false f ((!u) :: w) ≤ C * ρ ^ (u :: w).length -/ exact hC _
  nlinarith [hC w]

theorem LyapGe.K_ofWalls (h : LyapGe Pw (Kw z false f) a) (hz : 0 < z) (hf : IsWeight f) :
    LyapGe P (K z (RD.ofWalls f)) a := by
  rw [RD.K_ofWalls]
  --> ⊢ LyapGe P (RD.ofWalls fun w => Kw z false f w + z * Kw z true f w) a
  exact (h.of_le (hf.Kw_pos hz _) one_pos fun w => by nlinarith [hf.Kw_pos hz true w]).ofWalls

end Transfer

end
end RD

end

section -- Lyap.Table


/-! A lower bound on the Lyapunov exponent of two positive linear maps, from vectors `h j` each of which is nearly
the geometric mean of some of the images `T a (h j')`. -/

namespace Ly
open Finset Real RD

variable {N : ℕ}

theorem exists_mul_le {v : ℕ → ℝ} (hv : ∀ u < N, 0 < v u) (h : ℕ → ℝ) : ∃ c > 0, ∀ u < N, c * h u ≤ v u := by
  have : ∀ᶠ c in nhds 0, ∀ u ∈ range N, c * h u < v u := (Filter.eventually_all_finset _).2 fun u hu =>
    ((continuous_mul_const (h u)).tendsto' 0 0 (zero_mul _)).eventually_lt_const (hv u (mem_range.1 hu))
  obtain ⟨c, hc, h⟩ := this.exists_gt
  --> this : ∀ᶠ (c : ℝ) in nhds 0, ∀ u ∈ range N, c * h✝ u < v u;  c : ℝ;  hc : 0 < c
  --> h : ∀ u ∈ range N, c * h✝ u < v u  ⊢ ∃ c > 0, ∀ u < N, c * h✝ u ≤ v u
  exact ⟨c, hc, fun u hu => (h u (mem_range.2 hu)).le⟩

structure Positive (N : ℕ) (Φ : (ℕ → ℝ) →ₗ[ℝ] ℝ) : Prop where
  nonneg : ∀ v : ℕ → ℝ, (∀ u < N, 0 ≤ v u) → 0 ≤ Φ v
  ne : ∃ v, 0 < Φ v

variable {Φ : (ℕ → ℝ) →ₗ[ℝ] ℝ} {h v : ℕ → ℝ} {c : ℝ}

theorem Positive.le (H : Positive N Φ) (hv : ∀ u < N, c * h u ≤ v u) : c * Φ h ≤ Φ v := by
  simpa using H.nonneg (v - c • h) (by simpa using hv)

theorem Positive.pos (H : Positive N Φ) (hv : ∀ u < N, 0 < v u) : 0 < Φ v :=
  let ⟨h, hh⟩ := H.ne
  let ⟨_, hc, h⟩ := exists_mul_le hv h
  (mul_pos hc hh).trans_le (H.le h)

/-- Hölder's inequality. -/
theorem Positive.holder (H : Positive N Φ) {s : Finset ℕ} {p : ℕ → ℝ} {x : ℕ → ℕ → ℝ} (hp : ∀ k, 0 ≤ p k)
    (hh : ∀ u < N, 0 < h u) (hx : ∀ k ∈ s, ∀ u < N, 0 < x k u)
    (hc : ∀ u < N, c ≤ ∑ k ∈ s, p k * (log (x k u) - log (h u))) :
    c ≤ ∑ k ∈ s, p k * (log (Φ (x k)) - log (Φ h)) := by
  have h0 := H.pos hh
  --> h0 : 0 < Φ h
  have := H.le (c := c - ∑ k ∈ s, p k * (log (Φ (x k)) - log (Φ h))) (h := h)
    (v := ∑ k ∈ s, p k • ((Φ h / Φ (x k)) • x k - h)) fun u hu => by
      --> u : ℕ;  hu : u < N
      --> ⊢ (c - ∑ k ∈ s, p k * (log (Φ (x k)) - log (Φ h))) * h u ≤ (∑ k ∈ s, p k • ((Φ h / Φ (x k)) • x k - h)) u
      have h1 := hh u hu
      --> h1 : 0 < h u
      grw [hc u hu]
      --> ⊢ (∑ k ∈ s, p k * (log (x k u) - log (h u)) - …) * h u ≤ …
      rw [← sum_sub_distrib, sum_mul, Finset.sum_apply]
      --> ⊢ ∑ i ∈ s, (p i * (log (x i u) - log (h u)) - p i * (log (Φ (x i)) - log (Φ h))) * h u ≤ ∑ c ∈ s, (p c • ((Φ h / Φ (x c)) • x c - h)) u
      refine sum_le_sum fun k hk => ?_
      --> k : ℕ;  hk : k ∈ s
      --> ⊢ (p k * (log (x k u) - log (h u)) - p k * (log (Φ (x k)) - log (Φ h))) * h u ≤ (p k • ((Φ h / Φ (x k)) • x k - h)) u
      have h2 := hx k hk u hu
      --> h2 : 0 < x k u
      have h3 := H.pos (hx k hk)
      --> h3 : 0 < Φ (x k)
      have := log_le_sub_one_of_pos (x := x k u / h u / (Φ (x k) / Φ h)) (by positivity)
      --> this : log (x k u / h u / (Φ (x k) / Φ h)) ≤ x k u / h u / (Φ (x k) / Φ h) - 1
      rw [log_div (by positivity) (by positivity), log_div h2.ne' h1.ne', log_div h3.ne' h0.ne'] at this
      --> this : log (x k u) - log (h u) - (log (Φ (x k)) - log (Φ h)) ≤ x k u / h u / (Φ (x k) / Φ h) - 1
      have h4 := hp k
      --> h4 : 0 ≤ p k
      grw [← mul_sub, this]
      --> ⊢ p k * (x k u / h u / (Φ (x k) / Φ h) - 1) * h u ≤ (p k • ((Φ h / Φ (x k)) • x k - h)) u
      apply le_of_eq; simp; /-> ⊢ p k * (x k u / h u / (Φ (x k) / Φ h) - 1) * h u = p k * (Φ h / Φ (x k) * x k u - h u) -/ field_simp
  --> this : (c - ∑ k ∈ s, p k * (log (Φ (x k)) - log (Φ h))) * Φ h ≤ Φ (∑ k ∈ s, p k • ((Φ h / Φ (x k)) • x k - h))
  rw [map_sum, sum_eq_zero (f := fun k => Φ _) fun k hk => by simp [(H.pos (hx k hk)).ne']] at this
  --> this : (c - ∑ k ∈ s, p k * (log (Φ (x k)) - log (Φ h))) * Φ h ≤ 0
  nlinarith

variable (T : Bool → (ℕ → ℝ) →ₗ[ℝ] ℕ → ℝ)

def past : List Bool → (ℕ → ℝ) →ₗ[ℝ] ℕ → ℝ := fun w => (w.map T).prod

theorem past_apply (w v) : past T w v = w.foldr (fun a v => T a v) v := by
  induction w <;> simp_all [past]

theorem sum_edges (f : ℕ → ℝ) (J : ℕ) : ∑ e ∈ range (2 * J), f e = ∑ j ∈ range J, (f (2 * j) + f (2 * j + 1)) := by
  induction J with
  --> ⊢ ∑ e ∈ range (2 * 0), f e = ∑ j ∈ range 0, (f (2 * j) + f (2 * j + 1))
  | zero => simp
  --> ih : ∑ e ∈ range (2 * J), f e = ∑ j ∈ range J, (f (2 * j) + f (2 * j + 1))
  --> ⊢ ∑ e ∈ range (2 * (J + 1)), f e = ∑ j ∈ range (J + 1), (f (2 * j) + f (2 * j + 1))
  | succ J ih => simp only [Nat.mul_succ, sum_range_succ, ih, add_assoc]

theorem table {J : ℕ} (hN : 0 < N) (hT : ∀ a (v : ℕ → ℝ), (∀ u < N, 0 ≤ v u) → ∀ u < N, 0 ≤ T a v u)
    (h : ℕ → ℕ → ℝ) (η p R D : ℕ → ℝ) (deg : ℕ → ℕ) (edge : ℕ → ℕ → ℕ) {S b : ℝ} (hη : ∀ j, 0 ≤ η j)
    (hS : ∑ j ∈ range J, η j = S) (S0 : 0 < S) (hp : ∀ e, p e = η (e / 2) * if e % 2 = 0 then 24 else 1)
    (hsum : ∀ f : ℕ → ℝ, ∑ j ∈ range J, ∑ k ∈ range (deg j), f (edge j k) = ∑ e ∈ range (2 * J), f e)
    (hD : ∀ j, 0 ≤ D j ∧ 25 * η j ≤ D j + ∑ k ∈ range (deg j), p (edge j k))
    (hh : ∀ j ∈ range J, ∀ u < N, exp (-11) ≤ h j u ∧ h j u ≤ 1)
    (hx : ∀ j ∈ range J, ∀ k ∈ range (deg j), ∀ u < N, 0 < T (edge j k % 2 = 1) (h (edge j k / 2)) u)
    (hR : ∀ j ∈ range J, ∀ u < N, R j ≤ ∑ k ∈ range (deg j),
      p (edge j k) * (log (T (edge j k % 2 = 1) (h (edge j k / 2)) u) - log (h j u)))
    (hb : 25 * S * b ≤ ∑ j ∈ range J, (R j - 11 * D j)) (hv : ∀ u < N, 0 < v u) :
    (∀ w, ∀ u < N, 0 < past T w v u) ∧ LyapGe Pw (fun w => past T w v 0) b := by
  have h0 (j hj u hu) : 0 < h j u := (exp_pos _).trans_le (hh j hj u hu).1
  have J0 : J ≠ 0 := by rintro rfl; simp [← hS] at S0
  have T0 (a : Bool) (u) (hu : u < N) : Positive N (LinearMap.proj u ∘ₗ T a) := by
    refine ⟨fun v hv => hT a v hv u hu, ?_⟩
    --> ⊢ ∃ v, 0 < (LinearMap.proj u ∘ₗ T a) v
    have := hsum fun e => if e = a.toNat then 1 else 0
    --> this : (∑ j ∈ range J, ∑ k ∈ range (deg j), if edge j k = a.toNat then 1 else 0) = ∑ e ∈ range (2 * J), if e = a.toNat then 1 else 0
    rw [sum_ite_eq', if_pos (by have := a.toNat_le; simp; omega)] at this
    --> this : (∑ j ∈ range J, ∑ k ∈ range (deg j), if edge j k = a.toNat then 1 else 0) = 1
    obtain ⟨j, hj, h1⟩ := exists_ne_zero_of_sum_ne_zero (this ▸ one_ne_zero)
    --> j : ℕ;  hj : j ∈ range J;  h1 : (∑ k ∈ range (deg j), if edge j k = a.toNat then 1 else 0) ≠ 0
    obtain ⟨k, hk, h1⟩ := exists_ne_zero_of_sum_ne_zero h1
    --> k : ℕ;  hk : k ∈ range (deg j);  h1 : (if edge j k = a.toNat then 1 else 0) ≠ 0
    have := hx j hj k hk u hu
    --> this : 0 < (T (decide (edge j k % 2 = 1))) (h (edge j k / 2)) u
    rw [show edge j k = a.toNat by simpa using h1] at this
    --> this : 0 < (T (decide (a.toNat % 2 = 1))) (h (a.toNat / 2)) u
    cases a <;> exact ⟨_, this⟩
  have P0 (w) : ∀ u < N, Positive N (LinearMap.proj u ∘ₗ past T w) := by
    induction w with
    --> ⊢ ∀ u < N, Positive N (LinearMap.proj u ∘ₗ past T [])
    | nil => exact fun u hu => ⟨fun v hv => hv u hu, 1, one_pos⟩
    --> a : Bool;  ih : ∀ u < N, Positive N (LinearMap.proj u ∘ₗ past T w)
    --> ⊢ ∀ u < N, Positive N (LinearMap.proj u ∘ₗ past T (a :: w))
    | cons a w ih => exact fun u hu => ⟨fun v hv => hT a _ (fun u hu => (ih u hu).nonneg v hv) u hu, v,
        (T0 a u hu).pos fun u hu => (ih u hu).pos hv⟩
  refine ⟨fun w u hu => (P0 w u hu).pos hv, ?_⟩
  --> ⊢ LyapGe Pw (fun w => (past T w) v 0) b
  obtain ⟨c, c0, hc⟩ := exists_mul_le hv 1
  --> c : ℝ;  c0 : c > 0;  hc : ∀ u < N, c * 1 u ≤ v u
  refine (meanGe_of_snoc (F := fun w => (∑ j ∈ range J, η j * log (past T w (h j) 0)) / S)
    fun w => ?_).of_le (-log c) fun w => ?_
  --> w : List Bool
  --> ⊢ (∑ j ∈ range J, η j * log ((past T w) (h j) 0)) / S + b ≤ 24 / 25 * ((∑ j ∈ range J, η j * log ((past T (w ++ [false])) (h j) 0)) / S) + 1 / 25 * ((∑ j ∈ range J, η j * log ((past T (w ++ [true])) (h j) 0)) / S)
  · have H := P0 w 0 hN
    --> H : Positive N (LinearMap.proj 0 ∘ₗ past T w)
    set Φ := LinearMap.proj (R := ℝ) (φ := fun _ : ℕ => ℝ) 0 ∘ₗ past T w
    have : 25 * S * b ≤ ∑ j ∈ range J, (∑ k ∈ range (deg j), p (edge j k) *
        (log (Φ (T (edge j k % 2 = 1) (h (edge j k / 2)))) - (log (Φ 1) - 11))
        - 25 * η j * (log (Φ (h j)) - (log (Φ 1) - 11))) := hb.trans <| sum_le_sum fun j hj => by
      --> j : ℕ;  hj : j ∈ range J
      --> ⊢ R j - 11 * D j ≤ ∑ k ∈ range (deg j), p (edge j k) * (log (Φ ((T (decide (edge j k % 2 = 1))) (h (edge j k / 2)))) - (log (Φ 1) - 11)) - 25 * η j * (log (Φ (h j)) - (log (Φ 1) - 11))
      have h1 := H.holder (fun k => by rw [hp]; have := hη (edge j k / 2); positivity) (h0 j hj) (hx j hj) (hR j hj)
      --> h1 : R j ≤ ∑ k ∈ range (deg j), p (edge j k) * (log (Φ ((T (decide (edge j k % 2 = 1))) (h (edge j k / 2)))) - log (Φ (h j)))
      have one := H.pos (v := 1) (by simp)
      --> one : 0 < Φ 1
      have h2 := log_le_log (by positivity) (H.le (c := exp (-11)) (h := 1) (v := h j) fun u hu => by simpa using (hh j hj u hu).1)
      --> h2 : log (rexp (-11) * Φ 1) ≤ log (Φ (h j))
      have h3 := log_le_log (mul_pos one_pos (H.pos (h0 j hj))) (H.le (v := 1) fun u hu => by simpa using (hh j hj u hu).2)
      --> h3 : log (1 * Φ (h j)) ≤ log (Φ 1)
      rw [log_mul (exp_ne_zero _) one.ne', log_exp] at h2
      --> h2 : -11 + log (Φ 1) ≤ log (Φ (h j))
      rw [one_mul] at h3
      --> h3 : log (Φ (h j)) ≤ log (Φ 1)
      simp only [mul_sub, sum_sub_distrib, ← sum_mul] at h1 ⊢
      --> h1 : R j ≤ ∑ x ∈ range (deg j), p (edge j x) * log (Φ ((T (decide (edge j x % 2 = 1))) (h (edge j x / 2)))) - (∑ i ∈ range (deg j), p (edge j i)) * log (Φ (h j))
      --> ⊢ R j - 11 * D j ≤ ∑ x ∈ range (deg j), p (edge j x) * log (Φ ((T (decide (edge j x % 2 = 1))) (h (edge j x / 2)))) - ((∑ i ∈ range (deg j), p (edge j i)) * log (Φ 1) - (∑ i ∈ range (deg j), p (edge j i)) * 11) - (25 * η j * log (Φ (h j)) - (25 * η j * log (Φ 1) - 25 * η j * 11))
      nlinarith [mul_nonneg (sub_nonneg.2 (hD j).2) (sub_nonneg.2 h2), mul_nonneg (hD j).1 (sub_nonneg.2 h3)]
    rw [sum_sub_distrib, hsum fun e => p e * (log (Φ (T (e % 2 = 1) (h (e / 2)))) - (log (Φ 1) - 11)), sum_edges,
      ← sum_sub_distrib, sum_congr rfl (g := fun j => 24 * (η j * log (past T (w ++ [false]) (h j) 0)) +
        η j * log (past T (w ++ [true]) (h j) 0) - 25 * (η j * log (past T w (h j) 0)))
      fun j _ => by simp [hp, Φ, past, show (2 * j + 1) / 2 = j by omega]; ring] at this
    --> this : 25 * S * b ≤ ∑ j ∈ range J, (24 * (η j * log ((past T (w ++ [false])) (h j) 0)) + η j * log ((past T (w ++ [true])) (h j) 0) - 25 * (η j * log ((past T w) (h j) 0)))
    simp only [sum_sub_distrib, sum_add_distrib, ← mul_sum] at this
    --> this : 25 * S * b ≤ 24 * ∑ i ∈ range J, η i * log ((past T (w ++ [false])) (h i) 0) + ∑ x ∈ range J, η x * log ((past T (w ++ [true])) (h x) 0) - 25 * ∑ i ∈ range J, η i * log ((past T w) (h i) 0)
    field_simp; /-> ⊢ (∑ x ∈ range J, η x * log ((past T w) (h x) 0) + S * b) * 25 ≤ 24 * ∑ x ∈ range J, η x * log ((past T (w ++ [false])) (h x) 0) + ∑ x ∈ range J, η x * log ((past T (w ++ [true])) (h x) 0) -/ linarith
  --> w : List Bool
  --> ⊢ (∑ j ∈ range J, η j * log ((past T w) (h j) 0)) / S - -log c ≤ log ((fun w => (past T w) v 0) w)
  · have H := P0 w 0 hN
    --> H : Positive N (LinearMap.proj 0 ∘ₗ past T w)
    rw [sub_le_iff_le_add, div_le_iff₀' S0, ← hS, sum_mul]
    --> ⊢ ∑ j ∈ range J, η j * log ((past T w) (h j) 0) ≤ ∑ i ∈ range J, η i * (log ((fun w => (past T w) v 0) w) + -log c)
    refine sum_le_sum fun j hj => mul_le_mul_of_nonneg_left ?_ (hη j)
    --> j : ℕ;  hj : j ∈ range J  ⊢ log ((past T w) (h j) 0) ≤ log ((fun w => (past T w) v 0) w) + -log c
    have := log_le_log (mul_pos c0 (H.pos (h0 j hj))) (H.le fun u hu =>
      (mul_le_mul_of_nonneg_left (hh j hj u hu).2 c0.le).trans (hc u hu))
    --> this : log (c * (LinearMap.proj 0 ∘ₗ past T w) (h j)) ≤ log ((LinearMap.proj 0 ∘ₗ past T w) v)
    rw [log_mul c0.ne' (H.pos (h0 j hj)).ne'] at this
    --> this : log c + log ((LinearMap.proj 0 ∘ₗ past T w) (h j)) ≤ log ((LinearMap.proj 0 ∘ₗ past T w) v)
    simp at this; /-> this : log c + log ((past T w) (h j) 0) ≤ log ((past T w) v 0) -/ linarith

end Ly

end

section -- Prob.Mean


/-! Averages over `range n`, and how a uniform number is turned into other distributions. No measure theory. -/

namespace MC
open Finset

/-- The average of `f 0, …, f (n - 1)`. -/
noncomputable def mean (n : ℕ) (f : ℕ → ℝ) : ℝ := (∑ k ∈ range n, f k) / n

variable {n : ℕ} {f g : ℕ → ℝ}

theorem mean_congr (h : ∀ k < n, f k = g k) : mean n f = mean n g := by
  unfold mean; rw [sum_congr rfl fun k hk => h k (mem_range.1 hk)]

theorem mean_mono (h : ∀ k < n, f k ≤ g k) : mean n f ≤ mean n g := by
  unfold mean; gcongr with k hk; exact h k (mem_range.1 hk)

theorem mean_const (hn : 0 < n) (c : ℝ) : mean n (fun _ => c) = c := by
  simp [mean, hn.ne']

theorem mean_le (hn : 0 < n) {c : ℝ} (h : ∀ k < n, f k ≤ c) : mean n f ≤ c :=
  (mean_mono h).trans_eq (mean_const hn c)

theorem le_mean (hn : 0 < n) {c : ℝ} (h : ∀ k < n, c ≤ f k) : c ≤ mean n f :=
  (mean_const hn c).ge.trans (mean_mono h)

theorem mean_add : mean n (fun k => f k + g k) = mean n f + mean n g := by
  simp [mean, sum_add_distrib, add_div]

theorem mean_sub : mean n (fun k => f k - g k) = mean n f - mean n g := by
  simp [mean, sub_div]

theorem mean_neg : mean n (fun k => -f k) = -mean n f := by
  simp [mean, neg_div]

theorem mean_const_mul (c : ℝ) : mean n (fun k => c * f k) = c * mean n f := by
  simp [mean, ← mul_sum, mul_div_assoc]

theorem mean_mul_const (c : ℝ) : mean n (fun k => f k * c) = mean n f * c := by
  simp only [mul_comm _ c, mean_const_mul]

theorem mean_div_const (c : ℝ) : mean n (fun k => f k / c) = mean n f / c := by
  simp only [div_eq_mul_inv, mean_mul_const]

theorem mean_sum {ι : Type*} (s : Finset ι) (f : ι → ℕ → ℝ) :
    mean n (fun k => ∑ i ∈ s, f i k) = ∑ i ∈ s, mean n (f i) := by
  simp only [mean, ← sum_div]; /-> ⊢ (∑ x ∈ range n, ∑ i ∈ s, f i x) / ↑n = (∑ i ∈ s, ∑ k ∈ range n, f i k) / ↑n -/ rw [sum_comm]

theorem mean_comm (a b : ℕ) (f : ℕ → ℕ → ℝ) :
    mean a (fun i => mean b (f i)) = mean b fun j => mean a (f · j) := by
  simp only [mean, ← sum_div]; /-> ⊢ (∑ i ∈ range a, ∑ k ∈ range b, f i k) / ↑b / ↑a = (∑ i ∈ range b, ∑ x ∈ range a, f x i) / ↑a / ↑b -/ rw [sum_comm, div_right_comm]

/-- A biased coin, and what is left of the number. -/
theorem mean_split {a : ℕ} (h : a ≤ n) (f : ℕ → ℝ) :
    mean n f = a / n * mean a f + (n - a) / n * mean (n - a) fun k => f (a + k) := by
  obtain ⟨b, rfl⟩ := Nat.exists_eq_add_of_le h
  --> b : ℕ;  h : a ≤ a + b
  --> ⊢ mean (a + b) f = ↑a / ↑(a + b) * mean a f + (↑(a + b) - ↑a) / ↑(a + b) * mean (a + b - a) fun k => f (a + k)
  have key (c : ℕ) (x : ℝ) (g : ℕ → ℝ) : c / x * mean c g = (∑ k ∈ range c, g k) / x := by
    rcases c.eq_zero_or_pos with rfl | hc
    --> ⊢ ↑0 / x * mean 0 g = (∑ k ∈ range 0, g k) / x
    · simp
    --> hc : c > 0
    · unfold mean; /-> ⊢ ↑c / x * ((∑ k ∈ range c, g k) / ↑c) = (∑ k ∈ range c, g k) / x -/ field_simp
  rw [← Nat.cast_sub h, key, key, mean, sum_range_add, add_div, Nat.add_sub_cancel_left]

/-- A biased coin. -/
theorem mean_ite_lt {a : ℕ} (h : a ≤ n) (x y : ℝ) :
    mean n (fun k => if k < a then x else y) = a / n * x + (n - a) / n * y := by
  obtain ⟨b, rfl⟩ := Nat.exists_eq_add_of_le h
  --> b : ℕ;  h : a ≤ a + b
  --> ⊢ (mean (a + b) fun k => if k < a then x else y) = ↑a / ↑(a + b) * x + (↑(a + b) - ↑a) / ↑(a + b) * y
  rw [mean, sum_range_add, sum_congr rfl fun k hk => if_pos (mem_range.1 hk)]
  --> ⊢ (∑ x_1 ∈ range a, x + ∑ x_1 ∈ range b, if a + x_1 < a then x else y) / ↑(a + b) = …
  simp; /-> ⊢ (↑a * x + ↑b * y) / (↑a + ↑b) = ↑a / (↑a + ↑b) * x + ↑b / (↑a + ↑b) * y -/ ring

/-- Stratification: `a` strata of `b` points. -/
theorem mean_mul (a b : ℕ) (f : ℕ → ℝ) : mean (a * b) f = mean a fun i => mean b fun j => f (i * b + j) := by
  have : ∑ k ∈ range (a * b), f k = ∑ i ∈ range a, ∑ j ∈ range b, f (i * b + j) := by
    induction a with
    --> ⊢ ∑ k ∈ range (0 * b), f k = ∑ i ∈ range 0, ∑ j ∈ range b, f (i * b + j)
    | zero => simp
    --> ih : ∑ k ∈ range (a * b), f k = ∑ i ∈ range a, ∑ j ∈ range b, f (i * b + j)
    --> ⊢ ∑ k ∈ range ((a + 1) * b), f k = ∑ i ∈ range (a + 1), ∑ j ∈ range b, f (i * b + j)
    | succ a ih => rw [Nat.succ_mul, sum_range_add, ih, sum_range_succ]
  simp only [mean, this, ← sum_div, Nat.cast_mul]; /-> ⊢ (∑ i ∈ range a, ∑ j ∈ range b, f (i * b + j)) / (↑a * ↑b) = (∑ i ∈ range a, ∑ j ∈ range b, f (i * b + j)) / ↑b / ↑a -/ ring

/-- One number gives two independent ones. -/
theorem mean_div_mod (a b : ℕ) (f : ℕ → ℕ → ℝ) :
    mean (a * b) (fun k => f (k / b) (k % b)) = mean a fun i => mean b (f i) := by
  rw [mean_mul]
  --> ⊢ (mean a fun i => mean b fun j => f ((i * b + j) / b) ((i * b + j) % b)) = mean a fun i => mean b (f i)
  refine mean_congr fun i _ => mean_congr fun j hj => ?_
  --> i : ℕ;  x✝ : i < a;  j : ℕ;  hj : j < b  ⊢ f ((i * b + j) / b) ((i * b + j) % b) = f i j
  rw [Nat.mul_comm, Nat.mul_add_div (by omega), Nat.mul_add_mod, Nat.div_eq_of_lt hj, Nat.mod_eq_of_lt hj]; /-> ⊢ f (i + 0) j = f i j -/ rfl

/-- Inverse distribution function: `C` has the cumulative counts, and `pick k` is the cell that holds `k`. -/
theorem mean_pick {N : ℕ} {C pick : ℕ → ℕ} (h0 : C 0 = 0) (hC : ∀ i < N, C i ≤ C (i + 1))
    (hp : ∀ k < C N, pick k < N ∧ C (pick k) ≤ k ∧ k < C (pick k + 1)) (f : ℕ → ℝ) :
    mean (C N) (fun k => f (pick k)) = ∑ i ∈ range N, (C (i + 1) - C i : ℝ) / C N * f i := by
  have mono (i j : ℕ) (h : i ≤ j) : j ≤ N → C i ≤ C j := by
    induction h with
    --> ⊢ i ≤ N → C i ≤ C i
    | refl => simp
    --> a✝ : i.le m✝;  ih : m✝ ≤ N → C i ≤ C m✝  ⊢ m✝.succ ≤ N → C i ≤ C m✝.succ
    | step _ ih => exact fun h => (ih (by omega)).trans (hC _ h)
  have key (m : ℕ) (hm : m ≤ N) : ∑ k ∈ range (C m), f (pick k) = ∑ i ∈ range m, (C (i + 1) - C i : ℝ) * f i := by
    induction m with
    --> hm : 0 ≤ N  ⊢ ∑ k ∈ range (C 0), f (pick k) = ∑ i ∈ range 0, (↑(C (i + 1)) - ↑(C i)) * f i
    | zero => simp [h0]
    | succ m ih =>
      --> ih : m ≤ N → ∑ k ∈ range (C m), f (pick k) = ∑ i ∈ range m, (↑(C (i + 1)) - ↑(C i)) * f i
      --> hm : m + 1 ≤ N
      --> ⊢ ∑ k ∈ range (C (m + 1)), f (pick k) = ∑ i ∈ range (m + 1), (↑(C (i + 1)) - ↑(C i)) * f i
      have : ∀ k ∈ Ico (C m) (C (m + 1)), f (pick k) = f m := fun k hk => by
        --> k : ℕ;  hk : k ∈ Ico (C m) (C (m + 1))  ⊢ f (pick k) = f m
        have := mem_Ico.1 hk
        --> this : C m ≤ k ∧ k < C (m + 1)
        have := hp k (this.2.trans_le (mono _ _ hm le_rfl))
        --> this : pick k < N ∧ C (pick k) ≤ k ∧ k < C (pick k + 1)
        have := mono (pick k + 1) m
        --> this : pick k + 1 ≤ m → m ≤ N → C (pick k + 1) ≤ C m
        have := mono (m + 1) (pick k)
        --> this : m + 1 ≤ pick k → pick k ≤ N → C (m + 1) ≤ C (pick k)
        congr 1; /-> ⊢ pick k = m -/ omega
      rw [← sum_range_add_sum_Ico _ (hC m hm), ih (by omega), sum_range_succ, sum_congr rfl this]
      --> ⊢ ∑ i ∈ range m, (↑(C (i + 1)) - ↑(C i)) * f i + ∑ x ∈ Ico (C m) (C (m + 1)), f m = ∑ x ∈ range m, (↑(C (x + 1)) - ↑(C x)) * f x + (↑(C (m + 1)) - ↑(C m)) * f m
      simp [hC m hm]
  rw [mean, key N le_rfl, sum_div]
  --> ⊢ ∑ i ∈ range N, (↑(C (i + 1)) - ↑(C i)) * f i / ↑(C N) = ∑ i ∈ range N, (↑(C (i + 1)) - ↑(C i)) / ↑(C N) * f i
  exact sum_congr rfl fun i _ => by ring

/-- Binary search. `search(k, lo, hi, fuel)` finds the cell of `k` among `lo, …, hi - 1`. -/
theorem search_spec {C : ℕ → ℕ} {k : ℕ} (search : ℕ → ℕ → ℕ → ℕ) (h0 : ∀ lo hi, search 0 lo hi = lo)
    (hs : ∀ t lo hi, search (t + 1) lo hi =
      if C ((lo + hi) / 2) ≤ k then search t ((lo + hi) / 2) hi else search t lo ((lo + hi) / 2))
    (t lo hi : ℕ) (h : lo < hi) (ht : hi ≤ lo + 2 ^ t) (hlo : C lo ≤ k) (hhi : k < C hi) :
    lo ≤ search t lo hi ∧ search t lo hi < hi ∧ C (search t lo hi) ≤ k ∧ k < C (search t lo hi + 1) := by
  induction t generalizing lo hi with
  | zero =>
    --> ht : hi ≤ lo + 2 ^ 0
    --> ⊢ lo ≤ search 0 lo hi ∧ search 0 lo hi < hi ∧ C (search 0 lo hi) ≤ k ∧ k < C (search 0 lo hi + 1)
    obtain rfl : hi = lo + 1 := by omega
    --> ⊢ lo ≤ search 0 lo (lo + 1) ∧ search 0 lo (lo + 1) < lo + 1 ∧ C (search 0 lo (lo + 1)) ≤ k ∧ k < C (search 0 lo (lo + 1) + 1)
    rw [h0]; /-> ⊢ lo ≤ lo ∧ lo < lo + 1 ∧ C lo ≤ k ∧ k < C (lo + 1) -/ omega
  | succ t ih =>
    --> ih : ∀ (lo hi : ℕ), lo < hi → hi ≤ lo + 2 ^ t → C lo ≤ k → k < C hi → lo ≤ search t lo hi ∧ search t lo hi < hi ∧ C (search t lo hi) ≤ k ∧ k < C (search t lo hi + 1)
    --> ht : hi ≤ lo + 2 ^ (t + 1)
    --> ⊢ lo ≤ search (t + 1) lo hi ∧ search (t + 1) lo hi < hi ∧ C (search (t + 1) lo hi) ≤ k ∧ k < C (search (t + 1) lo hi + 1)
    rw [hs]
    --> ⊢ (lo ≤ if C ((lo + hi) / 2) ≤ k then search t ((lo + hi) / 2) hi else search t lo ((lo + hi) / 2)) ∧ (if C ((lo + hi) / 2) ≤ k then search t ((lo + hi) / 2) hi else search t lo ((lo + hi) / 2)) < hi ∧ C (if C ((lo + hi) / 2) ≤ k then search t ((lo + hi) / 2) hi else search t lo ((lo + hi) / 2)) ≤ k ∧ k < C ((if C ((lo + hi) / 2) ≤ k then search t ((lo + hi) / 2) hi else search t lo ((lo + hi) / 2)) + 1)
    split_ifs with hm
    --> hm : C ((lo + hi) / 2) ≤ k
    --> ⊢ lo ≤ search t ((lo + hi) / 2) hi ∧ search t ((lo + hi) / 2) hi < hi ∧ C (search t ((lo + hi) / 2) hi) ≤ k ∧ k < C (search t ((lo + hi) / 2) hi + 1)
    · have := ih ((lo + hi) / 2) hi (by omega) (by omega) hm hhi; /-> this : (lo + hi) / 2 ≤ search t ((lo + hi) / 2) hi ∧ search t ((lo + hi) / 2) hi < hi ∧ C (search t ((lo + hi) / 2) hi) ≤ k ∧ k < C (search t ((lo + hi) / 2) hi + 1) -/ omega
    --> hm : ¬C ((lo + hi) / 2) ≤ k
    --> ⊢ lo ≤ search t lo ((lo + hi) / 2) ∧ search t lo ((lo + hi) / 2) < hi ∧ C (search t lo ((lo + hi) / 2)) ≤ k ∧ k < C (search t lo ((lo + hi) / 2) + 1)
    · have ne : (lo + hi) / 2 ≠ lo := fun e => hm (by rwa [e])
      have := ih lo ((lo + hi) / 2) (by omega) (by omega) hlo (by omega); /-> this : lo ≤ search t lo ((lo + hi) / 2) ∧ search t lo ((lo + hi) / 2) < (lo + hi) / 2 ∧ C (search t lo ((lo + hi) / 2)) ≤ k ∧ k < C (search t lo ((lo + hi) / 2) + 1) -/ omega

end MC

end

section -- Prob.Under



/-! Expectations of samplers that call `randint` finitely often. Users see only finite sums. -/

namespace MC
noncomputable section
open MeasureTheory Finset Chance

/-- `f` takes finitely many values, and its expectation is at most `m`. -/
structure Under (f : Draw → ℝ) (m : ℝ) : Prop where
  measurable : Measurable f
  finite : (Set.range f).Finite
  le : ∫ d, f d ∂law ≤ m

/-- `E f` bounds the expectation of `f X`. Usually it is that expectation, written as a finite sum. -/
def Law {α : Type*} (X : Draw → α) (E : (α → ℝ) → ℝ) : Prop := ∀ f : α → ℝ, Under (fun d => f (X d)) (E f)

variable {α σ : Type*} {f g : Draw → ℝ} {a b : ℝ} {X : Draw → α} {E : (α → ℝ) → ℝ}

theorem integrable_of_finite (hm : Measurable f) (hf : (Set.range f).Finite) : Integrable f law := by
  obtain ⟨C, hC⟩ := hf.isBounded.exists_norm_le
  --> C : ℝ;  hC : ∀ x ∈ Set.range f, ‖x‖ ≤ C
  exact .of_bound hm.aestronglyMeasurable C (.of_forall fun d => hC _ ⟨d, rfl⟩)

namespace Under

theorem integrable (h : Under f a) : Integrable f law := integrable_of_finite h.1 h.2

theorem const (c : ℝ) : Under (fun _ => c) c := ⟨measurable_const, Set.finite_range_const, by simp⟩

theorem mono (h : Under f a) (hab : a ≤ b) : Under f b := ⟨h.1, h.2, h.3.trans hab⟩

theorem congr (h : Under f a) (e : ∀ d, g d = f d) : Under g a := funext e ▸ h

theorem add (hf : Under f a) (hg : Under g b) : Under (fun d => f d + g d) (a + b) :=
  ⟨hf.1.add hg.1, (hf.2.image2 (· + ·) hg.2).subset (by rintro _ ⟨d, rfl⟩; /-> d : Draw  ⊢ (fun d => f d + g d) d ∈ Set.image2 (fun x1 x2 => x1 + x2) (Set.range f) (Set.range g) -/ exact ⟨_, ⟨d, rfl⟩, _, ⟨d, rfl⟩, rfl⟩),
    (integral_add hf.integrable hg.integrable).trans_le (add_le_add hf.3 hg.3)⟩

theorem const_add (hf : Under f a) (c : ℝ) : Under (fun d => c + f d) (c + a) := (const c).add hf

theorem add_const (hf : Under f a) (c : ℝ) : Under (fun d => f d + c) (a + c) := hf.add (const c)

theorem sub_const (hf : Under f a) (c : ℝ) : Under (fun d => f d - c) (a - c) := hf.add_const (-c)

theorem const_mul (hf : Under f a) {c : ℝ} (hc : 0 ≤ c) : Under (fun d => c * f d) (c * a) :=
  ⟨hf.1.const_mul c, Set.range_comp' (c * ·) f ▸ hf.2.image _,
    (integral_const_mul _ _).trans_le (mul_le_mul_of_nonneg_left hf.3 hc)⟩

theorem mul_const (hf : Under f a) {c : ℝ} (hc : 0 ≤ c) : Under (fun d => f d * c) (a * c) := by
  simpa only [mul_comm c] using hf.const_mul hc

theorem div_const (hf : Under f a) {c : ℝ} (hc : 0 ≤ c) : Under (fun d => f d / c) (a / c) :=
  hf.mul_const (inv_nonneg.2 hc)

/-- The terms needn't be independent. -/
theorem sum {ι : Type*} {s : Finset ι} {f : ι → Draw → ℝ} {m : ι → ℝ} (h : ∀ i ∈ s, Under (f i) (m i)) :
    Under (fun d => ∑ i ∈ s, f i d) (∑ i ∈ s, m i) := by
  induction s using Finset.cons_induction with
  --> h : ∀ i ∈ ∅, Under (f i) (m i)  ⊢ Under (fun d => ∑ i ∈ ∅, f i d) (∑ i ∈ ∅, m i)
  | empty => exact const 0
  --> i : ι;  hi : i ∉ s
  --> ih : (∀ i ∈ s, Under (f i) (m i)) → Under (fun d => ∑ i ∈ s, f i d) (∑ i ∈ s, m i)
  --> h : ∀ i_1 ∈ cons i s hi, Under (f i_1) (m i_1)
  --> ⊢ Under (fun d => ∑ i ∈ cons i s hi, f i d) (∑ i ∈ cons i s hi, m i)
  | cons i s hi ih => simpa only [sum_cons] using (h i (by simp)).add (ih fun j hj => h j (by simp [hj]))

theorem ite {p : Prop} [Decidable p] (hf : p → Under f a) (hg : ¬p → Under g b) :
    Under (fun d => if p then f d else g d) (if p then a else b) := by
  split_ifs with h
  --> h : p  ⊢ Under (fun d => f d) a
  exacts [hf h, hg h]

theorem part (hf : Under f a) (i : ℕ) : Under (fun d => f (part d i)) a := by
  refine ⟨hf.1.comp (measurable_part i), hf.2.subset (Set.range_comp_subset_range _ f), ?_⟩
  --> ⊢ ∫ (d : Draw), f (Chance.part d i) ∂law ≤ a
  … (left out)
  --> ⊢ ∫ (y : Draw), f y ∂law ≤ a
  exact hf.3

end Under

theorem Law.const (x : α) : Law (fun _ => x) (· x) := fun _ => .const _

theorem Law.map (h : Law X E) (g : α → σ) : Law (fun d => g (X d)) fun f => E fun x => f (g x) :=
  fun f => h fun x => f (g x)

theorem Law.part (h : Law X E) (i : ℕ) : Law (fun d => X (part d i)) E := fun f => (h f).part i

theorem Law.randint (j : ℕ) {n : ℕ} (hn : 0 < n) : Law (randint · j n) (mean n) := fun f => by
  --> ⊢ Under (fun d => f ((fun x => Chance.randint x j n) d)) (mean n f)
  have hs (k : ℕ) : MeasurableSet {d | Chance.randint d j n = k} := measurable_randint j n (measurableSet_singleton k)
  have e (d : Draw) : f (Chance.randint d j n) =
      ∑ k ∈ range n, {d | Chance.randint d j n = k}.indicator (fun _ => f k) d := by
    simp [Set.indicator_apply, randint_lt d j hn]
  --> e : ∀ (d : Draw), f (Chance.randint d j n) = ∑ k ∈ range n, {d | Chance.randint d j n = k}.indicator (fun x => f k) d
  refine ⟨measurable_from_nat.comp (measurable_randint j n), ((Set.finite_Iio n).image f).subset ?_, le_of_eq ?_⟩
  --> ⊢ (Set.range fun d => f ((fun x => Chance.randint x j n) d)) ⊆ f '' Set.Iio n
  · rintro _ ⟨d, rfl⟩; /-> d : Draw  ⊢ (fun d => f ((fun x => Chance.randint x j n) d)) d ∈ f '' Set.Iio n -/ exact ⟨_, randint_lt d j hn, rfl⟩
  --> ⊢ ∫ (d : Draw), f ((fun x => Chance.randint x j n) d) ∂law = mean n f
  · simp only [e]
    --> ⊢ ∫ (d : Draw), ∑ k ∈ range n, {d | Chance.randint d j n = k}.indicator (fun x => f k) d ∂law = mean n f
    rw [integral_finsetSum _ fun k _ => (integrable_const _).indicator (hs k), mean, sum_div]
    --> ⊢ ∑ i ∈ range n, ∫ (a : Draw), {d | Chance.randint d j n = i}.indicator (fun x => f i) a ∂law = ∑ i ∈ range n, f i / ↑n
    refine sum_congr rfl fun k hk => ?_
    --> k : ℕ;  hk : k ∈ range n
    --> ⊢ ∫ (a : Draw), {d | Chance.randint d j n = k}.indicator (fun x => f k) a ∂law = f k / ↑n
    rw [integral_indicator_const _ (hs k), law_randint j (mem_range.1 hk), smul_eq_mul]; /-> ⊢ 1 / ↑n * f k = f k / ↑n -/ ring

theorem Law.finite (h : Law X E) : (Set.range X).Finite := by
  by_contra hi
  --> hi : ¬(Set.range X).Finite  ⊢ False
  let e := Set.Infinite.natEmbedding _ hi
  have inj : Function.Injective fun n => (e n).1 := Subtype.val_injective.comp e.injective
  refine Set.infinite_of_injective_forall_mem Nat.cast_injective (fun n => ?_)
    (h fun x => (Function.invFun (fun n => (e n).1) x : ℕ)).2
  --> n : ℕ  ⊢ ↑n ∈ Set.range fun d => ↑(Function.invFun (fun n => ↑(e n)) (X d))
  obtain ⟨d, hd⟩ := (e n).2
  --> d : Draw;  hd : X d = ↑(e n)
  exact ⟨d, by simp only [hd]; /-> ⊢ ↑(Function.invFun (fun n => ↑(e n)) ↑(e n)) = ↑n -/ exact congrArg _ (Function.leftInverse_invFun inj n)⟩

/-! ## Conditioning -/

open Classical in
/-- The numbers of `e` on `S`, and those of `d` elsewhere. -/
def mix (S : Set (List ℕ × ℕ)) (e d : Draw) : Draw := fun k => if k ∈ S then e k else d k

theorem law_mix (S : Set (List ℕ × ℕ)) :
    MeasurePreserving (fun p : Draw × Draw => mix S p.1 p.2) (law.prod law) law := by
  classical
  have hm : Measurable fun p : Draw × Draw => mix S p.1 p.2 :=
    measurable_pi_lambda _ fun k => by unfold mix; /-> k : List ℕ × ℕ  ⊢ Measurable fun c => if k ∈ S then c.1 k else c.2 k -/ split_ifs <;> fun_prop
  refine ⟨hm, Measure.eq_infinitePi _ fun s t ht => ?_⟩
  --> s : Finset (List ℕ × ℕ);  t : List ℕ × ℕ → Set ↑unitInterval
  --> ht : ∀ (i : List ℕ × ℕ), MeasurableSet (t i)
  --> ⊢ (Measure.map (fun p => mix S p.1 p.2) (law.prod law)) ((↑s).pi t) = ∏ i ∈ s, volume (t i)
  have : (fun p : Draw × Draw => mix S p.1 p.2) ⁻¹' Set.pi s t =
      Set.pi ↑(s.filter (· ∈ S)) t ×ˢ Set.pi ↑(s.filter (· ∉ S)) t := by
    ext p
    --> p : Draw × Draw
    --> ⊢ p ∈ (fun p => mix S p.1 p.2) ⁻¹' (↑s).pi t ↔ p ∈ (↑({x ∈ s | x ∈ S})).pi t ×ˢ (↑({x ∈ s | x ∉ S})).pi t
    simp only [Set.mem_preimage, Set.mem_pi, Set.mem_prod, mem_coe, mem_filter, mix, ← forall_and]
    --> ⊢ (∀ i ∈ s, (if i ∈ S then p.1 i else p.2 i) ∈ t i) ↔ ∀ (x : List ℕ × ℕ), (x ∈ s ∧ x ∈ S → p.1 x ∈ t x) ∧ (x ∈ s ∧ x ∉ S → p.2 x ∈ t x)
    exact forall_congr' fun k => by by_cases h : k ∈ S <;> simp [h]
  rw [Measure.map_apply hm (.pi s.countable_toSet fun i _ => ht i), this, Measure.prod_prod, law,
    Measure.infinitePi_pi _ fun i _ => ht i, Measure.infinitePi_pi _ fun i _ => ht i, prod_filter_mul_prod_filter_not]

theorem Law.cond (hX : Law X E) (S : Set (List ℕ × ℕ)) (m : α → ℝ)
    (hf : ∀ d e e', X e = X e' → f (mix S e d) = f (mix S e' d))
    (h : ∀ e, Under (fun d => f (mix S e d)) (m (X e))) : Under f (E m) := by
  classical
  let rep := Function.invFun X
  have e₁ (d : Draw) : f (mix S (rep (X d)) d) = f d := by
    rw [hf d _ d (Function.invFun_eq ⟨d, rfl⟩)]; unfold mix; /-> ⊢ (f fun k => if k ∈ S then d k else d k) = f d -/ simp
  have e₂ : f = fun d => ∑ x ∈ hX.finite.toFinset, (if X d = x then 1 else 0) * f (mix S (rep x) d) := by
    ext d; /-> d : Draw  ⊢ f d = ∑ x ∈ ⋯.toFinset, (if X d = x then 1 else 0) * f (mix S (rep x) d) -/ simp [e₁]
  have hm : Measurable f := by
    rw [e₂]; /-> ⊢ Measurable fun d => ∑ x ∈ ⋯.toFinset, (if X d = x then 1 else 0) * f (mix S (rep x) d) -/ exact measurable_sum _ fun x _ => (hX fun y => if y = x then 1 else 0).1.mul (h _).1
  have hfin : (Set.range f).Finite := (hX.finite.biUnion fun x _ => (h (rep x)).2).subset (by
    --> ⊢ Set.range f ⊆ ⋃ i ∈ Set.range X, Set.range fun d => f (mix S (rep i) d)
    rintro _ ⟨d, rfl⟩; /-> d : Draw  ⊢ f d ∈ ⋃ i ∈ Set.range X, Set.range fun d => f (mix S (rep i) d) -/ exact Set.mem_biUnion (Set.mem_range_self d) ⟨d, e₁ d⟩)
  have hi := (law_mix S).integrable_comp_of_integrable (integrable_of_finite hm hfin)
  --> hi : Integrable (f ∘ fun p => mix S p.1 p.2) (law.prod law)
  refine ⟨hm, hfin, le_trans ?_ (hX m).3⟩
  --> ⊢ ∫ (d : Draw), f d ∂law ≤ ∫ (d : Draw), m (X d) ∂law
  calc ∫ d, f d ∂law = ∫ p, f (mix S p.1 p.2) ∂law.prod law := by
        rw [← integral_map (law_mix S).aemeasurable hm.aestronglyMeasurable, (law_mix S).map_eq]
    _ = ∫ e, ∫ d, f (mix S e d) ∂law ∂law := integral_prod _ hi
    _ ≤ _ := integral_mono hi.integral_prod_left (hX m).integrable fun e => (h e).3

/-- The numbers of the `i`-th part. -/
def partSet (i : ℕ) : Set (List ℕ × ℕ) := {k | k.1.head? = some i}

/-- The draw's own numbers with indices in `J`. -/
def numSet (J : Set ℕ) : Set (List ℕ × ℕ) := {k | k.1 = [] ∧ k.2 ∈ J}

section
variable (e d : Draw) {i j : ℕ} (n : ℕ) {J : Set ℕ}

@[simp] theorem part_mix_partSet : part (mix (partSet j) e d) i = if i = j then part e i else part d i := by
  funext k; /-> k : List ℕ × ℕ  ⊢ part (mix (partSet j) e d) i k = (if i = j then part e i else part d i) k -/ split_ifs with h <;> simp [part, mix, partSet, h]

@[simp] theorem randint_mix_partSet : randint (mix (partSet i) e d) j n = randint d j n := by
  simp [randint, uniform, mix, partSet]

@[simp] theorem part_mix_numSet : part (mix (numSet J) e d) i = part d i := by
  funext k; /-> k : List ℕ × ℕ  ⊢ part (mix (numSet J) e d) i k = part d i k -/ simp [part, mix, numSet]

@[simp] theorem randint_mix_numSet [Decidable (j ∈ J)] :
    randint (mix (numSet J) e d) j n = if j ∈ J then randint e j n else randint d j n := by
  split_ifs with h <;> simp [randint, uniform, mix, numSet, h]

end

/-- Condition on `randint d j n = k`, which must be the only use of the `j`-th number.
In `h`, `simp [hk]` turns `f (mix _ e d)` into `f d` with `k` in place of `randint d j n`. -/
theorem Under.on_randint (j n : ℕ) (m : ℕ → ℝ) (hn : 0 < n)
    (h : ∀ k < n, ∀ e, randint e j n = k → Under (fun d => f (mix (numSet {j}) e d)) (m k)) (ha : mean n m ≤ a)
    (hf : ∀ d e e', randint e j n = randint e' j n → f (mix (numSet {j}) e d) = f (mix (numSet {j}) e' d) := by
      intro d e e' h; simp [h]) : Under f a :=
  ((Law.randint j hn).cond _ m hf fun e => h _ (randint_lt e j hn) e rfl).mono ha

/-- Condition on `X (part d i) = x`, which must be the only use of the `i`-th part. -/
theorem Under.on_part (i : ℕ) (hX : Law X E) (m : α → ℝ)
    (h : ∀ x e, X (Chance.part e i) = x → Under (fun d => f (mix (partSet i) e d)) (m x)) (ha : E m ≤ a)
    (hf : ∀ d e e', X (Chance.part e i) = X (Chance.part e' i) →
      f (mix (partSet i) e d) = f (mix (partSet i) e' d) := by intro d e e' h; simp [h]) : Under f a :=
  ((hX.part i).cond _ m hf fun e => h _ e rfl).mono ha

/-- Two independent samples, the second from a law that depends on the first. -/
theorem Law.bind (hX : Law X E) {i j : ℕ} (hij : j ≠ i) {g : α → Draw → ℝ} {m : α → ℝ}
    (h : ∀ e, Under (g (X e)) (m (X e))) : Under (fun d => g (X (Chance.part d i)) (Chance.part d j)) (E m) :=
  .on_part i hX m (fun x e hx => by simpa [hij, hx] using (h (Chance.part e i)).part j) le_rfl
    fun d e e' h => by simp [h, hij]

/-! ## Sequential sampling

`s d t` is the state after `t` steps, in any type: put weights or the whole history in it if they are needed.
`r` is a reward for each step, `V t x` bounds what is still expected in the state `x`, and `I` is an invariant. -/

theorem Under.chain (S : ℕ → Set (List ℕ × ℕ)) (X : ℕ → σ → Draw → α) (E : ℕ → σ → (α → ℝ) → ℝ)
    (hS : ∀ t u x e d, X t x (mix (S u) e d) = if t = u then X t x e else X t x d)
    (T : ℕ) (s : Draw → ℕ → σ) (x₀ : σ) (next : ℕ → σ → α → σ) (r : ℕ → σ → α → ℝ) (V : ℕ → σ → ℝ)
    (I : ℕ → σ → Prop) (h0 : ∀ d, s d 0 = x₀) (hs : ∀ d, ∀ t < T, s d (t + 1) = next t (s d t) (X t (s d t) d))
    (hI : I 0 x₀)
    (h : ∀ t < T, ∀ x, I t x → Law (X t x) (E t x) ∧ (∀ e, I (t + 1) (next t x (X t x e))) ∧
      E t x (fun k => r t x k + V (t + 1) (next t x k)) ≤ V t x) :
    Under (fun d => ∑ t ∈ range T, r t (s d t) (X t (s d t) d) + V T (s d T)) (V 0 x₀) := by
  suffices H : ∀ n t, t + n = T → ∃ R : σ → Draw → ℝ, (∀ x, I t x → Under (R x) (V t x)) ∧
      (∀ u < t, ∀ x e d, R x (mix (S u) e d) = R x d) ∧
      ∀ d, ∑ t ∈ Ico t T, r t (s d t) (X t (s d t) d) + V T (s d T) = R (s d t) d by
    --> H : ∀ (n t : ℕ), t + n = T → ∃ R, (∀ (x : σ), I t x → Under (R x) (V t x)) ∧ (∀ u < t, ∀ (x : σ) (e d : Draw), R x (mix (S u) e d) = R x d) ∧ ∀ (d : Draw), ∑ t ∈ Ico t T, r t (s d t) (X t (s d t) d) + V T (s d T) = R (s d t) d
    obtain ⟨R, h1, -, h3⟩ := H T 0 (zero_add T)
    --> R : σ → Draw → ℝ;  h1 : ∀ (x : σ), I 0 x → Under (R x) (V 0 x)
    --> h3 : ∀ (d : Draw), ∑ t ∈ Ico 0 T, r t (s d t) (X t (s d t) d) + V T (s d T) = R (s d 0) d
    exact (h1 x₀ hI).congr fun d => by rw [range_eq_Ico, h3, h0]
  intro n
  --> n : ℕ
  --> ⊢ ∀ (t : ℕ), t + n = T → ∃ R, (∀ (x : σ), I t x → Under (R x) (V t x)) ∧ (∀ u < t, ∀ (x : σ) (e d : Draw), R x (mix (S u) e d) = R x d) ∧ ∀ (d : Draw), ∑ t ∈ Ico t T, r t (s d t) (X t (s d t) d) + V T (s d T) = R (s d t) d
  induction n with
  --> ⊢ ∀ (t : ℕ), t + 0 = T → …
  | zero => rintro t rfl; /-> t : ℕ;  hs : ∀ (d : Draw), ∀ t_1 < t + 0, s d (t_1 + 1) = next t_1 (s d t_1) (X t_1 (s d t_1) d);  h : ∀ t_1 < t + 0, ∀ (x : σ), I t_1 x → Law (X t_1 x) (E t_1 x) ∧ (∀ (e : Draw), I (t_1 + 1) (next t_1 x (X t_1 x e))) ∧ (E t_1 x fun k => r t_1 x k + V (t_1 + 1) (next t_1 x k)) ≤ V t_1 x  ⊢ ∃ R, … ∧ … ∧ ∀ (d : Draw), ∑ t ∈ Ico t (t + 0), r t (s d t) (X t (s d t) d) + V (t + 0) (s d (t + 0)) = R (s d t) d -/ exact ⟨fun x _ => V t x, fun x _ => .const _, by simp, by simp⟩
  | succ n ih =>
    --> ih : ∀ (t : ℕ), t + n = T → ∃ R, (∀ (x : σ), I t x → Under (R x) (V t x)) ∧ (∀ u < t, ∀ (x : σ) (e d : Draw), R x (mix (S u) e d) = R x d) ∧ ∀ (d : Draw), ∑ t ∈ Ico t T, r t (s d t) (X t (s d t) d) + V T (s d T) = R (s d t) d
    --> ⊢ ∀ (t : ℕ), t + (n + 1) = T → …
    intro t ht
    --> t : ℕ;  ht : t + (n + 1) = T
    have lt : t < T := by omega
    obtain ⟨R, h1, h2, h3⟩ := ih (t + 1) (by omega)
    --> R : σ → Draw → ℝ;  h1 : ∀ (x : σ), I (t + 1) x → Under (R x) (V (t + 1) x)
    --> h2 : ∀ u < t + 1, ∀ (x : σ) (e d : Draw), R x (mix (S u) e d) = R x d
    --> h3 : ∀ (d : Draw), ∑ t ∈ Ico (t + 1) T, r t (s d t) (X t (s d t) d) + V T (s d T) = R (s d (t + 1)) d
    refine ⟨fun x d => r t x (X t x d) + R (next t x (X t x d)) d, fun x hx => ?_, fun u hu x e d => ?_, fun d => ?_⟩
    --> x : σ;  hx : I t x  ⊢ Under ((fun x d => r t x (X t x d) + R (next t x (X t x d)) d) x) (V t x)
    · obtain ⟨hX, hn, hV⟩ := h t lt x hx
      --> hX : Law (X t x) (E t x);  hn : ∀ (e : Draw), I (t + 1) (next t x (X t x e))
      --> hV : (E t x fun k => r t x k + V (t + 1) (next t x k)) ≤ V t x
      refine (hX.cond (S t) _ (fun d e e' he => ?_) fun e => ?_).mono hV
      --> d e e' : Draw;  he : X t x e = X t x e'
      --> ⊢ … x (mix (S t) e d) = (fun x d => r t x (X t x d) + R (next t x (X t x d)) d) x (mix (S t) e' d)
      · simp [hS, h2 t t.lt_succ_self, he]
      --> e : Draw  ⊢ Under (fun d => … x (mix (S t) e d)) (r t x (X t x e) + V (t + 1) (next t x (X t x e)))
      · simpa [hS, h2 t t.lt_succ_self] using (h1 _ (hn e)).const_add (r t x (X t x e))
    --> u : ℕ;  hu : u < t;  x : σ;  e d : Draw
    --> ⊢ (fun x d => r t x (X t x d) + R (next t x (X t x d)) d) x (mix (S u) e d) = (fun x d => r t x (X t x d) + R (next t x (X t x d)) d) x d
    · simp [hS, hu.ne', h2 u (by omega)]
    --> d : Draw  ⊢ … = (fun x d => r t x (X t x d) + R (next t x (X t x d)) d) (s d t) d
    · rw [sum_eq_sum_Ico_succ_bot lt, add_assoc, h3, hs d t lt]

/-- Step `t` uses `randint d (t + c) (n t x)`. -/
theorem Under.chain_randint (T c : ℕ) (n : ℕ → σ → ℕ) (s : Draw → ℕ → σ) (x₀ : σ) (next : ℕ → σ → ℕ → σ)
    (r : ℕ → σ → ℕ → ℝ) (V : ℕ → σ → ℝ) (I : ℕ → σ → Prop) (h0 : ∀ d, s d 0 = x₀)
    (hs : ∀ d, ∀ t < T, s d (t + 1) = next t (s d t) (randint d (t + c) (n t (s d t)))) (hI : I 0 x₀)
    (h : ∀ t < T, ∀ x, I t x → 0 < n t x ∧ (∀ k < n t x, I (t + 1) (next t x k)) ∧
      mean (n t x) (fun k => r t x k + V (t + 1) (next t x k)) ≤ V t x) :
    Under (fun d => ∑ t ∈ range T, r t (s d t) (randint d (t + c) (n t (s d t))) + V T (s d T)) (V 0 x₀) :=
  chain (fun t => numSet {t + c}) (fun t x d => randint d (t + c) (n t x)) (fun t x => mean (n t x)) (by simp)
    T s x₀ next r V I h0 hs hI fun t ht x hx =>
      let ⟨hn, hi, hV⟩ := h t ht x hx
      ⟨.randint _ hn, fun e => hi _ (randint_lt e _ hn), hV⟩

/-- Step `t` runs the sampler `X t x` on `part d (t + c)`. -/
theorem Under.chain_part (T c : ℕ) (X : ℕ → σ → Draw → α) (E : ℕ → σ → (α → ℝ) → ℝ) (s : Draw → ℕ → σ) (x₀ : σ)
    (next : ℕ → σ → α → σ) (r : ℕ → σ → α → ℝ) (V : ℕ → σ → ℝ) (I : ℕ → σ → Prop) (h0 : ∀ d, s d 0 = x₀)
    (hs : ∀ d, ∀ t < T, s d (t + 1) = next t (s d t) (X t (s d t) (Chance.part d (t + c)))) (hI : I 0 x₀)
    (h : ∀ t < T, ∀ x, I t x → Law (X t x) (E t x) ∧ (∀ e, I (t + 1) (next t x (X t x e))) ∧
      E t x (fun k => r t x k + V (t + 1) (next t x k)) ≤ V t x) :
    Under (fun d => ∑ t ∈ range T, r t (s d t) (X t (s d t) (Chance.part d (t + c))) + V T (s d T)) (V 0 x₀) :=
  chain (fun t => partSet (t + c)) (fun t x d => X t x (Chance.part d (t + c))) E
    (fun t u x e d => by by_cases h : t = u <;> simp [h]) T s x₀ next r V I h0 hs hI fun t ht x hx =>
      let ⟨hX, hi, hV⟩ := h t ht x hx
      ⟨hX.part _, fun _ => hi _, hV⟩

end
end MC

end

section -- Prob.Bet


/-! The betting bound. `θ` is the scale of the bet: the a priori lower bound of a sample may be `θ` below its centre,
and the conclusion loses `20.724 * θ` and about `∑ (sample - centre)² / (2 * θ)`. -/

namespace MC
noncomputable section
open MeasureTheory Finset Chance Real

/-- The expectation of `exp (s / θ)` is at most `exp (m / θ)`. -/
def Safe (θ : ℝ) (s : Draw → ℝ) (m : ℝ) : Prop :=
  0 < θ ∧ ∃ g, Under g (exp (m / θ)) ∧ ∀ d, exp (s d / θ) ≤ g d

variable {θ a b m : ℝ} {f s s' : Draw → ℝ}

theorem Under.law (h : Under f a) : Law f fun g => ∫ d, g (f d) ∂Chance.law := fun g =>
  let F : SimpleFunc Draw ℝ := ⟨f, fun x => h.1 (measurableSet_singleton x), h.2⟩
  ⟨(F.map g).measurable, (F.map g).finite_range, le_rfl⟩

theorem log_one_add_ge {x : ℝ} (hx : 0 < 1 + x) : x - x ^ 2 / (2 * min 1 (1 + x)) ≤ log (1 + x) := by
  rcases le_total 0 x with h | h
  --> h : 0 ≤ x
  · refine le_trans ?_ (le_log_one_add_of_nonneg h)
    --> ⊢ x - x ^ 2 / (2 * min 1 (1 + x)) ≤ 2 * x / (x + 2)
    rw [min_eq_left (by linarith), le_div_iff₀ (by linarith)]
    --> ⊢ (x - x ^ 2 / (2 * 1)) * (x + 2) ≤ 2 * x
    nlinarith [pow_nonneg h 3]
  --> h : x ≤ 0
  · refine le_trans (le_of_eq ?_) (sinh_le_self_iff.2 (log_nonpos hx.le (by linarith)))
    --> ⊢ x - x ^ 2 / (2 * min 1 (1 + x)) = sinh (log (1 + x))
    rw [min_eq_right (by linarith), sinh_log hx]
    --> ⊢ x - x ^ 2 / (2 * (1 + x)) = (1 + x - (1 + x)⁻¹) / 2
    field_simp; /-> ⊢ x * (2 * (1 + x) - x) = (1 + x) ^ 2 - 1 -/ ring

namespace Safe

/-- The conclusion. `hP` is the last of the `Facts`. -/
theorem conclude (h : Safe θ s m) {Passes : Draw → Prop} (hP : (1 : ℝ) / 10 ^ 9 < law.real {d | Passes d})
    (hs : ∀ d, Passes d → a + 20.724 * θ ≤ s d) : a ≤ m := by
  obtain ⟨hθ, g, hg, hsg⟩ := h
  --> hθ : 0 < θ;  g : Draw → ℝ;  hg : Under g (rexp (m / θ));  hsg : ∀ (d : Draw), rexp (s d / θ) ≤ g d
  have ten : (10 : ℝ) ^ 9 ≤ exp 20.724 := by
    rw [← log_le_iff_le_exp (by positivity), log_pow, show (10 : ℝ) = 2 * 5 by norm_num,
      log_mul (by norm_num) (by norm_num)]
    --> ⊢ ↑9 * (log 2 + log 5) ≤ 20.724
    push_cast; /-> ⊢ 9 * (log 2 + log 5) ≤ 20.724 -/ linarith [log_two_lt_d9, log_five_lt_d9]
  have sub : {d | Passes d} ⊆ {d | exp (a / θ) * 10 ^ 9 ≤ g d} := fun d hd => by
    --> d : Draw;  hd : d ∈ {d | Passes d}  ⊢ d ∈ {d | rexp (a / θ) * 10 ^ 9 ≤ g d}
    refine le_trans ?_ (hsg d)
    --> ⊢ rexp (a / θ) * 10 ^ 9 ≤ rexp (s d / θ)
    grw [← hs d hd, ten, ← exp_add, add_div, mul_div_cancel_right₀ _ hθ.ne']
  have markov := (mul_meas_ge_le_integral_of_nonneg (.of_forall fun d => (exp_pos _).le.trans (hsg d))
    hg.integrable (exp (a / θ) * 10 ^ 9)).trans hg.3
  --> markov : rexp (a / θ) * 10 ^ 9 * law.real {x | rexp (a / θ) * 10 ^ 9 ≤ g x} ≤ rexp (m / θ)
  have := hP.le.trans (measureReal_mono sub)
  --> this : 1 / 10 ^ 9 ≤ law.real {d | rexp (a / θ) * 10 ^ 9 ≤ g d}
  rw [← div_le_div_iff_of_pos_right hθ, ← exp_le_exp]
  --> ⊢ rexp (a / θ) ≤ rexp (m / θ)
  nlinarith [exp_pos (a / θ)]

/-- A score may be rounded down in any way. -/
theorem mono (h : Safe θ s a) (hs : ∀ d, s' d ≤ s d) (hab : a ≤ b) : Safe θ s' b := by
  obtain ⟨hθ, g, hg, hsg⟩ := h
  --> hθ : 0 < θ;  g : Draw → ℝ;  hg : Under g (rexp (a / θ));  hsg : ∀ (d : Draw), rexp (s d / θ) ≤ g d
  exact ⟨hθ, g, hg.mono (by gcongr), fun d => by grw [hs d, hsg d]⟩

theorem const (hθ : 0 < θ) (c : ℝ) : Safe θ (fun _ => c) c := ⟨hθ, _, .const _, fun _ => le_rfl⟩

theorem add_const (h : Safe θ s a) (c : ℝ) : Safe θ (fun d => s d + c) (a + c) := by
  obtain ⟨hθ, g, hg, hsg⟩ := h
  --> hθ : 0 < θ;  g : Draw → ℝ;  hg : Under g (rexp (a / θ));  hsg : ∀ (d : Draw), rexp (s d / θ) ≤ g d
  simp only [Safe, add_div, exp_add]
  --> ⊢ 0 < θ ∧ ∃ g, Under g (rexp (a / θ) * rexp (c / θ)) ∧ ∀ (d : Draw), rexp (s d / θ) * rexp (c / θ) ≤ g d
  exact ⟨hθ, _, hg.mul_const (exp_pos _).le, fun d => by grw [hsg d]⟩

theorem const_add (h : Safe θ s a) (c : ℝ) : Safe θ (fun d => c + s d) (c + a) := by
  simpa only [add_comm c] using h.add_const c

/-- A change of units. -/
theorem const_mul (h : Safe θ s a) {c : ℝ} (hc : 0 < c) : Safe (c * θ) (fun d => c * s d) (c * a) :=
  ⟨mul_pos hc h.1, by simpa only [mul_div_mul_left _ _ hc.ne'] using h.2⟩

/-- The best score for one sample `f` with the centre `c`. -/
theorem of_log (h : Under f m) (hθ : 0 < θ) (c : ℝ) (hf : ∀ d, c - θ < f d) :
    Safe θ (fun d => c + θ * log (1 + (f d - c) / θ)) m := by
  have : Safe θ (fun d => θ * log (1 + (f d - c) / θ)) (m - c) := by
    refine ⟨hθ, _, (((h.sub_const c).div_const hθ.le).const_add 1).mono ?_, fun d => ?_⟩
    --> ⊢ 1 + (m - c) / θ ≤ rexp ((m - c) / θ)
    · linarith [add_one_le_exp ((m - c) / θ)]
    --> d : Draw  ⊢ rexp ((fun d => θ * log (1 + (f d - c) / θ)) d / θ) ≤ 1 + (f d - c) / θ
    · rw [mul_div_cancel_left₀ _ hθ.ne', exp_log]
      --> ⊢ 0 < 1 + (f d - c) / θ
      rw [one_add_div hθ.ne']; /-> ⊢ 0 < (θ + (f d - c)) / θ -/ exact div_pos (by linarith [hf d]) hθ
  simpa using this.const_add c

/-- As good to second order, with one division in place of the logarithm. -/
theorem of_div (h : Under f m) (hθ : 0 < θ) (c : ℝ) (hf : ∀ d, c - θ < f d) :
    Safe θ (fun d => f d - (f d - c) ^ 2 / (2 * min θ (θ + (f d - c)))) m := by
  refine (of_log h hθ c hf).mono (fun d => ?_) le_rfl
  --> d : Draw  ⊢ f d - (f d - c) ^ 2 / (2 * min θ (θ + (f d - c))) ≤ c + θ * log (1 + (f d - c) / θ)
  have pos : 0 < θ + (f d - c) := by linarith [hf d]
  have e : min 1 (1 + (f d - c) / θ) = min θ (θ + (f d - c)) / θ := by
    rw [← min_div_div_right hθ.le, div_self hθ.ne', one_add_div hθ.ne']
  grw [← log_one_add_ge (by rw [one_add_div hθ.ne']; positivity), e]
  --> ⊢ … ≤ c + θ * ((f d - c) / θ - ((f d - c) / θ) ^ 2 / (2 * (min θ (θ + (f d - c)) / θ)))
  apply le_of_eq; field_simp; /-> ⊢ f d * 2 * min θ (θ + (f d - c)) - (f d - c) ^ 2 = c * 2 * min θ (θ + (f d - c)) + (f d - c) * (2 * min θ (θ + (f d - c)) - (f d - c)) -/ ring

/-- A quadratic score, for `f ≥ c - B` with `B` well below `θ`. -/
theorem of_sq (h : Under f m) {B : ℝ} (hB : 0 ≤ B) (hθ : B < θ) (c : ℝ) (hf : ∀ d, c - B ≤ f d) :
    Safe θ (fun d => f d - (f d - c) ^ 2 / (2 * (θ - B))) m := by
  refine (of_div h (hB.trans_lt hθ) c fun d => by linarith [hf d]).mono (fun d => ?_) le_rfl
  --> d : Draw  ⊢ f d - (f d - c) ^ 2 / (2 * (θ - B)) ≤ f d - (f d - c) ^ 2 / (2 * min θ (θ + (f d - c)))
  have : 0 < θ - B := by linarith
  gcongr
  --> ⊢ θ - B ≤ min θ (θ + (f d - c))
  exact le_min (by linarith) (by linarith [hf d])

/-- Scores that use different numbers add up. -/
theorem add (h : Safe θ s a) (h' : Safe θ s' b) (S : Set (List ℕ × ℕ)) (hs : ∀ e d, s (mix S e d) = s e)
    (hs' : ∀ e d, s' (mix S e d) = s' d) : Safe θ (fun d => s d + s' d) (a + b) := by
  obtain ⟨hθ, g, hg, hsg⟩ := h
  --> hθ : 0 < θ;  g : Draw → ℝ;  hg : Under g (rexp (a / θ));  hsg : ∀ (d : Draw), rexp (s d / θ) ≤ g d
  obtain ⟨-, g', hg', hsg'⟩ := h'
  -- Fix the numbers that a majorant needn't use, at values that don't raise its mean.
  --> g' : Draw → ℝ;  hg' : Under g' (rexp (b / θ));  hsg' : ∀ (d : Draw), rexp (s' d / θ) ≤ g' d
  have slice {g : Draw → ℝ} {m : ℝ} (hg : Under g m) (S) : ∃ d, Under (fun e => g (mix S e d)) m := by
    have hi := (law_mix S).integrable_comp_of_integrable hg.integrable
    --> hi : Integrable (g ∘ fun p => mix S p.1 p.2) (law.prod law)
    obtain ⟨d, hd⟩ := exists_le_integral hi.integral_prod_right
    --> d : Draw
    --> hd : ∫ (x : Draw), (g ∘ fun p => mix S p.1 p.2) (x, d) ∂law ≤ ∫ (a : Draw), ∫ (x : Draw), (g ∘ fun p => mix S p.1 p.2) (x, a) ∂law ∂law
    refine ⟨d, hg.1.comp ((law_mix S).1.comp measurable_prodMk_right),
      hg.2.subset (Set.range_comp_subset_range _ g), hd.trans (le_trans (le_of_eq ?_) hg.3)⟩
    --> ⊢ ∫ (a : Draw), ∫ (x : Draw), (g ∘ fun p => mix S p.1 p.2) (x, a) ∂law ∂law = ∫ (d : Draw), g d ∂law
    rw [← integral_prod_symm _ hi]
    --> ⊢ ∫ (z : Draw × Draw), (g ∘ fun p => mix S p.1 p.2) z ∂law.prod law = ∫ (d : Draw), g d ∂law
    exact (integral_map (law_mix S).aemeasurable hg.1.aestronglyMeasurable).symm.trans (by rw [(law_mix S).map_eq])
  have m₁ (e d) : mix Sᶜ d e = mix S e d := by funext k; /-> k : List ℕ × ℕ  ⊢ mix Sᶜ d e k = mix S e d k -/ by_cases h : k ∈ S <;> simp [mix, h]
  have m₂ (e d c) : mix S (mix S e c) d = mix S e d := by funext k; /-> k : List ℕ × ℕ  ⊢ mix S (mix S e c) d k = mix S e d k -/ by_cases h : k ∈ S <;> simp [mix, h]
  have m₃ (e d c) : mix S e (mix S c d) = mix S e d := by funext k; /-> k : List ℕ × ℕ  ⊢ mix S e (mix S c d) k = mix S e d k -/ by_cases h : k ∈ S <;> simp [mix, h]
  obtain ⟨d₀, h₁⟩ := slice hg S
  --> d₀ : Draw;  h₁ : Under (fun e => g (mix S e d₀)) (rexp (a / θ))
  obtain ⟨e₀, h₂⟩ := slice hg' Sᶜ
  --> e₀ : Draw;  h₂ : Under (fun e => g' (mix Sᶜ e e₀)) (rexp (b / θ))
  simp only [m₁] at h₂
  --> h₂ : Under (fun e => g' (mix S e₀ e)) (rexp (b / θ))
  have nonneg (d) : 0 ≤ g d := (exp_pos _).le.trans (hsg d)
  simp only [Safe, add_div, exp_add]
  --> ⊢ 0 < θ ∧ ∃ g, Under g (rexp (a / θ) * rexp (b / θ)) ∧ ∀ (d : Draw), rexp (s d / θ) * rexp (s' d / θ) ≤ g d
  refine ⟨hθ, fun d => g (mix S d d₀) * g' (mix S e₀ d), ?_, fun d => ?_⟩
  --> ⊢ Under (fun d => g (mix S d d₀) * g' (mix S e₀ d)) (rexp (a / θ) * rexp (b / θ))
  · refine (h₁.law.cond S (· * exp (b / θ)) (fun d e e' he => ?_) fun e => ?_).mono ?_
    --> d e e' : Draw;  he : g (mix S e d₀) = g (mix S e' d₀)
    --> ⊢ g (mix S (mix S e d) d₀) * g' (mix S e₀ (mix S e d)) = g (mix S (mix S e' d) d₀) * g' (mix S e₀ (mix S e' d))
    · simp only [m₂, m₃, he]
    --> e : Draw
    --> ⊢ Under (fun d => g (mix S (mix S e d) d₀) * g' (mix S e₀ (mix S e d))) (g (mix S e d₀) * rexp (b / θ))
    · simpa only [m₂, m₃] using h₂.const_mul (nonneg (mix S e d₀))
    --> ⊢ ∫ (d : Draw), (fun x => x * rexp (b / θ)) (g (mix S d d₀)) ∂law ≤ rexp (a / θ) * rexp (b / θ)
    · grw [integral_mul_const, h₁.3]
  --> d : Draw  ⊢ rexp (s d / θ) * rexp (s' d / θ) ≤ (fun d => g (mix S d d₀) * g' (mix S e₀ d)) d
  · exact mul_le_mul (hs d d₀ ▸ hsg _) (hs' e₀ d ▸ hsg' _) (exp_pos _).le (nonneg _)

theorem sum (hθ : 0 < θ) {N : ℕ} {s : ℕ → Draw → ℝ} {m : ℕ → ℝ} (S : ℕ → Set (List ℕ × ℕ))
    (hS : ∀ i < N, ∀ j < N, ∀ e d, s i (mix (S j) e d) = if i = j then s i e else s i d)
    (h : ∀ i < N, Safe θ (s i) (m i)) : Safe θ (fun d => ∑ i ∈ range N, s i d) (∑ i ∈ range N, m i) := by
  induction N with
  --> hS : ∀ i < 0, ∀ j < 0, ∀ (e d : Draw), s i (mix (S j) e d) = if i = j then s i e else s i d
  --> h : ∀ i < 0, Safe θ (s i) (m i)  ⊢ Safe θ (fun d => ∑ i ∈ range 0, s i d) (∑ i ∈ range 0, m i)
  | zero => exact const hθ 0
  | succ N ih =>
    --> ih : (∀ i < N, ∀ j < N, ∀ (e d : Draw), s i (mix (S j) e d) = if i = j then s i e else s i d) → (∀ i < N, Safe θ (s i) (m i)) → Safe θ (fun d => ∑ i ∈ range N, s i d) (∑ i ∈ range N, m i)
    --> hS : ∀ i < N + 1, ∀ j < N + 1, ∀ (e d : Draw), s i (mix (S j) e d) = if i = j then s i e else s i d
    --> h : ∀ i < N + 1, Safe θ (s i) (m i)
    --> ⊢ Safe θ (fun d => ∑ i ∈ range (N + 1), s i d) (∑ i ∈ range (N + 1), m i)
    simp only [sum_range_succ_comm]
    --> ⊢ Safe θ (fun d => s N d + ∑ i ∈ range N, s i d) (m N + ∑ i ∈ range N, m i)
    refine (h N (by omega)).add (ih (fun i hi j hj => hS i (by omega) j (by omega)) fun i hi => h i (by omega)) (S N)
      (fun e d => by rw [hS N (by omega) N (by omega), if_pos rfl]) fun e d => sum_congr rfl fun i hi => ?_
    --> e d : Draw;  i : ℕ;  hi : i ∈ range N  ⊢ s i (mix (S N) e d) = s i d
    have := mem_range.1 hi
    --> this : i < N
    rw [hS i (by omega) N (by omega), if_neg this.ne]

theorem part (h : Safe θ s m) (i : ℕ) : Safe θ (fun d => s (part d i)) m :=
  let ⟨hθ, _, hg, hsg⟩ := h
  ⟨hθ, _, hg.part i, fun _ => hsg _⟩

theorem add_parts (h : Safe θ s a) (h' : Safe θ s' b) {i j : ℕ} (hij : i ≠ j) :
    Safe θ (fun d => s (Chance.part d i) + s' (Chance.part d j)) (a + b) :=
  (h.part i).add (h'.part j) (partSet i) (by simp) (by simp [hij.symm])

/-- Each stratum, or batch of strata, has its own part. -/
theorem sum_parts (hθ : 0 < θ) {N : ℕ} (s : ℕ → Draw → ℝ) {m : ℕ → ℝ} (h : ∀ i < N, Safe θ (s i) (m i)) :
    Safe θ (fun d => ∑ i ∈ range N, s i (Chance.part d i)) (∑ i ∈ range N, m i) :=
  sum hθ partSet (fun i _ j _ e d => by by_cases h : i = j <;> simp [h]) fun i hi => (h i hi).part i

/-- Each stratum has one `randint`. -/
theorem sum_randint (hθ : 0 < θ) {N : ℕ} (n : ℕ → ℕ) (s : ℕ → ℕ → ℝ) {m : ℕ → ℝ}
    (h : ∀ i < N, Safe θ (fun d => s i (randint d i (n i))) (m i)) :
    Safe θ (fun d => ∑ i ∈ range N, s i (randint d i (n i))) (∑ i ∈ range N, m i) :=
  sum hθ (fun i => numSet {i}) (fun i _ j _ e d => by by_cases h : i = j <;> simp [h]) h

end Safe

end
end MC

end

section -- Pair.Meas


/-! Finitely supported measures as functionals, and samplers that have them as their laws. The first half is helper5's. -/

namespace Ly
noncomputable section
open Finset Real MC Chance

variable {α β : Type}

inductive Pos : ((α → ℝ) → ℝ) → Prop
  | zero : Pos fun _ => 0
  | pure (x : α) : Pos fun g => g x
  | smul {c : ℝ} {E} : 0 ≤ c → Pos E → Pos fun g => c * E g
  | add {E F} : Pos E → Pos F → Pos fun g => E g + F g

structure Meas (α : Type) where
  int : (α → ℝ) → ℝ
  pos : Pos int

instance : CoeFun (Meas α) fun _ => (α → ℝ) → ℝ := ⟨Meas.int⟩

namespace Meas
variable (μ : Meas α) {f g : α → ℝ} {c : ℝ}

theorem add : μ (fun x => f x + g x) = μ f + μ g := by
  obtain ⟨E, h⟩ := μ; dsimp only; /-> E : (α → ℝ) → ℝ;  h : Pos E  ⊢ (E fun x => f x + g x) = E f + E g -/ induction h <;> grind

theorem const_mul : μ (fun x => c * f x) = c * μ f := by
  obtain ⟨E, h⟩ := μ; dsimp only; /-> E : (α → ℝ) → ℝ;  h : Pos E  ⊢ (E fun x => c * f x) = c * E f -/ induction h <;> grind

theorem mul_const : μ (fun x => f x * c) = μ f * c := by simp only [mul_comm _ c, const_mul]

@[simp] theorem zero : μ (fun _ => 0) = 0 := by simpa using μ.const_mul (c := 0) (f := 0)

theorem mono (hfg : ∀ x, f x ≤ g x) : μ f ≤ μ g := by
  obtain ⟨E, h⟩ := μ; dsimp only
  --> E : (α → ℝ) → ℝ;  h : Pos E  ⊢ E f ≤ E g
  induction h with
  --> ⊢ (fun x => 0) f ≤ (fun x => 0) g
  | zero => rfl
  --> x : α  ⊢ (fun g => g x) f ≤ (fun g => g x) g
  | pure x => exact hfg x
  --> c✝ : ℝ;  hc : 0 ≤ c✝;  a✝ : Pos E✝;  ih : E✝ f ≤ E✝ g
  --> ⊢ (fun g => c✝ * E✝ g) f ≤ (fun g => c✝ * E✝ g) g
  | smul hc _ ih => exact mul_le_mul_of_nonneg_left ih hc
  --> a✝¹ : Pos E✝;  a✝ : Pos F✝;  a : E✝ f ≤ E✝ g;  b : F✝ f ≤ F✝ g
  --> ⊢ (fun g => E✝ g + F✝ g) f ≤ (fun g => E✝ g + F✝ g) g
  | add _ _ a b => exact add_le_add a b

theorem congr (h : ∀ x, f x = g x) : μ f = μ g := congrArg _ (funext h)

theorem nonneg (h : ∀ x, 0 ≤ f x) : 0 ≤ μ f := μ.zero ▸ μ.mono h

theorem comm (ν : Meas β) (f : α → β → ℝ) : μ (fun x => ν fun y => f x y) = ν fun y => μ fun x => f x y := by
  obtain ⟨E, h⟩ := μ; dsimp only; /-> E : (α → ℝ) → ℝ;  h : Pos E  ⊢ (E fun x => ν.int fun y => f x y) = ν.int fun y => E fun x => f x y -/ induction h <;> simp_all [add, const_mul]

theorem sum {s : Finset β} {f : α → β → ℝ} : μ (fun x => ∑ i ∈ s, f x i) = ∑ i ∈ s, μ (f · i) := by
  induction s using Finset.cons_induction <;> simp [add, *]

def Prob : Prop := ∀ c, μ (fun _ => c) = c

theorem Prob.le {μ : Meas α} (h : μ.Prob) (hf : ∀ x, f x ≤ c) : μ f ≤ c := (μ.mono hf).trans (h c).le

@[simps] def pure (x : α) : Meas α := ⟨fun g => g x, .pure x⟩

@[simps] def bind (ν : α → Meas β) : Meas β := ⟨fun g => μ fun x => ν x g, by
  --> ⊢ Pos fun g => μ.int fun x => (ν x).int g
  obtain ⟨E, h⟩ := μ; dsimp only
  --> E : (α → ℝ) → ℝ;  h : Pos E  ⊢ Pos fun g => E fun x => (ν x).int g
  induction h with
  --> ⊢ Pos fun g => (fun x => 0) fun x => (ν x).int g
  | zero => exact .zero
  --> x : α  ⊢ Pos fun g => (fun g => g x) fun x => (ν x).int g
  | pure x => exact (ν x).2
  --> hc : 0 ≤ c✝;  a✝ : Pos E✝;  ih : Pos fun g => E✝ fun x => (ν x).int g
  --> ⊢ Pos fun g => (fun g => c✝ * E✝ g) fun x => (ν x).int g
  | smul hc _ ih => exact .smul hc ih
  --> a✝¹ : Pos E✝;  a✝ : Pos F✝;  a : Pos fun g => E✝ fun x => (ν x).int g
  --> b : Pos fun g => F✝ fun x => (ν x).int g  ⊢ Pos fun g => (fun g => E✝ g + F✝ g) fun x => (ν x).int g
  | add _ _ a b => exact .add a b⟩

abbrev map (f : α → β) : Meas β := μ.bind fun x => pure (f x)

@[simps] def upto (n : ℕ) (w : ℕ → ℝ) (hw : ∀ i < n, 0 ≤ w i) : Meas ℕ := ⟨fun g => ∑ i ∈ range n, w i * g i, by
  --> ⊢ Pos fun g => ∑ i ∈ range n, w i * g i
  induction n with
  --> hw : ∀ i < 0, 0 ≤ w i  ⊢ Pos fun g => ∑ i ∈ range 0, w i * g i
  | zero => exact .zero
  --> ih : (∀ i < n, 0 ≤ w i) → Pos fun g => ∑ i ∈ range n, w i * g i;  hw : ∀ i < n + 1, 0 ≤ w i
  --> ⊢ Pos fun g => ∑ i ∈ range (n + 1), w i * g i
  | succ n ih => simp only [sum_range_succ]; /-> ⊢ Pos fun g => ∑ i ∈ range n, w i * g i + w n * g n -/ exact .add (ih (by grind)) (.smul (by grind) (.pure n))⟩

end Meas

@[simps] def unif (n : ℕ) : Meas ℕ := ⟨fun g => mean n g, by
  --> ⊢ Pos fun g => mean n g
  convert (Meas.upto n (fun _ => (n : ℝ)⁻¹) fun _ _ => by positivity).2
  --> x✝ : ℕ → ℝ  ⊢ mean n x✝ = (Meas.upto n (fun x => (↑n)⁻¹) ⋯).int x✝
  simp [mean, ← mul_sum, div_eq_inv_mul]⟩

def tot (l : List α) : Meas α := ⟨fun g => (l.map g).sum, by
  --> ⊢ Pos fun g => (List.map g l).sum
  induction l with
  --> ⊢ Pos fun g => (List.map g []).sum
  | nil => exact .zero
  --> x : α;  ih : Pos fun g => (List.map g l).sum  ⊢ Pos fun g => (List.map g (x :: l)).sum
  | cons x l ih => exact .add (.pure x) ih⟩

@[simp] theorem tot_nil (g : α → ℝ) : tot [] g = 0 := rfl

@[simp] theorem tot_cons (g : α → ℝ) (x l) : tot (x :: l) g = g x + tot l g := rfl

theorem tot_perm {l l' : List α} (h : l.Perm l') : tot l = tot l' := by
  simp only [tot, (h.map _).sum_eq]

def iid (μ : Meas α) : ℕ → Meas (List α)
  | 0 => .pure []
  | k + 1 => μ.bind fun x => (iid μ k).map (x :: ·)

variable {μ : Meas α}

theorem Meas.Prob.iid (h : μ.Prob) (k) : (iid μ k).Prob := fun c => by
  --> ⊢ ((Ly.iid μ k).int fun x => c) = c
  induction k <;> simp [Ly.iid, h c, *]

theorem iid_tot (h : μ.Prob) (k f) : iid μ k (tot · f) = k * μ f := by
  induction k <;> simp [iid, Meas.add, h _, h.iid _ _, *]; /-> a✝ : ((iid μ n✝).int fun x => (tot x).int f) = ↑n✝ * μ.int f  ⊢ μ.int f + ↑n✝ * μ.int f = (↑n✝ + 1) * μ.int f -/ ring

theorem iid_exchange (V : α → ℝ) (k : ℕ) (g : List α → ℝ) (hg : ∀ l l', l.Perm l' → g l = g l') :
    iid μ (k + 1) (fun l => tot l V * g l) = (k + 1) * μ fun x => V x * iid μ k fun l => g (x :: l) := by
  induction k generalizing g with
  --> ⊢ ((iid μ (0 + 1)).int fun l => (tot l).int V * g l) = (↑0 + 1) * μ.int fun x => V x * (iid μ 0).int fun l => g (x :: l)
  | zero => simp [iid]
  | succ k ih =>
    --> ih : ∀ (g : List α → ℝ), (∀ (l l' : List α), l.Perm l' → g l = g l') → ((iid μ (k + 1)).int fun l => (tot l).int V * g l) = (↑k + 1) * μ.int fun x => V x * (iid μ k).int fun l => g (x :: l)
    --> ⊢ ((iid μ (k + 1 + 1)).int fun l => (tot l).int V * g l) = (↑(k + 1) + 1) * μ.int fun x => V x * (iid μ (k + 1)).int fun l => g (x :: l)
    have := fun x => ih (fun l => g (x :: l)) fun _ _ h => hg _ _ (h.cons x)
    --> this : ∀ (x : α), ((iid μ (k + 1)).int fun l => (tot l).int V * g (x :: l)) = (↑k + 1) * μ.int fun x_1 => V x_1 * (iid μ k).int fun l => g (x :: x_1 :: l)
    rw [iid]
    --> ⊢ ((μ.bind fun x => (iid μ (k + 1)).map fun x_1 => x :: x_1).int fun l => (tot l).int V * g l) = …
    simp [add_mul _ _ (g _), Meas.add, Meas.const_mul, this]
    --> ⊢ ((μ.int fun x => V x * (iid μ (k + 1)).int fun x_1 => g (x :: x_1)) + (↑k + 1) * μ.int fun x => μ.int fun x_1 => V x_1 * (iid μ k).int fun l => g (x :: x_1 :: l)) = (↑k + 1 + 1) * μ.int fun x => V x * (iid μ (k + 1)).int fun x_1 => g (x :: x_1)
    rw [μ.comm]
    --> ⊢ (… + (↑k + 1) * μ.int fun y => μ.int fun x => V y * (iid μ k).int fun l => g (x :: y :: l)) = …
    have e (x) : iid μ (k + 1) (fun l => g (x :: l)) = μ fun y => iid μ k fun l => g (y :: x :: l) :=
      μ.congr fun _ => Meas.congr _ fun _ => hg _ _ (.swap ..)
    simp only [Meas.const_mul, e]; /-> ⊢ ((μ.int fun x => V x * μ.int fun y => (iid μ k).int fun l => g (y :: x :: l)) + (↑k + 1) * μ.int fun x => V x * μ.int fun y => (iid μ k).int fun l => g (y :: x :: l)) = (↑k + 1 + 1) * μ.int fun x => V x * μ.int fun y => (iid μ k).int fun l => g (y :: x :: l) -/ ring

def share₂ (c : α → α → ℕ) (X : List α × List α → ℝ) (x y A B) :=
  c x y / (tot (x :: A) fun a => tot (y :: B) (c a ·)) * X (x :: A, y :: B)

theorem exchange₂ (c : α → α → ℕ) (m : ℕ) {X} (h0 : ∀ p, 0 ≤ X p) (h : ∀ A A' B B', tot A = tot A' → tot B = tot B' → X (A, B) = X (A', B')) :
    (m + 1) ^ 2 * (μ fun x => μ fun y => iid μ m fun A => iid μ m (share₂ c X x y A)) ≤
      iid μ (m + 1) fun A => iid μ (m + 1) fun B => X (A, B) := by
  set g := fun A B => X (A, B) / tot A fun a => tot B (c a ·) with hg
  trans iid μ (m + 1) fun B => iid μ (m + 1) fun A => (tot A fun a => tot B (c a ·)) * g A B
  --> ⊢ … ≤ (iid μ (m + 1)).int fun B => (iid μ (m + 1)).int fun A => ((tot A).int fun a => (tot B).int fun x => ↑(c a x)) * g A B
  · simp only [fun V B => iid_exchange (μ := μ) V m (g · B) fun _ _ p => by simp only [hg, tot_perm p, h _ _ _ _ (tot_perm p) rfl],
      Meas.const_mul, (iid μ (m + 1)).comm μ]
    --> ⊢ … ≤ (↑m + 1) * μ.int fun y => (iid μ (m + 1)).int fun x => ((tot x).int fun x => ↑(c y x)) * (iid μ m).int fun l => g (y :: l) x
    simp only [← Meas.const_mul (iid μ m), (iid μ (m + 1)).comm (iid μ m)]
    --> ⊢ … ≤ (↑m + 1) * μ.int fun y => (iid μ m).int fun y_1 => (iid μ (m + 1)).int fun x => ((tot x).int fun x => ↑(c y x)) * g (y :: y_1) x
    simp only [Meas.const_mul, fun V A => iid_exchange (μ := μ) V m (g A) fun _ _ p => by simp only [hg, tot_perm p, h _ _ _ _ rfl (tot_perm p)], (iid μ m).comm μ]
    --> ⊢ … ≤ (↑m + 1) * ((↑m + 1) * μ.int fun x => μ.int fun y => ↑(c x y) * (iid μ m).int fun x_1 => (iid μ m).int fun l => g (x :: x_1) (y :: l))
    unfold share₂; /-> ⊢ ((↑m + 1) ^ 2 * μ.int fun x => μ.int fun y => (iid μ m).int fun A => (iid μ m).int fun B => (↑(c x y) / (tot (x :: A)).int fun a => (tot (y :: B)).int fun x => ↑(c a x)) * X (x :: A, y :: B)) ≤ … -/ simp only [hg, sq, mul_assoc, mul_comm_div, Meas.const_mul, le_refl]
  --> ⊢ ((iid μ (m + 1)).int fun B => (iid μ (m + 1)).int fun A => ((tot A).int fun a => (tot B).int fun x => ↑(c a x)) * g A B) ≤ …
  rw [Meas.comm]
  --> ⊢ ((iid μ (m + 1)).int fun y => (iid μ (m + 1)).int fun x => ((tot y).int fun a => (tot x).int fun x => ↑(c a x)) * g y x) ≤ …
  refine Meas.mono _ fun A => Meas.mono _ fun B => ?_
  --> A B : List α  ⊢ ((tot A).int fun a => (tot B).int fun x => ↑(c a x)) * g A B ≤ X (A, B)
  rw [hg, mul_div_left_comm]; /-> ⊢ X (A, B) * (… / (tot A).int fun a => (tot B).int fun x => ↑(c a x)) ≤ X (A, B) -/ exact mul_le_of_le_one_right (h0 _) (div_self_le_one _)

def each (K : α → Meas α) : List α → Meas (List α)
  | [] => .pure []
  | p :: A => (K p).bind fun x => (each K A).map (x :: ·)

theorem iid_bind (K n f) : iid (μ.bind K) n f = iid μ n (each K · f) := by
  induction n generalizing f <;> simp [iid, each, Meas.comm (iid _ _) (K _), *]

theorem prob_unif {n} (h : 0 < n) : (unif n).Prob := mean_const h

/-- The first `t` values, the latest first. -/
def coins (c : ℕ → α) : ℕ → List α
  | 0 => []
  | t + 1 => c t :: coins c t

@[simp] theorem coins_length (c : ℕ → α) (n) : (coins c n).length = n := by induction n <;> simp [coins, *]

theorem coins_congr {c c' : ℕ → α} {n} (h : ∀ i < n, c i = c' i) : coins c n = coins c' n := by induction n <;> grind [coins]

theorem tot_coins (c : ℕ → α) (n f) : tot (coins c n) f = ∑ i ∈ range n, f (c i) := by
  induction n <;> simp [coins, sum_range_succ_comm, *]

open Function

def Meas.pi [Zero α] (μ : Meas α) : ℕ → Meas (ℕ → α)
  | 0 => .pure 0
  | n + 1 => (μ.pi n).bind fun c => μ.map (update c n)

variable [Zero α]

theorem Meas.Prob.pi (h : μ.Prob) (n) : (μ.pi n).Prob := fun c => by induction n <;> simp [Meas.pi, h c, *]

theorem Meas.Prob.resample (h : μ.Prob) {i n} (l : i < n) (f) : μ.pi n f = μ.pi n fun c => μ fun x => f (update c i x) := by
  induction l generalizing f with
  --> ⊢ (μ.pi i.succ).int f = (μ.pi i.succ).int fun c => μ.int fun x => f (update c i x)
  | refl => simp [Meas.pi, h _]
  --> l : i.succ.le m✝
  --> ih : ∀ (f : (ℕ → α) → ℝ), (μ.pi m✝).int f = (μ.pi m✝).int fun c => μ.int fun x => f (update c i x)
  --> ⊢ (μ.pi m✝.succ).int f = (μ.pi m✝.succ).int fun c => μ.int fun x => f (update c i x)
  | step l ih => exact (ih _).trans (Meas.congr _ fun c => (μ.comm μ _).trans (by simp [update_comm (Nat.ne_of_lt l)]))

theorem Meas.Prob.eval (h : μ.Prob) {i n} (l : i < n) (f : α → ℝ) : μ.pi n (f <| · i) = μ f := by
  rw [h.resample l]; /-> ⊢ ((μ.pi n).int fun c => μ.int fun x => f (update c i x i)) = μ.int f -/ simp [h.pi n _]

theorem pi_le {ν : Meas β} {w : α → ℕ} {X : α → β} (h : ∀ f : β → ℝ, (∀ x, 0 ≤ f x) → μ (fun x => w x * f (X x)) ≤ ν f) (n)
    (f : List β → ℝ) (hf : ∀ x, 0 ≤ f x) : μ.pi n (fun c => (∏ i ∈ range n, w (c i) : ℕ) * f (coins (X <| c ·) n)) ≤ iid ν n f := by
  induction n generalizing f with
  --> ⊢ ((μ.pi 0).int fun c => ↑(∏ i ∈ range 0, w (c i)) * f (coins (fun x => X (c x)) 0)) ≤ (iid ν 0).int f
  | zero => simp [Meas.pi, iid, coins]
  | succ n ih =>
    --> ih : ∀ (f : List β → ℝ), (∀ (x : List β), 0 ≤ f x) → ((μ.pi n).int fun c => ↑(∏ i ∈ range n, w (c i)) * f (coins (fun x => X (c x)) n)) ≤ (iid ν n).int f
    --> ⊢ ((μ.pi (n + 1)).int fun c => ↑(∏ i ∈ range (n + 1), w (c i)) * f (coins (fun x => X (c x)) (n + 1))) ≤ (iid ν (n + 1)).int f
    refine le_trans (Meas.mono (μ.pi n) fun c => ?_) ((ih _ fun _ => ν.nonneg fun _ => hf _).trans_eq (Meas.comm ..))
    --> c : ℕ → α
    --> ⊢ (((fun c => μ.map (update c n)) c).int …) ≤ ↑(∏ i ∈ range n, w (c i)) * ν.int fun x => f ((fun x_1 => x :: x_1) (coins (fun x => X (c x)) n))
    grw [← h _ fun _ => hf _, ← Meas.const_mul]
    --> ⊢ … ≤ μ.int fun x => ↑(∏ i ∈ range n, w (c i)) * (↑(w x) * f ((fun x_1 => X x :: x_1) (coins (fun x => X (c x)) n)))
    refine μ.mono fun x => ?_
    --> x : α  ⊢ (((fun x => Meas.pure (update c n x)) x).int …) ≤ …
    simp only [Meas.pure_int, prod_range_succ, coins, update_self]
    --> ⊢ ↑((∏ i ∈ range n, w (update c n x i)) * w x) * f (X x :: coins (fun x_1 => X (update c n x x_1)) n) ≤ ↑(∏ i ∈ range n, w (c i)) * (↑(w x) * f (X x :: coins (fun x => X (c x)) n))
    rw [coins_congr (c' := (X <| c ·)) (by grind), prod_congr (g := (w <| c ·)) rfl (by grind), Nat.cast_mul, mul_assoc]

theorem law_pi (S : ℕ → Set _) {X : ℕ → Draw → α} (h : ∀ i, Law (X i) μ)
    (hS : ∀ i j e d, X i (mix (S j) e d) = if i = j then X i e else X i d) (n) : Law (fun d i => if i < n then X i d else 0) (μ.pi n) := by
  induction n with
  --> ⊢ Law (fun d i => if i < 0 then X i d else 0) (μ.pi 0).int
  | zero => exact Law.const (0 : ℕ → α)
  | succ n ih =>
    --> ih : Law (fun d i => if i < n then X i d else 0) (μ.pi n).int
    --> ⊢ Law (fun d i => if i < n + 1 then X i d else 0) (μ.pi (n + 1)).int
    refine fun f => ((h n).cond (S n) _ (fun d e e' h => ?_) fun e => (ih fun c => f (update c n (X n e))).congr fun d => ?_).mono
      (μ.comm (μ.pi n) fun x c => f (update c n x)).le <;> congr 1 <;> grind

end
end Ly

end

section -- Pair.Mean



/-! Two batches of replicas of the hidden state give a lower bound on `log α x` that is exact to second order. -/

namespace Ly
open Finset Real RD MC
noncomputable section
variable {σ τ : Type} {S : σ → Prop} {S' : τ → Prop} {M P Q : (σ → ℝ) → ℝ} {t : ℝ}

structure IsMean (S : σ → Prop) (M : (σ → ℝ) → ℝ) : Prop where
  mono {f g : σ → ℝ} : (∀ x, S x → f x ≤ g x) → M f ≤ M g
  add (f g : σ → ℝ) : M (fun x => f x + g x) = M f + M g
  mul (c) (f : σ → ℝ) : M (fun x => c * f x) = c * M f
  const (c) : M (fun _ => c) = c

def blend (t : ℝ) (P Q : (σ → ℝ) → ℝ) (f) := t * P f + (1 - t) * Q f
def both (P Q : (σ → ℝ) → ℝ) (f : σ × σ → ℝ) := P fun u => Q fun v => f (u, v)

namespace IsMean

theorem congr (H : IsMean S M) {f g : σ → ℝ} (h : ∀ x, S x → f x = g x) : M f = M g :=
  (H.mono (h · · |>.le)).antisymm (H.mono (h · · |>.ge))

theorem le (H : IsMean S M) {f : σ → ℝ} (h : ∀ x, S x → t ≤ f x) : t ≤ M f := H.const t ▸ H.mono h

theorem sum (H : IsMean S M) (n) (f : ℕ → σ → ℝ) : M (fun x => ∑ k ∈ range n, f k x) = ∑ k ∈ range n, M (f k) := by
  induction n <;> simp [sum_range_succ, H.const, H.add, *]

theorem pure {x} (h : S x) : IsMean S (· x) := ⟨(· x h), by simp, by simp, by simp⟩

theorem bind (H : IsMean S M) {K : σ → _} (h : ∀ x, S x → IsMean S' (K x)) : IsMean S' fun f => M (K · f) :=
  ⟨fun l => H.mono (h · · |>.mono l), fun f g => (H.congr (h · · |>.add f g)).trans (H.add ..),
    fun c f => (H.congr (h · · |>.mul c f)).trans (H.mul ..), fun c => (H.congr (h · · |>.const c)).trans (H.const c)⟩

theorem blend (H : IsMean S P) (G : IsMean S Q) (h0 : 0 ≤ t) (h1 : 0 ≤ 1 - t) : IsMean S (blend t P Q) := by
  refine ⟨fun l => by unfold Ly.blend; grw [H.mono l, G.mono l], ?_, ?_, ?_⟩ <;> intros <;>
    simp only [Ly.blend, H.2, H.3, H.4, G.2, G.3, G.4] <;> ring

theorem both (H : IsMean S P) (G : IsMean S Q) : IsMean (fun p => S p.1 ∧ S p.2) (both P Q) :=
  H.bind fun u hu => G.bind fun v hv => .pure (x := (u, v)) ⟨hu, hv⟩

theorem each {K : σ → Meas σ} {A} (v w : σ → ℝ) (h : ∀ p ∈ A, IsMean (fun x => S x ∧ v x = w p) (K p)) :
    IsMean (fun B => B.length = A.length ∧ tot B v = tot A w ∧ ∀ p ∈ B, S p) (each K A) ∧ ∀ f, each K A (tot · f) = tot A (K · f) := by
  induction A with
  --> h : ∀ p ∈ [], IsMean (fun x => S x ∧ v x = w p) (K p).int
  --> ⊢ IsMean (fun B => B.length = [].length ∧ (tot B).int v = (tot []).int w ∧ ∀ p ∈ B, S p) (Ly.each K []).int ∧ ∀ (f : σ → ℝ), ((Ly.each K []).int fun x => (tot x).int f) = (tot []).int fun x => (K x).int f
  | nil => exact ⟨.pure (by simp), fun _ => rfl⟩
  | cons p A ih =>
    --> p : σ
    --> ih : (∀ p ∈ A, IsMean (fun x => S x ∧ v x = w p) (K p).int) → IsMean (fun B => B.length = A.length ∧ (tot B).int v = (tot A).int w ∧ ∀ p ∈ B, S p) (Ly.each K A).int ∧ ∀ (f : σ → ℝ), ((Ly.each K A).int fun x => (tot x).int f) = (tot A).int fun x => (K x).int f
    --> h : ∀ p_1 ∈ p :: A, IsMean (fun x => S x ∧ v x = w p_1) (K p_1).int
    --> ⊢ IsMean (fun B => B.length = (p :: A).length ∧ (tot B).int v = (tot (p :: A)).int w ∧ ∀ p ∈ B, S p) (Ly.each K (p :: A)).int ∧ ∀ (f : σ → ℝ), ((Ly.each K (p :: A)).int fun x => (tot x).int f) = (tot (p :: A)).int fun x => (K x).int f
    obtain ⟨P, h⟩ := List.forall_mem_cons.1 h
    --> P : IsMean (fun x => S x ∧ v x = w p) (K p).int
    --> h : ∀ x ∈ A, IsMean (fun x_1 => S x_1 ∧ v x_1 = w x) (K x).int
    obtain ⟨a, b⟩ := ih h
    --> a : IsMean (fun B => B.length = A.length ∧ (tot B).int v = (tot A).int w ∧ ∀ p ∈ B, S p) (Ly.each K A).int
    --> b : ∀ (f : σ → ℝ), ((Ly.each K A).int fun x => (tot x).int f) = (tot A).int fun x => (K x).int f
    exact ⟨P.bind fun x _ => a.bind fun B _ => .pure (x := x :: B) (by grind [tot_cons]), by simp [Ly.each, Meas.add, b, a.const, P.const]⟩

end IsMean

def Ψ (y z : ℝ) : ℝ := max y z + (exp (-|y - z|) - 1) / 2

theorem Ψ_comm (y z) : Ψ y z = Ψ z y := by rw [Ψ, Ψ, max_comm, abs_sub_comm]

theorem Ψ_eq {y z} (h : z ≤ y) : Ψ y z = y + (exp (z - y) - 1) / 2 := by simp [Ψ, h, abs_of_nonneg]

theorem Ψ_le {y z m} (hm : min y z ≤ m) : Ψ y z ≤ m + 1 / 2 - (2 - exp (y - m)) * (2 - exp (z - m)) / 2 := by
  wlog h : z ≤ y
  --> this : ∀ {y z m : ℝ}, min y z ≤ m → z ≤ y → Ψ y z ≤ m + 1 / 2 - (2 - rexp (y - m)) * (2 - rexp (z - m)) / 2
  --> h : ¬z ≤ y
  · rw [Ψ_comm, mul_comm]; /-> ⊢ Ψ z y ≤ m + 1 / 2 - (2 - rexp (z - m)) * (2 - rexp (y - m)) / 2 -/ grind
  --> h : z ≤ y
  obtain ⟨s, rfl⟩ := add_right_surjective m y
  --> s : ℝ;  hm : min ((fun x => x + m) s) z ≤ m;  h : z ≤ (fun x => x + m) s
  --> ⊢ Ψ ((fun x => x + m) s) z ≤ m + 1 / 2 - (2 - rexp ((fun x => x + m) s - m)) * (2 - rexp (z - m)) / 2
  have t1 : exp (z - (s + m)) ≤ 1 := by simpa
  have t2 : exp (z - (s + m)) ≤ exp (-s) := by gcongr; /-> ⊢ z - (s + m) ≤ -s -/ grind
  rw [Ψ_eq h, show z - m = z - (s + m) + s by ring, exp_add, add_sub_cancel_right]
  --> ⊢ (fun x => x + m) s + (rexp (z - (fun x => x + m) s) - 1) / 2 ≤ m + 1 / 2 - (2 - rexp s) * (2 - rexp (z - (s + m)) * rexp s) / 2
  suffices exp (z - (s + m)) * (1 - exp s) ^ 2 ≤ 2 * (exp s - 1 - s) by linarith
  obtain hs | hs := le_total 0 s
  --> hs : 0 ≤ s
  · grw [t2]; nth_grw 4 [self_le_sinh_iff.2 hs]
    --> ⊢ rexp (-s) * (1 - rexp s) ^ 2 ≤ 2 * (rexp s - 1 - sinh s)
    rw [sinh_eq, exp_neg]; field_simp; /-> ⊢ (1 - rexp s) ^ 2 ≤ rexp s * 2 * (rexp s - 1) - (rexp s ^ 2 - 1) -/ linarith
  --> hs : s ≤ 0
  · have e : 0 ≤ 1 - exp s := by simpa
    have := sum_le_hasSum (range 2) (fun _ _ => by positivity)
      (hasSum_pow_div_log_of_abs_lt_one (x := 1 - exp s) (by simp [abs_of_nonneg e, exp_pos]))
    --> this : ∑ i ∈ range 2, (1 - rexp s) ^ (i + 1) / (↑i + 1) ≤ -log (1 - (1 - rexp s))
    norm_num [sum_range_succ] at this
    --> this : 1 - rexp s + (1 - rexp s) ^ 2 / 2 ≤ -s
    grw [t1]; /-> ⊢ 1 * (1 - rexp s) ^ 2 ≤ 2 * (rexp s - 1 - s) -/ linarith

theorem IsMean.jensen (H : IsMean S P) {y : σ → ℝ} {Y} (h : P (exp <| y ·) ≤ exp Y) (z) : P (fun u => Ψ (y u) z) ≤ Ψ Y z := by
  obtain ⟨m, hm, e⟩ : ∃ m, z ≤ m ∧ Ψ Y z = m + 1 / 2 - (2 - exp (Y - m)) * (2 - exp (z - m)) / 2 := by
    obtain h | h := le_total z Y
    --> h : z ≤ Y
    exacts [⟨Y, h, by simp [Ψ_eq h]; ring⟩, ⟨z, le_rfl, by simp [Ψ_comm Y, Ψ_eq h]; /-> h : Y ≤ z  ⊢ z + (rexp (Y - z) - 1) / 2 = z + 2⁻¹ - (2 - rexp (Y - z)) * (2 - 1) / 2 -/ ring⟩]
  have : 0 ≤ 2 - exp (z - m) := by grw [hm]; /-> ⊢ 0 ≤ 2 - rexp (m - m) -/ simp
  grw [H.mono (g := fun u => Ψ Y z + (2 - exp (z - m)) / 2 / exp m * (exp (y u) + -exp Y)) fun u _ => by
    --> u : σ;  x✝ : S u  ⊢ Ψ (y u) z ≤ Ψ Y z + (2 - rexp (z - m)) / 2 / rexp m * (rexp (y u) + -rexp Y)
    grw [e, Ψ_le (min_le_of_right_le hm)]; simp only [exp_sub]; apply le_of_eq; ring, H.add, H.mul, H.add, h]
  --> ⊢ (P fun u => Ψ Y z) + (2 - rexp (z - m)) / 2 / rexp m * (rexp Y + P fun u => -rexp Y) ≤ Ψ Y z
  simp [H.const]

theorem Ψ_tangent (y z) : ∃ t, 0 ≤ t ∧ 0 ≤ 1 - t ∧ ∀ a b, Ψ y z + (t * (a - y) + (1 - t) * (b - z)) ≤ Ψ a b := by
  wlog h : z ≤ y
  --> this : ∀ (y z : ℝ), z ≤ y → ∃ t, 0 ≤ t ∧ 0 ≤ 1 - t ∧ ∀ (a b : ℝ), Ψ y z + (t * (a - y) + (1 - t) * (b - z)) ≤ Ψ a b
  --> h : ¬z ≤ y
  · obtain ⟨t, p, q, r⟩ := this z y (le_of_not_ge h)
    --> t : ℝ;  p : 0 ≤ t;  q : 0 ≤ 1 - t;  r : ∀ (a b : ℝ), Ψ z y + (t * (a - z) + (1 - t) * (b - y)) ≤ Ψ a b
    exact ⟨1 - t, q, by simpa, fun a b => by linarith [r b a, Ψ_comm a b, Ψ_comm y z]⟩
  --> h : z ≤ y
  have p := exp_pos (z - y)
  --> p : 0 < rexp (z - y)
  have q : exp (z - y) ≤ 1 := by simpa
  refine ⟨1 - exp (z - y) / 2, by linarith, by linarith, fun a b => ?_⟩
  --> a b : ℝ
  --> ⊢ Ψ y z + ((1 - rexp (z - y) / 2) * (a - y) + (1 - (1 - rexp (z - y) / 2)) * (b - z)) ≤ Ψ a b
  grw [Ψ_eq h, Ψ, ← add_sub_cancel (z - y) (-|a - b|), exp_add, ← add_one_le_exp (-_ - _)]
  --> ⊢ y + (rexp (z - y) - 1) / 2 + … ≤ max a b + (rexp (z - y) * (-|a - b| - (z - y) + 1) - 1) / 2
  obtain l | l := le_total a b <;> simp [l, abs_of_nonneg, abs_of_nonpos] <;> nlinarith

abbrev Batch := List (ℝ × ℕ)

variable {N : ℕ} {α : (ℕ → ℝ) →ₗ[ℝ] ℝ} {h g r : ℕ → ℝ} {l l' : ℝ} {M M' : (Batch × Batch → ℝ) → ℝ} {A : Batch}

theorem Positive.mono (H : Positive N α) (l : ∀ u < N, h u ≤ g u) : α h ≤ α g := by
  simpa using H.le (c := 1) (by simpa)

def post (α : (ℕ → ℝ) →ₗ[ℝ] ℝ) (h f : ℕ → ℝ) := α (h * f) / α h

theorem Positive.post (H : Positive N α) (h0 : ∀ u < N, 0 < h u) : IsMean (· < N) (post α h) := by
  have := H.pos h0
  --> this : 0 < α h
  have m (c : ℝ) (f) : Ly.post α h (c • f) = c * Ly.post α h f := by simp [Ly.post, mul_div]
  exact ⟨fun l => div_le_div_of_nonneg_right (H.mono fun u hu => mul_le_mul_of_nonneg_left (l u hu) (h0 u hu).le) this.le,
    fun f g => show Ly.post α h (f + g) = _ by simp [Ly.post, mul_add, add_div], m,
    fun c => by convert m c 1 <;> simp [Ly.post, this.ne']⟩

theorem Positive.jensen (H : Positive N α) (h0 : ∀ u < N, 0 < h u) (l : ∀ u < N, h u * exp (r u) ≤ g u) :
    log (α h) + Ly.post α h r ≤ log (α g) := by
  have P := H.post h0
  --> P : IsMean (fun x => x < N) (Ly.post α h)
  have a := H.pos h0
  --> a : 0 < α h
  generalize e : Ly.post α h r = m
  --> m : ℝ;  e : Ly.post α h r = m  ⊢ log (α h) + m ≤ log (α g)
  have := P.mono (f := fun u => exp m * (r u + -m + 1)) (g := (exp <| r ·)) fun u _ => by grw [add_one_le_exp, ← exp_add]; /-> u : ℕ;  x✝ : u < N  ⊢ rexp (m + (r u + -m)) ≤ rexp (r u) -/ simp
  --> this : (Ly.post α h fun u => rexp m * (r u + -m + 1)) ≤ Ly.post α h fun x => rexp (r x)
  rw [P.mul, P.add, P.add, P.const, P.const, e, add_neg_cancel, zero_add, mul_one] at this
  --> this : rexp m ≤ Ly.post α h fun x => rexp (r x)
  grw [le_log_iff_exp_le (H.pos fun u hu => (mul_pos (h0 u hu) (exp_pos _)).trans_le (l u hu)), exp_add, exp_log a, this,
    Ly.post, mul_div_cancel₀ _ a.ne']
  --> ⊢ α (h * fun x => rexp (r x)) ≤ α g
  exact H.mono l

def mass (A : Batch) : (ℕ → ℝ) →ₗ[ℝ] ℝ where
  toFun f := tot A fun p => exp p.1 * f p.2
  map_add' := by simp [mul_add, Meas.add]
  map_smul' c := by simp [mul_left_comm _ c, Meas.const_mul]

def Valid (N) (A : Batch) := 0 < A.length ∧ ∀ p ∈ A, p.2 < N
def lse (A) (y : ℕ → ℝ) := log (mass A (exp <| y ·))
def gain (y) (p : Batch × Batch) := Ψ (lse p.1 y) (lse p.2 y) - Ψ (lse p.1 0) (lse p.2 0)

theorem Valid.pos (h : Valid N A) : Positive N (mass A) :=
  ⟨fun _ l => List.sum_nonneg (List.forall_mem_map.2 fun p hp => mul_nonneg (exp_nonneg _) (l _ (h.2 p hp))), 1,
    List.sum_pos _ (List.forall_mem_map.2 (by simp [exp_pos])) (by simpa [List.length_pos_iff] using h.1)⟩

theorem gain_tangent {p} (h : Valid N p.1 ∧ Valid N p.2) : ∃ P, IsMean (· < N) P ∧ ∀ y, P y ≤ gain y p := by
  obtain ⟨t, a, b, c⟩ := Ψ_tangent (lse p.1 0) (lse p.2 0)
  --> t : ℝ;  a : 0 ≤ t;  b : 0 ≤ 1 - t
  --> c : ∀ (a b : ℝ), Ψ (lse p.1 0) (lse p.2 0) + (t * (a - lse p.1 0) + (1 - t) * (b - lse p.2 0)) ≤ Ψ a b
  have k {A} (h : Valid N A) (y) : post (mass A) (fun _ => exp 0) y ≤ lse A y - lse A 0 :=
    le_sub_left_of_add_le (h.pos.jensen (by simp) (by simp))
  --> k : ∀ {A : Batch}, Valid N A → ∀ (y : ℕ → ℝ), post (mass A) (fun x => rexp 0) y ≤ lse A y - lse A 0
  refine ⟨_, (h.1.pos.post fun _ _ => exp_pos 0).blend (h.2.pos.post fun _ _ => exp_pos 0) a b, fun y => ?_⟩
  --> y : ℕ → ℝ  ⊢ blend t (post (mass p.1) fun x => rexp 0) (post (mass p.2) fun x => rexp 0) y ≤ gain y p
  grw [blend, k h.1, k h.2]; /-> ⊢ t * (lse p.1 y - lse p.1 0) + (1 - t) * (lse p.2 y - lse p.2 0) ≤ gain y p -/ exact le_sub_left_of_add_le (c ..)

def Inv (N) (α : (ℕ → ℝ) →ₗ[ℝ] ℝ) (h : ℕ → ℝ) (l : ℝ) (M : (Batch × Batch → ℝ) → ℝ) :=
  IsMean (fun p => Valid N p.1 ∧ Valid N p.2) M ∧ ∀ y x : ℕ → ℝ, (∀ u < N, h u * exp (y u) ≤ x u) → l + M (gain y) ≤ log (α x)

theorem Inv.le (H : Inv N α h l M) : l ≤ log (α h) := le_of_add_le_of_nonneg_left (H.2 0 _ (by simp)) (H.1.le (by simp [gain]))

def clones (m u : ℕ) : Batch := .replicate (m + 1) (0, u)

theorem Inv.fresh (m) (H : Positive N α) (h0 : ∀ u < N, 0 < h u) :
    Inv N α h (log (α h)) fun f => post α h fun u => f (clones m u, clones m u) := by
  refine ⟨(H.post h0).bind fun u hu => .pure (by simpa [Valid, clones]), fun y x l => ?_⟩
  --> y x : ℕ → ℝ;  l : ∀ u < N, h u * rexp (y u) ≤ x u
  --> ⊢ log (α h) + (fun f => post α h fun u => f (clones m u, clones m u)) (gain y) ≤ log (α x)
  simpa [gain, Ψ, lse, mass, clones, tot, log_mul, Nat.cast_add_one_ne_zero] using H.jensen h0 l

theorem Inv.blend (H : Inv N α h l M) (G : Inv N α h l' M') (h0 : 0 ≤ t) (h1 : 0 ≤ 1 - t) :
    Inv N α h (t * l + (1 - t) * l') (blend t M M') :=
  ⟨H.1.blend G.1 h0 h1, fun y x l => by unfold Ly.blend; /-> ⊢ t * l✝ + (1 - t) * l' + (t * M (gain y) + (1 - t) * M' (gain y)) ≤ log (α x) -/ nlinarith [H.2 y x l, G.2 y x l]⟩

theorem Inv.step (H : Inv N α h l M) {T : ℕ → _} (hT : ∀ u < N, Positive N (T u)) (g0 : ∀ u < N, 0 < g u)
    (hr : ∀ u < N, h u * exp (r u) ≤ T u g) {K : _ → Meas _} (hK : ∀ p f, K p f = post (T p.2) g fun v => f (p.1 + r p.2, v)) :
    Inv N (α ∘ₗ .pi T) g (l + M (gain r)) fun f => M fun p => both (each K p.1) (each K p.2) f := by
  have P u hu := (hT u hu).post g0
  --> P : ∀ u < N, IsMean (fun x => x < N) (post (T u) g)
  have Q {A} (h : Valid N A) := IsMean.each (K := K) (S := (·.2 < N)) (exp ·.1 * exp 0) (fun p => exp p.1 * exp (r p.2))
    fun p hp => funext (hK p) ▸ (P _ (h.2 p hp)).bind fun v hv => .pure (x := (_, v)) ⟨hv, by simp [exp_add]⟩
  --> Q : ∀ {A : Batch}, Valid N A → IsMean (fun B => B.length = List.length A ∧ (((tot B).int fun x => rexp x.1 * rexp 0) = (tot A).int fun p => rexp p.1 * rexp (r p.2)) ∧ ∀ p ∈ B, p.2 < N) (each K A).int ∧ ∀ (f : ℝ × ℕ → ℝ), ((each K A).int fun x => (tot x).int f) = (tot A).int fun x => (K x).int f
  refine ⟨H.1.bind fun p h => (Q h.1).1.bind fun A a => (Q h.2).1.bind fun B b => .pure (x := (A, B)) (by grind [Valid]), fun y x l => ?_⟩
  --> H : Inv N α h l✝ M;  y x : ℕ → ℝ;  l : ∀ u < N, g u * rexp (y u) ≤ x u
  --> ⊢ l✝ + M (gain r) + (fun f => …) (gain y) ≤ log ((α ∘ₗ LinearMap.pi T) x)
  have k (u) (hu : u < N) : ∃ Y, post (T u) g (exp <| y ·) ≤ exp Y ∧ h u * exp (r u + Y) ≤ T u x := by
    have a := (hT u hu).pos g0
    --> a : 0 < (T u) g
    have := (hT u hu).pos fun u hu => (mul_pos (g0 u hu) (exp_pos _)).trans_le (l u hu)
    --> this : 0 < (T u) x
    use log (T u x / T u g)
    --> ⊢ (post (T u) g fun x => rexp (y x)) ≤ rexp (log ((T u) x / (T u) g)) ∧ h u * rexp (r u + log ((T u) x / (T u) g)) ≤ (T u) x
    grw [exp_add, ← mul_assoc, hr u hu, exp_log (by positivity)]
    --> ⊢ (post (T u) g fun x => rexp (y x)) ≤ (T u) x / (T u) g ∧ (T u) g * ((T u) x / (T u) g) ≤ (T u) x
    exact ⟨by grw [← (hT u hu).mono l]; rfl, by field_simp; /-> ⊢ 1 ≤ 1 -/ rfl⟩
  choose! Y k1 k2 using k
  --> Y : ℕ → ℝ;  k1 : ∀ u < N, (post (T u) g fun x => rexp (y x)) ≤ rexp (Y u)
  --> k2 : ∀ u < N, h u * rexp (r u + Y u) ≤ (T u) x
  have R {A : Batch} (h : Valid N A) : each K A (exp <| lse · y) ≤ exp (lse A fun u => r u + Y u) := by
    rw [lse, exp_log (h.pos.pos fun _ _ => exp_pos _), (Q h).1.congr (g := (tot · fun p => exp p.1 * exp (y p.2)))
      fun B b => by exact exp_log ((Valid.pos ⟨b.1 ▸ h.1, b.2.2⟩).pos fun _ _ => exp_pos _), (Q h).2]
    --> ⊢ ((tot A).int fun x => (K x).int fun p => rexp p.1 * rexp (y p.2)) ≤ (mass A) fun x => rexp (r x + Y x)
    refine List.sum_le_sum fun p hp => ?_
    --> p : ℝ × ℕ;  hp : p ∈ A
    --> ⊢ ((K p).int fun p => rexp p.1 * rexp (y p.2)) ≤ rexp p.1 * (fun x => rexp (r x + Y x)) p.2
    simp only [hK, (P _ (h.2 p hp)).mul, exp_add]; /-> ⊢ (rexp p.1 * rexp (r p.2) * post (T p.2) g fun x => rexp (y x)) ≤ rexp p.1 * (rexp (r p.2) * rexp (Y p.2)) -/ grw [k1 _ (h.2 p hp), mul_assoc]
  refine le_trans ?_ (H.2 _ _ k2)
  --> ⊢ … ≤ l✝ + M (gain fun u => r u + Y u)
  rw [add_assoc, ← H.1.add]
  --> ⊢ (l✝ + M fun x => gain r x + both (each K x.1).int (each K x.2).int (gain y)) ≤ l✝ + M (gain fun u => r u + Y u)
  refine add_le_add_right (H.1.mono fun p h => ?_) _
  --> H : Inv N α h✝ l✝ M;  hr : ∀ u < N, h✝ u * rexp (r u) ≤ (T u) g
  --> k2 : ∀ u < N, h✝ u * rexp (r u + Y u) ≤ (T u) x;  p : Batch × Batch;  h : Valid N p.1 ∧ Valid N p.2
  --> ⊢ gain r p + both (each K p.1).int (each K p.2).int (gain y) ≤ gain (fun u => r u + Y u) p
  have a := (Q h.1).1
  --> a : IsMean (fun B => B.length = List.length p.1 ∧ (((tot B).int fun x => rexp x.1 * rexp 0) = (tot p.1).int fun p => rexp p.1 * rexp (r p.2)) ∧ ∀ p ∈ B, p.2 < N) (each K p.1).int
  have b := (Q h.2).1
  --> b : IsMean (fun B => B.length = List.length p.2 ∧ (((tot B).int fun x => rexp x.1 * rexp 0) = (tot p.2).int fun p => rexp p.1 * rexp (r p.2)) ∧ ∀ p ∈ B, p.2 < N) (each K p.2).int
  grw [both, a.mono (g := fun A => Ψ (lse A y) (lse p.2 fun u => r u + Y u) + -Ψ (lse p.1 r) (lse p.2 r))]
  --> ⊢ (gain r p + (each K p.1).int fun A => Ψ (lse A y) (lse p.2 fun u => r u + Y u) + -Ψ (lse p.1 r) (lse p.2 r)) ≤ gain (fun u => r u + Y u) p
  · grw [a.add, a.const, a.jensen (R h.1), gain, gain]; /-> ⊢ Ψ (lse p.1 r) (lse p.2 r) - Ψ (lse p.1 0) (lse p.2 0) + (Ψ (lse p.1 fun u => r u + Y u) (lse p.2 fun u => r u + Y u) + -Ψ (lse p.1 r) (lse p.2 r)) ≤ Ψ (lse p.1 fun u => r u + Y u) (lse p.2 fun u => r u + Y u) - Ψ (lse p.1 0) (lse p.2 0) -/ linarith
  --> ⊢ ∀ (x : List (ℝ × ℕ)), (x.length = List.length p.1 ∧ (((tot x).int fun x => rexp x.1 * rexp 0) = (tot p.1).int fun p => rexp p.1 * rexp (r p.2)) ∧ ∀ p ∈ x, p.2 < N) → ((each K p.2).int fun v => gain y (x, v)) ≤ Ψ (lse x y) (lse p.2 fun u => r u + Y u) + -Ψ (lse p.1 r) (lse p.2 r)
  intro A hA
  --> A : List (ℝ × ℕ)
  --> hA : A.length = List.length p.1 ∧ (((tot A).int fun x => rexp x.1 * rexp 0) = (tot p.1).int fun p => rexp p.1 * rexp (r p.2)) ∧ ∀ p ∈ A, p.2 < N
  --> ⊢ ((each K p.2).int fun v => gain y (A, v)) ≤ Ψ (lse A y) (lse p.2 fun u => r u + Y u) + -Ψ (lse p.1 r) (lse p.2 r)
  grw [Ψ_comm, ← b.jensen (R h.2), ← b.const (-_), ← b.add]
  --> ⊢ … ≤ (each K p.2).int fun x => Ψ (lse x y) (lse A y) + -Ψ (lse p.1 r) (lse p.2 r)
  refine b.mono fun B hB => ?_
  --> B : List (ℝ × ℕ)
  --> hB : B.length = List.length p.2 ∧ (((tot B).int fun x => rexp x.1 * rexp 0) = (tot p.2).int fun p => rexp p.1 * rexp (r p.2)) ∧ ∀ p ∈ B, p.2 < N
  --> ⊢ gain y (A, B) ≤ Ψ (lse B y) (lse A y) + -Ψ (lse p.1 r) (lse p.2 r)
  rw [Ψ_comm]; /-> ⊢ gain y (A, B) ≤ Ψ (lse A y) (lse B y) + -Ψ (lse p.1 r) (lse p.2 r) -/ exact congr(_ - Ψ (log $(hA.2.1)) (log $(hB.2.1))).le

end
end Ly

end

section -- Pair.Block




/-! What the tables say, and the growth of `Σ η log (α h)` in terms of the law of two batches of replicas. -/

namespace Ly
open Finset Real RD Numerics
noncomputable section
attribute [local irreducible] lyJ lyK lyM lamN lyKappa lyC lyRows lyPool lyHull lamVal lyShare start image tiled top

def vec (j u : ℕ) : ℝ := lyTotal.work (start j + u)
def rate (e u : ℕ) : ℝ := lyC - D e u / 70368744177664
def ins (j : ℕ) (f : ℕ → ℝ) := ∑ k ∈ range (lyDeg j), (lyFlow (lyEdge (lyPtr j + k)) : ℝ) * f (lyEdge (lyPtr j + k))
def excess (j p) := ins j fun e => gain (rate e) p - (lyC - top j / 72057594037927936)

theorem worst_le {s d f j} (n) : ∀ u < n, d j u + f (s j) u ≤ lyTotal.worst s d f j n := by
  induction n <;> rw [lyTotal.worst] <;> grind

def kernel (e : ℕ) (p : ℝ × ℕ) : Meas (ℝ × ℕ) := ⟨fun f => post (row (e % 2 * lamN + p.2)) (vec (e / 2)) fun v => f (p.1 + rate e p.2, v), by
  --> ⊢ Pos fun f => post (row (e % 2 * lamN + p.2)) (vec (e / 2)) fun v => f (p.1 + rate e p.2, v)
  simp only [post, div_eq_inv_mul]
  --> ⊢ Pos fun f => ((row (e % 2 * lamN + p.2)) (vec (e / 2)))⁻¹ * (row (e % 2 * lamN + p.2)) (vec (e / 2) * fun v => f (p.1 + rate e p.2, v))
  simp only [row_eq, Pi.mul_apply, ← mul_assoc, vec]
  exact .smul (by positivity) ((Meas.upto _ _ fun _ _ => by positivity).map _).2⟩

/-- The law of one replica that starts at the vacuum and reads the word, if the future is in cell `j`. -/
def law : List Bool → ℕ → Meas (ℝ × ℕ)
  | [], _ => .pure (0, 0)
  | a :: s, j => (law s (lyTo (2 * j + a.toNat))).bind (kernel (2 * j + a.toNat))

def batches (s j) := both (iid (law s j) (lyM + 1)) (iid (law s j) (lyM + 1))
def yield (s) := ∑ j ∈ range lyJ, batches s j (excess j ⊔ 0)

def cnt : List Bool → ℕ
  | [] => lyK
  | a :: s => if a.toNat = 0 then cnt s + 1 else 0

def prob : List Bool → ℝ
  | [] => lyKappa * 0.96 ^ lyK
  | a :: s => (if cnt (a :: s) < lyK then 0.9999999 * if a then 0.04 else 0.96 else 0) * prob s

variable (F : Facts) {j u r : ℕ} (hj : j < lyJ)
include F

theorem passes : (1 : ℝ) / 10 ^ 9 < Chance.law.real {d | Passes d} := by
  unfold Facts at F; casesm* _ ∧ _; with_reducible assumption

theorem ok : Ok := by
  by_contra h
  --> h : ¬Ok  ⊢ False
  obtain ⟨d, hd⟩ := MeasureTheory.nonempty_of_measureReal_ne_zero (lt_trans (by norm_num) (passes F)).ne'
  --> d : Chance.Draw;  hd : d ∈ {d | Passes d}
  obtain ⟨a, b⟩ := Passes.ly hd
  --> a : 0 < lyBound;  b : lyBound ≤ lyTotal d
  rw [total_eq, if_neg h] at b
  --> b : lyBound ≤ 0
  exact a.not_ge b

theorem col_lt (h : r < 2 * lamN) {k} (hk : k ∈ range (lyWidth r)) : lamCol (lamPtr r + k) < lamN :=
  let ⟨_, a, b⟩ := F.ly_rows r h
  ((b k ((mem_range.1 hk).trans_le a)).2.resolve_left (mem_range.1 hk).not_ge).1

theorem slot_eq (hj : j < lyJ) (hu : u < lamN) {k} (hk : k < lyDeg j) :
    tiled (lyTile (lyPtr j + k) + 32 * u) = D (lyEdge (lyPtr j + k)) u ∧ D (lyEdge (lyPtr j + k)) u = drop (lyEdge (lyPtr j + k)) u := by
  obtain ⟨-, a, b, -, c⟩ := (F.ly_cells j hj).2 k hk
  --> a : lyTo (lyEdge (lyPtr j + k)) = j;  b : lyRank (lyEdge (lyPtr j + k)) = k
  --> c : lyPtr j + k < 2 * lyJ
  simp only [D, lySlot, a, b, true_and, tiled]
  --> ⊢ drop (lyEdge (min ((lyTile (lyPtr j + k) + 32 * u) / 32 / lamN * 32 + (lyTile (lyPtr j + k) + 32 * u) % 32) (2 * lyJ - 1))) ((lyTile (lyPtr j + k) + 32 * u) / 32 % lamN) = drop (lyEdge (lyPtr j + k)) u
  generalize lyPtr j + k = k at c
  --> hk : k✝ < lyDeg j;  a : lyTo (lyEdge (lyPtr j + k✝)) = j;  b : lyRank (lyEdge (lyPtr j + k✝)) = k✝
  --> c : k < 2 * lyJ
  --> ⊢ drop (lyEdge (min ((lyTile k + 32 * u) / 32 / lamN * 32 + (lyTile k + 32 * u) % 32) (2 * lyJ - 1))) ((lyTile k + 32 * u) / 32 % lamN) = drop (lyEdge k) u
  rw [show (lyTile k + 32 * u) / 32 = u + k / 32 * lamN by unfold lyTile; omega, Nat.add_mul_mod_self_right, Nat.mod_eq_of_lt hu,
    Nat.add_mul_div_right _ _ (by omega), Nat.div_eq_of_lt hu, lyTile]
  --> ⊢ drop (lyEdge (min ((0 + k / 32) * 32 + (k / 32 * lamN * 32 + k % 32 + 32 * u) % 32) (2 * lyJ - 1))) u = drop (lyEdge k) u
  congr 2; /-> ⊢ min ((0 + k / 32) * 32 + (k / 32 * lamN * 32 + k % 32 + 32 * u) % 32) (2 * lyJ - 1) = k -/ omega

theorem edge_sum (f : Bool → ℕ → ℝ) (g : ℕ → ℕ → ℝ) (h : ∀ a : Bool, ∀ j < lyJ, g (lyTo (2 * j + a.toNat)) (2 * j + a.toNat) = f a j) :
    ∑ j ∈ range lyJ, ins j (g j) = 24 * ∑ j ∈ range lyJ, lyEta j * f false j + ∑ j ∈ range lyJ, lyEta j * f true j := by
  trans ∑ e ∈ range (2 * lyJ), lyFlow e * g (lyTo e) e
  --> ⊢ ∑ j ∈ range lyJ, ins j (g j) = ∑ e ∈ range (2 * lyJ), ↑(lyFlow e) * g (lyTo e) e
  · simp only [ins, sum_sigma']
    --> ⊢ ∑ x ∈ (range lyJ).sigma fun a => range (lyDeg a), ↑(lyFlow (lyEdge (lyPtr x.fst + x.snd))) * g x.fst (lyEdge (lyPtr x.fst + x.snd)) = …
    have := fun j hj => (F.ly_cells j hj).2
    --> this : ∀ j < lyJ, ∀ k < lyDeg j, lyEdge (lyPtr j + k) < 2 * lyJ ∧ lyTo (lyEdge (lyPtr j + k)) = j ∧ lyRank (lyEdge (lyPtr j + k)) = k ∧ ↑(lyFlow (lyEdge (lyPtr j + k))) * 9223372036854775808 ≤ ↑(lyShare (lyPtr j + k)) * ↑(lyIn j) ∧ lyPtr j + k < 2 * lyJ
    refine sum_nbij' (fun p => lyEdge (lyPtr p.1 + p.2)) (fun e => ⟨lyTo e, lyRank e⟩) ?_ ?_ ?_ ?_ ?_ <;>
      simp +contextual [this, F.ly_edges]
  --> ⊢ ∑ e ∈ range (2 * lyJ), ↑(lyFlow e) * g (lyTo e) e = …
  rw [sum_edges, mul_sum, ← sum_add_distrib]
  --> ⊢ ∑ j ∈ range lyJ, (↑(lyFlow (2 * j)) * g (lyTo (2 * j)) (2 * j) + ↑(lyFlow (2 * j + 1)) * g (lyTo (2 * j + 1)) (2 * j + 1)) = ∑ x ∈ range lyJ, (24 * (↑(lyEta x) * f false x) + ↑(lyEta x) * f true x)
  refine sum_congr rfl fun j hj => ?_
  --> j : ℕ;  hj : j ∈ range lyJ  ⊢ … + … = 24 * (↑(lyEta j) * f false j) + ↑(lyEta j) * f true j
  simp [← h _ j (mem_range.1 hj), lyFlow, Nat.mul_add_div]; /-> ⊢ ↑(lyEta j) * 24 * g (lyTo (2 * j)) (2 * j) = 24 * (↑(lyEta j) * g (lyTo (2 * j)) (2 * j)) -/ ring

section
include hj

theorem to_lt (a : Bool) : lyTo (2 * j + a.toNat) < lyJ := (F.ly_edges _ (by have := a.toNat_le; omega)).1

theorem checked (hu : u < lamN) : (33554432 ≤ lyTotal.work (start j + u) ∧ lyTotal.work (start j + u) < 1099511627776 ∧
    1024 * lyTotal.work (start j + u) ≤ lyHull u * lyTotal.work (start j)) ∧ defect j u ≤ top j ∧ ∀ k < lyDeg j, D (lyEdge (lyPtr j + k)) u ≠ 0 := by
  have a : defect j u + fits (start j) u ≤ top j := by rw [top]; /-> ⊢ defect j u + fits (start j) u ≤ lyTotal.worst start defect fits j lamN -/ exact worst_le _ u hu
  have b := (ok F).1 j hj
  --> b : top j < 9223372036854775808
  refine ⟨by_contra fun h => by rw [fits, if_neg h] at a; omega, by omega, fun k hk h => ?_⟩
  --> k : ℕ;  hk : k < lyDeg j;  h : D (lyEdge (lyPtr j + k)) u = 0  ⊢ False
  grw [defect, ← single_le_sum (by simp) (mem_range.2 hk)] at a
  --> a : (fun k => have x := tiled (lyTile k + 32 * u); if x = 0 then 18446744073709551615 else lyMul (lyShare k) (2048 * x) + 3) (lyPtr j + k) + fits (start j) u ≤ top j
  simp only [(slot_eq F hj hu hk).1, h, if_true] at a; /-> a : 18446744073709551615 + fits (start j) u ≤ top j -/ omega

theorem image_eq (a : Bool) (hu : u < lamN) : let r := a.toNat * lamN + u
    ∑ k ∈ range (lyWidth r), lyTerm (lamVal (lamPtr r + k)) (lyTotal.work (start j + lamCol (lamPtr r + k))) = image (2 * j + a.toNat) u := by
  intro r
  --> r : ℕ
  --> ⊢ ∑ k ∈ range (lyWidth r), lyTerm (lamVal (lamPtr r + k)) (lyTotal.work (start j + lamCol (lamPtr r + k))) = image (2 * j + a.toNat) u
  have a1 := a.toNat_le
  --> a1 : a.toNat ≤ 1
  obtain ⟨-, b, c⟩ := F.ly_rows r (by unfold r; /-> ⊢ a.toNat * lamN + u < 2 * lamN -/ nlinarith)
  --> b : lyWidth r ≤ lyPool (lyRows + r) % 256 * 8
  --> c : ∀ k < lyPool (lyRows + r) % 256 * 8, (lyEntry r k = if k < lyWidth r then lamVal (lamPtr r + k) / 536870912 * 1099511627776 + lamVal (lamPtr r + k) % 536870912 else 0) ∧ (lyWidth r ≤ k ∨ lamCol (lamPtr r + k) < lamN ∧ lyColumn r k = lamCol (lamPtr r + k))
  let f (w x : ℕ) := w / 1099511627776 * x + w % 536870912 * (x / 32) / 16777216
  trans ∑ k ∈ range (lyPool (lyRows + r) % 256 * 8), f (lyEntry r k) (lyTotal.work (start j % 4294967296 + lyColumn r k) % 1099511627776)
  --> ⊢ … = ∑ k ∈ range (lyPool (lyRows + r) % 256 * 8), f (lyEntry r k) (lyTotal.work (start j % 4294967296 + lyColumn r k) % 1099511627776)
  · refine sum_subset_zero_on_sdiff (range_mono b) (fun k hk => ?_) fun k hk => ?_ <;> simp at hk
    --> k : ℕ;  hk : k < lyPool (lyRows + r) % 256 * 8 ∧ lyWidth r ≤ k
    --> ⊢ f (lyEntry r k) (lyTotal.work (start j % 4294967296 + lyColumn r k) % 1099511627776) = 0
    · simp [f, (c k hk.1).1, hk.2.not_gt]
    --> k : ℕ;  hk : k < lyWidth r
    --> ⊢ lyTerm (lamVal (lamPtr r + k)) (lyTotal.work (start j + lamCol (lamPtr r + k))) = f (lyEntry r k) (lyTotal.work (start j % 4294967296 + lyColumn r k) % 1099511627776)
    obtain ⟨c, d | d⟩ := c k (by omega)
    --> c : lyEntry r k = …;  d : lyWidth r ≤ k
    · omega
    --> c : lyEntry r k = …;  d : lamCol (lamPtr r + k) < lamN ∧ lyColumn r k = lamCol (lamPtr r + k)
    rw [c, if_pos hk, d.2, show start j % 4294967296 = start j by simp [start], Nat.mod_eq_of_lt (checked F hj d.1).1.2.1, lyTerm]
    --> ⊢ lamVal (lamPtr r + k) / 536870912 * lyTotal.work (start j + lamCol (lamPtr r + k)) + lamVal (lamPtr r + k) % 536870912 * (lyTotal.work (start j + lamCol (lamPtr r + k)) / 32) / 16777216 = f (lamVal (lamPtr r + k) / 536870912 * 1099511627776 + lamVal (lamPtr r + k) % 536870912) …
    exact congr($(by omega) * _ + $(by omega) * _ / _)
  --> ⊢ ∑ k ∈ range (lyPool (lyRows + r) % 256 * 8), f (lyEntry r k) (lyTotal.work (start j % 4294967296 + lyColumn r k) % 1099511627776) = image (2 * j + a.toNat) u
  have s (n) (g : ℕ → ℕ) : ∑ k ∈ range (n * 8), g k = ∑ b ∈ range n, ∑ i ∈ range 8, g (8 * b + i) := by
    clear * -; induction n with
    --> ⊢ ∑ k ∈ range (0 * 8), g k = ∑ b ∈ range 0, ∑ i ∈ range 8, g (8 * b + i)
    | zero => rfl
    --> ih : ∑ k ∈ range (n * 8), g k = ∑ b ∈ range n, ∑ i ∈ range 8, g (8 * b + i)
    --> ⊢ ∑ k ∈ range ((n + 1) * 8), g k = ∑ b ∈ range (n + 1), ∑ i ∈ range 8, g (8 * b + i)
    | succ n ih => rw [Nat.succ_mul, sum_range_add, ih, sum_range_succ _ n, mul_comm]
  delta image
  simp only [s, show (2 * j + a.toNat) / 2 = j ∧ (2 * j + a.toNat) % 2 = a.toNat by omega]
  refine sum_congr rfl fun b _ => ?_
  --> b : ℕ
  --> x✝ : b ∈ range ((if 1 < 2 then lyPool (lyRows + (a.toNat * lamN + u)) else lyTotal.work (lyRows + (a.toNat * lamN + u))) % 256)
  --> ⊢ (long)
  simp [f, r, sum_add_distrib, sum_range_succ, lyEntry, lyColumn, Nat.mul_add_div, show ∀ i, (8 * b + i) % 4 = i % 4 by omega]

theorem image_spec (a : Bool) (hu : u < lamN) : image (2 * j + a.toNat) u ≤ 2 ^ 19 * row (a.toNat * lamN + u) (vec j) ∧
    2 ^ 19 * row (a.toNat * lamN + u) (vec j) ≤ image (2 * j + a.toNat) u + ∑ _ ∈ range (lyWidth (a.toNat * lamN + u)), 33 :=
  row_spec _ (lyTotal.work <| start j + ·) (image_eq F hj a hu)

theorem vec_mem (hu : u < lamN) : 2 ^ 25 ≤ vec j u ∧ vec j u ≤ 2 ^ 40 := by
  obtain ⟨a, b, -⟩ := (checked F hj hu).1
  --> a : 33554432 ≤ lyTotal.work (start j + u);  b : lyTotal.work (start j + u) < 1099511627776
  unfold vec; norm_cast; /-> ⊢ 2 ^ 25 ≤ lyTotal.work (start j + u) ∧ lyTotal.work (start j + u) ≤ 2 ^ 40 -/ omega

theorem vec_pos (u) (hu : u < lamN) : 0 < vec j u := by linarith [(vec_mem F hj hu).1]

theorem le_row (a : Bool) (u) (hu : u < lamN) :
    vec (lyTo (2 * j + a.toNat)) u * exp (rate (2 * j + a.toNat) u) ≤ row (a.toNat * lamN + u) (vec j) := by
  have a1 := a.toNat_le
  --> a1 : a.toNat ≤ 1
  obtain ⟨t, k, e⟩ := F.ly_edges (2 * j + a.toNat) (by omega)
  --> t : lyTo (2 * j + a.toNat) < lyJ;  k : lyRank (2 * j + a.toNat) < lyDeg (lyTo (2 * j + a.toNat))
  --> e : lyEdge (lyPtr (lyTo (2 * j + a.toNat)) + lyRank (2 * j + a.toNat)) = 2 * j + a.toNat
  obtain ⟨⟨h1, h2, -⟩, -, d⟩ := checked F t hu
  --> h1 : 33554432 ≤ lyTotal.work (start (lyTo (2 * j + a.toNat)) + u)
  --> h2 : lyTotal.work (start (lyTo (2 * j + a.toNat)) + u) < 1099511627776
  --> d : ∀ k < lyDeg (lyTo (2 * j + a.toNat)), D (lyEdge (lyPtr (lyTo (2 * j + a.toNat)) + k)) u ≠ 0
  replace d := e ▸ d _ k
  --> d : D (2 * j + a.toNat) u ≠ 0
  have x1 := (image_spec F hj a hu).1
  --> x1 : ↑(image (2 * j + a.toNat) u) ≤ 2 ^ 19 * (row (a.toNat * lamN + u)) (vec j)
  simp only [rate, lyC, e ▸ (slot_eq F t hu k).2, drop, vec.eq_1 (lyTo _)] at d ⊢
  --> d : (if 17179869184 ≤ image (2 * j + a.toNat) u ∧ image (2 * j + a.toNat) u ≤ 18446744073709551615 then (1152921504606846976 + lyWide (image (2 * j + a.toNat) u) - lyLog (16777216 * lyTotal.work (start (lyTo (2 * j + a.toNat)) + u))) / 1024 + 1 else 0) ≠ 0
  --> ⊢ ↑(lyTotal.work (start (lyTo (2 * j + a.toNat)) + u)) * rexp (16 + log 32 - 9e-14 - ↑(if 17179869184 ≤ image (2 * j + a.toNat) u ∧ image (2 * j + a.toNat) u ≤ 18446744073709551615 then (1152921504606846976 + lyWide (image (2 * j + a.toNat) u) - lyLog (16777216 * lyTotal.work (start (lyTo (2 * j + a.toNat)) + u))) / 1024 + 1 else 0) / 70368744177664) ≤ (row (a.toNat * lamN + u)) (vec j)
  generalize image _ _ = x, lyTotal.work _ = y, row _ _ = z at *
  --> x y : ℕ;  z : ℝ;  h1 : 33554432 ≤ y;  h2 : y < 1099511627776;  x1 : ↑x ≤ 2 ^ 19 * z
  --> d : (if 17179869184 ≤ x ∧ x ≤ 18446744073709551615 then (1152921504606846976 + lyWide x - lyLog (16777216 * y)) / 1024 + 1 else 0) ≠ 0
  --> ⊢ ↑y * rexp (16 + log 32 - 9e-14 - ↑(if 17179869184 ≤ x ∧ x ≤ 18446744073709551615 then (1152921504606846976 + lyWide x - lyLog (16777216 * y)) / 1024 + 1 else 0) / 70368744177664) ≤ z
  split_ifs at d ⊢ with hx
  swap; /-> hx : ¬(17179869184 ≤ x ∧ x ≤ 18446744073709551615);  d : 0 ≠ 0  ⊢ ↑y * rexp (16 + log 32 - 9e-14 - ↑0 / 70368744177664) ≤ z -/ · omega
  --> hx : 17179869184 ≤ x ∧ x ≤ 18446744073709551615
  --> d : (1152921504606846976 + lyWide x - lyLog (16777216 * y)) / 1024 + 1 ≠ 0
  --> ⊢ ↑y * rexp (16 + log 32 - 9e-14 - ↑(… + 1) / 70368744177664) ≤ z
  have l1 := abs_le.1 (wide_spec F.ly_logs hx.1 (by omega))
  --> l1 : -3240 ≤ ↑(lyWide x) + 2 ^ 56 * log (↑x / 2 ^ 64) ∧ ↑(lyWide x) + 2 ^ 56 * log (↑x / 2 ^ 64) ≤ 3240
  have l2 := abs_le.1 (log_spec F.ly_logs (x := 16777216 * y) (by omega) (by omega))
  --> l2 : -3200 ≤ ↑(lyLog (16777216 * y)) + 2 ^ 56 * log (↑(16777216 * y) / 2 ^ 64) ∧ ↑(lyLog (16777216 * y)) + 2 ^ 56 * log (↑(16777216 * y) / 2 ^ 64) ≤ 3200
  generalize lyLog _ = L at l2 ⊢
  --> L : ℕ
  --> l2 : -3200 ≤ ↑L + 2 ^ 56 * log (↑(16777216 * y) / 2 ^ 64) ∧ ↑L + 2 ^ 56 * log (↑(16777216 * y) / 2 ^ 64) ≤ 3200
  --> ⊢ ↑y * rexp (16 + log 32 - 9e-14 - ↑((1152921504606846976 + lyWide x - L) / 1024 + 1) / 70368744177664) ≤ z
  generalize e : (1152921504606846976 + lyWide x - L) / 1024 = q
  --> q : ℕ;  e : (1152921504606846976 + lyWide x - L) / 1024 = q
  --> ⊢ ↑y * rexp (16 + log 32 - 9e-14 - ↑(q + 1) / 70368744177664) ≤ z
  replace e : 2 ^ 60 + lyWide x ≤ 1024 * (q + 1) + L := by omega
  have x0 := hx.1
  --> x0 : 17179869184 ≤ x
  suffices _ ≤ (x : ℝ) / 2 ^ 19 from this.trans (by linarith)
  --> ⊢ ↑y * rexp (16 + log 32 - 9e-14 - ↑(q + 1) / 70368744177664) ≤ ↑x / 2 ^ 19
  rw [← log_le_log_iff (by positivity) (by positivity)]
  --> ⊢ log (↑y * rexp (16 + log 32 - 9e-14 - ↑(q + 1) / 70368744177664)) ≤ log (↑x / 2 ^ 19)
  rify at e; push_cast at l2
  --> e : 2 ^ 60 + ↑(lyWide x) ≤ 1024 * (↑q + 1) + ↑L
  --> l2 : -3200 ≤ ↑L + 2 ^ 56 * log (16777216 * ↑y / 2 ^ 64) ∧ ↑L + 2 ^ 56 * log (16777216 * ↑y / 2 ^ 64) ≤ 3200
  simp (disch := positivity) only [log_div, log_mul, log_pow, show (16777216 : ℝ) = 2 ^ 24 ∧ (32 : ℝ) = 2 ^ 5 by norm_num, log_exp] at l1 l2 ⊢
  --> l1 : -3240 ≤ ↑(lyWide x) + 2 ^ 56 * (log ↑x - ↑64 * log 2) ∧ ↑(lyWide x) + 2 ^ 56 * (log ↑x - ↑64 * log 2) ≤ 3240
  --> l2 : -3200 ≤ ↑L + 2 ^ 56 * (↑24 * log 2 + log ↑y - ↑64 * log 2) ∧ ↑L + 2 ^ 56 * (↑24 * log 2 + log ↑y - ↑64 * log 2) ≤ 3200
  --> ⊢ log ↑y + (16 + ↑5 * log 2 - 9e-14 - ↑(q + 1) / 70368744177664) ≤ log ↑x - ↑19 * log 2
  push_cast at l1 l2 ⊢; /-> l1 : -3240 ≤ ↑(lyWide x) + 2 ^ 56 * (log ↑x - 64 * log 2) ∧ ↑(lyWide x) + 2 ^ 56 * (log ↑x - 64 * log 2) ≤ 3240;  l2 : -3200 ≤ ↑L + 2 ^ 56 * (24 * log 2 + log ↑y - 64 * log 2) ∧ ↑L + 2 ^ 56 * (24 * log 2 + log ↑y - 64 * log 2) ≤ 3200  ⊢ log ↑y + (16 + 5 * log 2 - 9e-14 - (↑q + 1) / 70368744177664) ≤ log ↑x - 19 * log 2 -/ linarith

theorem excess_nonneg (p : Batch × Batch) (hp : Valid lamN p.1 ∧ Valid lamN p.2) : 0 ≤ excess j p := by
  obtain ⟨P, H, l⟩ := gain_tangent hp
  --> P : (ℕ → ℝ) → ℝ;  H : IsMean (fun x => x < lamN) P;  l : ∀ (y : ℕ → ℝ), P y ≤ gain y p
  have k (u) (hu : u < lamN) : 0 ≤ ins j (top j - 1024 * D · u) := by
    simp only [ins, mul_sub, sum_sub_distrib, ← sum_mul, sub_nonneg]
    --> ⊢ ∑ x ∈ range (lyDeg j), ↑(lyFlow (lyEdge (lyPtr j + x))) * (1024 * ↑(D (lyEdge (lyPtr j + x)) u)) ≤ (∑ i ∈ range (lyDeg j), ↑(lyFlow (lyEdge (lyPtr j + i)))) * ↑(top j)
    grw [← Nat.cast_sum, ← lyIn, ← (checked F hj hu).2.1, defect, Nat.cast_sum, mul_sum]
    --> ⊢ … ≤ ∑ i ∈ range (lyDeg j), ↑(lyIn j) * ↑((fun k => have x := tiled (lyTile k + 32 * u); if x = 0 then 18446744073709551615 else lyMul (lyShare k) (2048 * x) + 3) (lyPtr j + i))
    refine sum_le_sum fun k hk => ?_
    --> k : ℕ;  hk : k ∈ range (lyDeg j)
    --> ⊢ ↑(lyFlow (lyEdge (lyPtr j + k))) * (1024 * ↑(D (lyEdge (lyPtr j + k)) u)) ≤ ↑(lyIn j) * ↑(… (lyPtr j + k))
    rw [mem_range] at hk
    --> hk : k < lyDeg j
    have h := ((F.ly_cells j hj).2 k hk).2.2.2.1
    --> h : ↑(lyFlow (lyEdge (lyPtr j + k))) * 9223372036854775808 ≤ ↑(lyShare (lyPtr j + k)) * ↑(lyIn j)
    simp only [(slot_eq F hj hu hk).1, (checked F hj hu).2.2 k hk, if_false]
    --> ⊢ … ≤ ↑(lyIn j) * ↑(lyMul (lyShare (lyPtr j + k)) (2048 * D (lyEdge (lyPtr j + k)) u) + 3)
    generalize D _ u = x, lyShare _ = s at h
    --> x s : ℕ;  h : ↑(lyFlow (lyEdge (lyPtr j + k))) * 9223372036854775808 ≤ ↑s * ↑(lyIn j)
    --> ⊢ ↑(lyFlow (lyEdge (lyPtr j + k))) * (1024 * ↑x) ≤ ↑(lyIn j) * ↑(lyMul s (2048 * x) + 3)
    have := Nat.mul_le_mul_left (lyIn j) (mul_spec s (2048 * x)).2
    --> this : lyIn j * (s * (2048 * x)) ≤ lyIn j * ((lyMul s (2048 * x) + 3) * 2 ^ 64)
    rify at this ⊢; /-> this : ↑(lyIn j) * (↑s * (2048 * ↑x)) ≤ ↑(lyIn j) * ((↑(lyMul s (2048 * x)) + 3) * 2 ^ 64)  ⊢ ↑(lyFlow (lyEdge (lyPtr j + k))) * (1024 * ↑x) ≤ ↑(lyIn j) * (↑(lyMul s (2048 * x)) + 3) -/ linarith [mul_le_mul_of_nonneg_left h x.cast_nonneg]
  refine (H.le fun u hu => div_nonneg (k u hu) (b := 2 ^ 56) (by simp)).trans ?_
  --> ⊢ (P fun u => (ins j fun x => ↑(top j) - 1024 * ↑(D x u)) / 2 ^ 56) ≤ excess j p
  simp only [excess, ins, H.sum, sum_div]
  --> ⊢ (∑ k ∈ range (lyDeg j), P fun x => ↑(lyFlow (lyEdge (lyPtr j + k))) * (↑(top j) - 1024 * ↑(D (lyEdge (lyPtr j + k)) x)) / 2 ^ 56) ≤ ∑ x ∈ range (lyDeg j), ↑(lyFlow (lyEdge (lyPtr j + x))) * (gain (rate (lyEdge (lyPtr j + x))) p - (lyC - ↑(top j) / 72057594037927936))
  refine sum_le_sum fun k _ => ?_
  --> k : ℕ;  x✝ : k ∈ range (lyDeg j)
  --> ⊢ (P …) ≤ ↑(lyFlow (lyEdge (lyPtr j + k))) * (gain (rate (lyEdge (lyPtr j + k))) p - …)
  grw [← l, sub_eq_add_neg, ← H.const (-_), ← H.add, ← H.mul]
  --> ⊢ … ≤ P fun x => ↑(lyFlow (lyEdge (lyPtr j + k))) * (rate (lyEdge (lyPtr j + k)) x + -…)
  exact H.mono fun u _ => by rw [rate]; /-> u : ℕ;  x✝ : u < lamN  ⊢ ↑(lyFlow (lyEdge (lyPtr j + k))) * (↑(top j) - 1024 * ↑(D (lyEdge (lyPtr j + k)) u)) / 2 ^ 56 ≤ ↑(lyFlow (lyEdge (lyPtr j + k))) * (lyC - ↑(D (lyEdge (lyPtr j + k)) u) / 70368744177664 + …) -/ linarith

end

theorem J_pos : 0 < lyJ := Nat.pos_of_ne_zero fun h => by simpa [h] using F.ly_sizes

theorem row_pos (a : Bool) (u) (hu : u < lamN) : Positive lamN (row (a.toNat * lamN + u)) :=
  ⟨fun v hv => row_eq .. ▸ sum_nonneg fun k hk => mul_nonneg (by positivity) (hv _ (col_lt F (by nlinarith [a.toNat_le]) hk)),
    _, (mul_pos (vec_pos F (to_lt F (J_pos F) a) u hu) (exp_pos _)).trans_le (le_row F (J_pos F) a u hu)⟩

variable (α : (ℕ → ℝ) →ₗ[ℝ] ℝ)

/-- Words list the latest letter first. -/
def left : List Bool → (ℕ → ℝ) →ₗ[ℝ] ℝ
  | [] => α
  | a :: w => left w ∘ₗ .pi fun u => row (a.toNat * lamN + u)

def zeros : List Bool → ℕ
  | [] => 0
  | a :: w => if a.toNat = 0 then min (zeros w + 1) lyK else 0

def fresh (j) (f : Batch × Batch → ℝ) := post α (vec j) fun u => f (clones lyM u, clones lyM u)

def pairs : List Bool → ℕ → (Batch × Batch → ℝ) → ℝ
  | [], j => fresh α j
  | a :: w, j => let e := 2 * j + a.toNat
    if zeros (a :: w) = lyK then fresh (left α (a :: w)) j else
      fun f => blend 0.9999999 (pairs w (lyTo e)) (fresh (left α w) (lyTo e)) fun p => both (each (kernel e) p.1) (each (kernel e) p.2) f

def carry (w i l e) := 0.9999999 * l + (1 - 0.9999999) * log (left α w (vec i)) + blend 0.9999999 (pairs α w i) (fresh (left α w) i) (gain (rate e))

def recent : List Bool → List Bool
  | [] => []
  | a :: w => if zeros (a :: w) = lyK then [] else a :: recent w

def weight : List Bool → List Bool → ℝ
  | [], w => lyKappa * if lyK ≤ zeros w then 1 else 0
  | _, [] => 0
  | a :: s, b :: w => (if a = b ∧ cnt (a :: s) < lyK then 0.9999999 else 0) * weight s w

def level : List Bool → ℕ → ℝ
  | [], j => log (α (vec j))
  | a :: w, j => let e := 2 * j + a.toNat; carry α w (lyTo e) (level w (lyTo e)) e

variable {α} (H : Positive lamN α)
include H

theorem left_pos : ∀ w, Positive lamN (left α w)
  | [] => H
  | a :: w => ⟨fun v hv => (left_pos w).1 _ fun u hu => (row_pos F a u hu).1 v hv, 1,
    (left_pos w).pos fun u hu => (row_pos F a u hu).pos (by simp)⟩

theorem inv (w) : ∀ j < lyJ, Inv lamN (left α w) (vec j) (level α w j) (pairs α w j) := by
  have f (w) {j} (hj : j < lyJ) := Inv.fresh lyM (left_pos F H w) (vec_pos F hj)
  --> f : ∀ (w : List Bool) {j : ℕ}, j < lyJ → Inv lamN (left α w) (vec j) (log ((left α w) (vec j))) fun f => post (left α w) (vec j) fun u => f (clones lyM u, clones lyM u)
  induction w with intro j hj
  --> j : ℕ;  hj : j < lyJ  ⊢ Inv lamN (left α []) (vec j) (level α [] j) (pairs α [] j)
  | nil => exact f [] hj
  | cons a w ih =>
    --> a : Bool;  ih : ∀ j < lyJ, Inv lamN (left α w) (vec j) (level α w j) (pairs α w j);  j : ℕ
    --> hj : j < lyJ  ⊢ Inv lamN (left α (a :: w)) (vec j) (level α (a :: w) j) (pairs α (a :: w) j)
    have := ((ih _ (to_lt F hj a)).blend (t := 0.9999999) (f w (to_lt F hj a)) (by norm_num) (by norm_num)).step
      (row_pos F a) (vec_pos F hj) (le_row F hj a) (K := kernel (2 * j + a.toNat)) (by cases a <;> simp [kernel, Nat.mul_add_div])
    rw [pairs]; split_ifs
    swap; /-> h✝ : ¬zeros (a :: w) = lyK  ⊢ Inv lamN (left α (a :: w)) (vec j) (level α (a :: w) j) fun f => blend 0.9999999 (pairs α w (lyTo (2 * j + a.toNat))) (fresh (left α w) (lyTo (2 * j + a.toNat))) fun p => both (each (kernel (2 * j + a.toNat)) p.1).int (each (kernel (2 * j + a.toNat)) p.2).int f -/ · exact this
    --> h✝ : zeros (a :: w) = lyK
    --> ⊢ Inv lamN (left α (a :: w)) (vec j) (level α (a :: w) j) (fresh (left α (a :: w)) j)
    exact ⟨(f _ hj).1, fun y x l => (add_le_add_left this.le _).trans ((f (a :: w) hj).2 y x l)⟩

theorem mixing (w) : ∀ t ≤ lyK, lyK ≤ t + zeros w →
    lyKappa * left α w (lyTotal.mixed t 0 ·) ≤ left α w (lyTotal.mixed t 1 ·) := by
  intro t h1 h2
  --> t : ℕ;  h1 : t ≤ lyK;  h2 : lyK ≤ t + zeros w
  obtain rfl | h1 := h1.eq_or_lt
  --> h1 : lyK ≤ lyK;  h2 : lyK ≤ lyK + zeros w
  --> ⊢ (lyKappa * (left α w) fun x => ↑(lyTotal.mixed lyK 0 x)) ≤ (left α w) fun x => ↑(lyTotal.mixed lyK 1 x)
  · exact (left_pos F H w).le (ok F).2
  --> h1 : t < lyK
  match w with
  | [] | true :: _ => simp [zeros] at h2; omega
  | false :: w =>
    --> h2 : lyK ≤ t + zeros (false :: w)
    --> ⊢ (lyKappa * (left α (false :: w)) fun x => ↑(lyTotal.mixed t 0 x)) ≤ (left α (false :: w)) fun x => ↑(lyTotal.mixed t 1 x)
    have := F.ly_sizes.2.2.2.2.2.2.1
    --> this : 0 < lyKappa
    refine le_trans (mul_le_mul_of_nonneg_left ((left_pos F H w).mono fun u hu => ?_) this.le)
      ((mixing w (t + 1) h1 (by simp [zeros] at h2; omega)).trans ((left_pos F H w).mono fun u hu => ?_))
    --> u : ℕ;  hu : u < lamN
    --> ⊢ (LinearMap.pi fun u => row (false.toNat * lamN + u)) (fun x => ↑(lyTotal.mixed t 0 x)) u ≤ ↑(lyTotal.mixed (t + 1) 0 u)
    all_goals
      have n := (F.ly_rows u (by omega)).1
      rw [lyTotal.mixed]
      generalize e : ∑ k ∈ range _, lyTerm _ _ = x
      have := row_spec _ _ e
      simp at this ⊢
      have := div_spec x (b := 524288) (by simp)
      rify at n this; linarith

include hj in
theorem restart {w} (hw : zeros w = lyK) {f : ℕ → ℝ} (hf : ∀ u < lamN, 0 ≤ f u) : lyKappa * f 0 ≤ post (left α w) (vec j) f := by
  obtain ⟨N, -, -, -, -, -, k, -⟩ := F.ly_sizes
  --> N : 0 < lamN;  k : 0 < lyKappa
  have P := left_pos F H w
  --> P : Positive lamN (left α w)
  have p := vec_pos F hj
  --> p : ∀ u < lamN, 0 < vec j u
  have m := mixing F H w 0 (by simp) (by omega)
  --> m : (lyKappa * (left α w) fun x => ↑(lyTotal.mixed 0 0 x)) ≤ (left α w) fun x => ↑(lyTotal.mixed 0 1 x)
  unfold lyTotal.mixed at m
  simp only [if_true] at m
  --> m : (lyKappa * (left α w) fun x => ↑(1048576 * lyHull x * (1 - 0 * x))) ≤ (left α w) fun x => ↑(1048576 * lyHull x * (1 - 1 * x))
  have f0 := hf 0 N
  --> f0 : 0 ≤ f 0
  have p0 := p 0 N
  --> p0 : 0 < vec j 0
  have a := P.le (c := 2 ^ 30 / vec j 0) (h := vec j) (v := fun u => (1048576 * lyHull u * (1 - 0 * u) : ℕ)) fun u hu => by
    --> u : ℕ;  hu : u < lamN  ⊢ 2 ^ 30 / vec j 0 * vec j u ≤ ↑(1048576 * lyHull u * (1 - 0 * u))
    have := (checked F hj hu).1.2.2
    --> this : 1024 * lyTotal.work (start j + u) ≤ lyHull u * lyTotal.work (start j)
    field_simp; rify at this; simp [vec]; /-> this : 1024 * ↑(lyTotal.work (start j + u)) ≤ ↑(lyHull u) * ↑(lyTotal.work (start j))  ⊢ 2 ^ 30 * ↑(lyTotal.work (start j + u)) ≤ ↑(lyTotal.work (start j)) * (1048576 * ↑(lyHull u)) -/ linarith
  --> a : 2 ^ 30 / vec j 0 * (left α w) (vec j) ≤ (left α w) fun u => ↑(1048576 * lyHull u * (1 - 0 * u))
  have b := P.le (c := vec j 0 * f 0 / 2 ^ 30) (v := vec j * f) (h := fun u => (1048576 * lyHull u * (1 - 1 * u) : ℕ)) fun u hu => by
    --> u : ℕ;  hu : u < lamN  ⊢ vec j 0 * f 0 / 2 ^ 30 * ↑(1048576 * lyHull u * (1 - 1 * u)) ≤ (vec j * f) u
    cases u
    --> hu : 0 < lamN  ⊢ vec j 0 * f 0 / 2 ^ 30 * ↑(1048576 * lyHull 0 * (1 - 1 * 0)) ≤ (vec j * f) 0
    · norm_num [lyHull]
    --> hu : n✝ + 1 < lamN
    --> ⊢ vec j 0 * f 0 / 2 ^ 30 * ↑(1048576 * lyHull (n✝ + 1) * (1 - 1 * (n✝ + 1))) ≤ (vec j * f) (n✝ + 1)
    · simpa using mul_nonneg (p _ hu).le (hf _ hu)
  --> b : (vec j 0 * f 0 / 2 ^ 30 * (left α w) fun u => ↑(1048576 * lyHull u * (1 - 1 * u))) ≤ (left α w) (vec j * f)
  grw [post, le_div_iff₀ (P.pos p), ← b, ← m, ← a]; field_simp; /-> ⊢ f 0 * (left α w) (vec j) ≤ f 0 * (left α w) (vec j) -/ rfl

variable (α) in
def growth (w) := ∑ j ∈ range lyJ, pairs α w j (excess j)

theorem weight_le (s w) (h : 0 < weight s w) : zeros w = cnt s ∧ recent w = s ∧
    ∀ j < lyJ, ∀ f, (∀ p, 0 ≤ f p) → weight s w * batches s j f ≤ pairs α w j f := by
  fun_induction weight s w with
  | case1 w =>
    --> h : 0 < lyKappa * if lyK ≤ zeros w then 1 else 0
    --> ⊢ zeros w = cnt [] ∧ recent w = [] ∧ ∀ j < lyJ, ∀ (f : List (ℝ × ℕ) × List (ℝ × ℕ) → ℝ), … → (lyKappa * if lyK ≤ zeros w then 1 else 0) * batches [] j f ≤ pairs α w j f
    have z : zeros w = lyK := le_antisymm (by cases w <;> grind [zeros]) (by_contra fun l => by simp [l] at h)
    refine ⟨z, by cases w <;> simp [recent, z], fun j hj f hf => ?_⟩
    --> j : ℕ;  hj : j < lyJ;  f : List (ℝ × ℕ) × List (ℝ × ℕ) → ℝ
    --> hf : ∀ (p : List (ℝ × ℕ) × List (ℝ × ℕ)), 0 ≤ f p
    rw [show pairs α w j = fresh (left α w) j by cases w <;> simp [pairs, z, left]]
    --> ⊢ (lyKappa * if lyK ≤ zeros w then 1 else 0) * batches [] j f ≤ fresh (left α w) j f
    have e (n f) : iid (.pure ((0, 0) : ℝ × ℕ)) n f = f (.replicate n (0, 0)) := by induction n generalizing f <;> simp [iid, List.replicate, *]
    grw [fresh, ← restart F hj H z fun _ _ => hf _]; /-> ⊢ (lyKappa * if lyK ≤ zeros w then 1 else 0) * batches [] j f ≤ lyKappa * f (clones lyM 0, clones lyM 0) -/ simp [z, batches, both, law, e, clones]
  --> x✝ : t✝ = [] → False;  h : 0 < 0
  --> ⊢ zeros [] = cnt t✝ ∧ recent [] = t✝ ∧ ∀ j < lyJ, ∀ (f : List (ℝ × ℕ) × List (ℝ × ℕ) → ℝ), … → 0 * batches t✝ j f ≤ pairs α [] j f
  | case2 => simp at h
  | case3 a s b w ih =>
    --> a b : Bool
    --> ih : 0 < weight s w → zeros w = cnt s ∧ recent w = s ∧ ∀ j < lyJ, ∀ (f : List (ℝ × ℕ) × List (ℝ × ℕ) → ℝ), (∀ (p : List (ℝ × ℕ) × List (ℝ × ℕ)), 0 ≤ f p) → weight s w * batches s j f ≤ pairs α w j f
    --> h : 0 < (if a = b ∧ cnt (a :: s) < lyK then 0.9999999 else 0) * weight s w
    --> ⊢ zeros (b :: w) = cnt (a :: s) ∧ recent (b :: w) = a :: s ∧ ∀ j < lyJ, ∀ (f : List (ℝ × ℕ) × List (ℝ × ℕ) → ℝ), … → (if a = b ∧ cnt (a :: s) < lyK then 0.9999999 else 0) * weight s w * batches (a :: s) j f ≤ pairs α (b :: w) j f
    split_ifs at h ⊢ with c
    swap; /-> c : ¬(a = b ∧ cnt (a :: s) < lyK);  h : 0 < 0 * weight s w  ⊢ zeros (b :: w) = cnt (a :: s) ∧ recent (b :: w) = a :: s ∧ ∀ j < lyJ, ∀ (f : List (ℝ × ℕ) × List (ℝ × ℕ) → ℝ), … → 0 * weight s w * batches (a :: s) j f ≤ pairs α (b :: w) j f -/ · simp at h
    --> c : a = b ∧ cnt (a :: s) < lyK;  h : 0 < 0.9999999 * weight s w
    --> ⊢ zeros (b :: w) = cnt (a :: s) ∧ recent (b :: w) = a :: s ∧ ∀ j < lyJ, ∀ (f : List (ℝ × ℕ) × List (ℝ × ℕ) → ℝ), … → 0.9999999 * weight s w * batches (a :: s) j f ≤ pairs α (b :: w) j f
    obtain ⟨z, r, ih⟩ := ih (by linarith)
    --> z : zeros w = cnt s;  r : recent w = s
    --> ih : ∀ j < lyJ, ∀ (f : List (ℝ × ℕ) × List (ℝ × ℕ) → ℝ), (∀ (p : List (ℝ × ℕ) × List (ℝ × ℕ)), 0 ≤ f p) → weight s w * batches s j f ≤ pairs α w j f
    obtain ⟨rfl, c⟩ := c
    --> c : cnt (a :: s) < lyK
    --> ⊢ zeros (a :: w) = cnt (a :: s) ∧ recent (a :: w) = a :: s ∧ ∀ j < lyJ, ∀ (f : List (ℝ × ℕ) × List (ℝ × ℕ) → ℝ), … → … ≤ pairs α (a :: w) j f
    replace z : zeros (a :: w) = cnt (a :: s) := by clear ih; /-> ih : 0 < weight s w → zeros w = cnt s ∧ recent w = s ∧ … -/ grind [zeros, cnt]
    refine ⟨z, by simp [recent, z, c.ne, r], fun j hj f hf => ?_⟩
    --> j : ℕ;  hj : j < lyJ;  f : List (ℝ × ℕ) × List (ℝ × ℕ) → ℝ
    --> hf : ∀ (p : List (ℝ × ℕ) × List (ℝ × ℕ)), 0 ≤ f p
    have n (A B : Meas _) : 0 ≤ both A B f := A.nonneg fun _ => B.nonneg fun _ => hf _
    grw [pairs, z, if_neg c.ne, blend, ← ih _ (to_lt F hj a) _ fun _ => n .., fresh,
      ← ((left_pos F H w).post (vec_pos F (to_lt F hj a))).le fun _ _ => n ..]
    --> ⊢ … ≤ 0.9999999 * (weight s w * batches s (lyTo (2 * j + a.toNat)) fun x => both (each (kernel (2 * j + a.toNat)) x.1).int (each (kernel (2 * j + a.toNat)) x.2).int f) + (1 - 0.9999999) * 0
    simp [batches, both, law, iid_bind, Meas.comm (each _ _) (iid _ _), mul_assoc]

omit H in
theorem prob_le (s t) (h : s.length + lyK ≤ t) : prob s ≤ E Pw t (weight s) := by
  induction s generalizing t with
  | nil =>
    --> h : [].length + lyK ≤ t  ⊢ prob [] ≤ E Pw t (weight [])
    suffices ∀ i ≤ lyK, ∀ t ≥ i, 0.96 ^ i ≤ E Pw t fun w => if i ≤ zeros w then 1 else 0 from
      (mul_le_mul_of_nonneg_left (this _ le_rfl t (by omega)) F.ly_sizes.2.2.2.2.2.2.1.le).trans_eq (E_const_mul ..).symm
    --> ⊢ ∀ i ≤ lyK, ∀ t ≥ i, 0.96 ^ i ≤ E Pw t fun w => if i ≤ zeros w then 1 else 0
    intro i
    --> i : ℕ  ⊢ i ≤ lyK → ∀ t ≥ i, 0.96 ^ i ≤ E Pw t fun w => if i ≤ zeros w then 1 else 0
    induction i with intro l t h
    --> h✝ : [].length + lyK ≤ t✝;  l : 0 ≤ lyK;  h : t ≥ 0
    --> ⊢ 0.96 ^ 0 ≤ E Pw t fun w => if 0 ≤ zeros w then 1 else 0
    | zero => simp
    | succ i ih =>
      --> h✝ : [].length + lyK ≤ t✝
      --> ih : i ≤ lyK → ∀ t ≥ i, 0.96 ^ i ≤ E Pw t fun w => if i ≤ zeros w then 1 else 0;  l : i + 1 ≤ lyK
      --> h : t ≥ i + 1  ⊢ 0.96 ^ (i + 1) ≤ E Pw t fun w => if i + 1 ≤ zeros w then 1 else 0
      grw [show t = t - 1 + 1 by omega, Ew_cons, pow_succ', ih (by omega) (t - 1) (by omega), ← E_const_mul]
      --> ⊢ (E Pw (t - 1) fun w => 0.96 * if i ≤ zeros w then 1 else 0) ≤ E Pw (t - 1) fun w => (24 / 25 * if i + 1 ≤ zeros (false :: w) then 1 else 0) + 1 / 25 * if i + 1 ≤ zeros (true :: w) then 1 else 0
      exact E_mono fun w _ => by norm_num [zeros, Nat.lt_of_succ_le l]
  | cons a s ih =>
    --> a : Bool;  ih : ∀ (t : ℕ), s.length + lyK ≤ t → prob s ≤ E Pw t (weight s)
    --> h : (a :: s).length + lyK ≤ t  ⊢ prob (a :: s) ≤ E Pw t (weight (a :: s))
    simp at h
    --> h : s.length + 1 + lyK ≤ t
    grw [show t = t - 1 + 1 by omega, Ew_cons, prob, ih (t - 1) (by omega), ← E_const_mul]
    --> ⊢ (E Pw (t - 1) fun w => (if cnt (a :: s) < lyK then 0.9999999 * if a = true then 4e-2 else 0.96 else 0) * weight s w) ≤ E Pw (t - 1) fun w => 24 / 25 * weight (a :: s) (false :: w) + 1 / 25 * weight (a :: s) (true :: w)
    exact E_mono fun w _ => by cases a <;> simp [weight] <;> split_ifs <;> linarith

theorem yield_le (Q : Finset _) (t) (h : ∀ s ∈ Q, s.length + lyK ≤ t) : ∑ s ∈ Q, prob s * yield s ≤ E Pw t (growth α) := by
  have y (s) : 0 ≤ yield s := sum_nonneg fun _ _ => Meas.nonneg _ fun _ => Meas.nonneg _ (by simp)
  grw [sum_le_sum fun s hs => mul_le_mul_of_nonneg_right (prob_le F s t (h s hs)) (y s)]
  --> ⊢ ∑ i ∈ Q, E Pw t (weight i) * yield i ≤ E Pw t (growth α)
  simp only [← E_mul_const, ← E_sum]
  --> ⊢ (E Pw t fun w => ∑ i ∈ Q, weight i w * yield i) ≤ E Pw t (growth α)
  refine E_mono fun w _ => ?_
  --> w : List Bool;  x✝ : w.length = t  ⊢ ∑ i ∈ Q, weight i w * yield i ≤ growth α w
  have I j hj := (inv F H w j (mem_range.1 hj)).1
  --> I : ∀ j ∈ range lyJ, IsMean (fun p => Valid lamN p.1 ∧ Valid lamN p.2) (pairs α w j)
  grw [sum_le_sum (g := (if recent w = · then growth α w else 0)) fun s _ => ?_]
  --> ⊢ (∑ i ∈ Q, if recent w = i then growth α w else 0) ≤ growth α w
  all_goals have g : 0 ≤ growth α w := sum_nonneg fun j hj => (I j hj).le (excess_nonneg F (mem_range.1 hj))
  --> g : 0 ≤ growth α w
  · simp [apply_ite (· ≤ growth α w), g]
  --> s : List Bool;  x✝ : s ∈ Q;  g : 0 ≤ growth α w
  --> ⊢ weight s w * yield s ≤ if recent w = s then growth α w else 0
  obtain l | l := le_or_gt (weight s w) 0
  --> l : weight s w ≤ 0
  · exact (mul_nonpos_of_nonpos_of_nonneg l (y s)).trans (by positivity)
  --> l : 0 < weight s w
  obtain ⟨-, r, l⟩ := weight_le F H s w l
  --> r : recent w = s
  --> l : ∀ j < lyJ, ∀ (f : List (ℝ × ℕ) × List (ℝ × ℕ) → ℝ), (∀ (p : List (ℝ × ℕ) × List (ℝ × ℕ)), 0 ≤ f p) → weight s w * batches s j f ≤ pairs α w j f
  rw [if_pos r, yield, mul_sum]
  --> ⊢ ∑ i ∈ range lyJ, weight s w * batches s i (excess i ⊔ 0) ≤ growth α w
  exact sum_le_sum fun j hj => (l j (mem_range.1 hj) _ (by simp)).trans ((I j hj).mono fun p hp => max_le le_rfl (excess_nonneg F (mem_range.1 hj) p hp))

theorem level_step (w) : let Λ w := ∑ j ∈ range lyJ, lyEta j * level α w j
    Λ w + 2 ^ 59 * sure + 0.9999999 / 25 * growth α w ≤ 24 / 25 * Λ (false :: w) + 1 / 25 * Λ (true :: w) := by
  have a := edge_sum F (fun a => level α (a :: w)) (fun j => carry α w j (level α w j)) fun _ _ _ => rfl
  --> a : ∑ j ∈ range lyJ, ins j (carry α w j (level α w j)) = 24 * ∑ j ∈ range lyJ, ↑(lyEta j) * level α (false :: w) j + ∑ j ∈ range lyJ, ↑(lyEta j) * level α (true :: w) j
  have P := left_pos F H w
  --> P : Positive lamN (left α w)
  let B := log (2 ^ 25 * left α w 1)
  have b := edge_sum F (fun _ _ => B) (fun _ _ => B) (by simp)
  --> b : (∑ j ∈ range lyJ, ins j fun x => B) = 24 * ∑ j ∈ range lyJ, ↑(lyEta j) * B + ∑ j ∈ range lyJ, ↑(lyEta j) * B
  suffices ∑ j ∈ range lyJ, (25 * (lyEta j * level α w j) + 0.9999999 * pairs α w j (excess j) + ins j (fun _ => B) - 25 * (lyEta j * B) +
      (lyIn j * (lyC - top j / 72057594037927936) - 11 * (25 * lyEta j - lyIn j : ℕ))) ≤ ∑ j ∈ range lyJ, ins j (carry α w j (level α w j)) by
    --> this : ∑ j ∈ range lyJ, ((25 * (↑(lyEta j) * level α w j) + 0.9999999 * pairs α w j (excess j) + ins j fun x => B) - 25 * (↑(lyEta j) * B) + (↑(lyIn j) * (lyC - ↑(top j) / 72057594037927936) - 11 * ↑(25 * lyEta j - lyIn j))) ≤ ∑ j ∈ range lyJ, ins j (carry α w j (level α w j))
    simp only [sure, growth, sum_add_distrib, sum_sub_distrib, ← mul_sum] at this ⊢; linarith
  --> ⊢ ∑ j ∈ range lyJ, ((25 * (↑(lyEta j) * level α w j) + 0.9999999 * pairs α w j (excess j) + ins j fun x => B) - 25 * (↑(lyEta j) * B) + (↑(lyIn j) * (lyC - ↑(top j) / 72057594037927936) - 11 * ↑(25 * lyEta j - lyIn j))) ≤ ∑ j ∈ range lyJ, ins j (carry α w j (level α w j))
  refine sum_le_sum fun j hj => ?_
  --> j : ℕ;  hj : j ∈ range lyJ  ⊢ … + … ≤ ins j (carry α w j (level α w j))
  clear a b; rw [mem_range] at hj
  --> hj : j < lyJ
  have I := inv F H w j hj
  --> I : Inv lamN (left α w) (vec j) (level α w j) (pairs α w j)
  have f := (Inv.fresh lyM P (vec_pos F hj)).1
  --> f : IsMean (fun p => Valid lamN p.1 ∧ Valid lamN p.2) fun f => post (left α w) (vec j) fun u => f (clones lyM u, clones lyM u)
  have M := I.1.blend (Q := fresh (left α w) j) (t := 0.9999999) f (by norm_num) (by norm_num)
  --> M : IsMean (fun p => Valid lamN p.1 ∧ Valid lamN p.2) (blend 0.9999999 (pairs α w j) (fresh (left α w) j))
  have c (x) : ins j (fun _ => x) = lyIn j * x := by simp [ins, lyIn, sum_mul]
  --> c : ∀ (x : ℝ), (ins j fun x_1 => x) = ↑(lyIn j) * x
  have d (x) (f : ℕ → ℝ) : ins j (x + f ·) = lyIn j * x + ins j f := by simp [← c, ins, mul_add, sum_add_distrib]
  have g : 0.9999999 * pairs α w j (excess j) ≤ blend 0.9999999 (pairs α w j) (fresh (left α w) j) (excess j) :=
    le_add_of_nonneg_right (mul_nonneg (by norm_num) (f.le (excess_nonneg F hj)))
  grw [g]; unfold carry excess
  --> ⊢ ((25 * (↑(lyEta j) * level α w j) + blend 0.9999999 (pairs α w j) (fresh (left α w) j) fun p => ins j fun e => gain (rate e) p - …) + ins j fun x => B) - 25 * (↑(lyEta j) * B) + (↑(lyIn j) * (lyC - ↑(top j) / 72057594037927936) - 11 * ↑(25 * lyEta j - lyIn j)) ≤ ins j fun e => 0.9999999 * level α w j + (1 - 0.9999999) * log ((left α w) (vec j)) + blend 0.9999999 (pairs α w j) (fresh (left α w) j) (gain (rate e))
  simp only [d, c]
  --> ⊢ … + ↑(lyIn j) * B - 25 * (↑(lyEta j) * B) + … ≤ ↑(lyIn j) * (0.9999999 * level α w j + …) + ins j fun x => blend 0.9999999 (pairs α w j) (fresh (left α w) j) (gain (rate x))
  simp only [ins, M.sum, M.mul, sub_eq_add_neg (gain _ _), M.add, M.const, mul_add, sum_add_distrib, ← sum_mul, ← Nat.cast_sum, ← lyIn.eq_1]
  have l := I.le
  --> l : level α w j ≤ log ((left α w) (vec j))  ⊢ (long)
  have p := P.pos (v := 1) (by simp)
  --> p : 0 < (left α w) 1  ⊢ (long)
  have h1 : B ≤ log (left α w (vec j)) := log_le_log (by positivity) (P.le fun u hu => by simpa using (vec_mem F hj hu).1)
  have h2 : log (left α w (vec j)) ≤ B + (11 : ℕ) * 1 := by
    grw [log_le_iff_le_exp (P.pos (vec_pos F hj)), exp_add, exp_nat_mul, ← exp_one_gt_d9, exp_log (by positivity)]
    --> ⊢ (left α w) (vec j) ≤ 2 ^ 25 * (left α w) 1 * 2.7182818283 ^ 11
    linarith [P.le (c := 1 / 2 ^ 40) (h := vec j) (v := 1) fun u hu => by simp; /-> u : ℕ;  hu : u < lamN  ⊢ (2 ^ 40)⁻¹ * vec j u ≤ 1 -/ linarith [(vec_mem F hj hu).2]]
  have h3 := (F.ly_cells j hj).1
  --> h3 : 0.9999999 * ↑(lyIn j) ≤ ↑(25 * lyEta j)  ⊢ (long)
  have h4 : 25 * lyEta j ≤ 25 * lyEta j - lyIn j + lyIn j := le_tsub_add
  generalize 25 * lyEta j - lyIn j = x at h4
  --> x : ℕ;  h4 : 25 * lyEta j ≤ x + lyIn j  ⊢ (long)
  rify at h2 h3 h4
  --> h2 : log ((left α w) (vec j)) ≤ B + 11 * 1;  h3 : 0.9999999 * ↑(lyIn j) ≤ 25 * ↑(lyEta j)
  --> h4 : 25 * ↑(lyEta j) ≤ ↑x + ↑(lyIn j)  ⊢ (long)
  linarith [mul_le_mul_of_nonneg_left h3 (sub_nonneg.2 l), mul_le_mul_of_nonneg_left h4 (sub_nonneg.2 h1), mul_le_mul_of_nonneg_left h2 x.cast_nonneg]

variable (α) in
def Φ := ∑ j ∈ range lyJ, lyEta j * log (α (vec j))

theorem block (T : ℕ) : Φ α + T * 2 ^ 59 * sure + 0.9999999 / 25 * ∑ t ∈ range T, E Pw t (growth α) ≤ E Pw T (Φ <| left α ·) := by
  trans E Pw T fun w => ∑ j ∈ range lyJ, lyEta j * level α w j
  --> ⊢ … ≤ E Pw T fun w => ∑ j ∈ range lyJ, ↑(lyEta j) * level α w j
  · induction T with
    --> ⊢ Φ α + ↑0 * 2 ^ 59 * sure + 0.9999999 / 25 * ∑ t ∈ range 0, E Pw t (growth α) ≤ E Pw 0 …
    | zero => simp [Φ, level]
    | succ T ih =>
      --> ih : Φ α + ↑T * 2 ^ 59 * sure + 0.9999999 / 25 * ∑ t ∈ range T, E Pw t (growth α) ≤ E Pw T fun w => ∑ j ∈ range lyJ, ↑(lyEta j) * level α w j
      --> ⊢ Φ α + ↑(T + 1) * 2 ^ 59 * sure + 0.9999999 / 25 * ∑ t ∈ range (T + 1), E Pw t (growth α) ≤ E Pw (T + 1) …
      grw [Ew_cons, ← E_mono fun w _ => level_step F H w]
      --> ⊢ … ≤ E Pw T fun w => (fun w => …) w + 2 ^ 59 * sure + 0.9999999 / 25 * growth α w
      simp [sum_range_succ, E_add, E_const_mul]; /-> ⊢ Φ α + (↑T + 1) * 2 ^ 59 * sure + 0.9999999 / 25 * (∑ t ∈ range T, E Pw t (growth α) + E Pw T (growth α)) ≤ (E Pw T fun w => …) + 2 ^ 59 * sure + 0.9999999 / 25 * E Pw T (growth α) -/ linarith
  --> ⊢ (E Pw T fun w => ∑ j ∈ range lyJ, ↑(lyEta j) * level α w j) ≤ E Pw T fun x => Φ (left α x)
  refine E_mono fun w _ => sum_le_sum fun j hj => mul_le_mul_of_nonneg_left ?_ (by simp)
  --> w : List Bool;  x✝ : w.length = T;  j : ℕ;  hj : j ∈ range lyJ
  --> ⊢ level α w j ≤ log ((left α w) (vec j))
  exact (inv F H w j (mem_range.1 hj)).le

omit H in
theorem of_block {b : ℝ} (Q) (h : b ≤ sure + 0.9999999 / 25 / 2 ^ 59 * ∑ s ∈ Q, prob s * yield s) :
    (∀ w : List Bool, 0 < w.foldr step 1 0) ∧ LyapGe Pw (·.foldr step 1 0) b := by
  obtain ⟨N, -, -, -, -, -, -, -, -, -, S⟩ := F.ly_sizes
  --> N : 0 < lamN;  S : ∑ j ∈ range lyJ, lyEta j = 576460752303423488
  have app (α u v) : left α (u ++ v) = left (left α v) u := by induction u <;> simp_all only [left, List.cons_append, List.nil_append]
  have e (w : List Bool) (α) : left α w.reverse 1 = α (w.foldr step 1) := by
    induction w generalizing α with
    --> ⊢ (left α [].reverse) 1 = α (List.foldr step 1 [])
    | nil => rfl
    --> a : Bool;  ih : ∀ (α : (ℕ → ℝ) →ₗ[ℝ] ℝ), (left α w.reverse) 1 = α (List.foldr step 1 w)
    --> ⊢ (left α (a :: w).reverse) 1 = α (List.foldr step 1 (a :: w))
    | cons a w ih => rw [List.reverse_cons, app, ih]; /-> ⊢ (left α [a]) (List.foldr step 1 w) = α (List.foldr step 1 (a :: w)) -/ exact congrArg α (funext fun u => row_eq ..)
  have H : Positive lamN (.proj 0) := ⟨fun v hv => hv 0 N, 1, one_pos⟩
  have P := left_pos F H
  --> P : ∀ (w : List Bool), Positive lamN (left (LinearMap.proj 0) w)
  refine ⟨fun w => ((P _).pos (by simp)).trans_eq (e w _), ?_⟩
  --> ⊢ LyapGe Pw (fun x => List.foldr step 1 x 0) b
  let U n := E Pw n (Φ <| left (.proj 0) ·) / 2 ^ 59
  have y := fun t (l : Q.sup List.length + lyK ≤ t) => yield_le F H Q t fun s hs => by grw [← l, ← le_sup hs]
  --> y : ∀ (t : ℕ), Q.sup List.length + lyK ≤ t → ∑ s ∈ Q, prob s * yield s ≤ E Pw t (growth (LinearMap.proj 0))
  generalize _ + lyK = T, ∑ s ∈ Q, prob s * yield s = g at h y
  --> T : ℕ;  g : ℝ;  h : b ≤ sure + 0.9999999 / 25 / 2 ^ 59 * g
  --> y : ∀ (t : ℕ), T ≤ t → g ≤ E Pw t (growth (LinearMap.proj 0))
  refine (RateGe.of_const (u := U) ((0.9999999 / 25 * ∑ t ∈ range T, |g - E Pw t (growth (.proj 0))| - Φ (.proj 0)) / 2 ^ 59)
    fun n => ?_).of_le (-log (1 / 2 ^ 40)) fun n => ?_
  --> n : ℕ
  --> ⊢ ↑n * b - (0.9999999 / 25 * ∑ t ∈ range T, |g - E Pw t (growth (LinearMap.proj 0))| - Φ (LinearMap.proj 0)) / 2 ^ 59 ≤ U n
  · have := sum_le_sum (s := range n) (f := fun t => g - E Pw t (growth (.proj 0)))
      (g := fun t => if t ∈ range T then |g - E Pw t (growth (.proj 0))| else 0) (by clear * - y; /-> ⊢ ∀ i ∈ range n, g - E Pw i (growth (LinearMap.proj 0)) ≤ if i ∈ range T then |g - E Pw i (growth (LinearMap.proj 0))| else 0 -/ grind)
    --> this : ∑ i ∈ range n, (g - E Pw i (growth (LinearMap.proj 0))) ≤ ∑ i ∈ range n, if i ∈ range T then |g - E Pw i (growth (LinearMap.proj 0))| else 0
    grw [sum_ite_mem, inter_subset_right] at this
    --> this : … ≤ ∑ i ∈ range T, …
    simp at this
    --> this : ↑n * g ≤ … + ∑ x ∈ range n, E Pw x (growth (LinearMap.proj 0))
    unfold U; grw [h, ← block F H]; /-> ⊢ ↑n * (sure + 0.9999999 / 25 / 2 ^ 59 * g) - … ≤ (Φ (LinearMap.proj 0) + ↑n * 2 ^ 59 * sure + 0.9999999 / 25 * ∑ t ∈ range n, E Pw t (growth (LinearMap.proj 0))) / 2 ^ 59 -/ linarith
  --> n : ℕ  ⊢ U n - -log (1 / 2 ^ 40) ≤ E Pw n fun x => log ((fun x => List.foldr step 1 x 0) x)
  simp only [U, sub_le_iff_le_add]
  --> ⊢ (E Pw n fun x => Φ (left (LinearMap.proj 0) x)) / 2 ^ 59 ≤ (E Pw n fun x => log (List.foldr step 1 x 0)) + -log (1 / 2 ^ 40)
  rw [← E_const (p := Pw) (n := n) (-_), ← E_add, ← E_div_const, ← Ew_reverse]
  --> ⊢ (E Pw n fun w => Φ (left (LinearMap.proj 0) w.reverse) / 2 ^ 59) ≤ E Pw n fun w => log (List.foldr step 1 w 0) + -log (1 / 2 ^ 40)
  refine E_mono fun w _ => ?_
  --> w : List Bool;  x✝ : w.length = n
  --> ⊢ Φ (left (LinearMap.proj 0) w.reverse) / 2 ^ 59 ≤ log (List.foldr step 1 w 0) + -log (1 / 2 ^ 40)
  rw [div_le_iff₀' (by simp), show (2 ^ 59 : ℝ) = ∑ j ∈ range lyJ, (lyEta j : ℝ) from mod_cast S.symm, sum_mul]
  --> ⊢ … ≤ ∑ i ∈ range lyJ, ↑(lyEta i) * (log (List.foldr step 1 w 0) + -log (1 / 2 ^ 40))
  refine sum_le_sum fun j hj => mul_le_mul_of_nonneg_left ?_ (by simp)
  --> j : ℕ;  hj : j ∈ range lyJ
  --> ⊢ log ((left (LinearMap.proj 0) w.reverse) (vec j)) ≤ log (List.foldr step 1 w 0) + -log (1 / 2 ^ 40)
  rw [mem_range] at hj
  --> hj : j < lyJ
  have := (P w.reverse).pos (vec_pos F hj)
  --> this : 0 < (left (LinearMap.proj 0) w.reverse) (vec j)
  rw [le_add_neg_iff_add_le, add_comm, ← log_mul (by simp) this.ne']
  --> ⊢ log (1 / 2 ^ 40 * (left (LinearMap.proj 0) w.reverse) (vec j)) ≤ log (List.foldr step 1 w 0)
  exact log_le_log (by positivity) (((P _).le fun u hu => by simp; linarith [(vec_mem F hj hu).2]).trans_eq (e w _))

end
end Ly

end

section -- Pair.Main


/-! The sampler underestimates the sum of `prob s * yield s`. -/

namespace Ly
open Finset Real RD Numerics MC Function
noncomputable section
attribute [local irreducible] lyJ lyK lyM lyB lamN lyKappa lyC lamVal start image top D crude lyLo lyHi lyPick lyHead lyNext lyCuts lyFrom lySpan
  lyUnit lyScale lyStake lyCentre lyRuns lyBound sure quiet w0 steps tries moment which medium mark place notch winner Meas.pi range
attribute [local gcongr] mean_mono Meas.mono
set_option allowUnsafeReducibility true
attribute [local reducible] lyOdds

irreducible_def Big : ℕ := 1073741824

abbrev Ex := (unif 4611686018427387904).pi Big

theorem fair : (unif 4611686018427387904).Prob := prob_unif (by simp)

theorem resample {i} (h : i < 1073741824) (f) : Ex f = Ex fun c => mean 4611686018427387904 fun x => f (update c i x) := fair.resample (Big_def ▸ h) f

theorem eval {i} (h : i < 1073741824) (f : ℕ → ℝ) : Ex (f <| · i) = mean 4611686018427387904 f := fair.eval (Big_def ▸ h) f

theorem odds_nonneg (x lo hi) : 0 ≤ lyOdds x lo hi := by unfold lyOdds; /-> ⊢ 0 ≤ if lo ≤ x ∧ x < hi then 4611686018427387904 / ↑(hi - lo) else 0 -/ positivity

theorem mean_odds (n lo hi) : mean n (lyOdds · lo hi) ≤ 2 ^ 62 / n := by
  simp only [lyOdds, ← mem_Ico]
  --> ⊢ (mean n fun x => if x ∈ Ico lo hi then 4611686018427387904 / ↑(hi - lo) else 0) ≤ 2 ^ 62 / ↑n
  grw [mean, sum_ite_mem, sum_const, nsmul_eq_mul, inter_subset_right, Nat.card_Ico, mul_div_left_comm, div_self_le_one]; /-> ⊢ 4611686018427387904 * 1 / ↑n ≤ 2 ^ 62 / ↑n -/ norm_num

theorem over_le (g x lo hi) : lyOver g x lo hi ≤ g / 2 ^ 62 * lyOdds x lo hi := by
  unfold lyOver lyOdds; split_ifs
  --> h✝ : lo ≤ x ∧ x < hi  ⊢ ↑(g / (hi - lo)) ≤ ↑g / 2 ^ 62 * (4611686018427387904 / ↑(hi - lo))
  exacts [Nat.cast_div_le.trans_eq (by ring), by simp]

theorem select {f G : ℕ → ℝ} {n M} {m : ℝ} (lo hi : ℕ → ℕ) (l : ∑ i ∈ range n, G i ≤ m) (hG : ∀ i, 0 ≤ G i)
    (h : ∀ x, f x = 0 ∨ ∃ i < n, f x ≤ G i * lyOdds x (lo i) (hi i)) : mean M f ≤ m * (2 ^ 62 / M) := by
  trans mean M fun x => ∑ i ∈ range n, G i * lyOdds x (lo i) (hi i)
  --> ⊢ mean M f ≤ mean M fun x => ∑ i ∈ range n, G i * lyOdds x (lo i) (hi i)
  · refine mean_mono fun x _ => ?_
    --> x : ℕ;  x✝ : x < M  ⊢ f x ≤ ∑ i ∈ range n, G i * lyOdds x (lo i) (hi i)
    have p (i) (_ : i ∈ range n) := mul_nonneg (hG i) (odds_nonneg x (lo i) (hi i))
    --> p : ∀ i ∈ range n, 0 ≤ G i * lyOdds x (lo i) (hi i)
    obtain h | ⟨i, l, h⟩ := h x
    --> h : f x = 0
    exacts [h ▸ sum_nonneg p, h.trans (single_le_sum p (mem_range.2 l))]
  --> ⊢ (mean M fun x => ∑ i ∈ range n, G i * lyOdds x (lo i) (hi i)) ≤ m * (2 ^ 62 / ↑M)
  grw [← l, mean_sum, sum_mul]
  --> ⊢ (∑ i ∈ range n, mean M fun x => G i * lyOdds x (lo i) (hi i)) ≤ ∑ i ∈ range n, G i * (2 ^ 62 / ↑M)
  exact sum_le_sum fun i _ => (mean_const_mul _).trans_le (mul_le_mul_of_nonneg_left (mean_odds ..) (hG i))

theorem sum_le_sum_of_injOn {α β} [DecidableEq β] {s : Finset α} {t} {f : α → ℝ} {g : β → ℝ} (e : α → β) (i : Set.InjOn e s) (h : s.image e ⊆ t)
    (l : ∀ x ∈ s, f x ≤ g (e x)) (p : ∀ x ∈ t, x ∉ s.image e → 0 ≤ g x) : s.sum f ≤ t.sum g :=
  (sum_le_sum l).trans ((sum_image i).ge.trans (sum_le_sum_of_subset_of_nonneg h p))

theorem floor_le' {a b : ℝ} {n} (h : a ≤ b) (p : 0 ≤ a) : lyFloor a 0 n ≤ b := (floor_le (by simpa)).trans h

theorem mean_turn (k lo hi) : mean 1024 (fun x => lyOdds (turn x k) lo hi) ≤ 2 ^ 62 / 1024 := by
  refine le_trans (congrArg (· / _) ?_).le (mean_odds 1024 lo hi)
  --> ⊢ ∑ k_1 ∈ range 1024, (fun x => lyOdds (turn x k) lo hi) k_1 = ∑ k ∈ range 1024, (fun x => lyOdds x lo hi) k
  refine sum_nbij' (turn · k) (fun y => (y + 391 * k) % 1024) ?_ ?_ ?_ ?_ ?_ <;> simp [turn] <;> omega

def chain (e : ℕ → ℕ) : ℕ → Meas (ℝ × ℕ)
  | 0 => .pure (0, 0)
  | n + 1 => (chain e n).bind (kernel (e n))

def point (e u : ℕ → ℕ) (n) := (∑ m ∈ range n, rate (e m) (u m), u n)
def toWord (a : ℕ → ℕ) := coins (a · == 1)
def ofWord : List Bool → ℕ → ℕ
  | [] => 0
  | a :: s => update (ofWord s) s.length a.toNat

theorem bit_eq {x} (h : x ≤ 1) : (x == 1).toNat = x := by interval_cases x <;> rfl

theorem ofWord_toWord {a} (h : ∀ m, a m ≤ 1) (n m) : ofWord (toWord a n) m = if m < n then a m else 0 := by
  induction n <;> simp_all [toWord, coins, ofWord, bit_eq]; /-> a✝ : ofWord (coins (fun x => a x == 1) n✝) m = if m < n✝ then a m else 0  ⊢ update (ofWord (coins (fun x => a x == 1) n✝)) n✝ (a n✝) m = if m ≤ n✝ then a m else 0 -/ grind

theorem word_spec {a} (h : ∀ m, a m ≤ 1) (n j m) (l : m ≤ n) : cnt (toWord a m) = lyTotal.count a m ∧
    law (toWord a m) (lyTotal.cell n j a (n - m)) = chain (edge n j a) m := by
  induction m with rw [lyTotal.count]
  --> l : 0 ≤ n
  --> ⊢ (cnt (toWord a 0) = if 0 = 0 then lyK else if a (0 - 1) = 0 then lyTotal.count a (0 - 1) + 1 else 0) ∧ law (toWord a 0) (lyTotal.cell n j a (n - 0)) = chain (edge n j a) 0
  | zero => exact ⟨rfl, rfl⟩
  | succ m ih =>
    --> ih : m ≤ n → cnt (toWord a m) = lyTotal.count a m ∧ law (toWord a m) (lyTotal.cell n j a (n - m)) = chain (edge n j a) m
    --> l : m + 1 ≤ n
    --> ⊢ (cnt (toWord a (m + 1)) = if m + 1 = 0 then lyK else if a (m + 1 - 1) = 0 then lyTotal.count a (m + 1 - 1) + 1 else 0) ∧ law (toWord a (m + 1)) (lyTotal.cell n j a (n - (m + 1))) = chain (edge n j a) (m + 1)
    obtain ⟨p, q⟩ := ih (by omega)
    --> p : cnt (toWord a m) = lyTotal.count a m
    --> q : law (toWord a m) (lyTotal.cell n j a (n - m)) = chain (edge n j a) m
    rw [lyTotal.cell, if_neg (by omega), Nat.sub_sub_self (by omega), Nat.sub_sub] at q
    --> q : law (toWord a m) (lyTo (2 * lyTotal.cell n j a (n - (m + 1)) + a m)) = chain (edge n j a) m
    simp [chain, ← p, ← q, toWord, coins, cnt, law, edge, bit_eq (h m)]

variable (F : Facts)
include F

theorem entry_le (e u S) {f : ℝ × ℕ → ℝ} (hf : ∀ x, 0 ≤ f x) : ∑ k ∈ range (lyWidth (e % 2 * lamN + u)),
    chance e u k / 2 ^ 62 * f (S + rate e u, lamCol (lamPtr (e % 2 * lamN + u) + k)) ≤ kernel e (S, u) f := by
  unfold chance scale; split_ifs with h
  swap; /-> h : ¬(e < 2 * lyJ ∧ u < lamN)  ⊢ ∑ x ∈ range (lyWidth (e % 2 * lamN + u)), ↑(0 * piece (start (e / 2)) (lamPtr (e % 2 * lamN + u) + x)) / 2 ^ 62 * f (S + rate e u, lamCol (lamPtr (e % 2 * lamN + u) + x)) ≤ (kernel e (S, u)).int f -/ · simpa using Meas.nonneg _ hf
  --> h : e < 2 * lyJ ∧ u < lamN
  --> ⊢ ∑ x ∈ range (lyWidth (e % 2 * lamN + u)), ↑(4611686018427387904 / ((image e u + 33 * lyWidth (e % 2 * lamN + u)) / 8388608 + 1) * piece (start (e / 2)) (lamPtr (e % 2 * lamN + u) + x)) / 2 ^ 62 * f (S + rate e u, lamCol (lamPtr (e % 2 * lamN + u) + x)) ≤ (kernel e (S, u)).int f
  obtain ⟨j, a, rfl⟩ : ∃ j a, e = 2 * j + Bool.toNat a := ⟨e / 2, e % 2 == 1, by rw [bit_eq] <;> omega⟩
  --> ⊢ ∑ x ∈ range (lyWidth ((2 * j + a.toNat) % 2 * lamN + u)), ↑(4611686018427387904 / ((image (2 * j + a.toNat) u + 33 * lyWidth ((2 * j + a.toNat) % 2 * lamN + u)) / 8388608 + 1) * piece (start ((2 * j + a.toNat) / 2)) (lamPtr ((2 * j + a.toNat) % 2 * lamN + u) + x)) / 2 ^ 62 * f (S + rate (2 * j + a.toNat) u, lamCol (lamPtr ((2 * j + a.toNat) % 2 * lamN + u) + x)) ≤ (kernel (2 * j + a.toNat) (S, u)).int f
  have a1 := a.toNat_le
  --> a1 : a.toNat ≤ 1
  have hj : j < lyJ := by omega
  have p := (row_pos F a u h.2).pos (vec_pos F hj)
  --> p : 0 < (row (a.toNat * lamN + u)) (vec j)
  have l := (image_spec F hj a h.2).2
  --> l : 2 ^ 19 * (row (a.toNat * lamN + u)) (vec j) ≤ ↑(image (2 * j + a.toNat) u) + ∑ x ∈ range (lyWidth (a.toNat * lamN + u)), 33
  simp only [kernel, post, show (2 * j + a.toNat) / 2 = j ∧ (2 * j + a.toNat) % 2 = a.toNat by omega]
  --> ⊢ ∑ x ∈ range (lyWidth (a.toNat * lamN + u)), ↑(4611686018427387904 / ((image (2 * j + a.toNat) u + 33 * lyWidth (a.toNat * lamN + u)) / 8388608 + 1) * piece (start j) (lamPtr (a.toNat * lamN + u) + x)) / 2 ^ 62 * f (S + rate (2 * j + a.toNat) u, lamCol (lamPtr (a.toNat * lamN + u) + x)) ≤ (row (a.toNat * lamN + u)) (vec j * fun v => f (S + rate (2 * j + a.toNat) u, v)) / (row (a.toNat * lamN + u)) (vec j)
  rw [row_eq, sum_div]
  --> ⊢ … ≤ ∑ i ∈ range (lyWidth (a.toNat * lamN + u)), ↑(lamVal (lamPtr (a.toNat * lamN + u) + i)) / 2 ^ 48 * … (lamCol (lamPtr (a.toNat * lamN + u) + i)) / (row (a.toNat * lamN + u)) (vec j)
  refine sum_le_sum fun k _ => ?_
  --> k : ℕ;  x✝ : k ∈ range (lyWidth (a.toNat * lamN + u))
  --> ⊢ ↑(… * piece (start j) (lamPtr (a.toNat * lamN + u) + k)) / 2 ^ 62 * f (S + rate (2 * j + a.toNat) u, lamCol (lamPtr (a.toNat * lamN + u) + k)) ≤ ↑(lamVal (lamPtr (a.toNat * lamN + u) + k)) / 2 ^ 48 * … (lamCol (lamPtr (a.toNat * lamN + u) + k)) / (row (a.toNat * lamN + u)) (vec j)
  simp only [Pi.mul_apply, piece, Nat.cast_mul]
  --> ⊢ ↑(4611686018427387904 / …) * ↑(lyTerm … (lyTotal.work (start j + lamCol (lamPtr (a.toNat * lamN + u) + k))) / 8388608) / 2 ^ 62 * f (S + rate (2 * j + a.toNat) u, lamCol (lamPtr (a.toNat * lamN + u) + k)) ≤ ↑(lamVal (lamPtr (a.toNat * lamN + u) + k)) / 2 ^ 48 * (vec j … * f (S + rate (2 * j + a.toNat) u, lamCol (lamPtr (a.toNat * lamN + u) + k))) / (row (a.toNat * lamN + u)) (vec j)
  generalize row _ _ = z, image _ _ = x, lyWidth _ = n, (S + _, _) = y at *
  --> z : ℝ;  x n : ℕ;  y : ℝ × ℕ;  p : 0 < z;  l : 2 ^ 19 * z ≤ ↑x + ∑ x ∈ range n, 33;  x✝ : k ∈ range n
  --> ⊢ ↑(4611686018427387904 / ((x + 33 * n) / 8388608 + 1)) * … / 2 ^ 62 * f y ≤ … * (… * f y) / z
  have := hf y
  --> this : 0 ≤ f y
  have d := (div_spec (x + 33 * n) (b := 8388608) (by simp)).2
  --> d : ↑(x + 33 * n) + 1 ≤ ↑8388608 * (↑((x + 33 * n) / 8388608) + 1)
  have t (w x : ℕ) : (lyTerm w x : ℝ) ≤ w * x / 536870912 := (le_div_iff₀ (by simp)).2 (mod_cast (term_spec w x).1)
  simp at l d
  --> l : 2 ^ 19 * z ≤ ↑x + ↑n * 33;  d : ↑x + 33 * ↑n + 1 ≤ 8388608 * (↑((x + 33 * n) / 8388608) + 1)
  grw [Nat.cast_div_le, Nat.cast_div_le, t, ← show z / 16 ≤ ((x + 33 * n) / 8388608 + 1 : ℕ) by push_cast; linarith, vec]
  --> ⊢ ↑4611686018427387904 / (z / 16) * (… * ↑(lyTotal.work (start j + lamCol (lamPtr (a.toNat * lamN + u) + k))) / 536870912 / ↑8388608) / 2 ^ 62 * f y ≤ ↑(lamVal (lamPtr (a.toNat * lamN + u) + k)) / 2 ^ 48 * (↑(lyTotal.work (start j + lamCol (lamPtr (a.toNat * lamN + u) + k))) * f y) / z
  apply le_of_eq; field_simp; /-> ⊢ ↑4611686018427387904 * 16 * … * … * f y = … * … * 536870912 * ↑8388608 * 2 ^ 14 * f y -/ ring

theorem move_le (e u S) {f : ℝ × ℕ → ℝ} (hf : ∀ x, 0 ≤ f x) :
    mean 4611686018427387904 (fun x => (min (move e u x) 1 : ℕ) * f (S + rate e u, move e u x - 1)) ≤ kernel e (S, u) f := by
  let r := e % 2 * lamN + u
  let b := lyHead r / 1099511627776 % 512
  let lo k := if k = b then 0 else lyTotal.below piece (scale e u) (start (e / 2)) (lamPtr r) b k
  refine (select lo (fun k => lo k + chance e u k) (entry_le F e u S hf) (fun _ => mul_nonneg (by positivity) (hf _)) fun x => ?_).trans (by norm_num)
  --> x : ℕ
  --> ⊢ … = 0 ∨ ∃ i < lyWidth (e % 2 * lamN + u), ↑(min (move e u x) 1) * f (S + rate e u, move e u x - 1) ≤ ↑(chance e u i) / 2 ^ 62 * f (S + rate e u, lamCol (lamPtr (e % 2 * lamN + u) + i)) * lyOdds x (lo i) (lo i + chance e u i)
  obtain h | ⟨k, l, p, h⟩ : move e u x = 0 ∨ ∃ k < lyWidth r, (lo k ≤ x ∧ x < lo k + chance e u k) ∧ move e u x = lamCol (lamPtr r + k) + 1 := by
    generalize h : move e u x = y
    --> y : ℕ;  h : move e u x = y
    --> ⊢ y = 0 ∨ ∃ k < lyWidth r, (lo k ≤ x ∧ x < lo k + chance e u k) ∧ y = lamCol (lamPtr r + k) + 1
    simp only [move, other, ite_eq_iff] at h
    obtain ⟨h, p⟩ | ⟨-, ⟨h, p⟩ | ⟨-, p⟩⟩ := h
    --> h : lyHead (e % 2 * lamN + u) / 1099511627776 % 512 < lyWidth (e % 2 * lamN + u) ∧ x < chance e u (lyHead (e % 2 * lamN + u) / 1099511627776 % 512)
    --> p : lamCol (lamPtr (e % 2 * lamN + u) + lyHead (e % 2 * lamN + u) / 1099511627776 % 512) + 1 = y
    exacts [.inr ⟨b, h.1, by simpa [lo] using h.2, p.symm⟩, .inr ⟨_, h.1, by rw [show lo _ = _ from if_neg h.2.1]; exact h.2.2, p.symm⟩, .inl p.symm]
  · simp [h]
  refine .inr ⟨k, l, le_of_eq ?_⟩
  --> ⊢ … = ↑(chance e u k) / 2 ^ 62 * f (S + rate e u, lamCol (lamPtr (e % 2 * lamN + u) + k)) * lyOdds x (lo k) (lo k + chance e u k)
  have : chance e u k ≠ 0 := by omega
  simp [h, lyOdds, p, r]; field_simp; /-> ⊢ … * 2 ^ 62 = f (S + rate e u, lamCol (lamPtr (e % 2 * lamN + u) + k)) * 4611686018427387904 -/ ring

theorem ratio_le (e u S mode) (v : ℕ → ℕ) {f : ℝ × ℕ → ℝ} (hf : ∀ x, 0 ≤ f x) :
    mean 8388608 (fun x => ratio e u (v x) mode x * f (S + rate e u, v x)) ≤ kernel e (S, u) f * (2 ^ 62 / 8388608) := by
  let p := lyAt ((if mode < 2 then e % 2 + 2 else e % 2) * lamN + u)
  refine select (lyLo <| p + ·) (lyHi <| p + ·) (entry_le F e u S hf) (fun _ => mul_nonneg (by positivity) (hf _)) fun x => ?_
  --> x : ℕ
  --> ⊢ … = 0 ∨ ∃ i < lyWidth (e % 2 * lamN + u), ↑(ratio e u (v x) mode x) * f (S + rate e u, v x) ≤ ↑(chance e u i) / 2 ^ 62 * f (S + rate e u, lamCol (lamPtr (e % 2 * lamN + u) + i)) * lyOdds x (lyLo (p + i)) (lyHi (p + i))
  delta ratio; extract_lets r k; split_ifs with h
  --> r k : ℕ;  h : k < lyWidth (e % 2 * lamN + u) ∧ lamCol (lamPtr (e % 2 * lamN + u) + k) = v x
  --> ⊢ ↑(lyOver (chance e u k) x (lyLo (lyAt r + k)) (lyHi (lyAt r + k))) * f (S + rate e u, v x) = 0 ∨ ∃ i < lyWidth (e % 2 * lamN + u), ↑(lyOver (chance e u k) x (lyLo (lyAt r + k)) (lyHi (lyAt r + k))) * f (S + rate e u, v x) ≤ …
  exacts [.inr ⟨k, h.1, by rw [h.2, mul_right_comm]; exact mul_le_mul_of_nonneg_right (over_le ..) (hf _)⟩, by simp]

theorem factor_le (e w S S' mode g) (v : ℕ → ℕ) {f : ℝ × ℕ → ℝ × ℕ → ℝ} (hf : ∀ x y, 0 ≤ f x y) : mean (65536 * 8388608 * 8388608)
    (fun x => factor e w (v x) mode x g * f (S + rate e (w % 65536), v x % 65536) (S' + rate e (w / 65536 % 65536), v x / 65536 % 65536)) ≤
    g * 2 ^ 62 * kernel e (S, w % 65536) fun x => kernel e (S', w / 65536 % 65536) (f x) := by
  obtain ⟨V, h⟩ : ∃ V : ℕ → ℕ → ℕ, ∀ u v x, V u x = v ∨ ratio e u v mode x = 0 :=
    ⟨_, fun u v x => or_iff_not_imp_left.2 fun h => if_neg fun p => h p.2⟩
  simp only [factor]
  --> ⊢ (mean (65536 * 8388608 * 8388608) fun x => ↑(lyOver g (x / 8388608 / 8388608) (lyCuts w mode % 4294967296 * (1 - e % 2)) (if e % 2 = 0 then lyCuts w mode / 4294967296 else lyCuts w mode % 4294967296)) * ↑(ratio e (w % 65536) (v x % 65536) mode (x / 8388608 % 8388608)) * ↑(ratio e (w / 65536 % 65536) (v x / 65536 % 65536) mode (x % 8388608)) * …) ≤ …
  generalize w % 65536 = u, w / 65536 % 65536 = u', _ * (1 - e % 2) = lo, ite (e % 2 = 0) (_ : ℕ) _ = hi
  --> u u' lo hi : ℕ
  --> ⊢ (mean (65536 * 8388608 * 8388608) fun x => ↑(lyOver g (x / 8388608 / 8388608) lo hi) * ↑(ratio e u (v x % 65536) mode (x / 8388608 % 8388608)) * ↑(ratio e u' (v x / 65536 % 65536) mode (x % 8388608)) * f (S + rate e u, v x % 65536) (S' + rate e u', v x / 65536 % 65536)) ≤ ↑g * 2 ^ 62 * (kernel e (S, u)).int fun x => (kernel e (S', u')).int (f x)
  have n (x) := (kernel e (S', u')).nonneg (hf x)
  --> n : ∀ (x : ℝ × ℕ), 0 ≤ (kernel e (S', u')).int (f x)
  let G a b c := lyOver g a lo hi * (ratio e u (V u b) mode b * (ratio e u' (V u' c) mode c * f (S + rate e u, V u b) (S' + rate e u', V u' c)))
  refine (mean_mono fun x _ => ?_).trans ((mean_div_mod _ _ fun q => G (q / 8388608) (q % 8388608)).trans_le
    ((mean_div_mod _ _ fun a b => mean _ (G a b)).trans_le ?_))
  --> x : ℕ;  x✝ : x < 65536 * 8388608 * 8388608
  --> ⊢ … ≤ G (x / 8388608 / 8388608) (x / 8388608 % 8388608) (x % 8388608)
  · obtain a | a := h u (v x % 65536) (x / 8388608 % 8388608) <;> obtain b | b := h u' (v x / 65536 % 65536) (x % 8388608) <;> simp [G, a, b, mul_assoc] <;>
      grw [← hf] <;> simp
  --> ⊢ (mean 65536 fun i => mean 8388608 fun b => mean 8388608 (G i b)) ≤ …
  have : 0 ≤ mean 65536 (lyOver g · lo hi) := by unfold mean; /-> ⊢ 0 ≤ (∑ k ∈ range 65536, (fun x => ↑(lyOver g x lo hi)) k) / ↑65536 -/ positivity
  simp only [G, mean_const_mul]
  --> ⊢ (mean 65536 fun i => ↑(lyOver g i lo hi) * mean 8388608 fun k => ↑(ratio e u (V u k) mode k) * mean 8388608 fun k_1 => ↑(ratio e u' (V u' k_1) mode k_1) * f (S + rate e u, V u k) (S' + rate e u', V u' k_1)) ≤ …
  grw [ratio_le F e u' S' mode _ (hf _)]
  --> ⊢ (mean 65536 fun i => ↑(lyOver g i lo hi) * mean 8388608 fun k => ↑(ratio e u (V u k) mode k) * ((kernel e (S', u')).int (f (S + rate e u, V u k)) * (2 ^ 62 / 8388608))) ≤ …
  simp only [← mul_assoc, mean_mul_const]
  --> ⊢ ((mean 65536 fun k => ↑(lyOver g k lo hi)) * mean 8388608 fun k => ↑(ratio e u (V u k) mode k) * …) * (2 ^ 62 / 8388608) ≤ …
  grw [ratio_le F e u S mode _ n]
  --> ⊢ … * (((kernel e (S, u)).int …) * (2 ^ 62 / 8388608)) * (2 ^ 62 / 8388608) ≤ ↑g * 2 ^ 62 * (kernel e (S, u)).int fun x => (kernel e (S', u')).int (f x)
  have := (kernel e (S, u)).nonneg n
  --> this : 0 ≤ (kernel e (S, u)).int fun x => (kernel e (S', u')).int (f x)
  grw [over_le, mean_const_mul, mean_odds]; /-> ⊢ ↑g / 2 ^ 62 * (2 ^ 62 / ↑65536) * … * (2 ^ 62 / 8388608) ≤ … -/ linarith

theorem run_le (e n) (h : n < 20000) (f : ℝ × ℕ → ℝ) (hf : ∀ x, 0 ≤ f x) : let R c := lyTotal.run move (fun _ _ => c) e 0 0
    Ex (fun c => (min (R c n) 1 : ℕ) * f (point e (R c · - 1) n)) ≤ chain e n f := by
  intro R
  --> R : (ℕ → ℕ) → ℕ → ℕ
  --> ⊢ (Ex.int fun c => ↑(min (R c n) 1) * f (point e (fun x => R c x - 1) n)) ≤ (chain e n).int f
  have s (c m) : R c m = if m = 0 then 1 else if R c (m - 1) = 0 then 0 else move (e (m - 1)) (R c (m - 1) - 1) (c (m - 1)) := lyTotal.run.eq_def ..
  clear_value R
  induction n generalizing f with
  --> h : 0 < 20000
  --> ⊢ (Ex.int fun c => ↑(min (R c 0) 1) * f (point e (fun x => R c x - 1) 0)) ≤ (chain e 0).int f
  | zero => simp [point, s _ 0, fair.pi _ _, chain]
  | succ n ih =>
    --> ih : n < 20000 → ∀ (f : ℝ × ℕ → ℝ), (∀ (x : ℝ × ℕ), 0 ≤ f x) → (Ex.int fun c => ↑(min (R c n) 1) * f (point e (fun x => R c x - 1) n)) ≤ (chain e n).int f
    --> h : n + 1 < 20000
    --> ⊢ (Ex.int fun c => ↑(min (R c (n + 1)) 1) * f (point e (fun x => R c x - 1) (n + 1))) ≤ (chain e (n + 1)).int f
    have a (c k m) (h : m ≤ n) : R (update c n k) m = R c m := by clear ih; induction m <;> rw [s, s c] <;> clear s <;> grind
    rw [resample (i := n) (by omega)]
    --> ⊢ (Ex.int fun c => mean 4611686018427387904 fun x => ↑(min (R (update c n x) (n + 1)) 1) * f (point e (fun x_1 => R (update c n x) x_1 - 1) (n + 1))) ≤ (chain e (n + 1)).int f
    refine le_trans (Ex.mono fun c => ?_) (ih (by omega) _ fun _ => Meas.nonneg _ hf)
    --> c : ℕ → ℕ
    --> ⊢ (mean 4611686018427387904 …) ≤ ↑(min (R c n) 1) * (kernel (e n) (point e (fun x => R c x - 1) n)).int f
    simp +contextual (maxDischargeDepth := 4) [point, sum_range_succ, s _ (n + 1), a, le_of_lt, mem_range.1, -mem_range, -Nat.cast_min]
    --> ⊢ (mean 4611686018427387904 fun x => ↑(min (if R c n = 0 then 0 else move (e n) (R c n - 1) x) 1) * f (∑ x ∈ range n, rate (e x) (R c x - 1) + rate (e n) (R c n - 1), (if R c n = 0 then 0 else move (e n) (R c n - 1) x) - 1)) ≤ ↑(min (R c n) 1) * (kernel (e n) (∑ x ∈ range n, rate (e x) (R c x - 1), R c n - 1)).int f
    split_ifs with z
    --> z : R c n = 0  ⊢ (mean 4611686018427387904 fun x => ↑(min 0 1) * f (…, 0 - 1)) ≤ …
    · simp [z, mean]
    --> z : ¬R c n = 0
    --> ⊢ (mean 4611686018427387904 fun x => ↑(min (move (e n) (R c n - 1) x) 1) * f (…, move (e n) (R c n - 1) x - 1)) ≤ …
    rw [min_eq_right (Nat.one_le_iff_ne_zero.2 z), Nat.cast_one, one_mul]; /-> ⊢ (mean 4611686018427387904 fun x => ↑(min (move (e n) (R c n - 1) x) 1) * f (∑ x ∈ range n, rate (e x) (R c x - 1) + rate (e n) (R c n - 1), move (e n) (R c n - 1) x - 1)) ≤ (kernel (e n) (∑ x ∈ range n, rate (e x) (R c x - 1), R c n - 1)).int f -/ exact move_le F _ _ _ hf

theorem walk_le (b m0 n) (e g : ℕ → ℕ) (h : n < 20000) (f : ℝ × ℕ → ℝ × ℕ → ℝ) (hf : ∀ x y, 0 ≤ f x y) : let W c := lyTotal.walk m0 (mine c b m0)
    Ex (fun c => (∏ m ∈ range n, factor (e m) (W c m) (W c (m + 1)) (m0 + 1 - m) (mine c b m0 m) (g m)) *
      f (point e (W c · % 65536) n) (point e (W c · / 65536 % 65536) n)) ≤ (∏ m ∈ range n, g m * 2 ^ 62 : ℝ) * chain e n fun x => chain e n (f x) := by
  intro W
  --> W : (ℕ → ℕ) → ℕ → ℕ
  --> ⊢ (Ex.int fun c => (∏ m ∈ range n, factor (e m) (W c m) (W c (m + 1)) (m0 + 1 - m) (mine c b m0 m) (g m)) * f (point e (fun x => W c x % 65536) n) (point e (fun x => W c x / 65536 % 65536) n)) ≤ (∏ m ∈ range n, ↑(g m) * 2 ^ 62) * (chain e n).int fun x => (chain e n).int (f x)
  have s (c m) : W c m = if m = 0 then _ else lyNext (W c (m - 1)) (mine c b m0 (m - 1)) _ := lyTotal.walk.eq_def ..
  --> s : ∀ (c : ℕ → ℕ) (m : ℕ), W c m = if m = 0 then 4294967296 * lyK + 13835058055282163712 else lyNext (W c (m - 1)) (mine c b m0 (m - 1)) (m0 + 2 - m)
  clear_value W
  obtain ⟨i, hi⟩ : ∃ i : ℕ → ℕ, ∀ c m, mine c b m0 m = c (4096 * m + i m % 4096) := ⟨_, fun _ _ => rfl⟩
  simp only [hi] at s ⊢; clear hi
  --> s : ∀ (c : ℕ → ℕ) (m : ℕ), W c m = if m = 0 then … else lyNext (W c (m - 1)) (c (4096 * (m - 1) + i (m - 1) % 4096)) (m0 + 2 - m)
  --> ⊢ (Ex.int fun c => (∏ x ∈ range n, factor (e x) (W c x) (W c (x + 1)) (m0 + 1 - x) (c (4096 * x + i x % 4096)) (g x)) * …) ≤ …
  induction n generalizing f with
  --> h : 0 < 20000
  --> ⊢ (Ex.int fun c => (∏ x ∈ range 0, …) * f (point e (fun x => W c x % 65536) 0) (point e (fun x => W c x / 65536 % 65536) 0)) ≤ (∏ m ∈ range 0, ↑(g m) * 2 ^ 62) * (chain e 0).int fun x => (chain e 0).int (f x)
  | zero => simp [point, fair.pi _ _, chain, fun c => show W c 0 % 65536 = 0 ∧ W c 0 / 65536 % 65536 = 0 by rw [s, if_pos rfl]; /-> ⊢ (4294967296 * lyK + 13835058055282163712) % 65536 = 0 ∧ (4294967296 * lyK + 13835058055282163712) / 65536 % 65536 = 0 -/ omega]
  | succ n ih =>
    --> ih : n < 20000 → ∀ (f : ℝ × ℕ → ℝ × ℕ → ℝ), (∀ (x y : ℝ × ℕ), 0 ≤ f x y) → (Ex.int fun c => (∏ x ∈ range n, factor (e x) (W c x) (W c (x + 1)) (m0 + 1 - x) (c (4096 * x + i x % 4096)) (g x)) * f (point e (fun x => W c x % 65536) n) (point e (fun x => W c x / 65536 % 65536) n)) ≤ (∏ m ∈ range n, ↑(g m) * 2 ^ 62) * (chain e n).int fun x => (chain e n).int (f x)
    --> h : n + 1 < 20000
    --> ⊢ (Ex.int fun c => (∏ x ∈ range (n + 1), …) * f (point e (fun x => W c x % 65536) (n + 1)) (point e (fun x => W c x / 65536 % 65536) (n + 1))) ≤ (∏ m ∈ range (n + 1), ↑(g m) * 2 ^ 62) * (chain e (n + 1)).int fun x => (chain e (n + 1)).int (f x)
    have u (c : ℕ → ℕ) (k m) (h : m < n) : update c (4096 * n + i n % 4096) k (4096 * m + i m % 4096) = _ := update_of_ne (by omega) ..
    --> u : ∀ (c : ℕ → ℕ) (k m : ℕ), m < n → update c (4096 * n + i n % 4096) k (4096 * m + i m % 4096) = c (4096 * m + i m % 4096)
    have a (c k m) (h : m ≤ n) : W (update c (4096 * n + i n % 4096) k) m = W c m := by
      clear ih; induction m <;> rw [s, s c] <;> clear s <;> grind
    rw [resample (i := 4096 * n + i n % 4096) (by omega)]
    refine le_trans (Ex.mono fun c => ?_) ((ih (by omega) (fun x y => g n * 2 ^ 62 * kernel (e n) x fun x => kernel (e n) y (f x))
      fun _ _ => mul_nonneg (by positivity) (Meas.nonneg _ fun _ => Meas.nonneg _ (hf _))).trans_eq ?_)
    --> c : ℕ → ℕ  ⊢ (long)
    · simp only [point, sum_range_succ, prod_range_succ, mul_assoc (∏ _ ∈ _, _)]
      simp +contextual (maxDischargeDepth := 4) [a, u, le_of_lt, mem_range.1, -mem_range, mean_const_mul]
      rw [show 4611686018427387904 = 65536 * 8388608 * 8388608 from rfl]
      refine mul_le_mul_of_nonneg_left ?_ (by simp only [factor]; positivity)
      with_reducible exact factor_le F _ _ _ _ _ _ _ hf
    --> ⊢ ((∏ m ∈ range n, ↑(g m) * 2 ^ 62) * (chain e n).int fun x => (chain e n).int fun y => ↑(g n) * 2 ^ 62 * (kernel (e n) x).int fun x => (kernel (e n) y).int (f x)) = …
    simp only [Meas.const_mul, prod_range_succ, chain, Meas.bind_int, (kernel _ _).comm (chain e n), mul_assoc]

theorem worth_le (b m0 n j) {a} (ha : ∀ m, a m ≤ 1) (h : n < 20000) : lyKappa * 0.96 ^ lyK * (lyM + 1) ^ 2 *
    (Ex fun c => Ex.pi lyM fun A => Ex.pi lyM fun B => worth c (fun s r m => if s = 0 then A r m else B r m) b m0 n j a (lyTotal.count a) (edge n j a)) ≤
    prob (toWord a n) * batches (toWord a n) j (excess j ⊔ 0) := by
  have k := F.ly_sizes.2.2.2.2.2.2.1
  --> k : 0 < lyKappa
  have L := (word_spec ha n j n le_rfl).2
  --> L : law (toWord a n) (lyTotal.cell n j a (n - n)) = chain (edge n j a) n
  rw [lyTotal.cell, if_pos (by omega)] at L
  --> L : law (toWord a n) j = chain (edge n j a) n
  rw [batches, L]; generalize edge n j a = e
  --> e : ℕ → ℕ
  --> ⊢ (… * Ex.int fun c => (Ex.pi lyM).int fun A => (Ex.pi lyM).int fun B => worth c … b m0 n j a (lyTotal.count a) e) ≤ prob (toWord a n) * both (iid (chain e n) (lyM + 1)).int (iid (chain e n) (lyM + 1)).int (excess j ⊔ 0)
  let g m := if lyTotal.count a (m + 1) < lyK then (24 - 23 * a m) * 184467422290351442 else 0
  have P (n) : lyKappa * 0.96 ^ lyK * ∏ m ∈ range n, (g m / 2 ^ 62 : ℝ) ≤ prob (toWord a n) := by
    induction n with
    --> h : n < 20000;  L : law (toWord a n) j = chain (edge n j a) n
    --> ⊢ lyKappa * 0.96 ^ lyK * ∏ m ∈ range 0, ↑(g m) / 2 ^ 62 ≤ prob (toWord a 0)
    | zero => simp [toWord, coins, prob]
    | succ n ih =>
      --> ih : lyKappa * 0.96 ^ lyK * ∏ m ∈ range n, ↑(g m) / 2 ^ 62 ≤ prob (toWord a n)
      --> ⊢ lyKappa * 0.96 ^ lyK * ∏ m ∈ range (n + 1), ↑(g m) / 2 ^ 62 ≤ prob (toWord a (n + 1))
      have : cnt (_ :: toWord a n) = _ := (word_spec ha _ j (n + 1) le_rfl).1
      --> this : cnt ((fun x => a x == 1) n :: toWord a n) = lyTotal.count a (n + 1)
      grw [prod_range_succ_comm, mul_left_comm, toWord, coins, prob, ← toWord, ← ih, this]
      --> ⊢ ↑(g n) / 2 ^ 62 * (lyKappa * 0.96 ^ lyK * ∏ x ∈ range n, ↑(g x) / 2 ^ 62) ≤ (if lyTotal.count a (n + 1) < lyK then 0.9999999 * if (a n == 1) = true then 4e-2 else 0.96 else 0) * (lyKappa * 0.96 ^ lyK * ∏ m ∈ range n, ↑(g m) / 2 ^ 62)
      gcongr ?_ * _
      --> ⊢ ↑(g n) / 2 ^ 62 ≤ if lyTotal.count a (n + 1) < lyK then … else 0
      unfold g; have := ha n; /-> this : a n ≤ 1  ⊢ ↑(if lyTotal.count a (n + 1) < lyK then (24 - 23 * a n) * 184467422290351442 else 0) / 2 ^ 62 ≤ … -/ interval_cases a n <;> simp <;> split_ifs <;> norm_num
  let H := share₂ (fun x y : ℝ × ℕ => crude j x.2 y.2) (excess j ⊔ 0)
  have H0 (x y A B) : 0 ≤ H x y A B := mul_nonneg (div_nonneg (by simp) (Meas.nonneg _ fun _ => Meas.nonneg _ (by simp))) (by simp)
  have H1 (x y A) := (iid (chain e n) lyM).nonneg (H0 x y A)
  --> H1 : ∀ (x y : ℝ × ℕ) (A : List (ℝ × ℕ)), 0 ≤ (iid (chain e n) lyM).int (H x y A)
  have H2 (x y) := (iid (chain e n) lyM).nonneg (H1 x y)
  --> H2 : ∀ (x y : ℝ × ℕ), 0 ≤ (iid (chain e n) lyM).int fun x_1 => (iid (chain e n) lyM).int (H x y x_1)
  refine le_trans ?_ (mul_le_mul_of_nonneg (P n) (exchange₂ (fun x y => crude j x.2 y.2) lyM (by simp)
    (by simp +contextual [excess, gain, lse, mass])) (by positivity) (Meas.nonneg _ fun _ => Meas.nonneg _ (by simp)))
  --> ⊢ … ≤ (lyKappa * 0.96 ^ lyK * ∏ m ∈ range n, ↑(g m) / 2 ^ 62) * ((↑lyM + 1) ^ 2 * (chain e n).int fun x => (chain e n).int fun y => (iid (chain e n) lyM).int fun A => (iid (chain e n) lyM).int (share₂ (fun x y => crude j x.2 y.2) (excess j ⊔ 0) x y A))
  have W := mul_le_mul_of_nonneg_left (walk_le F b m0 n e g h _ H2) (a := (4611686018427387904 ^ (2 * n))⁻¹) (by positivity)
  rw [← Ex.const_mul] at W
  refine (mul_le_mul_of_nonneg_left (le_trans (Ex.mono fun c => ?_) W) (by positivity)).trans_eq ?_
  swap
  --> ⊢ … * ((4611686018427387904 ^ (2 * n))⁻¹ * ((∏ m ∈ range n, ↑(g m) * 2 ^ 62) * (chain e n).int fun x => (chain e n).int fun y => (iid (chain e n) lyM).int fun x_1 => (iid (chain e n) lyM).int (H x y x_1))) = …
  · simp only [prod_mul_distrib, prod_div_distrib, prod_const, card_range, pow_mul', H, show (2 : ℝ) ^ 62 = 4611686018427387904 by norm_num]; /-> ⊢ … * (((4611686018427387904 ^ n) ^ 2)⁻¹ * ((∏ x ∈ range n, ↑(g x)) * 4611686018427387904 ^ n * (chain e n).int fun x => (chain e n).int fun y => (iid (chain e n) lyM).int fun x_1 => (iid (chain e n) lyM).int (share₂ (fun x y => crude j x.2 y.2) (excess j ⊔ 0) x y x_1))) = lyKappa * 0.96 ^ lyK * ((∏ x ∈ range n, ↑(g x)) / 4611686018427387904 ^ n) * … -/ field_simp
  --> c : ℕ → ℕ  ⊢ (long)
  have R := pi_le (run_le F e n h) lyM
  --> R : ∀ (f : List (ℝ × ℕ) → ℝ), (∀ (x : List (ℝ × ℕ)), 0 ≤ f x) → ((Ex.pi lyM).int fun c => ↑(∏ i ∈ range lyM, min ((fun c => lyTotal.run move (fun x x_1 => c) e 0 0) (c i) n) 1) * f (coins (fun x => point e (fun x_1 => (fun c => lyTotal.run move (fun x x_2 => c) e 0 0) (c x) x_1 - 1) n) lyM)) ≤ (iid (chain e n) lyM).int f
  --> ⊢ (long)
  refine le_trans (le_of_eq ?_) (mul_le_mul_of_nonneg_left (mul_le_mul_of_nonneg_left (le_trans (Meas.mono _ fun A =>
    mul_le_mul_of_nonneg_left (R _ (H0 _ _ _)) (Nat.cast_nonneg _)) (R _ (H1 _ _))) (by simp only [factor]; positivity)) (by positivity))
  simp only [← Meas.const_mul]
  refine Meas.congr _ fun A => Meas.congr _ fun B => ?_
  --> A B : ℕ → ℕ → ℕ  ⊢ (long)
  have r (s r m) : lyTotal.run move (fun s r m => if s = 0 then A r m else B r m) e s r m = lyTotal.run move (fun _ _ => if s = 0 then A r else B r) e 0 0 m := by
    clear * -; induction m <;> rw [lyTotal.run, lyTotal.run.eq_def _ (fun _ _ => ite (s = 0) _ _)] <;> simp [*, ite_apply]
  --> r : ∀ (s r m : ℕ), lyTotal.run move (fun s r m => if s = 0 then A r m else B r m) e s r m = lyTotal.run move (fun x x_1 => if s = 0 then A r else B r) e 0 0 m
  --> ⊢ (long)
  have l (u : ℕ → ℕ) : ∑ m ∈ range n, rate (e m) (u m) = n * lyC - (∑ m ∈ range n, D (e m) (u m) : ℕ) / 70368744177664 := by simp [rate, sum_div]
  simp +contextual only [worth, odds, share, surplus, now, after, load, state, r, H, share₂, excess, ins, gain, lse, mass, LinearMap.coe_mk, AddHom.coe_mk, tot_cons,
    tot_coins, point, l, sum_range_succ_comm, if_pos, mem_range.1, lt_irrefl, if_false, one_ne_zero, Pi.sup_apply, Pi.zero_apply, ← exp_add, add_zero, show lyPsi = Ψ from rfl, g]
  simp only [div_eq_inv_mul _ (_ ^ _), mul_assoc]; rfl

theorem quiet_le : quiet ≤ 0.9999999 / 25 / 2 ^ 59 * (prob [] * yield []) := by
  have k := F.ly_sizes.2.2.2.2.2.2.1
  --> k : 0 < lyKappa
  have e (n f) : iid (.pure ((0, 0) : ℝ × ℕ)) n f = f (.replicate n (0, 0)) := by clear * -; induction n generalizing f <;> simp [iid, List.replicate, *]
  have g (n y) : gain y (.replicate (n + 1) (0, 0), .replicate (n + 1) (0, 0)) = y 0 := by
    simp [gain, lse, mass, tot, Ψ, log_mul, Nat.cast_add_one_ne_zero]
  simp only [prob, yield, batches, both, law, e, Pi.sup_apply]
  --> ⊢ quiet ≤ 0.9999999 / 25 / 2 ^ 59 * (lyKappa * 0.96 ^ lyK * ∑ j ∈ range lyJ, max (excess j (List.replicate (lyM + 1) (0, 0), List.replicate (lyM + 1) (0, 0))) (0 (List.replicate (lyM + 1) (0, 0), List.replicate (lyM + 1) (0, 0))))
  grw [← le_max_left]
  --> ⊢ quiet ≤ 0.9999999 / 25 / 2 ^ 59 * (lyKappa * 0.96 ^ lyK * ∑ j ∈ range lyJ, excess j …)
  simp only [excess, ins, g, rate, sub_sub_sub_cancel_left, quiet]
  linarith only

theorem value_le : ∃ Q : Finset _, ∀ b, lyKappa * 0.96 ^ lyK * (lyM + 1) ^ 2 * (Ex fun c => Ex.pi lyM fun A => Ex.pi lyM fun B =>
    ∑ m0 ∈ range 16384, ∑ t ∈ range 1024, ∑ j ∈ range lyJ, value c (fun s r m => if s = 0 then A r m else B r m) b m0 (m0 + 1 + t) j) ≤ ∑ s ∈ Q.erase [], prob s * yield s := by
  obtain ⟨Q, hQ⟩ : ∃ Q : Finset _, ∀ s, s ∈ Q ↔ s.length < 20000 ∧ toWord (ofWord s) s.length = s :=
    ((List.finite_length_lt Bool 20000).inter_of_left _).exists_finset
  --> Q : Finset (List Bool)
  --> hQ : ∀ (s : List Bool), s ∈ Q ↔ s.length < 20000 ∧ toWord (ofWord s) s.length = s
  have k := F.ly_sizes.2.2.2.2.2.2.1
  --> k : 0 < lyKappa
  refine ⟨Q, fun b => le_trans ?_ (sum_le_sum fun s hs => (sum_le_sum (s := range lyJ) fun j _ => worth_le F b (lyTotal.cut (ofWord s) s.length) _ j (a := ofWord s)
    (by clear * -; fun_induction ofWord s <;> [simp; grind [Bool.toNat_le]]) ((hQ s).1 (mem_of_mem_erase hs)).1).trans_eq (by rw [((hQ s).1 (mem_of_mem_erase hs)).2, yield, mul_sum]))⟩
  --> b : ℕ
  --> ⊢ … ≤ ∑ i ∈ Q.erase [], ∑ i_1 ∈ range lyJ, lyKappa * 0.96 ^ lyK * (↑lyM + 1) ^ 2 * Ex.int fun c => (Ex.pi lyM).int fun A => (Ex.pi lyM).int fun B => worth c (fun s r m => if s = 0 then A r m else B r m) b (lyTotal.cut (ofWord i) i.length) i.length i_1 (ofWord i) (lyTotal.count (ofWord i)) (edge i.length i_1 (ofWord i))
  simp only [← mul_sum, ← Meas.sum]
  --> ⊢ … ≤ … * Ex.int fun x => (Ex.pi lyM).int fun x_1 => (Ex.pi lyM).int fun x_2 => ∑ i ∈ Q.erase [], ∑ i_1 ∈ range lyJ, worth x (fun s r m => if s = 0 then x_1 r m else x_2 r m) b (lyTotal.cut (ofWord i) i.length) i.length i_1 (ofWord i) (lyTotal.count (ofWord i)) (edge i.length i_1 (ofWord i))
  refine mul_le_mul_of_nonneg_left (Meas.mono _ fun c => Meas.mono _ fun A => Meas.mono _ fun B => ?_) (by positivity)
  --> c : ℕ → ℕ;  A B : ℕ → ℕ → ℕ
  --> ⊢ … ≤ ∑ i ∈ Q.erase [], ∑ i_1 ∈ range lyJ, worth c (fun s r m => if s = 0 then A r m else B r m) b (lyTotal.cut (ofWord i) i.length) i.length i_1 (ofWord i) (lyTotal.count (ofWord i)) (edge i.length i_1 (ofWord i))
  have e (m n) : ofWord (toWord (letter c b m n) n) = letter c b m n := funext fun i => by rw [ofWord_toWord] <;> clear * - <;> grind [letter]
  have l (a n) : (toWord a n).length = n := coins_length ..
  rw [← sum_product']
  --> ⊢ ∑ x ∈ range 16384 ×ˢ range 1024, ∑ j ∈ range lyJ, value c … b x.1 (x.1 + 1 + x.2) j ≤ …
  simp only [value, sum_ite_irrel, sum_const_zero]
  --> ⊢ (∑ x ∈ range 16384 ×ˢ range 1024, if lyTotal.cut (letter c b x.1 (x.1 + 1 + x.2)) (x.1 + 1 + x.2) = x.1 then ∑ x_1 ∈ range lyJ, worth c … b x.1 (x.1 + 1 + x.2) x_1 (letter c b x.1 (x.1 + 1 + x.2)) (lyTotal.count (letter c b x.1 (x.1 + 1 + x.2))) (edge (x.1 + 1 + x.2) x_1 (letter c b x.1 (x.1 + 1 + x.2))) else 0) ≤ …
  rw [← sum_filter]
  --> ⊢ ∑ a ∈ range 16384 ×ˢ range 1024 with lyTotal.cut (letter c b a.1 (a.1 + 1 + a.2)) (a.1 + 1 + a.2) = a.1, ∑ x ∈ range lyJ, worth c … b a.1 (a.1 + 1 + a.2) x (letter c b a.1 (a.1 + 1 + a.2)) (lyTotal.count (letter c b a.1 (a.1 + 1 + a.2))) (edge (a.1 + 1 + a.2) x (letter c b a.1 (a.1 + 1 + a.2))) ≤ …
  refine sum_le_sum_of_injOn (fun p => toWord (letter c b p.1 (p.1 + 1 + p.2)) (p.1 + 1 + p.2)) (fun p hp q hq h => ?_)
    (image_subset_iff.2 fun p hp => ?_) (fun p hp => ?_) fun _ _ _ => by simp only [worth, odds, factor, share]; /-> x✝² : List Bool;  x✝¹ : x✝² ∈ Q.erase [];  x✝ : x✝² ∉ Finset.image (fun p => toWord (letter c b p.1 (p.1 + 1 + p.2)) (p.1 + 1 + p.2)) ({a ∈ range 16384 ×ˢ range 1024 | lyTotal.cut (letter c b a.1 (a.1 + 1 + a.2)) (a.1 + 1 + a.2) = a.1})  ⊢ (long) -/ positivity
  --> p : ℕ × ℕ
  --> hp : p ∈ ↑({a ∈ range 16384 ×ˢ range 1024 | lyTotal.cut (letter c b a.1 (a.1 + 1 + a.2)) (a.1 + 1 + a.2) = a.1})
  --> q : ℕ × ℕ
  --> hq : q ∈ ↑({a ∈ range 16384 ×ˢ range 1024 | lyTotal.cut (letter c b a.1 (a.1 + 1 + a.2)) (a.1 + 1 + a.2) = a.1})
  --> h : (fun p => toWord (letter c b p.1 (p.1 + 1 + p.2)) (p.1 + 1 + p.2)) p = (fun p => toWord (letter c b p.1 (p.1 + 1 + p.2)) (p.1 + 1 + p.2)) q
  --> ⊢ p = q
  · have := congr((lyTotal.cut (ofWord $h) ($h).length, ($h).length))
    simp [e, l] at this hp hq; /-> this : lyTotal.cut (letter c b p.1 (p.1 + 1 + p.2)) (p.1 + 1 + p.2) = lyTotal.cut (letter c b q.1 (q.1 + 1 + q.2)) (q.1 + 1 + q.2) ∧ p.1 + 1 + p.2 = q.1 + 1 + q.2;  hp : (p.1 < 16384 ∧ p.2 < 1024) ∧ lyTotal.cut (letter c b p.1 (p.1 + 1 + p.2)) (p.1 + 1 + p.2) = p.1;  hq : (q.1 < 16384 ∧ q.2 < 1024) ∧ lyTotal.cut (letter c b q.1 (q.1 + 1 + q.2)) (q.1 + 1 + q.2) = q.1 -/ ext <;> omega
  --> p : ℕ × ℕ
  --> hp : p ∈ {a ∈ range 16384 ×ˢ range 1024 | lyTotal.cut (letter c b a.1 (a.1 + 1 + a.2)) (a.1 + 1 + a.2) = a.1}
  --> ⊢ toWord (letter c b p.1 (p.1 + 1 + p.2)) (p.1 + 1 + p.2) ∈ Q.erase []
  · simp [hQ, e, l, ← List.length_eq_zero_iff] at hp ⊢; /-> hp : (p.1 < 16384 ∧ p.2 < 1024) ∧ lyTotal.cut (letter c b p.1 (p.1 + 1 + p.2)) (p.1 + 1 + p.2) = p.1  ⊢ p.1 + 1 + p.2 < 20000 -/ omega
  --> p : ℕ × ℕ
  --> hp : p ∈ {a ∈ range 16384 ×ˢ range 1024 | lyTotal.cut (letter c b a.1 (a.1 + 1 + a.2)) (a.1 + 1 + a.2) = a.1}
  --> ⊢ (long)
  · simp only [e, l, (mem_filter.1 hp).2, le_refl]

theorem play_le {V : ℕ → ℕ → ℕ → ℕ → ℝ} (hV : ∀ b m n j, 0 ≤ V b m n j) (S : 0 ≤ lyScale) (c s m) {b} (h : b < 1073741824) : Ex (play c s · V b (m + 1)) ≤
    lyScale * 2 ^ 186 * (∑ t ∈ range 1024, ∑ j ∈ range lyJ, V b m (m + 1 + t) j) * lyOdds (s (b / 8)) (lyFrom m) (lyFrom (m + 1)) := by
  let O := lyScale * lyOdds (s (b / 8)) (lyFrom m) (lyFrom (m + 1))
  obtain ⟨l0, h0, l1, h1, l2, h2, l3, h3, e⟩ : ∃ (l0 h0 l1 h1 : ℕ → ℕ) (l2 h2 : ℕ → ℕ → ℕ → ℕ) (l3 h3 : ℕ → ℕ → ℕ → ℕ → ℕ), ∀ w x y z k t j,
      finish c s V b (m + 1) w x y z k t j = lyFloor (O * V b m (m + 1 + t) j * lyOver 4611686018427387904 (turn w k) (l0 j) (h0 j) *
      lyOver 4611686018427387904 (k * 262144 + x) (l1 t) (h1 t) * lyOver 4611686018427387904 y (l2 w x k) (h2 w x k) *
      lyOver 4611686018427387904 z (l3 w k t j) (h3 w k t j)) 0 1125899906842624 := ⟨_, _, _, _, _, _, _, _, fun _ _ _ _ _ _ _ => (finish.eq_1 ..).trans (if_neg m.succ_ne_zero)⟩
  let B w x y z : ℝ := branch c s V b (m + 1) w x y z
  refine ((eval h _).trans <| (mean_div_mod (1024 * 262144 * 262144) 65536 fun q => B (q / 262144 / 262144) (q / 262144 % 262144) (q % 262144)).trans <|
    (mean_div_mod _ _ fun q y => mean _ (B (q / 262144) (q % 262144) y)).trans (mean_div_mod _ _ fun w x => mean _ fun y => mean _ (B w x y))).trans_le ?_
  --> ⊢ (mean 1024 fun i => mean 262144 fun x => mean 262144 fun y => mean 65536 (B i x y)) ≤ …
  refine (mean_mono fun w _ => mean_mono fun x _ => mean_mono fun y _ => mean_mono (g := fun z => ∑ t ∈ range 1024, ∑ j ∈ range lyJ, O * |V b m (m + 1 + t) j| *
    ∑ k ∈ range 64, lyOdds (turn w k) (l0 j) (h0 j) * (lyOdds (k * 262144 + x) (l1 t) (h1 t) * (lyOdds y (l2 w x k) (h2 w x k) * lyOdds z (l3 w k t j) (h3 w k t j)))) fun z _ => ?_).trans ?_
  --> w : ℕ;  x✝³ : w < 1024;  x : ℕ;  x✝² : x < 262144;  y : ℕ;  x✝¹ : y < 262144;  z : ℕ;  x✝ : z < 65536
  --> ⊢ B w x y z ≤ ∑ t ∈ range 1024, ∑ j ∈ range lyJ, O * |V b m (m + 1 + t) j| * ∑ k ∈ range 64, lyOdds (turn w k) (l0 j) (h0 j) * (lyOdds (k * 262144 + x) (l1 t) (h1 t) * (lyOdds y (l2 w x k) (h2 w x k) * lyOdds z (l3 w k t j) (h3 w k t j)))
  · obtain ⟨k, t, j, h, hk, ht, hj⟩ : ∃ k t j, B w x y z = finish c s V b (m + 1) w x y z k t j ∧ k < 64 ∧ t < 1024 ∧ j < lyJ :=
      ⟨_, _, _, rfl, Nat.mod_lt _ (by simp), (Nat.mod_lt _ (by simp)).trans (by simp), Nat.mod_lt _ (J_pos F)⟩
    rw [← mem_range] at hk ht hj
    --> hk : k ∈ range 64;  ht : t ∈ range 1024;  hj : j ∈ range lyJ
    grw [h, e, ← single_le_sum _ ht, ← single_le_sum _ hj, ← single_le_sum _ hk]
    any_goals intros; positivity
    --> ⊢ ↑(lyFloor (O * V b m (m + 1 + t) j * ↑(lyOver 4611686018427387904 (turn w k) (l0 j) (h0 j)) * ↑(lyOver 4611686018427387904 (k * 262144 + x) (l1 t) (h1 t)) * ↑(lyOver 4611686018427387904 y (l2 w x k) (h2 w x k)) * ↑(lyOver 4611686018427387904 z (l3 w k t j) (h3 w k t j))) 0 1125899906842624) ≤ O * |V b m (m + 1 + t) j| * (lyOdds (turn w k) (l0 j) (h0 j) * …)
    have := hV b m (m + 1 + t) j
    --> this : 0 ≤ V b m (m + 1 + t) j
    refine floor_le' ?_ (by positivity)
    grw [over_le, over_le, over_le, over_le, ← le_abs_self]; norm_num only [one_mul, mul_assoc]; /-> ⊢ O * (V b m (m + 1 + t) j * …) ≤ O * (V b m (m + 1 + t) j * (lyOdds (turn w k) (l0 j) (h0 j) * (lyOdds (k * 262144 + x) (l1 t) (h1 t) * (lyOdds y (l2 w x k) (h2 w x k) * lyOdds z (l3 w k t j) (h3 w k t j))))) -/ rfl
  --> ⊢ (mean 1024 fun w => mean 262144 fun x => mean 262144 fun y => mean 65536 fun z => ∑ t ∈ range 1024, ∑ j ∈ range lyJ, O * |V b m (m + 1 + t) j| * ∑ k ∈ range 64, lyOdds (turn w k) (l0 j) (h0 j) * (lyOdds (k * 262144 + x) (l1 t) (h1 t) * (lyOdds y (l2 w x k) (h2 w x k) * lyOdds z (l3 w k t j) (h3 w k t j)))) ≤ …
  simp only [mean_sum, mean_const_mul]
  --> ⊢ (∑ x ∈ range 1024, ∑ x_1 ∈ range lyJ, O * |V b m (m + 1 + x) x_1| * ∑ i ∈ range 64, mean 1024 fun k => lyOdds (turn k i) (l0 x_1) (h0 x_1) * mean 262144 fun k_1 => lyOdds (i * 262144 + k_1) (l1 x) (h1 x) * mean 262144 fun k_2 => lyOdds k_2 (l2 k k_1 i) (h2 k k_1 i) * mean 65536 fun k_3 => lyOdds k_3 (l3 k i x x_1) (h3 k i x x_1)) ≤ …
  grw [mean_odds 65536]; simp only [mean_mul_const]
  --> ⊢ (∑ x ∈ range 1024, ∑ x_1 ∈ range lyJ, O * |V b m (m + 1 + x) x_1| * ∑ x_2 ∈ range 64, mean 1024 fun k => lyOdds (turn k x_2) (l0 x_1) (h0 x_1) * mean 262144 fun k_1 => lyOdds (x_2 * 262144 + k_1) (l1 x) (h1 x) * ((mean 262144 fun k_2 => lyOdds k_2 (l2 k k_1 x_2) (h2 k k_1 x_2)) * (2 ^ 62 / ↑65536))) ≤ …
  grw [mean_odds 262144]; simp only [mean_mul_const]
  --> ⊢ ∑ x ∈ range 1024, ∑ x_1 ∈ range lyJ, O * |V b m (m + 1 + x) x_1| * ∑ x_2 ∈ range 64, (mean 1024 fun k => …) * ((mean 262144 fun k => lyOdds (x_2 * 262144 + k) (l1 x) (h1 x)) * (2 ^ 62 / ↑262144 * (2 ^ 62 / ↑65536))) ≤ …
  grw [mean_turn]
  swap; /-> a✝² : x✝¹ ∈ range 1024;  a✝¹ : x✝ ∈ range lyJ;  x : ℕ;  a✝ : x ∈ range 64  ⊢ 0 ≤ (mean 262144 fun k => lyOdds (x * 262144 + k) (l1 x✝¹) (h1 x✝¹)) * (2 ^ 62 / ↑262144 * (2 ^ 62 / ↑65536)) -/ · unfold mean; /-> ⊢ 0 ≤ (∑ k ∈ range 262144, (fun k => …) k) / ↑262144 * … -/ positivity
  --> ⊢ ∑ x ∈ range 1024, ∑ x_1 ∈ range lyJ, O * |V b m (m + 1 + x) x_1| * ∑ x_2 ∈ range 64, 2 ^ 62 / 1024 * … ≤ …
  have k (lo hi) : ∑ k ∈ range 64, mean 262144 (fun x => lyOdds (k * 262144 + x) lo hi) ≤ 2 ^ 44 := by
    have := mean_odds (64 * 262144) lo hi
    --> this : (mean (64 * 262144) fun x => lyOdds x lo hi) ≤ 2 ^ 62 / ↑(64 * 262144)
    rw [mean_mul, mean] at this; push_cast at this; /-> this : (∑ k ∈ range 64, mean 262144 fun j => lyOdds (k * 262144 + j) lo hi) / 64 ≤ 2 ^ 62 / 16777216 -/ linarith
  simp only [← mul_sum, ← sum_mul]
  --> ⊢ ∑ x ∈ range 1024, (O * ∑ i ∈ range lyJ, |V b m (m + 1 + x) i|) * (2 ^ 62 / 1024 * ((∑ i ∈ range 64, mean 262144 fun k => lyOdds (i * 262144 + k) (l1 x) (h1 x)) * …)) ≤ …
  grw [k]; simp only [← mul_sum, ← sum_mul, abs_of_nonneg (hV ..), O]; push_cast; /-> ⊢ (lyScale * … * ∑ i ∈ range 1024, ∑ x ∈ range lyJ, V b m (m + 1 + i) x) * (2 ^ 62 / 1024 * (2 ^ 44 * (2 ^ 62 / 262144 * (2 ^ 62 / 65536)))) ≤ (lyScale * 2 ^ 186 * ∑ t ∈ range 1024, ∑ j ∈ range lyJ, V b m (m + 1 + t) j) * lyOdds (s (b / 8)) (lyFrom m) (lyFrom (m + 1)) -/ linarith

theorem sample_le {V : ℕ → ℕ → ℕ → ℕ → ℝ} (hV : ∀ b m n j, 0 ≤ V b m n j) (c) : (Ex fun s => Ex fun d => Ex fun x => sample c s d V (x 0)) ≤
    ∑ b ∈ range lyB, lyUnit * (lyScale * 2 ^ 186 * ∑ m ∈ range 16384, ∑ t ∈ range 1024, ∑ j ∈ range lyJ, V b m (m + 1 + t) j) := by
  obtain ⟨-, -, -, B, B', -, k, U, -⟩ := F.ly_sizes
  --> B : 0 < lyB;  B' : lyB < 2048;  k : 0 < lyKappa;  U : 0 < lyUnit
  have S : 0 ≤ lyScale := by unfold lyScale; positivity
  refine (Ex.mono fun s => Ex.mono fun d => (eval (by simp) (sample c s d V)).trans_le <| select (notch c s d V) (notch c s d V <| · + 1)
    (G := fun b => lyUnit * play c s d V b (lySpan (s (b / 8)) % 16384 + 1)) le_rfl (fun _ => by positivity)
    fun x => .inr ⟨winner c s d V x % _, Nat.mod_lt _ B, by simp only [sample]; linarith⟩).trans ?_
  --> ⊢ (Ex.int fun s => Ex.int fun d => (∑ i ∈ range lyB, lyUnit * ↑(play c s d V i (lySpan (s (i / 8)) % 16384 + 1))) * (2 ^ 62 / ↑4611686018427387904)) ≤ …
  norm_num only [mul_one, Meas.sum, Meas.const_mul]
  --> ⊢ (∑ x ∈ range lyB, lyUnit * Ex.int fun x_1 => Ex.int fun x_2 => ↑(play c x_1 x_2 V x (lySpan (x_1 (x / 8)) % 16384 + 1))) ≤ ∑ x ∈ range lyB, lyUnit * (lyScale * 98079714615416886934934209737619787751599303819750539264 * ∑ m ∈ range 16384, ∑ t ∈ range 1024, ∑ j ∈ range lyJ, V x m (m + 1 + t) j)
  gcongr with b h
  --> b : ℕ;  h : b ∈ range lyB
  --> ⊢ (Ex.int fun x => Ex.int fun x_1 => ↑(play c x x_1 V b (lySpan (x (b / 8)) % 16384 + 1))) ≤ … * ∑ m ∈ range 16384, ∑ t ∈ range 1024, ∑ j ∈ range lyJ, V b m (m + 1 + t) j
  rw [mem_range] at h
  --> h : b < lyB
  grw [Ex.mono fun s => play_le F hV S c s _ (by omega), resample (i := b / 8) (by omega)]
  --> ⊢ (Ex.int fun c => mean 4611686018427387904 fun x => (lyScale * 2 ^ 186 * ∑ t ∈ range 1024, ∑ j ∈ range lyJ, V b (lySpan (update c (b / 8) x (b / 8)) % 16384) (lySpan (update c (b / 8) x (b / 8)) % 16384 + 1 + t) j) * lyOdds (update c (b / 8) x (b / 8)) (lyFrom (lySpan (update c (b / 8) x (b / 8)) % 16384)) (lyFrom (lySpan (update c (b / 8) x (b / 8)) % 16384 + 1))) ≤ …
  refine (fair.pi _).le fun s => (select lyFrom (lyFrom <| · + 1) (mul_sum (range 16384) (fun m => ∑ t ∈ range 1024, ∑ j ∈ range lyJ, V b m (m + 1 + t) j) _).ge
    (fun _ => ?_) fun x => .inr ⟨_, Nat.mod_lt (lySpan x) (by simp), by rw [update_self]⟩).trans (by norm_num)
  --> s : ℕ → ℕ  ⊢ 0 ≤ lyScale * 2 ^ 186 * ∑ t ∈ range 1024, ∑ j ∈ range lyJ, V b x✝ (x✝ + 1 + t) j
  exact mul_nonneg (by positivity) (sum_nonneg fun _ _ => sum_nonneg fun _ _ => hV ..)

theorem main : (∀ w : List Bool, 0 < w.foldr step 1 0) ∧ LyapGe Pw (·.foldr step 1 0) lyBound := by
  obtain ⟨-, -, M, B, -, R, k, U, c, cs, -⟩ := F.ly_sizes
  --> M : 0 < lyM;  B : 0 < lyB;  R : 0 < lyRuns;  k : 0 < lyKappa;  U : 0 < lyUnit;  c : 0 < lyCentre
  --> cs : lyCentre < lyStake
  obtain ⟨Q, q⟩ := value_le F
  --> Q : Finset (List Bool)
  --> q : ∀ (b : ℕ), (lyKappa * 0.96 ^ lyK * (↑lyM + 1) ^ 2 * Ex.int fun c => (Ex.pi lyM).int fun A => (Ex.pi lyM).int fun B => ∑ m0 ∈ range 16384, ∑ t ∈ range 1024, ∑ j ∈ range lyJ, value c (fun s r m => if s = 0 then A r m else B r m) b m0 (m0 + 1 + t) j) ≤ ∑ s ∈ Q.erase [], prob s * yield s
  apply of_block F (insert [] (Q.erase []))
  --> ⊢ lyBound ≤ sure + 0.9999999 / 25 / 2 ^ 59 * ∑ s ∈ insert [] (Q.erase []), prob s * yield s
  grw [sum_insert (notMem_erase _ _), mul_add, ← quiet_le F]
  --> ⊢ lyBound ≤ sure + (quiet + 0.9999999 / 25 / 2 ^ 59 * ∑ x ∈ Q.erase [], prob x * yield x)
  generalize ∑ s ∈ Q.erase [], prob s * yield s = g at q
  --> g : ℝ;  q : ∀ (b : ℕ), … ≤ g  ⊢ lyBound ≤ sure + (quiet + 0.9999999 / 25 / 2 ^ 59 * g)
  have s := c.trans cs
  --> s : 0 < lyStake
  have a := law_pi (numSet {·}) (μ := unif 4611686018427387904) (Law.randint · (by simp)) (by simp) Big
  --> a : Law (fun d i => if i < Big then Chance.randint d i 4611686018427387904 else 0) ((unif 4611686018427387904).pi Big).int
  simp_rw [show ∀ i, i < Big ↔ i < 1073741824 by simp [Big_def]] at a
  --> a : Law (fun d i => if i < 1073741824 then … else 0) …
  replace a := law_pi partSet (Law.part (X := lyCoin) a) (by simp [apply_ite lyCoin]) lyM
  --> a : Law (fun d i => if i < lyM then lyCoin (Chance.part d i) else 0) (((unif 4611686018427387904).pi Big).pi lyM).int
  replace a : Law lyCoins (Ex.pi lyM) := by convert a; ext; /-> x✝² : Chance.Draw;  x✝¹ x✝ : ℕ  ⊢ lyCoins x✝² x✝¹ x✝ = (if x✝¹ < lyM then lyCoin (Chance.part x✝² x✝¹) else 0) x✝ -/ simp [lyCoins, ite_apply]
  replace a := law_pi partSet a.part (by simp [apply_ite lyCoins]) 6 fun c =>
    sample (c 0 0) (c 3 0) (c 4 0) (value (c 0 0) fun s r m => if s = 0 then c 1 r m else c 2 r m) (c 5 0 0)
  replace a : Under (fun d => sample (coin d) (span d) (dice d) (value (coin d) (spare d)) (lyCoins (Chance.part d 5) 0 0)) (0.9999999 / 25 / 2 ^ 59 * g) := by
    refine (a.congr fun d => by rw [show coin d = lyCoins (Chance.part d 0) 0 from funext fun _ => (if_pos M).symm]; rfl).mono ?_
    --> ⊢ (((Ex.pi lyM).pi 6).int fun c => sample (c 0 0) (c 3 0) (c 4 0) (value (c 0 0) fun s r m => if s = 0 then c 1 r m else c 2 r m) (c 5 0 0)) ≤ 0.9999999 / 25 / 2 ^ 59 * g
    have e := (fair.pi Big).eval M
    --> e : ∀ (f : (ℕ → ℕ) → ℝ), ((((unif 4611686018427387904).pi Big).pi lyM).int fun x => f (x 0)) = ((unif 4611686018427387904).pi Big).int f
    trans Ex fun c => Ex.pi lyM fun A => Ex.pi lyM fun B => Ex fun s => Ex fun d => Ex fun x => sample c s d (value c fun s r m => if s = 0 then A r m else B r m) (x 0)
    --> ⊢ … ≤ Ex.int fun c => (Ex.pi lyM).int fun A => (Ex.pi lyM).int fun B => Ex.int fun s => Ex.int fun d => Ex.int fun x => sample c s d (value c fun s r m => if s = 0 then A r m else B r m) (x 0)
    · simp only [Ex, ← e]; generalize ((unif _).pi Big).pi lyM = μ; /-> μ : Meas (ℕ → ℕ → ℕ)  ⊢ ((μ.pi 6).int …) ≤ μ.int fun x => μ.int fun A => μ.int fun B => μ.int fun x_1 => μ.int fun x_2 => μ.int fun x_3 => sample (x 0) (x_1 0) (x_2 0) (value (x 0) …) (x_3 0 0) -/ simp [Meas.pi]
    --> ⊢ (Ex.int fun c => (Ex.pi lyM).int fun A => (Ex.pi lyM).int fun B => Ex.int fun s => Ex.int fun d => Ex.int fun x => sample c s d (value c fun s r m => if s = 0 then A r m else B r m) (x 0)) ≤ 0.9999999 / 25 / 2 ^ 59 * g
    grw [Ex.mono fun c => Meas.mono _ fun A => Meas.mono _ fun B => sample_le F (by intros; simp only [value, worth, odds, factor, share]; positivity) c]
    --> ⊢ (Ex.int fun c => (Ex.pi lyM).int fun A => (Ex.pi lyM).int fun B => ∑ b ∈ range lyB, lyUnit * (lyScale * 2 ^ 186 * ∑ m ∈ range 16384, ∑ t ∈ range 1024, ∑ j ∈ range lyJ, value c (fun s r m => if s = 0 then A r m else B r m) b m (m + 1 + t) j)) ≤ 0.9999999 / 25 / 2 ^ 59 * g
    simp only [Meas.sum _ (s := range lyB), Meas.const_mul]
    --> ⊢ ∑ x ∈ range lyB, lyUnit * (lyScale * 2 ^ 186 * Ex.int fun x_1 => (Ex.pi lyM).int fun x_2 => (Ex.pi lyM).int fun x_3 => ∑ m ∈ range 16384, ∑ t ∈ range 1024, ∑ j ∈ range lyJ, value x_1 (fun s r m => if s = 0 then x_2 r m else x_3 r m) x m (m + 1 + t) j) ≤ 0.9999999 / 25 / 2 ^ 59 * g
    rw [lyScale]
    grw [fun b => (le_div_iff₀' (by positivity)).2 (q b), sum_const, card_range, nsmul_eq_mul]
    apply le_of_eq; push_cast; field_simp; ring
  have := (Safe.sum_parts s (N := lyRuns) (fun _ d => lyCentre + lyStake * score d) fun _ _ =>
    Safe.of_log a s lyCentre fun d => (sub_neg.2 cs).trans_le (by simp only [sample]; positivity)).conclude
    (a := (lyBound - sure - quiet) * lyRuns) (passes F) fun d h => by
      --> d : Chance.Draw;  h : Passes d
      --> ⊢ (lyBound - sure - quiet) * ↑lyRuns + 20.724 * lyStake ≤ ∑ i ∈ range lyRuns, (lyCentre + lyStake * score (Chance.part d i))
      grw [h.ly.2, total_eq, if_pos (ok F), bonus, sum_add_distrib, ← mul_sum, sum_const, card_range, nsmul_eq_mul]
      --> ⊢ (sure + quiet + (lyCentre + lyStake * (∑ i ∈ range lyRuns, score (Chance.part d i) - 20.724) / ↑lyRuns) - sure - quiet) * ↑lyRuns + 20.724 * lyStake ≤ ↑lyRuns * lyCentre + lyStake * ∑ i ∈ range lyRuns, score (Chance.part d i)
      apply le_of_eq; field_simp; /-> ⊢ (sure + quiet) * ↑lyRuns + (lyCentre * ↑lyRuns + …) - sure * ↑lyRuns - quiet * ↑lyRuns + lyStake * 20.724 = lyCentre * ↑lyRuns + … -/ ring
  --> this : (lyBound - sure - quiet) * ↑lyRuns ≤ ∑ i ∈ range lyRuns, 0.9999999 / 25 / 2 ^ 59 * g
  rw [sum_const, card_range, nsmul_eq_mul] at this
  --> this : (lyBound - sure - quiet) * ↑lyRuns ≤ ↑lyRuns * (0.9999999 / 25 / 2 ^ 59 * g)
  field_simp at this; /-> this : (lyBound - sure - quiet) * 25 * 2 ^ 59 ≤ 0.9999999 * g -/ linarith

end
end Ly

end

section -- Reduce.Kernel


/-! The unrolled sparse kernels of `src/helper1/kernel.py`, as sums. -/

namespace Reduce
open Finset Numerics
noncomputable section

scoped notation "two32" => (4294967296 : ℕ)

inductive Unrolled (add : ℕ → ℕ → ℕ → ℕ) (get val : ℕ → ℕ) (k K : ℕ) : ℕ → ℕ → Prop
  | nil : Unrolled add get val k K (K + 1) 0
  | step {c d a} : Unrolled add get val k K (c + 1) a → c = d → Unrolled add get val k K d (if k ≤ c then
      add a (if k ≤ c then get c else 0) (if k ≤ c then val (if k ≤ c then get c else 0) else 0) else a)

def look (Y : ℕ → ℕ) (p b e : ℕ) : ℕ := if max b 65535 < p then Y (max b 65535 - e % 65536) else 2

def piece (K : ℕ) (t : ℕ → ℕ → ℕ) (Y : ℕ → ℕ) (p q k b : ℕ) : ℕ :=
  ∑ j ∈ range (K - k), t (v1E (min q v1sizeE + j)) (look Y p b (v1E (min q v1sizeE + j)))

theorem Unrolled.eq {get val Y k K a p q b} (add t) (e : ∀ a e x, add a e x = a + t e x)
    (r : ∀ c, get c = v1E (min q v1sizeE + K - c) ∧ val c = look Y p b c) (h : Unrolled add get val k K 0 a) :
    a = piece (K + 1) t Y p q k b := by
  suffices ∀ c, Unrolled add get val k K c a → c ≤ K + 1 ∧ a = piece (K + 1) t Y p q (max c k) b by simpa using this 0 h
  clear h; intro c h
  --> c : ℕ;  h : Unrolled add get val k K c a
  induction h with
  --> ⊢ K + 1 ≤ K + 1 ∧ 0 = piece (K + 1) t Y p q (max (K + 1) k) b
  | nil => simp [piece]
  | @step c d a _ hd ih =>
    --> d : ℕ;  a✝ : Unrolled add get val k K (c + 1) a;  hd : c = d
    --> ih : c + 1 ≤ K + 1 ∧ a = piece (K + 1) t Y p q (max (c + 1) k) b
    --> ⊢ d ≤ K + 1 ∧ (if k ≤ c then add a (if k ≤ c then get c else 0) (if k ≤ c then val (if k ≤ c then get c else 0) else 0) else a) = piece (K + 1) t Y p q (max d k) b
    refine ⟨by omega, ?_⟩
    --> ⊢ (if k ≤ c then add a (if k ≤ c then get c else 0) (if k ≤ c then val (if k ≤ c then get c else 0) else 0) else a) = piece (K + 1) t Y p q (max d k) b
    rw [ih.2]; split_ifs
    --> h✝ : k ≤ c
    --> ⊢ add (piece (K + 1) t Y p q (max (c + 1) k) b) (get c) (val (get c)) = piece (K + 1) t Y p q (max d k) b
    · rw [piece, piece, show K + 1 - max d k = K + 1 - max (c + 1) k + 1 by omega, sum_range_succ, e, (r _).2, (r _).1,
        show _ + K - c = min q v1sizeE + (K + 1 - max (c + 1) k) by omega]
    --> h✝ : ¬k ≤ c  ⊢ piece (K + 1) t Y p q (max (c + 1) k) b = piece (K + 1) t Y p q (max d k) b
    · rw [show max (c + 1) k = max d k by omega]

def whole (K : ℕ) (c : ℕ → ℕ → ℕ → ℕ) (w b : ℕ) : ℕ :=
  ∑ j ∈ range ((w % 1024 - 1) / K + 1), c (w / 1024 + K * j) (K * (j + 1) - w % 1024) b

theorem whole_eq {K} (hK : K = 18 ∨ K = 22) (c) : whole K c = fun w b =>
    let q := w / 1024
    let l := w % 1024
    c q (K - l) b + if K < l then c (q + K) (2 * K - l) b + if 2 * K < l then
      ∑ j ∈ range ((l - (K + 1)) / K), c (q + K * (j + 2)) (K * (j + 3) - l) b else 0 else 0 := by
  ext w b; dsimp only [whole]
  --> w b : ℕ
  --> ⊢ ∑ j ∈ range ((w % 1024 - 1) / K + 1), c (w / 1024 + K * j) (K * (j + 1) - w % 1024) b = c (w / 1024) (K - w % 1024) b + if K < w % 1024 then c (w / 1024 + K) (2 * K - w % 1024) b + if 2 * K < w % 1024 then ∑ j ∈ range ((w % 1024 - (K + 1)) / K), c (w / 1024 + K * (j + 2)) (K * (j + 3) - w % 1024) b else 0 else 0
  generalize w % 1024 = l
  --> l : ℕ
  --> ⊢ ∑ j ∈ range ((l - 1) / K + 1), c (w / 1024 + K * j) (K * (j + 1) - l) b = c (w / 1024) (K - l) b + if K < l then c (w / 1024 + K) (2 * K - l) b + if 2 * K < l then ∑ j ∈ range ((l - (K + 1)) / K), c (w / 1024 + K * (j + 2)) (K * (j + 3) - l) b else 0 else 0
  split_ifs
  --> h✝¹ : K < l;  h✝ : 2 * K < l  ⊢ … = c (w / 1024) (K - l) b + (c (w / 1024 + K) (2 * K - l) b + …)
  · rw [show (l - 1) / K = (l - (K + 1)) / K + 1 by rcases hK with rfl | rfl <;> omega]
    --> ⊢ ∑ j ∈ range ((l - (K + 1)) / K + 1 + 1), … = …
    simp [sum_range_succ', mul_comm K 2, add_assoc]; /-> ⊢ ∑ x ∈ range ((l - (K + 1)) / K), c (w / 1024 + K * (x + 2)) (K * (x + 3) - l) b + (c (w / 1024 + K) (2 * K - l) b + c (w / 1024) (K - l) b) = … -/ omega
  --> h✝¹ : K < l;  h✝ : ¬2 * K < l  ⊢ … = c (w / 1024) (K - l) b + (c (w / 1024 + K) (2 * K - l) b + 0)
  · rw [show (l - 1) / K = 1 by rcases hK with rfl | rfl <;> omega]
    --> ⊢ ∑ j ∈ range (1 + 1), … = …
    simp [sum_range_succ, mul_comm]
  --> h✝ : ¬K < l
  --> ⊢ ∑ j ∈ range ((l - 1) / K + 1), c (w / 1024 + K * j) (K * (j + 1) - l) b = c (w / 1024) (K - l) b + 0
  · simp [Nat.div_eq_of_lt (show l - 1 < K by omega)]

def term (e x : ℕ) : ℕ :=
  e / two32 * (x / two32) + (e / two32 * (x % two32) + e % two32 * (x / two32)) / two32

def level (p : ℕ) : ℕ := (p - 65535) / lamN

def state (p : ℕ) : ℕ := lamN - 1 - (p - 65535) % lamN

def wide (Y : ℕ → ℕ) (p i : ℕ) : ℕ :=
  let row (e i) := whole 18 (piece 18 term Y p) (v1part (v1span (state p)) e) (v1top i)
  2 * (row (level p) i + v1mul v1zz (row (level p + 1) (v1fl 1 i)))

def lane (f : ℕ) (Y : ℕ → ℕ) (p q k b : ℕ) : ℕ := piece 22 (fun e x => e / two32 * v1part x f) Y p q k b / 2147483648

def narrow (Y : ℕ → ℕ) (p i : ℕ) : ℕ :=
  let row (w) := whole 22 (fun q k b => lane i Y p q k b + lane (1 + i) Y p q k b * two32) w (v1top (i / 2))
  let A := row (v1span (state p) % two32)
  let B := row (v1span (state p) / two32)
  A % two32 + v1zz / 268435456 * (B / two32) / two32 + (B % two32 + v1zz / 268435456 * (A / two32) / two32) * two32

macro "name_lets" xs:(colGt ident)* : tactic => `(tactic| extract_lets +onlyGivenNames -underBinder -merge $[$xs:ident]*)

set_option hygiene false in
local macro "open_chunk" : tactic => `(tactic| (
  ext q k b
  unfold chunk
  name_lets t z r0 r1 rd _a _b _c r get val
  have reads (c) : get c = v1E (r - c) ∧ val c = look Y p b c := by
    simp -implicitDefEqProofs only [get, val, rd, r0, r1, t, look, Nat.reduceLT, ↓reduceIte, Nat.mod_one, Nat.sub_zero, and_self]
  clear_value get val
  clear * - reads))

set_option hygiene false in
local macro "open_wide" : tactic => `(tactic| (
  have : chunk = piece 18 term Y p := by
    open_chunk
    extract_lets -merge
    refine Unrolled.eq (fun a e x => term e x + a) term (fun _ _ _ => add_comm _ _) reads ?_
    dsimp only [term]
    iterate 18 refine .step ?_ (by decide)
    exact .nil
  clear_value chunk
  delta wide
  rewrite [← this, whole_eq (.inl rfl)]))

theorem pre_eq (p : ℕ) (ho : v1preop (level p / 2) % 8 < 5) : v1pre p =
    v1round (v1preop (level p / 2) % 8) (2 * state p + level p % 2) (wide v1pre p (v1preop (level p / 2) / 8)) := by
  rewrite [v1pre.eq_def]
  generalize v1pre = Y
  --> Y : ℕ → ℕ  ⊢ (long)
  name_lets span _a _b _c _d _e _f h u chunk
  --> span : ℕ → ℕ;  _a : ℕ → ℕ → ℕ;  _b : ℕ → ℕ;  _c _d : ℕ → ℕ → ℕ;  _e : ℕ → ℕ;  _f : ℕ → ℕ → ℕ;  h u : ℕ
  --> chunk : ℕ → ℕ → ℕ → ℕ  ⊢ (long)
  open_wide
  --> this : chunk = piece 18 term Y p  ⊢ (long)
  exact if_pos ho

def vec (Y : ℕ → ℕ) (i s : ℕ) : ℕ := Y (v1top (v1fl s i) - s / 2)

def packed (Y : ℕ → ℕ) (i s : ℕ) : ℕ := v1part (Y (v1top (i / 2) - s / 2)) (s + i)

def wideTable (t : ℕ) : ℕ → ℕ := v1run.Y t v1span v1part v1top v1mul v1part v1top v1fl v1ins

theorem wideTable_eq (t p : ℕ) : wideTable t p =
    let o := v1ins (t + level p / 2)
    let q := v1top (v1fl (level p) (o / 256)) - state p
    if 0 < o % 256 then wide (wideTable t) p (o / 256) else
      v1load (v1node (t + level p / 2)) (2 * state p + level p % 2) (if q < p then wideTable t q else 0) := by
  rewrite [wideTable, v1run.Y.eq_def]
  generalize v1run.Y t _ _ _ _ _ _ _ _ = Y
  --> Y : ℕ → ℕ  ⊢ (long)
  name_lets h u chunk
  --> h u : ℕ;  chunk : ℕ → ℕ → ℕ → ℕ  ⊢ (long)
  open_wide; /-> this : chunk = piece 18 term Y p  ⊢ (long) -/ rfl

def narrowTable (t : ℕ) (x : ℕ → ℕ → ℕ) : ℕ → ℕ := v1run.W t v1ins v1span v1top v1node x

theorem narrowTable_eq (t x p) : narrowTable t x p =
    let o := v1ins (t + level p)
    if 0 < o % 256 then narrow (narrowTable t x) p (o / 256) else
      v1enter (v1node (t + level p)) (state p) (x (o / 256) (2 * state p)) (x (o / 256) (2 * state p + 1)) := by
  rewrite [narrowTable, v1run.W.eq_def, level, state]
  generalize v1run.W t _ _ _ _ _ = Y
  --> Y : ℕ → ℕ  ⊢ (long)
  name_lets h u o i chunk
  --> h u o i : ℕ;  chunk : ℕ → ℕ → ℕ → ℕ  ⊢ (long)
  have : chunk = fun q k b => lane i Y p q k b + lane (1 + i) Y p q k b * two32 := by
    open_chunk
    --> q k b r : ℕ;  get val : ℕ → ℕ;  reads : ∀ (c : ℕ), get c = v1E (r - c) ∧ val c = look Y p b c
    --> ⊢ (long)
    extract_lets -merge
    --> ⊢ (if i % 2 = 0 then lo22✝ else hi22✝) / 2147483648 + (if i % 2 = 0 then hi22✝ else lo22✝) / 2147483648 * 4294967296 = …
    rename_i lo hi _
    --> lo hi : ℕ
    --> ⊢ (if i % 2 = 0 then lo else hi) / 2147483648 + (if i % 2 = 0 then hi else lo) / 2147483648 * 4294967296 = …
    have : lo = piece 22 (fun e x => e / two32 * (x % two32)) Y p q k b ∧
        hi = piece 22 (fun e x => e / two32 * (x / two32)) Y p q k b := by
      constructor <;> refine (fun t => Unrolled.eq (· + t · ·) t (fun _ _ _ => rfl) reads) _ ?_
      --> ⊢ Unrolled (fun x1 x2 x3 => x1 + (fun e x => e / 4294967296 * (x % 4294967296)) x2 x3) get val k 21 0 lo
      all_goals (iterate 22 refine .step ?_ (by decide)); exact .nil
    rewrite [this.1, this.2]
    --> ⊢ (if i % 2 = 0 then piece 22 (fun e x => e / 4294967296 * (x % 4294967296)) Y p q k b else piece 22 (fun e x => e / 4294967296 * (x / 4294967296)) Y p q k b) / 2147483648 + (if i % 2 = 0 then piece 22 (fun e x => e / 4294967296 * (x / 4294967296)) Y p q k b else piece 22 (fun e x => e / 4294967296 * (x % 4294967296)) Y p q k b) / 2147483648 * 4294967296 = …
    obtain e | e := Nat.mod_two_eq_zero_or_one i <;> simp [lane, v1part, Nat.add_mod 1, e]
  clear_value chunk
  delta narrow; unfold i o h at this
  --> this : chunk = fun q k b => lane (v1ins (t + (p - 65535) / lamN) / 256) Y p q k b + lane (1 + v1ins (t + (p - 65535) / lamN) / 256) Y p q k b * 4294967296
  --> ⊢ (long)
  conv_rhs => zeta
  rewrite [← this, whole_eq (.inr rfl)]; rfl

theorem run_eq (t0 t1 t n : ℕ) : v1run t0 t1 t n = ∑ s ∈ range v1n, ∑ h ∈ range n,
    let o := v1ins (t + h)
    v1check (v1node (t + h)) (o % 256) s (vec (wideTable t0) (o / 2097152) s)
      (v1part (narrowTable t1 (vec (wideTable t0)) (v1top (o / 256 % 8192 / 2) - s / 2)) (s + o / 256 % 8192 + o % 256 / 68)) := rfl

theorem check_eq (m c s x y : ℕ) : v1check m c s x y =
    let r (p) := v1refs (136 * s + p)
    let r' (p) := v1refs (136 * v1fl (c / 68) s + p)
    let g := v1scale (34 * m + v1first c)
    if c < 34 then v1test m c (v1at m (c % 34)) s x (r (2 * v1first c)) (r (2 * v1first c + 1)) else
    if r (2 * v1first c + 1) < 16 * g ∧ v1dist x (r (2 * v1first c)) ≤ v1half * g then
      v1test m (c % 34) (v1at m (c % 34)) s (g * y) (g * r' (2 * v1then c + 68)) (g * r' (2 * v1then c + 68 + 1)) else 1 := rfl

theorem enter_eq (e u : ℕ) (x : ℕ → ℕ) : v1enter e u (x (2 * u)) (x (2 * u + 1)) =
    let f (s) := (x s + v1half * v1scale e - v1refs (136 * s + 2 * (e % 34))) / v1scale e
    f (2 * u) + f (2 * u + 1) * two32 := rfl

end
end Reduce

end

section -- Engine.Dot


/-! Meaning of the unrolled kernels that `src/helper3/fast.py` writes. For `dot(name, A, sizeA, B, sizeB, K, kind)`
with `K = 4 * g + 4`, the equation
`Numerics.name p q = Fast.dot Fast.kind Numerics.A Numerics.B (sizeA - K) (sizeB - K) g p q` holds by `rfl`. -/

namespace Fast
open Finset

def plain (x y : ℕ) : ℕ := x * y

def wino (x y : ℕ) : ℕ := (x + y) % 4294967296 * ((x + y) / 17179869184)

def four (f : ℕ → ℕ) (c : ℕ) : ℕ := f (c + 3) + f (c + 2) + f (c + 1) + f c

def chain (f : ℕ → ℕ) : ℕ → ℕ → ℕ
  | 0, c => four f c
  | g + 1, c => chain f g (c + 4) + four f c

def dot (term : ℕ → ℕ → ℕ) (A B : ℕ → ℕ) (mA mB g p q : ℕ) : ℕ :=
  chain (fun c => term (A (min p mA + (4 * g + 3) - c)) (B (min q mB + (4 * g + 3) - c))) g 0

theorem chain_eq (f : ℕ → ℕ) (g c : ℕ) : chain f g c = ∑ k ∈ range (4 * g + 4), f (c + k) := by
  induction g generalizing c with
  --> ⊢ chain f 0 c = ∑ k ∈ range (4 * 0 + 4), f (c + k)
  | zero => simp only [chain, four, sum_range_succ, sum_range_zero, Nat.mul_zero, Nat.add_zero]; /-> ⊢ f (c + 3) + f (c + 2) + f (c + 1) + f c = 0 + f c + f (c + 1) + f (c + 2) + f (c + 3) -/ omega
  | succ g ih =>
    --> ih : ∀ (c : ℕ), chain f g c = ∑ k ∈ range (4 * g + 4), f (c + k)
    --> ⊢ chain f (g + 1) c = ∑ k ∈ range (4 * (g + 1) + 4), f (c + k)
    rw [chain, ih, show 4 * (g + 1) + 4 = 4 + (4 * g + 4) by ring, sum_range_add _ 4]
    --> ⊢ ∑ k ∈ range (4 * g + 4), f (c + 4 + k) + four f c = ∑ x ∈ range 4, f (c + x) + ∑ x ∈ range (4 * g + 4), f (c + (4 + x))
    simp only [four, sum_range_succ _ 3, sum_range_succ _ 2, sum_range_succ _ 1, sum_range_one, ← add_assoc,
      Nat.add_zero]
    --> ⊢ … + f (c + 3) + f (c + 2) + f (c + 1) + f c = f c + f (c + 1) + f (c + 2) + f (c + 3) + ∑ x ∈ range (4 * g + 4), f (c + 4 + x)
    omega

theorem dot_eq (term : ℕ → ℕ → ℕ) (A B : ℕ → ℕ) {mA mB p q : ℕ} (g : ℕ) (hp : p ≤ mA) (hq : q ≤ mB) :
    dot term A B mA mB g p q = ∑ k ∈ range (4 * g + 4), term (A (p + k)) (B (q + k)) := by
  rw [dot, chain_eq, ← sum_range_reflect]
  --> ⊢ ∑ j ∈ range (4 * g + 4), term (A (min p mA + (4 * g + 3) - (0 + (4 * g + 4 - 1 - j)))) (B (min q mB + (4 * g + 3) - (0 + (4 * g + 4 - 1 - j)))) = …
  refine sum_congr rfl fun k hk => ?_
  --> k : ℕ;  hk : k ∈ range (4 * g + 4)
  --> ⊢ term (A (min p mA + (4 * g + 3) - (0 + (4 * g + 4 - 1 - k)))) (B (min q mB + (4 * g + 3) - (0 + (4 * g + 4 - 1 - k)))) = term (A (p + k)) (B (q + k))
  have := mem_range.1 hk
  --> this : k < 4 * g + 4
  congr 2 <;> omega

/-- Winograd's trick: one multiplication gives `a0 * b0 + a1 * b1`, up to terms in `a` alone and `b` alone. -/
theorem wino_pack {a0 b1 : ℕ} (a1 b0 : ℕ) (h : a0 + b1 < 4294967296) :
    wino (a0 + a1 * 17179869184) (b1 + b0 * 17179869184) = (a0 + b1) * (a1 + b0) := by
  unfold wino
  --> ⊢ (a0 + a1 * 17179869184 + (b1 + b0 * 17179869184)) % 4294967296 * ((a0 + a1 * 17179869184 + (b1 + b0 * 17179869184)) / 17179869184) = (a0 + b1) * (a1 + b0)
  exact congrArg₂ _ (by omega) (by omega)

end Fast

end

section -- Reduce.Matrix




/-! The matrices `C 0` and `C 1`, which dominate `K lam`, and their evaluation in fixed point. -/

namespace Reduce
open Finset Numerics RD
noncomputable section

theorem mul_split (a b H : ℕ) :
    a * b = H * H * (a / H * (b / H)) + H * (a / H * (b % H) + a % H * (b / H)) + a % H * (b % H) := by
  conv_lhs => rw [← Nat.div_add_mod a H, ← Nat.div_add_mod b H]
  --> ⊢ (H * (a / H) + a % H) * (H * (b / H) + b % H) = …
  ring

theorem mul_spec (a b : ℕ) : (v1mul a b : ℝ) ≤ a / 2 ^ 60 * b ∧ (a : ℝ) / 2 ^ 60 * b ≤ v1mul a b + 2 := by
  have h := mul_split a b 1073741824
  --> h : a * b = 1073741824 * 1073741824 * (a / 1073741824 * (b / 1073741824)) + 1073741824 * (a / 1073741824 * (b % 1073741824) + a % 1073741824 * (b / 1073741824)) + a % 1073741824 * (b % 1073741824)
  have : a % 1073741824 * (b % 1073741824) ≤ 2 ^ 30 * 2 ^ 30 := Nat.mul_le_mul (by omega) (by omega)
  have : v1mul a b * 2 ^ 60 ≤ a * b ∧ a * b ≤ (v1mul a b + 2) * 2 ^ 60 := by unfold v1mul; /-> ⊢ (a / 1073741824 * (b / 1073741824) + (a / 1073741824 * (b % 1073741824) + a % 1073741824 * (b / 1073741824)) / 1073741824) * 2 ^ 60 ≤ a * b ∧ a * b ≤ (a / 1073741824 * (b / 1073741824) + (a / 1073741824 * (b % 1073741824) + a % 1073741824 * (b / 1073741824)) / 1073741824 + 2) * 2 ^ 60 -/ omega
  rify at this; /-> this : ↑(v1mul a b) * 2 ^ 60 ≤ ↑a * ↑b ∧ ↑a * ↑b ≤ (↑(v1mul a b) + 2) * 2 ^ 60 -/ constructor <;> linarith only [this]

theorem term_spec (a b : ℕ) : 2 * (term a b : ℝ) ≤ a / 2 ^ 63 * b ∧ (a : ℝ) / 2 ^ 63 * b ≤ 2 * term a b + 4 := by
  have h := mul_split a b two32
  --> h : a * b = 4294967296 * 4294967296 * (a / 4294967296 * (b / 4294967296)) + 4294967296 * (a / 4294967296 * (b % 4294967296) + a % 4294967296 * (b / 4294967296)) + a % 4294967296 * (b % 4294967296)
  have : a % two32 * (b % two32) ≤ 2 ^ 32 * 2 ^ 32 := Nat.mul_le_mul (by omega) (by omega)
  have : 2 * term a b * 2 ^ 63 ≤ a * b ∧ a * b ≤ (2 * term a b + 4) * 2 ^ 63 := by dsimp only [term]; /-> ⊢ 2 * (a / 4294967296 * (b / 4294967296) + (a / 4294967296 * (b % 4294967296) + a % 4294967296 * (b / 4294967296)) / 4294967296) * 2 ^ 63 ≤ a * b ∧ a * b ≤ (2 * (a / 4294967296 * (b / 4294967296) + (a / 4294967296 * (b % 4294967296) + a % 4294967296 * (b / 4294967296)) / 4294967296) + 4) * 2 ^ 63 -/ omega
  rify at this; /-> this : 2 * ↑(term a b) * 2 ^ 63 ≤ ↑a * ↑b ∧ ↑a * ↑b ≤ (2 * ↑(term a b) + 4) * 2 ^ 63 -/ constructor <;> linarith only [this]

theorem dist_spec (a b : ℕ) : (v1dist a b : ℝ) = |(a : ℝ) - b| := by
  simp [v1dist, max_sub_min_eq_abs']

theorem sum_blocks {M : Type*} [AddCommMonoid M] (f : ℕ → M) (k n : ℕ) :
    ∑ j ∈ range (k * n), f j = ∑ b ∈ range n, ∑ j ∈ range k, f (k * b + j) := by
  induction n with
  | zero => simp
  | succ n ih => rw [Nat.mul_succ, sum_range_add, ih, sum_range_succ]

theorem div_spec (a b : ℕ) : ((a / b : ℕ) : ℝ) ≤ a / b ∧ (a : ℝ) / b ≤ (a / b : ℕ) + 1 :=
  ⟨Nat.cast_div_le, Nat.floor_div_eq_div (K := ℝ) a b ▸ (Nat.lt_floor_add_one _).le⟩

theorem div_mod (a : ℕ) {s m : ℕ} (h : s < m) : (m * a + s) / m = a ∧ (m * a + s) % m = s :=
  (Nat.div_mod_unique (by omega)).2 ⟨add_comm _ _, h⟩

theorem fl_zero (s : ℕ) : v1fl 0 s = s := Nat.div_add_mod' s 2

theorem place (h : ℕ) {u : ℕ} (hu : u < lamN) : level (v1top h - u) = h ∧ state (v1top h - u) = u ∧
    ∀ j < h, ∀ Y e, look Y (v1top h - u) (v1top j) e = Y (v1top j - e % 65536) := by
  have e : v1top h - u - 65535 = lamN * h + (lamN - 1 - u) := by rw [v1top, mul_add]; /-> ⊢ 65534 + (lamN * h + lamN * 1) - u - 65535 = lamN * h + (lamN - 1 - u) -/ omega
  simp only [level, state, e, div_mod h (show lamN - 1 - u < lamN by omega)]
  --> ⊢ True ∧ lamN - 1 - (lamN - 1 - u) = u ∧ …
  refine ⟨trivial, by omega, fun j hj Y e => ?_⟩
  --> j : ℕ;  hj : j < h;  Y : ℕ → ℕ;  e : ℕ
  have := Nat.mul_le_mul_left lamN (show j + 1 ≤ h from hj)
  --> this : lamN * (j + 1) ≤ lamN * h
  rw [look, max_eq_left, if_pos] <;> simp only [v1top, mul_add] at * <;> omega

theorem part_eq {x e f : ℕ} (h : e % 2 = f % 2) : v1part x e = v1part x f := by rw [v1part, h, v1part]

theorem part_pack (f : ℕ → ℕ) (s : ℕ) (h : f (2 * (s / 2)) < two32) :
    v1part (f (2 * (s / 2)) + f (2 * (s / 2) + 1) * two32) s = f s := by
  conv_rhs => rw [← Nat.div_add_mod s 2]
  --> ⊢ v1part (f (2 * (s / 2)) + f (2 * (s / 2) + 1) * 4294967296) s = f (2 * (s / 2) + s % 2)
  obtain e | e := Nat.mod_two_eq_zero_or_one s <;> simp [v1part, e] <;> omega

def len (s e : ℕ) : ℕ := v1row s e % 1024

def entry (s e j : ℕ) : ℕ := v1E (v1row s e / 1024 + j)

def col (s e j : ℕ) : ℕ := 2 * (entry s e j % 65536) + e

def L (x : ℕ → ℝ) (s e : ℕ) : ℝ := ∑ j ∈ range (len s e), entry s e j / 2 ^ 63 * x (col s e j)

def C (b : ℕ) : Module.End ℝ (ℕ → ℝ) where
  toFun x s := L x (v1fl b s) 0 + v1zz / 2 ^ 60 * L x (v1fl b s) 1
  map_add' x y := by ext s; simp only [L, Pi.add_apply, mul_add, sum_add_distrib]; /-> s : ℕ  ⊢ (long) -/ ring
  map_smul' c x := by ext s; /-> s : ℕ  ⊢ L (c • x) (v1fl b s) 0 + ↑v1zz / 2 ^ 60 * L (c • x) (v1fl b s) 1 = ((RingHom.id ℝ) c • fun s => L x (v1fl b s) 0 + ↑v1zz / 2 ^ 60 * L x (v1fl b s) 1) s -/ simp only [L, Pi.smul_apply, smul_eq_mul, mul_add, mul_sum, RingHom.id_apply, mul_left_comm c]

theorem C_apply (b : ℕ) (x : ℕ → ℝ) (s : ℕ) : C b x s = L x (v1fl b s) 0 + v1zz / 2 ^ 60 * L x (v1fl b s) 1 := by
  simp only [C, LinearMap.coe_mk, AddHom.coe_mk]

def row (t : ℕ → ℕ → ℕ) (x : ℕ → ℕ) (s e : ℕ) : ℕ := ∑ j ∈ range (len s e), t (entry s e j) (x (col s e j))

def mv (x : ℕ → ℕ) (s : ℕ) : ℕ := 2 * (row term x s 0 + v1mul v1zz (row term x s 1))

def G (c s : ℕ) : ℝ := v1G c s

theorem up_lt {i : ℕ} (h : 0 < i) : v1up i / 2 < i := by unfold v1up; /-> ⊢ (if 16 < i ∧ i % 8 = 1 then (i - 17) / 4 + 3 else 2 * i - 2) / 2 < i -/ split_ifs <;> omega

def slot (x : ℕ → ℕ) (i : ℕ) : ℕ → ℕ := if _ : 0 < i then mv fun s => slot x (v1up i / 2) (v1fl (v1up i % 2) s) else x
decreasing_by exact up_lt ‹_›

def result (x : ℕ → ℕ) (v s : ℕ) : ℕ := slot x (v / 2) (v1fl (v % 2) s)

def Z (m s : ℕ) : ℕ := v1load m s (if v1par m / 17 < m then result (fun s => Z (v1par m / 17) s) (v1out (v1par m % 17)) s else 0)

def X (m s : ℕ) : ℝ := Z m s - 2 ^ 60

theorem row_spec (x : ℕ → ℕ) (s e : ℕ) : 2 * row term x s e ≤ L (x ·) s e ∧ L (x ·) s e ≤ 2 * row term x s e + 4 * len s e := by
  rw [row, L, Nat.cast_sum, mul_sum]
  --> ⊢ ∑ i ∈ range (len s e), 2 * ↑(term (entry s e i) (x (col s e i))) ≤ ∑ j ∈ range (len s e), ↑(entry s e j) / 2 ^ 63 * ↑(x (col s e j)) ∧ ∑ j ∈ range (len s e), ↑(entry s e j) / 2 ^ 63 * ↑(x (col s e j)) ≤ ∑ i ∈ range (len s e), 2 * ↑(term (entry s e i) (x (col s e i))) + 4 * ↑(len s e)
  refine ⟨sum_le_sum fun j _ => (term_spec _ _).1, (sum_le_sum fun j _ => (term_spec _ _).2).trans ?_⟩
  --> ⊢ ∑ i ∈ range (len s e), (… + 4) ≤ …
  simp [sum_add_distrib, mul_comm]

theorem mv_le (x : ℕ → ℕ) (b s : ℕ) : mv x (v1fl b s) ≤ C b (x ·) s := by
  grw [C_apply, ← (row_spec ..).1, ← (row_spec ..).1, mv]; push_cast
  --> ⊢ 2 * (↑(row term x (v1fl b s) 0) + ↑(v1mul v1zz (row term x (v1fl b s) 1))) ≤ 2 * ↑(row term x (v1fl b s) 0) + ↑v1zz / 2 ^ 60 * (2 * ↑(row term x (v1fl b s) 1))
  linarith only [mul_spec v1zz (row term x (v1fl b s) 1)]

def op (a : ℕ) : Module.End ℝ (ℕ → ℝ) :=
  if a < 16 then C 0 ^ 8 * C 1 * C 0 ^ a else if a < 18 then C 0 ^ (a % 17) else C 1 * C 0 ^ (a - 18)

variable (F : Facts) {b e h i j o s v : ℕ} {x x' : ℕ → ℝ} {y Y : ℕ → ℕ}
include F

theorem le_mv (x : ℕ → ℕ) (b s : ℕ) : C b (x ·) s ≤ mv x (v1fl b s) + v1loss 0 (v1fl b s) := by
  grw [C_apply, (row_spec ..).2, (row_spec ..).2, mv, v1loss, if_pos rfl, ← len, ← len]; push_cast
  --> ⊢ 2 * ↑(row term x (v1fl b s) 0) + 4 * ↑(len (v1fl b s) 0) + ↑v1zz / 2 ^ 60 * (2 * ↑(row term x (v1fl b s) 1) + 4 * ↑(len (v1fl b s) 1)) ≤ 2 * (↑(row term x (v1fl b s) 0) + ↑(v1mul v1zz (row term x (v1fl b s) 1))) + (4 * (↑(len (v1fl b s) 0) + ↑(len (v1fl b s) 1)) + 4)
  have := Nat.mul_le_mul_right (len (v1fl b s) 1) F.v1_sizes.2.2.2.2.2.2.2
  --> this : v1zz * len (v1fl b s) 1 ≤ 1152921504606846976 * len (v1fl b s) 1
  rify at this
  --> this : ↑v1zz * ↑(len (v1fl b s) 1) ≤ 1152921504606846976 * ↑(len (v1fl b s) 1)
  linarith only [this, mul_spec v1zz (row term x (v1fl b s) 1)]

theorem lt_iff : s < v1n ↔ s / 2 < lamN := by have := F.v1_sizes.2.2.2.1; /-> this : v1n = 2 * lamN -/ omega

variable (hs : s < v1n)
include hs

theorem fl_lt (b : ℕ) : v1fl b s < v1n := by rw [lt_iff F] at *; unfold v1fl; /-> hs : s / 2 < lamN  ⊢ (s / 2 * 2 + (s + b) % 2) / 2 < lamN -/ omega

theorem col_lt (he : e < 2) (hj : j ∈ range (len s e)) : col s e j < v1n ∧ v1row s e / 1024 + j < v1sizeE := by
  obtain ⟨h1, h2, h3, h4⟩ := F.v1_matrix _ ((lt_iff F).1 hs) ((s + e) % 2) (by omega)
  --> h1 : v1part (v1span (s / 2)) ((s + e) % 2) / 1024 = lamPtr ((s + e) % 2 * lamN + s / 2)
  --> h2 : v1part (v1span (s / 2)) ((s + e) % 2) % 1024 + lamPtr ((s + e) % 2 * lamN + s / 2) = lamPtr ((s + e) % 2 * lamN + s / 2 + 1)
  --> h3 : lamPtr ((s + e) % 2 * lamN + s / 2 + 1) ≤ v1sizeE
  --> h4 : ∀ j < v1part (v1span (s / 2)) ((s + e) % 2) % 1024, v1E (lamPtr ((s + e) % 2 * lamN + s / 2) + j) % 65536 = lamCol (lamPtr ((s + e) % 2 * lamN + s / 2) + j) ∧ lamCol (lamPtr ((s + e) % 2 * lamN + s / 2) + j) < lamN ∧ (if (s + e) % 2 = 0 then 0.96 else 4e-2) * ↑(lamVal (lamPtr ((s + e) % 2 * lamN + s / 2) + j)) * 32768 ≤ v1rho * ↑(v1E (lamPtr ((s + e) % 2 * lamN + s / 2) + j))
  rw [part_eq (Nat.mod_mod _ _), ← v1row] at *
  --> h1 : v1row s e / 1024 = lamPtr ((s + e) % 2 * lamN + s / 2)
  --> h2 : v1row s e % 1024 + lamPtr ((s + e) % 2 * lamN + s / 2) = lamPtr ((s + e) % 2 * lamN + s / 2 + 1)
  --> h4 : ∀ j < v1row s e % 1024, …
  rw [mem_range, len] at hj
  --> hj : j < v1row s e % 1024
  obtain ⟨_, _, -⟩ := h4 j hj
  --> left✝¹ : v1E (lamPtr ((s + e) % 2 * lamN + s / 2) + j) % 65536 = lamCol (lamPtr ((s + e) % 2 * lamN + s / 2) + j)
  --> left✝ : lamCol (lamPtr ((s + e) % 2 * lamN + s / 2) + j) < lamN
  rw [lt_iff F, col, entry, h1]; /-> ⊢ (2 * (v1E (lamPtr ((s + e) % 2 * lamN + s / 2) + j) % 65536) + e) / 2 < lamN ∧ lamPtr ((s + e) % 2 * lamN + s / 2) + j < v1sizeE -/ omega

theorem C_mono (b : ℕ) (h : ∀ s < v1n, x s ≤ x' s) : C b x s ≤ C b x' s := by
  simp only [C_apply, L]
  --> ⊢ ∑ j ∈ range (len (v1fl b s) 0), ↑(entry (v1fl b s) 0 j) / 2 ^ 63 * x (col (v1fl b s) 0 j) + ↑v1zz / 2 ^ 60 * ∑ j ∈ range (len (v1fl b s) 1), ↑(entry (v1fl b s) 1 j) / 2 ^ 63 * x (col (v1fl b s) 1 j) ≤ ∑ j ∈ range (len (v1fl b s) 0), ↑(entry (v1fl b s) 0 j) / 2 ^ 63 * x' (col (v1fl b s) 0 j) + ↑v1zz / 2 ^ 60 * ∑ j ∈ range (len (v1fl b s) 1), ↑(entry (v1fl b s) 1 j) / 2 ^ 63 * x' (col (v1fl b s) 1 j)
  gcongr <;> exact h _ (col_lt F (fl_lt F hs b) (by omega) ‹_›).1

theorem whole_spec {K t t'} (hK : 0 < K) (he : e < 2) (hj : j < h)
    (hy : ∀ a c, 2 * c + e < v1n → t a (Y (v1top j - c)) = t' a (y (2 * c + e))) :
    whole K (piece K t Y (v1top h - s / 2)) (v1row s e) (v1top j) = row t' y s e := by
  have (f : ℕ → ℕ) (l n) : ∑ i ∈ range (min (K * n) l), f i =
      ∑ j ∈ range n, ∑ i ∈ range (K - (K * (j + 1) - l)), f (K * j + i) := by
    induction n with
    --> ⊢ ∑ i ∈ range (min (K * 0) l), f i = ∑ j ∈ range 0, ∑ i ∈ range (K - (K * (j + 1) - l)), f (K * j + i)
    | zero => simp
    | succ n ih =>
      --> ih : ∑ i ∈ range (min (K * n) l), f i = ∑ j ∈ range n, ∑ i ∈ range (K - (K * (j + 1) - l)), f (K * j + i)
      --> ⊢ ∑ i ∈ range (min (K * (n + 1)) l), f i = ∑ j ∈ range (n + 1), …
      rw [sum_range_succ, ← ih, mul_add_one, show min _ l = min (K * n) l + (K - (K * n + K - l)) by omega, sum_range_add]
      --> ⊢ ∑ x ∈ range (min (K * n) l), f x + ∑ x ∈ range (K - (K * n + K - l)), f (min (K * n) l + x) = ∑ i ∈ range (min (K * n) l), f i + ∑ i ∈ range (K - (K * n + K - l)), f (K * n + i)
      congr! 3 with i hi; simp at hi; /-> i : ℕ;  hi : i < K - (K * n + K - l)  ⊢ min (K * n) l + i = K * n + i -/ omega
  rw [row, ← min_eq_right (b := len s e) (Nat.le_of_pred_lt (Nat.lt_mul_div_succ (len s e - 1) hK)), this, whole, ← len]
  --> ⊢ ∑ j_1 ∈ range ((len s e - 1) / K + 1), piece K t Y (v1top h - s / 2) (v1row s e / 1024 + K * j_1) (K * (j_1 + 1) - len s e) (v1top j) = ∑ j ∈ range ((len s e - 1) / K + 1), ∑ i ∈ range (K - (K * (j + 1) - len s e)), t' (entry s e (K * j + i)) (y (col s e (K * j + i)))
  refine sum_congr rfl fun n _ => sum_congr rfl fun i hi => ?_
  --> n : ℕ;  x✝ : n ∈ range ((len s e - 1) / K + 1);  i : ℕ;  hi : i ∈ range (K - (K * (n + 1) - len s e))
  --> ⊢ t (v1E (min (v1row s e / 1024 + K * n) v1sizeE + i)) (look Y (v1top h - s / 2) (v1top j) (v1E (min (v1row s e / 1024 + K * n) v1sizeE + i))) = t' (entry s e (K * n + i)) (y (col s e (K * n + i)))
  have := col_lt F hs he (j := K * n + i) (by simp [mul_add] at hi ⊢; /-> hi : i < K - (K * n + K - len s e)  ⊢ K * n + i < len s e -/ omega)
  --> this : col s e (K * n + i) < v1n ∧ v1row s e / 1024 + (K * n + i) < v1sizeE
  rw [min_eq_left (by omega), add_assoc, ← entry, (place h ((lt_iff F).1 hs)).2.2 j hj, col, hy _ _ this.1]

theorem wide_spec (hv : v / 2 < i) (hb : b < 2) : let p := v1top (v1fl s (2 * i + b)) - s / 2
    level p / 2 = i ∧ 2 * state p + level p % 2 = v1fl b s ∧ wide Y p v = mv (vec Y v) (v1fl b s) := by
  have e : s / 2 = v1fl b s / 2 := by unfold v1fl; /-> ⊢ s / 2 = (s / 2 * 2 + (s + b) % 2) / 2 -/ omega
  simp only [wide, place _ ((lt_iff F).1 hs)]
  --> ⊢ v1fl s (2 * i + b) / 2 = i ∧ 2 * (s / 2) + v1fl s (2 * i + b) % 2 = v1fl b s ∧ 2 * (whole 18 (piece 18 term Y (v1top (v1fl s (2 * i + b)) - s / 2)) (v1part (v1span (s / 2)) (v1fl s (2 * i + b))) (v1top v) + v1mul v1zz (whole 18 (piece 18 term Y (v1top (v1fl s (2 * i + b)) - s / 2)) (v1part (v1span (s / 2)) (v1fl s (2 * i + b) + 1)) (v1top (v1fl 1 v)))) = mv (vec Y v) (v1fl b s)
  refine ⟨by unfold v1fl; omega, by unfold v1fl; omega, ?_⟩
  --> ⊢ 2 * (whole 18 (piece 18 term Y (v1top (v1fl s (2 * i + b)) - s / 2)) (v1part (v1span (s / 2)) (v1fl s (2 * i + b))) (v1top v) + v1mul v1zz (whole 18 (piece 18 term Y (v1top (v1fl s (2 * i + b)) - s / 2)) (v1part (v1span (s / 2)) (v1fl s (2 * i + b) + 1)) (v1top (v1fl 1 v)))) = mv (vec Y v) (v1fl b s)
  rewrite [e, part_eq (f := v1fl b s + 0), ← v1row, part_eq (f := v1fl b s + 1), ← v1row, mv]
  --> ⊢ 2 * (whole 18 (piece 18 term Y (v1top (v1fl s (2 * i + b)) - v1fl b s / 2)) (v1row (v1fl b s) 0) (v1top v) + v1mul v1zz (whole 18 (piece 18 term Y (v1top (v1fl s (2 * i + b)) - v1fl b s / 2)) (v1row (v1fl b s) 1) (v1top (v1fl 1 v)))) = 2 * (row term (vec Y v) (v1fl b s) 0 + v1mul v1zz (row term (vec Y v) (v1fl b s) 1))
  iterate 2 rw [whole_spec F (fl_lt F hs b) (t' := term) (y := vec Y v)]
  --> ⊢ 0 < 18
  all_goals first | (intro _ _ _; unfold vec; congr! 4 <;> (try unfold v1fl) <;> omega) | (try unfold v1fl); omega

theorem pre_spec (h : v1preop i = 8 * v + o) (ho : o < 5) (hv : v / 2 < i) (hb : b < 2) :
    v1V (2 * i + b) s = v1round o (v1fl b s) (mv (v1V v) (v1fl b s)) := by
  obtain ⟨h1, h2, h3⟩ := wide_spec F hs (Y := v1pre) hv hb
  --> h1 : level (v1top (v1fl s (2 * i + b)) - s / 2) / 2 = i
  --> h2 : 2 * state (v1top (v1fl s (2 * i + b)) - s / 2) + level (v1top (v1fl s (2 * i + b)) - s / 2) % 2 = v1fl b s
  --> h3 : wide v1pre (v1top (v1fl s (2 * i + b)) - s / 2) v = mv (vec v1pre v) (v1fl b s)
  rw [v1V, pre_eq _ (by rw [h1]; omega), h1, h2, h, (div_mod v (by omega)).1, (div_mod v (by omega)).2, h3]
  --> ⊢ v1round o (v1fl b s) (mv (vec v1pre v) (v1fl b s)) = v1round o (v1fl b s) (mv (v1V v) (v1fl b s))
  exact congrArg (v1round o _ <| mv · _) rfl

theorem pre_ge (h : v1preop i = 8 * v + 1) (hv : v / 2 < i) (hb : b < 2) : C b (v1V v ·) s ≤ v1V (2 * i + b) s := by
  simpa [pre_spec F hs h (by omega) hv hb, v1round] using le_mv F _ b s

/-- `step` applies the matrices of `lam`. -/
def IsStep (step : Bool → (ℕ → ℝ) → ℕ → ℝ) : Prop :=
  step = fun a v u => ∑ k ∈ range (lamPtr (a.toNat * lamN + u + 1) - lamPtr (a.toNat * lamN + u)),
    (lamVal (lamPtr (a.toNat * lamN + u) + k) : ℝ) / 2 ^ 48 * v (lamCol (lamPtr (a.toNat * lamN + u) + k))

omit hs in
theorem Kw_le {step : Bool → (ℕ → ℝ) → ℕ → ℝ} (hstep : IsStep step) (w : List Bool) :
    ∀ (e : Bool) u, 2 * u + e.toNat < v1n → Kw v1z e (fun v => Pw v * v.foldr step 1 u) w ≤
      v1rho ^ w.length * w.foldr (C ·.toNat ·) (G 0) (2 * u + e.toNat) := by
  obtain ⟨hz, -, hρ, -, -, hzz, -⟩ := F.v1_sizes
  --> hz : 0 < v1z;  hρ : 0 < v1rho;  hzz : v1z * 1152921504606846976 ≤ ↑v1zz
  have pos (w : List Bool) : ∀ s < v1n, 0 ≤ w.foldr (C ·.toNat ·) (G 0) s := by
    induction w with
    --> ⊢ ∀ s < v1n, 0 ≤ List.foldr (fun x1 x2 => (C x1.toNat) x2) (G 0) [] s
    | nil => exact fun s _ => Nat.cast_nonneg _
    --> b : Bool;  ih : ∀ s < v1n, 0 ≤ List.foldr (fun x1 x2 => (C x1.toNat) x2) (G 0) w s
    --> ⊢ ∀ s < v1n, 0 ≤ List.foldr (fun x1 x2 => (C x1.toNat) x2) (G 0) (b :: w) s
    | cons b w ih => exact fun s hs => by simpa using C_mono F hs (x := 0) b.toNat ih
  induction w with
  --> ⊢ ∀ (e : Bool) (u : ℕ), 2 * u + e.toNat < v1n → Kw v1z e … [] ≤ v1rho ^ [].length * List.foldr (fun x1 x2 => (C x1.toNat) x2) (G 0) [] (2 * u + e.toNat)
  | nil => exact fun e u hs => by simpa [G] using Nat.succ_le_of_lt (F.v1_nodes.2.2.2.2 _ hs).1
  | cons b w ih =>
    --> b : Bool
    --> ih : ∀ (e : Bool) (u : ℕ), 2 * u + e.toNat < v1n → Kw v1z e (fun v => Pw v * List.foldr step 1 v u) w ≤ v1rho ^ w.length * List.foldr (fun x1 x2 => (C x1.toNat) x2) (G 0) w (2 * u + e.toNat)
    --> ⊢ ∀ (e : Bool) (u : ℕ), 2 * u + e.toNat < v1n → Kw v1z e … (b :: w) ≤ v1rho ^ (b :: w).length * List.foldr (fun x1 x2 => (C x1.toNat) x2) (G 0) (b :: w) (2 * u + e.toNat)
    intro e u hs
    --> e : Bool;  u : ℕ;  hs : 2 * u + e.toNat < v1n
    have hu : u < lamN := by rw [lt_iff F] at hs; /-> hs : (2 * u + e.toNat) / 2 < lamN -/ omega
    replace hs := fl_lt F hs b.toNat
    --> hs : v1fl b.toNat (2 * u + e.toNat) < v1n
    specialize pos w
    --> pos : ∀ s < v1n, 0 ≤ List.foldr (fun x1 x2 => (C x1.toNat) x2) (G 0) w s
    rw [List.foldr_cons, Kw_cons, C_apply]
    --> ⊢ Kw v1z false (fun v => Pw ((e ^^ b) :: v) * List.foldr step 1 ((e ^^ b) :: v) u) w + v1z * Kw v1z true (fun v => Pw ((!(e ^^ b)) :: v) * List.foldr step 1 ((!(e ^^ b)) :: v) u) w ≤ v1rho ^ (b :: w).length * (L (List.foldr (fun x1 x2 => (C x1.toNat) x2) (G 0) w) (v1fl b.toNat (2 * u + e.toNat)) 0 + ↑v1zz / 2 ^ 60 * L (List.foldr (fun x1 x2 => (C x1.toNat) x2) (G 0) w) (v1fl b.toNat (2 * u + e.toNat)) 1)
    generalize w.foldr _ (G 0) = x, es : v1fl _ _ = s at *
    --> x : ℕ → ℝ;  s : ℕ;  es : v1fl b.toNat (2 * u + e.toNat) = s;  pos : ∀ s < v1n, 0 ≤ x s
    --> ih : ∀ (e : Bool) (u : ℕ), 2 * u + e.toNat < v1n → … ≤ v1rho ^ w.length * x (2 * u + e.toNat)
    --> hs : s < v1n  ⊢ … ≤ v1rho ^ (b :: w).length * (L x s 0 + ↑v1zz / 2 ^ 60 * L x s 1)
    have key (d a : Bool) (ha : (e.toNat + b.toNat + d.toNat) % 2 = a.toNat) :
        Kw v1z d (fun v => Pw (a :: v) * (a :: v).foldr step 1 u) w ≤ v1rho ^ (w.length + 1) * L x s d.toNat := by
      unfold v1fl IsStep at *
      --> hstep : step = fun a v u => ∑ k ∈ range (lamPtr (a.toNat * lamN + u + 1) - lamPtr (a.toNat * lamN + u)), ↑(lamVal (lamPtr (a.toNat * lamN + u) + k)) / 2 ^ 48 * v (lamCol (lamPtr (a.toNat * lamN + u) + k))
      --> es : (2 * u + e.toNat) / 2 * 2 + (2 * u + e.toNat + b.toNat) % 2 = s
      have := e.toNat_lt
      --> this : e.toNat < 2
      obtain ⟨h1, h2, -, h3⟩ := F.v1_matrix u hu _ a.toNat_lt
      --> h1 : v1part (v1span u) a.toNat / 1024 = lamPtr (a.toNat * lamN + u)
      --> h2 : v1part (v1span u) a.toNat % 1024 + lamPtr (a.toNat * lamN + u) = lamPtr (a.toNat * lamN + u + 1)
      --> h3 : ∀ j < v1part (v1span u) a.toNat % 1024, v1E (lamPtr (a.toNat * lamN + u) + j) % 65536 = lamCol (lamPtr (a.toNat * lamN + u) + j) ∧ lamCol (lamPtr (a.toNat * lamN + u) + j) < lamN ∧ (if a.toNat = 0 then 0.96 else 4e-2) * ↑(lamVal (lamPtr (a.toNat * lamN + u) + j)) * 32768 ≤ v1rho * ↑(v1E (lamPtr (a.toNat * lamN + u) + j))
      rw [show v1part _ _ = v1row s d.toNat by rw [v1row, show s / 2 = u by omega]; exact part_eq (by omega)] at h1 h2 h3
      --> h1 : v1row s d.toNat / 1024 = lamPtr (a.toNat * lamN + u)
      --> h2 : v1row s d.toNat % 1024 + lamPtr (a.toNat * lamN + u) = lamPtr (a.toNat * lamN + u + 1)
      --> h3 : ∀ j < v1row s d.toNat % 1024, …
      simp only [List.foldr_cons, congrFun hstep a, L, len, ← h2, Nat.add_sub_cancel, mul_sum, Kw_sum, Pw_cons,
        mul_mul_mul_comm, Kw_const_mul]
      --> ⊢ ∑ x ∈ range (v1row s d.toNat % 1024), pw a * (↑(lamVal (lamPtr (a.toNat * lamN + u) + x)) / 2 ^ 48) * Kw v1z d (fun v => Pw v * List.foldr step 1 v (lamCol (lamPtr (a.toNat * lamN + u) + x))) w ≤ ∑ i ∈ range (v1row s d.toNat % 1024), v1rho ^ (w.length + 1) * (↑(entry s d.toNat i) / 2 ^ 63 * x (col s d.toNat i))
      refine sum_le_sum fun j hj => ?_
      --> j : ℕ;  hj : j ∈ range (v1row s d.toNat % 1024)
      --> ⊢ pw a * (↑(lamVal (lamPtr (a.toNat * lamN + u) + j)) / 2 ^ 48) * Kw v1z d (fun v => Pw v * List.foldr step 1 v (lamCol (lamPtr (a.toNat * lamN + u) + j))) w ≤ v1rho ^ (w.length + 1) * (↑(entry s d.toNat j) / 2 ^ 63 * x (col s d.toNat j))
      obtain ⟨h3, -, h4⟩ := h3 j (mem_range.1 hj)
      --> h3 : v1E (lamPtr (a.toNat * lamN + u) + j) % 65536 = lamCol (lamPtr (a.toNat * lamN + u) + j)
      --> h4 : (if a.toNat = 0 then 0.96 else 4e-2) * ↑(lamVal (lamPtr (a.toNat * lamN + u) + j)) * 32768 ≤ v1rho * ↑(v1E (lamPtr (a.toNat * lamN + u) + j))
      rw [← h1, ← entry, show (if a.toNat = 0 then _ else _) = pw a by cases a <;> norm_num [pw]] at h4
      --> h4 : pw a * ↑(lamVal (v1row s d.toNat / 1024 + j)) * 32768 ≤ v1rho * ↑(entry s d.toNat j)
      have := pw_pos a
      --> this : 0 < pw a
      have lt := (col_lt F hs d.toNat_lt hj).1
      --> lt : col s d.toNat j < v1n
      grw [← h3, ← h1, ← entry, ih d _ lt, ← col]
      --> ⊢ pw a * (↑(lamVal (v1row s d.toNat / 1024 + j)) / 2 ^ 48) * (v1rho ^ w.length * x (col s d.toNat j)) ≤ …
      linear_combination 1 / 2 ^ 63 * mul_le_mul_of_nonneg_right h4 (mul_nonneg (pow_pos hρ w.length).le (pos _ lt))
    have : 0 ≤ L x s 1 := sum_nonneg fun j hj => mul_nonneg (by positivity) (pos _ (col_lt F hs one_lt_two hj).1)
    grw [key false (e ^^ b) (by cases e <;> cases b <;> rfl), key true (!(e ^^ b)) (by cases e <;> cases b <;> rfl),
      ← show v1z ≤ v1zz / 2 ^ 60 by linarith only [hzz]]
    --> ⊢ v1rho ^ (w.length + 1) * L x s false.toNat + v1z * (v1rho ^ (w.length + 1) * L x s true.toNat) ≤ v1rho ^ (b :: w).length * (L x s 0 + v1z * L x s 1)
    simp [mul_add, mul_left_comm]

end
end Reduce

end

section -- Reduce.Jobs


/-! A job computes the images of `X m` under the letters, up to known offsets. -/

namespace Reduce
open Finset Numerics
noncomputable section

attribute [local irreducible] v1Z v1V v1E v1mul v1loss v1zz v1half v1load v1refs v1test v1scale

variable {a b e g h i j k l m s v : ℕ} {x y y' : ℕ → ℝ} {Y : ℕ → ℕ}

theorem op_induction (I : ℕ → (ℕ → ℝ) → Prop) (ha : a < 34) (h0 : I 0 x)
    (step : ∀ i b x, 0 < i ∧ i < 145 ∧ b < 2 ∧ (i < 17 ∨ (i - 17) / 8 = a) → I (v1up i) x → I (2 * i + b) (C b x)) :
    I (v1out a) (op a x) := by
  replace step {u v b x} (h : I u x) (e : (0 < v / 2 ∧ v / 2 < 145 ∧ b < 2 ∧ (v / 2 < 17 ∨ (v / 2 - 17) / 8 = a)) ∧ v % 2 = b ∧
      (33 < v ∧ v / 2 % 8 = 1 ∧ u = v / 8 - 1 ∨ (v < 34 ∨ v / 2 % 8 ≠ 1) ∧ u + b + 2 = v)) : I v (C b x) := by
    convert step _ b x e.1 (by convert h; unfold v1up; split_ifs <;> omega); /-> ⊢ v = 2 * (v / 2) + b -/ omega
  have zeros (i) (hi : i ≤ 16) : I (2 * i) ((C 0 ^ i) x) := by
    induction i with
    --> hi : 0 ≤ 16  ⊢ I (2 * 0) ((C 0 ^ 0) x)
    | zero => exact h0
    --> ih : i ≤ 16 → I (2 * i) ((C 0 ^ i) x);  hi : i + 1 ≤ 16  ⊢ I (2 * (i + 1)) ((C 0 ^ (i + 1)) x)
    | succ i ih => rw [pow_succ']; /-> ⊢ I (2 * (i + 1)) ((C 0 * C 0 ^ i) x) -/ exact step (ih (by omega)) (by omega)
  have wall (a) (ha : a < 16) : I (2 * a + 3) ((C 1 * C 0 ^ a) x) := step (zeros a ha.le) (by omega)
  have after (ha : a < 16) (j) (hj : j < 8) : I (34 + 2 * j + 16 * a) ((C 0 ^ (j + 1) * C 1 * C 0 ^ a) x) := by
    induction j with
    --> hj : 0 < 8  ⊢ I (34 + 2 * 0 + 16 * a) ((C 0 ^ (0 + 1) * C 1 * C 0 ^ a) x)
    | zero => rw [pow_one]; /-> ⊢ I (34 + 2 * 0 + 16 * a) ((C 0 * C 1 * C 0 ^ a) x) -/ exact step (wall a ha) (by omega)
    --> ih : j < 8 → I (34 + 2 * j + 16 * a) ((C 0 ^ (j + 1) * C 1 * C 0 ^ a) x);  hj : j + 1 < 8
    --> ⊢ I (34 + 2 * (j + 1) + 16 * a) ((C 0 ^ (j + 1 + 1) * C 1 * C 0 ^ a) x)
    | succ j ih => rw [pow_succ']; /-> ⊢ I (34 + 2 * (j + 1) + 16 * a) ((C 0 * C 0 ^ (j + 1) * C 1 * C 0 ^ a) x) -/ exact step (ih (by omega)) (by omega)
  unfold v1out op
  --> ⊢ I (if a < 16 then 48 + 16 * a else if a < 18 then 544 - 32 * a else 2 * a - 33) ((if a < 16 then C 0 ^ 8 * C 1 * C 0 ^ a else if a < 18 then C 0 ^ (a % 17) else C 1 * C 0 ^ (a - 18)) x)
  split_ifs
  --> h✝ : a < 16  ⊢ I (48 + 16 * a) ((C 0 ^ 8 * C 1 * C 0 ^ a) x)
  · exact after ‹_› 7 (by omega)
  --> h✝¹ : ¬a < 16;  h✝ : a < 18  ⊢ I (544 - 32 * a) ((C 0 ^ (a % 17)) x)
  · convert zeros (a % 17) _ <;> omega
  --> h✝¹ : ¬a < 16;  h✝ : ¬a < 18  ⊢ I (2 * a - 33) ((C 1 * C 0 ^ (a - 18)) x)
  · convert wall (a - 18) _ <;> omega

def offset (k i s : ℕ) : ℝ := v1V (580 * k + i) s / 2 ^ (30 * k)

def Near (k i : ℕ) (x y : ℕ → ℝ) : Prop := ∀ s < v1n, x s + offset k i s ≤ y s ∧ y s ≤ x s + offset k (290 + i) s

theorem holds_iff : v1holds l h v m i = 0 ↔
    v / 2 < h ∧ v1node (v1ptr l + v / 2) = m ∧ v1ins (v1ptr l + v / 2) % 256 = i / 2 ∧ v % 2 = i % 2 := by
  rw [v1holds, zero_ne_one.ite_eq_left_iff]; /-> ⊢ v / 2 < h ∧ v1node (v1ptr l + v / 2) = m ∧ 2 * (v1ins (v1ptr l + v / 2) % 256) + v % 2 = i ↔ … -/ omega

theorem result_zero : result Y 0 s = Y s := by rw [result, slot]; /-> ⊢ (if x : 0 < 0 / 2 then mv fun s => slot Y (v1up (0 / 2) / 2) (v1fl (v1up (0 / 2) % 2) s) else Y) (v1fl (0 % 2) s) = Y s -/ simp [fl_zero]

theorem result_step (h : 0 < v / 2) : result Y v s = mv (result Y (v1up (v / 2))) (v1fl (v % 2) s) := by
  rewrite [result, slot, dif_pos h]; /-> ⊢ mv (fun s => slot Y (v1up (v / 2) / 2) (v1fl (v1up (v / 2) % 2) s)) (v1fl (v % 2) s) = … -/ exact congrArg (mv · _) rfl

theorem lost_spec (y : ℕ → ℕ) (a t : ℕ) (h : y t < two32) :
    (a : ℝ) / 2 ^ 63 * y t ≤ (a / two32 * y t : ℕ) / 2147483648 + (a % two32 / 2 + 1 : ℕ) / 2 ^ 30 := by
  have := Nat.mul_le_mul (show a % two32 ≤ 2 * (a % two32 / 2 + 1) by omega) h.le
  --> this : a % 4294967296 * y t ≤ 2 * (a % 4294967296 / 2 + 1) * 4294967296
  conv_lhs => rw [← Nat.div_add_mod a two32]
  --> ⊢ ↑(4294967296 * (a / 4294967296) + a % 4294967296) / 2 ^ 63 * ↑(y t) ≤ …
  generalize a / two32 = p, a % two32 = q at *
  --> p q : ℕ;  this : q * y t ≤ 2 * (q / 2 + 1) * 4294967296
  --> ⊢ ↑(4294967296 * p + q) / 2 ^ 63 * ↑(y t) ≤ ↑(p * y t) / 2147483648 + ↑(q / 2 + 1) / 2 ^ 30
  generalize q / 2 = r at *
  --> r : ℕ;  this : q * y t ≤ 2 * (r + 1) * 4294967296
  --> ⊢ ↑(4294967296 * p + q) / 2 ^ 63 * ↑(y t) ≤ ↑(p * y t) / 2147483648 + ↑(r + 1) / 2 ^ 30
  rify at this; push_cast; /-> this : ↑q * ↑(y t) ≤ 2 * (↑r + 1) * 4294967296  ⊢ (4294967296 * ↑p + ↑q) / 2 ^ 63 * ↑(y t) ≤ ↑p * ↑(y t) / 2147483648 + (↑r + 1) / 2 ^ 30 -/ linarith only [this]

variable (F : Facts)
include F

theorem offset_step (hk : k < 2) (i0 : 0 < i) (hi : i < 145) (hb : b < 2) (hs : s < v1n) :
    offset k (2 * i + b) s + v1loss k (v1fl b s) / 2 ^ (30 * k) ≤ C b (offset k (v1up i)) s ∧
      C b (offset k (290 + v1up i)) s ≤ offset k (290 + (2 * i + b)) s := by
  obtain ⟨h, pos⟩ := F.v1_radii.2 i hi k hk
  --> h : i = 0 ∨ v1preop (290 * k + i) = 8 * (580 * k + v1up i) + (2 + k) ∧ v1preop (290 * k + 145 + i) = 8 * (580 * k + 290 + v1up i) + 1
  --> pos : ∀ s < v1n, 0 < v1V (580 * k + 2 * i) s ∧ v1V (870 + 2 * i) s < 2305843009213693952
  obtain ⟨h1, h2⟩ := h.resolve_left i0.ne'
  --> h1 : v1preop (290 * k + i) = 8 * (580 * k + v1up i) + (2 + k)
  --> h2 : v1preop (290 * k + 145 + i) = 8 * (580 * k + 290 + v1up i) + 1
  have := up_lt i0
  --> this : v1up i / 2 < i
  have e (i) : offset k i = (2 ^ (30 * k) : ℝ)⁻¹ • fun s => (v1V (580 * k + i) s : ℝ) := funext fun _ => div_eq_inv_mul _ _
  simp only [e, map_smul, Pi.smul_apply, smul_eq_mul, ← div_eq_inv_mul, ← add_div]
  --> ⊢ (↑(v1V (580 * k + (2 * i + b)) s) + ↑(v1loss k (v1fl b s))) / 2 ^ (30 * k) ≤ (C b) (fun s => ↑(v1V (580 * k + v1up i) s)) s / 2 ^ (30 * k) ∧ (C b) (fun s => ↑(v1V (580 * k + (290 + v1up i)) s)) s / 2 ^ (30 * k) ≤ ↑(v1V (580 * k + (290 + (2 * i + b))) s) / 2 ^ (30 * k)
  constructor <;> gcongr ?_ / _
  --> ⊢ ↑(v1V (580 * k + (2 * i + b)) s) + ↑(v1loss k (v1fl b s)) ≤ (C b) (fun s => ↑(v1V (580 * k + v1up i) s)) s
  · replace pos := (pos _ (fl_lt F hs b)).1
    --> pos : 0 < v1V (580 * k + 2 * i) (v1fl b s)
    rw [show 580 * k + _ = 2 * (290 * k + i) + 0 by omega, pre_spec F (fl_lt F hs b) h1, fl_zero] at pos
    --> pos : 0 < v1round (2 + k) (v1fl b s) (mv (v1V (580 * k + v1up i)) (v1fl b s))
    grw [show 580 * k + (_ + b) = 2 * (290 * k + i) + b by omega, pre_spec F hs h1, ← mv_le, ← Nat.cast_add, Nat.cast_le]
    --> ⊢ v1round (2 + k) (v1fl b s) (mv (v1V (580 * k + v1up i)) (v1fl b s)) + v1loss k (v1fl b s) ≤ mv (v1V (580 * k + v1up i)) (v1fl b s)
    rw [v1round, if_neg, if_pos, Nat.add_sub_cancel_left] at *
    --> pos : 0 < mv (v1V (580 * k + v1up i)) (v1fl b s) - v1loss k (v1fl b s)
    --> ⊢ … - v1loss k (v1fl b s) + v1loss k (v1fl b s) ≤ mv (v1V (580 * k + v1up i)) (v1fl b s)
    all_goals omega
  --> ⊢ (C b) (fun s => ↑(v1V (580 * k + (290 + v1up i)) s)) s ≤ ↑(v1V (580 * k + (290 + (2 * i + b))) s)
  · rw [← add_assoc, show 580 * k + (290 + _) = 2 * (290 * k + 145 + i) + b by omega]
    --> ⊢ (C b) (fun s => ↑(v1V (580 * k + 290 + v1up i) s)) s ≤ ↑(v1V (2 * (290 * k + 145 + i) + b) s)
    exact pre_ge F hs h2 (by omega) hb

theorem Near.step (h : Near k (v1up i) x y) (hk : k < 2) (i0 : 0 < i) (hi : i < 145) (hb : b < 2)
    (hy : ∀ s < v1n, y' s ≤ C b y s ∧ C b y s ≤ y' s + v1loss k (v1fl b s) / 2 ^ (30 * k)) :
    Near k (2 * i + b) (C b x) y' := fun s hs => by
  --> ⊢ (C b) x s + offset k (2 * i + b) s ≤ y' s ∧ y' s ≤ (C b) x s + offset k (290 + (2 * i + b)) s
  have h1 := C_mono F hs b (x := x + _) fun s hs => (h s hs).1
  --> h1 : (C b) (x + offset k (v1up i)) s ≤ (C b) y s
  have h2 := C_mono F hs b (x' := x + _) fun s hs => (h s hs).2
  --> h2 : (C b) y s ≤ (C b) (x + offset k (290 + v1up i)) s
  rw [map_add, Pi.add_apply] at h1 h2
  --> h1 : (C b) x s + (C b) (offset k (v1up i)) s ≤ (C b) y s
  --> h2 : (C b) y s ≤ (C b) x s + (C b) (offset k (290 + v1up i)) s
  constructor <;> linarith only [h1, h2, hy s hs, offset_step F hk i0 hi hb hs]

theorem offset_lt (hi : i < 290) (hs : s < v1n) : offset 1 (290 + i) s < 2 ^ 31 := by
  have := ((F.v1_radii.2 (i / 2) (by omega) 0 two_pos).2 _ (fl_lt F hs i)).2
  --> this : v1V (870 + 2 * (i / 2)) (v1fl i s) < 2305843009213693952
  rw [show v1V _ _ = v1V (580 * 1 + (290 + i)) s by
    unfold v1V v1fl; refine congrArg₂ (fun a b => v1pre (v1top a - b)) ?_ ?_ <;> omega] at this
  --> this : v1V (580 * 1 + (290 + i)) s < 2305843009213693952
  rify at this
  --> this : ↑(v1V (580 * 1 + (290 + i)) s) < 2305843009213693952
  rw [offset]; /-> ⊢ ↑(v1V (580 * 1 + (290 + i)) s) / 2 ^ (30 * 1) < 2 ^ 31 -/ linarith only [this]

theorem wide_near (ha : a < 34) : Near 0 (v1out a) (op a (X m)) (result (Z m) (v1out a) ·) := by
  refine op_induction (fun i x => Near 0 i x (result (Z m) i ·)) ha (fun s hs => ?_)
    fun i b x ⟨i0, hi, hb, _⟩ h => h.step F two_pos i0 hi hb fun s hs => ?_
  --> s : ℕ;  hs : s < v1n
  --> ⊢ X m s + offset 0 0 s ≤ (fun x => ↑(result (Z m) 0 x)) s ∧ (fun x => ↑(result (Z m) 0 x)) s ≤ X m s + offset 0 (290 + 0) s
  · norm_num [result_zero, X, offset, F.v1_radii.1 s hs]
  --> i b : ℕ;  x : ℕ → ℝ;  x✝ : 0 < i ∧ i < 145 ∧ b < 2 ∧ (i < 17 ∨ (i - 17) / 8 = a)
  --> h : Near 0 (v1up i) x fun x => ↑(result (Z m) (v1up i) x);  i0 : 0 < i;  hi : i < 145;  hb : b < 2
  --> right✝ : i < 17 ∨ (i - 17) / 8 = a;  s : ℕ;  hs : s < v1n
  --> ⊢ ↑(result (Z m) (2 * i + b) s) ≤ (C b) (fun x => ↑(result (Z m) (v1up i) x)) s ∧ (C b) (fun x => ↑(result (Z m) (v1up i) x)) s ≤ ↑(result (Z m) (2 * i + b) s) + ↑(v1loss 0 (v1fl b s)) / 2 ^ (30 * 0)
  rw [result_step (by omega), (div_mod i hb).1, (div_mod i hb).2]
  --> ⊢ ↑(mv (result (Z m) (v1up i)) (v1fl b s)) ≤ … ∧ … ≤ ↑(mv (result (Z m) (v1up i)) (v1fl b s)) + …
  exact ⟨mv_le .., by simpa using le_mv F _ b s⟩

theorem mv_congr {Y' : ℕ → ℕ} (hs : s < v1n) (h : ∀ s < v1n, Y s = Y' s) : mv Y s = mv Y' s := by
  have (e) (he : e < 2) : row term Y s e = row term Y' s e := sum_congr rfl fun _ hj => congrArg _ (h _ (col_lt F hs he hj).1)
  rw [mv, mv, this 0 two_pos, this 1 one_lt_two]

theorem wide_holds (hj : j < v1jobs) (hh : h ≤ v1len (3 * j)) (H : v1holds (3 * j) h v m i = 0) (hs : s < v1n) :
    vec (wideTable (v1ptr (3 * j))) v s = result (Z m) i s := by
  induction h using Nat.strong_induction_on generalizing v m i s with | _ h ih => ?_
  --> ih : ∀ m < h, ∀ {i m_1 s v : ℕ}, m ≤ v1len (3 * j) → v1holds (3 * j) m v m_1 i = 0 → s < v1n → vec (wideTable (v1ptr (3 * j))) v s = result (Z m_1) i s
  obtain ⟨lt, hm, hi, hb⟩ := holds_iff.1 H
  --> lt : v / 2 < h;  hm : v1node (v1ptr (3 * j) + v / 2) = m
  --> hi : v1ins (v1ptr (3 * j) + v / 2) % 256 = i / 2;  hb : v % 2 = i % 2
  have ok := F.v1_lists.1 j hj 0 two_pos (v / 2) (lt.trans_le hh)
  --> ok : v1valid (3 * j) 0 (v / 2) (v1node (v1ptr (3 * j + 0) + v / 2)) (v1ins (v1ptr (3 * j + 0) + v / 2)) = 0
  replace ih {w m i s} := @ih _ lt m i s w (by omega)
  --> ih : ∀ {w m i s : ℕ}, v1holds (3 * j) (v / 2) w i m = 0 → s < v1n → vec (wideTable (v1ptr (3 * j))) w s = result (Z i) m s
  have sp {w} (hw : w / 2 < v / 2) := wide_spec F hs (Y := wideTable (v1ptr (3 * j))) hw (Nat.mod_lt v two_pos)
  --> sp : ∀ {w : ℕ}, w / 2 < v / 2 → have p := v1top (v1fl s (2 * (v / 2) + v % 2)) - s / 2; level p / 2 = v / 2 ∧ 2 * state p + level p % 2 = v1fl (v % 2) s ∧ wide (wideTable (v1ptr (3 * j))) p w = mv (vec (wideTable (v1ptr (3 * j))) w) (v1fl (v % 2) s)
  have e : v1fl s v / 2 = v / 2 ∧ 2 * (s / 2) + v1fl s v % 2 = v1fl (v % 2) s := by unfold v1fl; /-> ⊢ (v / 2 * 2 + (v + s) % 2) / 2 = v / 2 ∧ 2 * (s / 2) + (v / 2 * 2 + (v + s) % 2) % 2 = s / 2 * 2 + (s + v % 2) % 2 -/ omega
  rw [vec, wideTable_eq]
  simp only [place _ ((lt_iff F).1 hs), e, v1valid, add_zero, hm, hi, Nat.div_add_mod, if_neg zero_ne_one] at ok sp ⊢
  --> ok : (if 0 < i / 2 then v1holds (3 * j) (v / 2) (v1ins (v1ptr (3 * j) + v / 2) / 256) m (v1up (i / 2)) else if v1words < m then v1holds (3 * j) (v / 2) (v1ins (v1ptr (3 * j) + v / 2) / 256) (v1par m / 17) (v1out (v1par m % 17)) + (v1par m / 17 + 1 - m) else 0) = 0
  --> sp : ∀ {w : ℕ}, w / 2 < v / 2 → True ∧ True ∧ wide (wideTable (v1ptr (3 * j))) (v1top (v1fl s v) - s / 2) w = …
  --> ⊢ (if 0 < i / 2 then wide (wideTable (v1ptr (3 * j))) (v1top (v1fl s v) - s / 2) (v1ins (v1ptr (3 * j) + v / 2) / 256) else v1load m (v1fl (v % 2) s) (if v1top (v1fl (v1fl s v) (v1ins (v1ptr (3 * j) + v / 2) / 256)) - s / 2 < v1top (v1fl s v) - s / 2 then wideTable (v1ptr (3 * j)) (v1top (v1fl (v1fl s v) (v1ins (v1ptr (3 * j) + v / 2) / 256)) - s / 2) else 0)) = result (Z m) i s
  generalize v1ins _ / 256 = w at *
  --> w : ℕ
  --> ok : (if 0 < i / 2 then v1holds (3 * j) (v / 2) w m (v1up (i / 2)) else if v1words < m then v1holds (3 * j) (v / 2) w (v1par m / 17) (v1out (v1par m % 17)) + (v1par m / 17 + 1 - m) else 0) = 0
  --> ⊢ (if 0 < i / 2 then wide (wideTable (v1ptr (3 * j))) (v1top (v1fl s v) - s / 2) w else v1load m (v1fl (v % 2) s) (if v1top (v1fl (v1fl s v) w) - s / 2 < v1top (v1fl s v) - s / 2 then wideTable (v1ptr (3 * j)) (v1top (v1fl (v1fl s v) w) - s / 2) else 0)) = result (Z m) i s
  by_cases i0 : 0 < i / 2
  --> i0 : 0 < i / 2
  · rw [if_pos i0] at ok ⊢
    --> ok : v1holds (3 * j) (v / 2) w m (v1up (i / 2)) = 0
    --> ⊢ wide (wideTable (v1ptr (3 * j))) (v1top (v1fl s v) - s / 2) w = result (Z m) i s
    rw [(sp (holds_iff.1 ok).1).2.2, result_step i0, hb]
    --> ⊢ mv (vec (wideTable (v1ptr (3 * j))) w) (v1fl (i % 2) s) = mv (result (Z m) (v1up (i / 2))) (v1fl (i % 2) s)
    exact mv_congr F (fl_lt F hs _) fun _ => ih ok
  --> i0 : ¬0 < i / 2
  rw [if_neg i0] at ok ⊢
  --> ok : (if v1words < m then … else 0) = 0  ⊢ … = result (Z m) i s
  rw [result, slot, dif_neg i0, Z, ← hb, v1load, v1load]
  refine if_ctx_congr .rfl (fun word => congrArg _ ?_) fun _ => rfl
  --> word : v1words < m
  --> ⊢ … = if v1par m / 17 < m then result (fun s => Z (v1par m / 17) s) (v1out (v1par m % 17)) (v1fl (v % 2) s) else 0
  rw [if_pos word, Nat.add_eq_zero_iff] at ok
  --> ok : v1holds (3 * j) (v / 2) w (v1par m / 17) (v1out (v1par m % 17)) = 0 ∧ v1par m / 17 + 1 - m = 0
  have := (holds_iff.1 ok.1).1
  --> this : w / 2 < v / 2
  have := Nat.mul_le_mul_left lamN (show v1fl (v1fl s v) w + 1 ≤ v1fl s v by unfold v1fl; /-> ⊢ w / 2 * 2 + (w + (v / 2 * 2 + (v + s) % 2)) % 2 + 1 ≤ v / 2 * 2 + (v + s) % 2 -/ omega)
  --> this : lamN * (v1fl (v1fl s v) w + 1) ≤ lamN * v1fl s v
  have := (lt_iff F).1 hs
  --> this : s / 2 < lamN
  rw [if_pos (by simp only [v1top, mul_add] at *; omega), if_pos (by omega), ← ih ok.1 (fl_lt F hs _), vec]
  --> ⊢ … = wideTable (v1ptr (3 * j)) (v1top (v1fl (v1fl (v % 2) s) w) - v1fl (v % 2) s / 2)
  refine congrArg₂ (fun a b => wideTable _ (v1top a - b)) ?_ ?_ <;> unfold v1fl <;> omega

theorem narrow_spec (hi : i / 2 < h) (hs : s < v1n) (hy : ∀ s < v1n, packed Y i s < two32 ∧ C 0 (packed Y i ·) s < 2 ^ 32) :
    let y := v1part (narrow Y (v1top h - s / 2) i) s
    y ≤ C 0 (packed Y i ·) s ∧ C 0 (packed Y i ·) s ≤ y + v1loss 1 s / 2 ^ 30 := by
  let R (s e) := whole 22 (lane (e + i) Y (v1top h - s / 2)) (v1row s e) (v1top (i / 2))
  have hR {s} (hs : s < v1n) (e) (he : e < 2) :
      R s e ≤ L (packed Y i ·) s e ∧ L (packed Y i ·) s e ≤ R s e + v1lost (v1row s e) / 2 ^ 30 := by
    have := congr(($(whole_spec F hs (K := 22) (Y := Y) (t := fun a x => a / two32 * v1part x (e + i)) (t' := (· / two32 * ·))
      (y := packed Y i) (by omega) he hi fun a c _ => by rw [packed, (div_mod c he).1, part_eq]; omega) : ℝ) / 2147483648)
    --> this : ↑(whole 22 (piece 22 (fun a x => a / 4294967296 * v1part x (e + i)) Y (v1top h - s / 2)) (v1row s e) (v1top (i / 2))) / 2147483648 = ↑(row (fun x1 x2 => x1 / 4294967296 * x2) (packed Y i) s e) / 2147483648
    rw [whole, row, Nat.cast_sum, Nat.cast_sum, sum_div, sum_div] at this
    --> this : ∑ i_1 ∈ range ((v1row s e % 1024 - 1) / 22 + 1), ↑(piece 22 … Y (v1top h - s / 2) (v1row s e / 1024 + 22 * i_1) (22 * (i_1 + 1) - v1row s e % 1024) (v1top (i / 2))) / 2147483648 = ∑ i_1 ∈ range (len s e), ↑(entry s e i_1 / 4294967296 * packed Y i (col s e i_1)) / 2147483648
    simp only [R, whole, lane, Nat.cast_sum, L]
    constructor
    --> ⊢ ∑ x ∈ range ((v1row s e % 1024 - 1) / 22 + 1), ↑(piece 22 (fun e_1 x => e_1 / 4294967296 * v1part x (e + i)) Y (v1top h - s / 2) (v1row s e / 1024 + 22 * x) (22 * (x + 1) - v1row s e % 1024) (v1top (i / 2)) / 2147483648) ≤ ∑ x ∈ range (len s e), ↑(entry s e x) / 2 ^ 63 * ↑(packed Y i (col s e x))
    · grw [sum_le_sum fun _ _ => (div_spec _ _).1, Nat.cast_ofNat, this]
      --> ⊢ ∑ i_1 ∈ range (len s e), ↑(entry s e i_1 / 4294967296 * packed Y i (col s e i_1)) / 2147483648 ≤ …
      refine sum_le_sum fun j _ => ?_
      --> j : ℕ;  x✝ : j ∈ range (len s e)
      --> ⊢ ↑(entry s e j / 4294967296 * packed Y i (col s e j)) / 2147483648 ≤ ↑(entry s e j) / 2 ^ 63 * ↑(packed Y i (col s e j))
      grw [Nat.cast_mul, Nat.cast_div_le]; push_cast; /-> ⊢ ↑(entry s e j) / 4294967296 * ↑(packed Y i (col s e j)) / 2147483648 ≤ … -/ linarith only
    --> ⊢ ∑ x ∈ range (len s e), ↑(entry s e x) / 2 ^ 63 * ↑(packed Y i (col s e x)) ≤ ∑ x ∈ range ((v1row s e % 1024 - 1) / 22 + 1), ↑(piece 22 (fun e_1 x => e_1 / 4294967296 * v1part x (e + i)) Y (v1top h - s / 2) (v1row s e / 1024 + 22 * x) (22 * (x + 1) - v1row s e % 1024) (v1top (i / 2)) / 2147483648) + ↑(v1lost (v1row s e)) / 2 ^ 30
    grw [sum_le_sum fun j hj => lost_spec _ _ _ (hy _ (col_lt F hs he hj).1).1, sum_add_distrib, ← this,
      ← Nat.cast_ofNat (n := 2147483648), sum_le_sum fun _ _ => (div_spec _ (OfNat.ofNat 2147483648)).2, sum_add_distrib,
      sum_const, card_range, nsmul_one, ← sum_div, v1lost]
    nth_grw 2 [Nat.sub_le _ 1]
    push_cast [len, entry]; linarith only
  let f (s) := R s 0 + v1zz / 268435456 * R s 1 / two32
  have hf {s} (hs : s < v1n) : f s ≤ C 0 (packed Y i ·) s ∧ C 0 (packed Y i ·) s ≤ f s + v1loss 1 s / 2 ^ 30 := by
    have top := (hy s hs).2
    --> top : (C 0) (fun x => ↑(packed Y i x)) s < 2 ^ 32
    obtain ⟨z1, z2⟩ := F.v1_sizes.2.2.2.2.2.2
    --> z1 : 576460752303423488 ≤ v1zz;  z2 : v1zz ≤ 1152921504606846976
    have d := (div_spec v1zz 268435456).imp (mul_le_mul_of_nonneg_right · (R s 1).cast_nonneg)
      (mul_le_mul_of_nonneg_right · (R s 1).cast_nonneg)
    --> d : ↑(v1zz / 268435456) * ↑(R s 1) ≤ ↑v1zz / ↑268435456 * ↑(R s 1) ∧ ↑v1zz / ↑268435456 * ↑(R s 1) ≤ (↑(v1zz / 268435456) + 1) * ↑(R s 1)
    have d' := div_spec (v1zz / 268435456 * R s 1) two32
    --> d' : ↑(v1zz / 268435456 * R s 1 / 4294967296) ≤ ↑(v1zz / 268435456 * R s 1) / ↑4294967296 ∧ ↑(v1zz / 268435456 * R s 1) / ↑4294967296 ≤ ↑(v1zz / 268435456 * R s 1 / 4294967296) + 1
    replace z1 := Nat.mul_le_mul_right (R s 1) z1
    --> z1 : 576460752303423488 * R s 1 ≤ v1zz * R s 1
    rw [C_apply, fl_zero] at top ⊢
    --> top : L (fun x => ↑(packed Y i x)) s 0 + ↑v1zz / 2 ^ 60 * L (fun x => ↑(packed Y i x)) s 1 < 2 ^ 32
    --> ⊢ ↑(f s) ≤ L (fun x => ↑(packed Y i x)) s 0 + ↑v1zz / 2 ^ 60 * L (fun x => ↑(packed Y i x)) s 1 ∧ L (fun x => ↑(packed Y i x)) s 0 + ↑v1zz / 2 ^ 60 * L (fun x => ↑(packed Y i x)) s 1 ≤ ↑(f s) + ↑(v1loss 1 s) / 2 ^ 30
    have le := mul_le_mul_of_nonneg_left (hR hs 1 one_lt_two).1 v1zz.cast_nonneg
    --> le : ↑v1zz * ↑(R s 1) ≤ ↑v1zz * L (fun x => ↑(packed Y i x)) s 1
    have ge := mul_le_mul_of_nonneg_left (hR hs 1 one_lt_two).2 v1zz.cast_nonneg
    --> ge : ↑v1zz * L (fun x => ↑(packed Y i x)) s 1 ≤ ↑v1zz * (↑(R s 1) + ↑(v1lost (v1row s 1)) / 2 ^ 30)
    rify at z1 z2
    --> z1 : 576460752303423488 * ↑(R s 1) ≤ ↑v1zz * ↑(R s 1);  z2 : ↑v1zz ≤ 1152921504606846976
    push_cast [f, v1loss, if_neg one_ne_zero] at d d' ⊢
    --> d : ↑(v1zz / 268435456) * ↑(R s 1) ≤ ↑v1zz / 268435456 * ↑(R s 1) ∧ ↑v1zz / 268435456 * ↑(R s 1) ≤ …
    --> d' : … ≤ ↑(v1zz / 268435456) * ↑(R s 1) / 4294967296 ∧ ↑(v1zz / 268435456) * ↑(R s 1) / 4294967296 ≤ …
    --> ⊢ ↑(R s 0) + ↑(v1zz / 268435456 * R s 1 / 4294967296) ≤ … ∧ … ≤ ↑(R s 0) + ↑(v1zz / 268435456 * R s 1 / 4294967296) + (↑(v1lost (v1row s 0)) + ↑(v1mul v1zz (v1lost (v1row s 1))) + 3221225474) / 2 ^ 30
    constructor <;> linarith only [top, z1, z2, d, d', le, ge, hR hs 0 two_pos, mul_spec v1zz (v1lost (v1row s 1)),
      (R s 0).cast_nonneg (α := ℝ)]
  have lt (t) (ht : t / 2 = s / 2) : f t < two32 := by
    rw [lt_iff F, ← ht, ← lt_iff F] at hs
    --> hs : t < v1n
    exact_mod_cast (hf hs).1.trans_lt (hy t hs).2
  have e (t u) (e : t / 2 = s / 2 ∧ u / 2 = s / 2 ∧ t ≠ u) :
      let p := v1top h - s / 2
      let A := whole 22 (fun q k b => lane i Y p q k b + lane (1 + i) Y p q k b * two32) (v1part (v1span (s / 2)) t) (v1top (i / 2))
      A / two32 = R u 1 ∧ A % two32 = R t 0 := by
    refine (Nat.div_mod_unique (by omega)).2 ⟨?_, Nat.lt_of_add_right_lt (lt t e.1)⟩
    --> ⊢ R t 0 + 4294967296 * R u 1 = whole 22 (fun q k b => lane i Y (v1top h - s / 2) q k b + lane (1 + i) Y (v1top h - s / 2) q k b * 4294967296) (v1part (v1span (s / 2)) t) (v1top (i / 2))
    simp only [R, v1row, e, zero_add, add_zero, part_eq (show (u + 1) % 2 = t % 2 by omega), whole, sum_add_distrib, ← sum_mul]
    rw [mul_comm]
  have e0 := e (2 * (s / 2)) (2 * (s / 2) + 1) (by omega)
  --> e0 : let p := v1top h - s / 2; let A := whole 22 (fun q k b => lane i Y p q k b + lane (1 + i) Y p q k b * 4294967296) (v1part (v1span (s / 2)) (2 * (s / 2))) (v1top (i / 2)); A / 4294967296 = R (2 * (s / 2) + 1) 1 ∧ A % 4294967296 = R (2 * (s / 2)) 0
  have e1 := e (2 * (s / 2) + 1) (2 * (s / 2)) (by omega)
  --> e1 : let p := v1top h - s / 2; let A := whole 22 (fun q k b => lane i Y p q k b + lane (1 + i) Y p q k b * 4294967296) (v1part (v1span (s / 2)) (2 * (s / 2) + 1)) (v1top (i / 2)); A / 4294967296 = R (2 * (s / 2)) 1 ∧ A % 4294967296 = R (2 * (s / 2) + 1) 0
  rewrite [v1part, if_pos (by omega)] at e0
  --> e0 : let p := v1top h - s / 2; let A := whole 22 … (v1span (s / 2) % 4294967296) (v1top (i / 2)); …
  rewrite [v1part, if_neg (by omega)] at e1
  --> e1 : let p := v1top h - s / 2; let A := whole 22 … (v1span (s / 2) / 4294967296) (v1top (i / 2)); …
  dsimp only [narrow] at e0 e1 ⊢
  --> e0 : whole 22 (fun q k b => lane i Y (v1top h - s / 2) q k b + lane (1 + i) Y (v1top h - s / 2) q k b * 4294967296) (v1span (s / 2) % 4294967296) (v1top (i / 2)) / 4294967296 = R (2 * (s / 2) + 1) 1 ∧ whole 22 (fun q k b => lane i Y (v1top h - s / 2) q k b + lane (1 + i) Y (v1top h - s / 2) q k b * 4294967296) (v1span (s / 2) % 4294967296) (v1top (i / 2)) % 4294967296 = R (2 * (s / 2)) 0
  --> e1 : whole 22 (fun q k b => lane i Y (v1top h - s / 2) q k b + lane (1 + i) Y (v1top h - s / 2) q k b * 4294967296) (v1span (s / 2) / 4294967296) (v1top (i / 2)) / 4294967296 = R (2 * (s / 2)) 1 ∧ whole 22 (fun q k b => lane i Y (v1top h - s / 2) q k b + lane (1 + i) Y (v1top h - s / 2) q k b * 4294967296) (v1span (s / 2) / 4294967296) (v1top (i / 2)) % 4294967296 = R (2 * (s / 2) + 1) 0
  --> ⊢ (long)
  rewrite [(place h ((lt_iff F).1 hs)).2.1, e0.1, e0.2, e1.1, e1.2, part_pack f s (lt _ (by omega))]
  --> ⊢ ↑(f s) ≤ (C 0) (fun x => ↑(packed Y i x)) s ∧ (C 0) (fun x => ↑(packed Y i x)) s ≤ ↑(f s) + ↑(v1loss 1 s) / 2 ^ 30
  exact hf hs

omit F in
theorem Near.ref (h : Near k (v1out a) x y) (hs : s < v1n) (p q) (e : p = 2 * a + 68 * k ∧ q = p + 1 ∧ a < 34 ∧ q < 136) :
    |x s - (y s - v1refs (136 * s + p))| ≤ v1refs (136 * s + q) := by
  have (r j) (h : r = p + j ∧ j < 2) : v1refs (136 * s + r) = v1ref k (v1out a) s j := by rw [v1refs]; /-> ⊢ v1ref ((136 * s + r) % 136 / 68) (v1out ((136 * s + r) % 68 / 2)) ((136 * s + r) / 136) ((136 * s + r) % 2) = v1ref k (v1out a) s j -/ congr! 2 <;> omega
  rw [this p 0 (by omega), this q 1 (by omega)]
  --> ⊢ |x s - (y s - ↑(v1ref k (v1out a) s 0))| ≤ ↑(v1ref k (v1out a) s 1)
  obtain ⟨h1, h2⟩ := h s hs
  --> h1 : x s + offset k (v1out a) s ≤ y s;  h2 : y s ≤ x s + offset k (290 + v1out a) s
  rw [offset, ← Nat.cast_two (R := ℝ), ← Nat.cast_pow] at h1 h2
  --> h1 : x s + ↑(v1V (580 * k + v1out a) s) / ↑(2 ^ (30 * k)) ≤ y s
  --> h2 : y s ≤ x s + ↑(v1V (580 * k + (290 + v1out a)) s) / ↑(2 ^ (30 * k))
  grw [← (div_spec _ _).1] at h1
  --> h1 : x s + ↑(v1V (580 * k + v1out a) s / 2 ^ (30 * k)) ≤ y s
  grw [(div_spec _ _).2, ← add_assoc _ 290, ← Nat.cast_add_one] at h2
  --> h2 : y s ≤ x s + ↑(v1V (580 * k + 290 + v1out a) s / 2 ^ (30 * k) + 1)
  simp only [v1ref, if_true, one_ne_zero, if_false]
  --> ⊢ |x s - (y s - ↑((v1V (580 * k + v1out a) s / 2 ^ (30 * k) + (v1V (580 * k + 290 + v1out a) s / 2 ^ (30 * k) + 1)) / 2))| ≤ ↑(v1V (580 * k + 290 + v1out a) s / 2 ^ (30 * k) + 1 - (v1V (580 * k + v1out a) s / 2 ^ (30 * k) + (v1V (580 * k + 290 + v1out a) s / 2 ^ (30 * k) + 1)) / 2)
  generalize v1V (580 * k + v1out a) s / _ = lo, v1V _ s / _ + 1 = hi at *
  --> lo hi : ℕ;  h1 : x s + ↑lo ≤ y s;  h2 : y s ≤ x s + ↑hi
  --> ⊢ |x s - (y s - ↑((lo + hi) / 2))| ≤ ↑(hi - (lo + hi) / 2)
  have : hi ≤ hi - (lo + hi) / 2 + (lo + hi) / 2 ∧ 2 * ((lo + hi) / 2) ≤ lo + hi := by omega
  generalize hi - _ = d, (lo + hi) / 2 = r at *
  --> d r : ℕ;  this : hi ≤ hi - r + r ∧ 2 * r ≤ lo + hi  ⊢ |x s - (y s - ↑r)| ≤ ↑(hi - r)
  rify at this
  --> this : ↑hi ≤ ↑(hi - r) + ↑r ∧ 2 * ↑r ≤ ↑lo + ↑hi
  rw [abs_le]; /-> ⊢ -↑(hi - r) ≤ x s - (y s - ↑r) ∧ x s - (y s - ↑r) ≤ ↑(hi - r) -/ constructor <;> linarith only [h1, h2, this]

theorem narrow_near (hj : j < v1jobs) (ha : a < 34) (he : e < 34) (eg : v1scale (34 * m + e) = g) (g0 : 0 < g)
    (hg : ∀ s < v1n, v1refs (136 * s + (2 * e + 1)) < 16 * g ∧ v1dist (result (Z m) (v1out e) s) (v1refs (136 * s + 2 * e)) ≤ v1half * g) :
    let I (i x) := ∀ v, ∀ h ≤ v1len (3 * j + 1), v1holds (3 * j + 1) h v (34 * m + e) i = 0 →
      Near 1 i x (packed (narrowTable (v1ptr (3 * j + 1)) (vec (wideTable (v1ptr (3 * j))))) v ·) ∧ ∀ s < v1n, x s ≤ offset 1 (290 + i) s
    I (v1out a) (op a ((g : ℝ)⁻¹ • op e (X m))) := by
  intro I
  --> I : ℕ → (ℕ → ℝ) → Prop  ⊢ I (v1out a) ((op a) ((↑g)⁻¹ • (op e) (X m)))
  refine op_induction I ha (fun v h hh H => ?_) fun i b x ⟨i0, hi, hb, _⟩ ih v h hh H => ?_
  --> v h : ℕ;  hh : h ≤ v1len (3 * j + 1);  H : v1holds (3 * j + 1) h v (34 * m + e) 0 = 0
  --> ⊢ (Near 1 0 ((↑g)⁻¹ • (op e) (X m)) fun x => ↑(packed (narrowTable (v1ptr (3 * j + 1)) (vec (wideTable (v1ptr (3 * j))))) v x)) ∧ ∀ s < v1n, ((↑g)⁻¹ • (op e) (X m)) s ≤ offset 1 (290 + 0) s
  all_goals
    obtain ⟨lt, hm, ei, eb⟩ := holds_iff.1 H
    have ok := F.v1_lists.1 j hj 1 one_lt_two (v / 2) (lt.trans_le hh)
    simp only [v1valid, hm, ei, if_true, div_mod m he] at ok
  --> lt : v / 2 < h;  hm : v1node (v1ptr (3 * j + 1) + v / 2) = 34 * m + e
  --> ei : v1ins (v1ptr (3 * j + 1) + v / 2) % 256 = 0 / 2;  eb : v % 2 = 0 % 2
  --> ok : (if 0 < 0 / 2 then v1holds (3 * j + 1) (v / 2) (v1ins (v1ptr (3 * j + 1) + v / 2) / 256) (34 * m + e) (v1up (0 / 2)) else v1holds (3 * j) (v1len (3 * j)) (v1ins (v1ptr (3 * j + 1) + v / 2) / 256) m (v1out e)) = 0
  · let f (s) := (result (Z m) (v1out e) s + v1half * g - v1refs (136 * s + 2 * e)) / g
    have near := wide_near F (m := m) he
    --> near : Near 0 (v1out e) ((op e) (X m)) fun x => ↑(result (Z m) (v1out e) x)
    generalize op e (X m) = x at *
    --> x : ℕ → ℝ;  near : Near 0 (v1out e) x fun x => ↑(result (Z m) (v1out e) x)
    --> ⊢ (Near 1 0 ((↑g)⁻¹ • x) …) ∧ ∀ s < v1n, ((↑g)⁻¹ • x) s ≤ offset 1 (290 + 0) s
    have hf {s} (hs : s < v1n) : (x s / g + offset 1 0 s ≤ f s ∧ f s ≤ x s / g + offset 1 290 s) ∧ x s / g ≤ offset 1 290 s := by
      obtain ⟨-, -, h1, h2⟩ := F.v1_radii.1 s hs
      --> h1 : v1V 580 s + 18253611008 = v1half * 1073741824;  h2 : v1V 870 s = (v1half + 16) * 1073741824
      obtain ⟨h3, h4⟩ := hg s hs
      --> h3 : v1refs (136 * s + (2 * e + 1)) < 16 * g
      --> h4 : v1dist (result (Z m) (v1out e) s) (v1refs (136 * s + 2 * e)) ≤ v1half * g
      have w := abs_le.1 (near.ref hs (2 * e) _ ⟨rfl, rfl, by omega⟩)
      --> w : -↑(v1refs (136 * s + (2 * e + 1))) ≤ x s - (↑(result (Z m) (v1out e) s) - ↑(v1refs (136 * s + 2 * e))) ∧ x s - (↑(result (Z m) (v1out e) s) - ↑(v1refs (136 * s + 2 * e))) ≤ ↑(v1refs (136 * s + (2 * e + 1)))
      have d : (f s : ℝ) ≤ _ ∧ _ ≤ (f s : ℝ) + 1 := div_spec _ _
      --> d : ↑(f s) ≤ ↑(result (Z m) (v1out e) s + v1half * g - v1refs (136 * s + 2 * e)) / ↑g ∧ ↑(result (Z m) (v1out e) s + v1half * g - v1refs (136 * s + 2 * e)) / ↑g ≤ ↑(f s) + 1
      rw [Nat.cast_sub (by rw [v1dist] at h4; omega)] at d
      --> d : ↑(f s) ≤ (↑(result (Z m) (v1out e) s + v1half * g) - ↑(v1refs (136 * s + 2 * e))) / ↑g ∧ (↑(result (Z m) (v1out e) s + v1half * g) - ↑(v1refs (136 * s + 2 * e))) / ↑g ≤ ↑(f s) + 1
      rify [dist_spec, abs_le] at h1 h2 h3 h4 g0 d
      --> h1 : ↑(v1V 580 s) + 18253611008 = ↑v1half * 1073741824
      --> h2 : ↑(v1V 870 s) = (↑v1half + 16) * 1073741824;  h3 : ↑(v1refs (136 * s + (2 * e + 1))) < 16 * ↑g
      --> h4 : -(↑v1half * ↑g) ≤ ↑(result (Z m) (v1out e) s) - ↑(v1refs (136 * s + 2 * e)) ∧ ↑(result (Z m) (v1out e) s) - ↑(v1refs (136 * s + 2 * e)) ≤ ↑v1half * ↑g
      --> g0 : 0 < ↑g
      --> d : ↑(f s) ≤ (↑(result (Z m) (v1out e) s) + ↑v1half * ↑g - ↑(v1refs (136 * s + 2 * e))) / ↑g ∧ (↑(result (Z m) (v1out e) s) + ↑v1half * ↑g - ↑(v1refs (136 * s + 2 * e))) / ↑g ≤ ↑(f s) + 1
      generalize (v1refs (136 * s + 2 * e) : ℝ) = r, (result (Z m) (v1out e) s : ℝ) = y at *
      --> r y : ℝ
      --> w : -↑(v1refs (136 * s + (2 * e + 1))) ≤ x s - (y - r) ∧ x s - (y - r) ≤ ↑(v1refs (136 * s + (2 * e + 1)))
      --> h4 : -(↑v1half * ↑g) ≤ y - r ∧ y - r ≤ ↑v1half * ↑g
      --> d : ↑(f s) ≤ (y + ↑v1half * ↑g - r) / ↑g ∧ (y + ↑v1half * ↑g - r) / ↑g ≤ ↑(f s) + 1
      have l : x s / g ≤ v1half + 16 ∧ (y + v1half * g - r - x s) / g ≤ v1half + 16 ∧ v1half - 16 ≤ (y + v1half * g - r - x s) / g := by
        simp only [div_le_iff₀ g0, le_div_iff₀ g0]
        --> ⊢ x s ≤ (↑v1half + 16) * ↑g ∧ y + ↑v1half * ↑g - r - x s ≤ (↑v1half + 16) * ↑g ∧ (↑v1half - 16) * ↑g ≤ y + ↑v1half * ↑g - r - x s
        refine ⟨?_, ?_, ?_⟩ <;> linarith only [h3, h4, w]
      rw [sub_div] at l
      --> l : x s / ↑g ≤ ↑v1half + 16 ∧ (y + ↑v1half * ↑g - r) / ↑g - x s / ↑g ≤ ↑v1half + 16 ∧ ↑v1half - 16 ≤ (y + ↑v1half * ↑g - r) / ↑g - x s / ↑g
      simp only [offset]
      --> ⊢ (x s / ↑g + ↑(v1V (580 * 1 + 0) s) / 2 ^ (30 * 1) ≤ ↑(f s) ∧ ↑(f s) ≤ x s / ↑g + ↑(v1V (580 * 1 + 290) s) / 2 ^ (30 * 1)) ∧ x s / ↑g ≤ ↑(v1V (580 * 1 + 290) s) / 2 ^ (30 * 1)
      refine ⟨⟨?_, ?_⟩, ?_⟩ <;> linarith only [h1, h2, d, l]
    refine forall₂_and.1 fun s hs => ?_
    --> s : ℕ;  hs : s < v1n
    --> ⊢ (((↑g)⁻¹ • x) s + offset 1 0 s ≤ (fun x => …) s ∧ (fun x => ↑(packed (narrowTable (v1ptr (3 * j + 1)) (vec (wideTable (v1ptr (3 * j))))) v x)) s ≤ ((↑g)⁻¹ • x) s + offset 1 (290 + 0) s) ∧ …
    have lt : 2 * (s / 2) < v1n := by omega
    have lt' : 2 * (s / 2) + 1 < v1n := by rw [lt_iff F] at *; /-> hs : s / 2 < lamN;  lt : 2 * (s / 2) / 2 < lamN  ⊢ (2 * (s / 2) + 1) / 2 < lamN -/ omega
    rw [if_neg (by omega)] at ok
    --> ok : v1holds (3 * j) (v1len (3 * j)) (v1ins (v1ptr (3 * j + 1) + v / 2) / 256) m (v1out e) = 0
    simp only [packed, Pi.smul_apply, smul_eq_mul, ← div_eq_inv_mul]
    --> ⊢ (x s / ↑g + offset 1 0 s ≤ ↑(v1part (narrowTable (v1ptr (3 * j + 1)) (vec (wideTable (v1ptr (3 * j)))) (v1top (v / 2) - s / 2)) (s + v)) ∧ ↑(v1part (narrowTable (v1ptr (3 * j + 1)) (vec (wideTable (v1ptr (3 * j)))) (v1top (v / 2) - s / 2)) (s + v)) ≤ x s / ↑g + offset 1 (290 + 0) s) ∧ x s / ↑g ≤ offset 1 (290 + 0) s
    rewrite [narrowTable_eq]
    simp only [place _ ((lt_iff F).1 hs), ei, hm, eg, wide_holds F hj le_rfl ok, lt, lt', enter_eq _ _ (result _ _), div_mod m he]
    rewrite [if_neg (by omega), part_eq (f := s) (by omega),
      part_pack f s (by rify; /-> ⊢ ↑(f (2 * (s / 2))) < 4294967296 -/ linarith only [hf lt, offset_lt F (i := 0) (by omega) lt])]
    --> ⊢ (x s / ↑g + offset 1 0 s ≤ ↑(f s) ∧ ↑(f s) ≤ x s / ↑g + offset 1 (290 + 0) s) ∧ x s / ↑g ≤ offset 1 (290 + 0) s
    exact hf hs
  --> i b : ℕ;  x : ℕ → ℝ;  x✝ : 0 < i ∧ i < 145 ∧ b < 2 ∧ (i < 17 ∨ (i - 17) / 8 = a);  ih : I (v1up i) x
  --> H : v1holds (3 * j + 1) h v (34 * m + e) (2 * i + b) = 0;  i0 : 0 < i;  hi : i < 145;  hb : b < 2
  --> right✝ : i < 17 ∨ (i - 17) / 8 = a;  lt : v / 2 < h
  --> hm : v1node (v1ptr (3 * j + 1) + v / 2) = 34 * m + e
  --> ei : v1ins (v1ptr (3 * j + 1) + v / 2) % 256 = (2 * i + b) / 2;  eb : v % 2 = (2 * i + b) % 2
  --> ok : (if 0 < (2 * i + b) / 2 then v1holds (3 * j + 1) (v / 2) (v1ins (v1ptr (3 * j + 1) + v / 2) / 256) (34 * m + e) (v1up ((2 * i + b) / 2)) else v1holds (3 * j) (v1len (3 * j)) (v1ins (v1ptr (3 * j + 1) + v / 2) / 256) m (v1out e)) = 0
  --> ⊢ (Near 1 (2 * i + b) ((C b) x) …) ∧ ∀ s < v1n, (C b) x s ≤ offset 1 (290 + (2 * i + b)) s
  have := up_lt i0
  --> this : v1up i / 2 < i
  simp only [div_mod i hb, if_pos i0] at ei eb ok
  --> ei : v1ins (v1ptr (3 * j + 1) + v / 2) % 256 = i;  eb : v % 2 = b
  --> ok : v1holds (3 * j + 1) (v / 2) (v1ins (v1ptr (3 * j + 1) + v / 2) / 256) (34 * m + e) (v1up i) = 0
  obtain ⟨h, top⟩ := ih _ _ (by omega) ok
  --> hh : h✝ ≤ v1len (3 * j + 1);  H : v1holds (3 * j + 1) h✝ v (34 * m + e) (2 * i + b) = 0
  --> lt : v / 2 < h✝
  --> h : Near 1 (v1up i) x fun x => ↑(packed (narrowTable (v1ptr (3 * j + 1)) (vec (wideTable (v1ptr (3 * j))))) (v1ins (v1ptr (3 * j + 1) + v / 2) / 256) x)
  --> top : ∀ s < v1n, x s ≤ offset 1 (290 + v1up i) s
  have hy (s hs) := (h s hs).2.trans (add_le_add (top s hs) le_rfl)
  --> hy : ∀ s < v1n, (fun x => ↑(packed (narrowTable (v1ptr (3 * j + 1)) (vec (wideTable (v1ptr (3 * j))))) (v1ins (v1ptr (3 * j + 1) + v / 2) / 256) x)) s ≤ offset 1 (290 + v1up i) s + offset 1 (290 + v1up i) s
  refine ⟨h.step F one_lt_two i0 hi hb fun s hs => ?_, fun s hs => (C_mono F hs b top).trans (offset_step F one_lt_two i0 hi hb hs).2⟩
  --> s : ℕ;  hs : s < v1n  ⊢ (long)
  rewrite [packed, narrowTable_eq]
  simp only [place _ ((lt_iff F).1 hs), ei]
  rewrite [if_pos i0, C_apply, ← fl_zero (v1fl b s), ← C_apply,
    fl_zero, part_eq (f := v1fl b s) (by unfold v1fl; omega), show s / 2 = v1fl b s / 2 by unfold v1fl; omega]
  refine narrow_spec F (holds_iff.1 ok).1 (fl_lt F hs b) fun s hs => ⟨?_, ?_⟩
  --> hs✝ : s✝ < v1n  ⊢ packed … (v1ins (v1ptr (3 * j + 1) + v / 2) / 256) s < 4294967296
  · rify; /-> ⊢ ↑(packed … … s) < 4294967296 -/ linarith only [hy s hs, offset_lt F (i := v1up i) (by omega) hs]
  --> hs✝ : s✝ < v1n  ⊢ (C 0) (fun x => ↑(packed … (v1ins (v1ptr (3 * j + 1) + v / 2) / 256) x)) s < 2 ^ 32
  · grw [C_mono F hs 0 (x' := _ + _) hy, map_add, Pi.add_apply, (offset_step F one_lt_two i0 hi two_pos hs).2]
    --> ⊢ offset 1 (290 + (2 * i + 0)) s + offset 1 (290 + (2 * i + 0)) s < 2 ^ 32
    linarith only [offset_lt F (i := 2 * i + 0) (by omega) hs]

theorem test_spec (hm : m < v1nodes) (hs : s < v1n) (ha : a < 34) (on : v1at m a ≠ 0) : ∃ y r d,
    v1test m a (v1at m a) s y r d = 0 ∧ |op a (X m) s - (y - r)| ≤ d ∧ (a < 17 → v1load (v1child m a) s y = Z (v1child m a) s) := by
  obtain ⟨hj, d⟩ := (F.v1_lists.2 m hm a ha).resolve_left on
  --> hj : v1home m < v1jobs
  --> d : v1done m a (3 * v1home m) (v1rank m a) (v1ins (v1ptr (3 * v1home m + 2) + v1rank m a)) = 0
  have h := F.v1_jobs _ hj
  --> h : v1job (v1home m) = 0
  simp only [v1job, run_eq, sum_eq_zero_iff, mem_range] at h
  obtain ⟨⟨lt, em, ea, hc, H, kid⟩, d⟩ := (ite_eq_iff.1 d).resolve_right (one_ne_zero ·.2)
  --> d : v1holds (3 * v1home m) (v1len (3 * v1home m)) (v1ins … / 2097152) m (v1out (v1first (v1ins (v1ptr (3 * v1home m + 2) + v1rank m a) % 256))) = 0
  --> lt : v1rank m a < v1len (3 * v1home m + 2);  em : v1node (v1ptr (3 * v1home m + 2) + v1rank m a) = m
  --> ea : v1ins (v1ptr (3 * v1home m + 2) + v1rank m a) % 256 % 34 = a
  --> hc : v1ins (v1ptr (3 * v1home m + 2) + v1rank m a) % 256 < 84
  --> H : v1ins (v1ptr (3 * v1home m + 2) + v1rank m a) % 256 < 34 ∨ v1holds (3 * v1home m + 1) (v1len (3 * v1home m + 1)) (v1ins (v1ptr (3 * v1home m + 2) + v1rank m a) / 256 % 8192) (34 * m + v1first (v1ins (v1ptr (3 * v1home m + 2) + v1rank m a) % 256)) (v1out (v1then (v1ins (v1ptr (3 * v1home m + 2) + v1rank m a) % 256))) = 0
  --> kid : 16 < a ∨ v1child m (a % 17) ≤ v1words ∨ v1ins (v1ptr (3 * v1home m + 2) + v1rank m a) % 256 = a ∧ m < v1child m (a % 17) ∧ v1par (v1child m (a % 17)) = 17 * m + a
  replace h (s hs) := h s hs _ lt
  replace kid (l : a < 17) := kid.resolve_left (by omega)
  --> kid : a < 17 → v1child m (a % 17) ≤ v1words ∨ v1ins (v1ptr (3 * v1home m + 2) + v1rank m a) % 256 = a ∧ m < v1child m (a % 17) ∧ v1par (v1child m (a % 17)) = 17 * m + a
  simp +contextual only [Nat.mod_eq_of_lt, em, wide_holds F hj le_rfl d, check_eq, ea] at kid h
  --> kid : a < 17 → v1child m a ≤ v1words ∨ … ∧ m < v1child m a ∧ v1par (v1child m a) = 17 * m + a
  clear * - F hs ha hj h ea hc H kid
  generalize v1ins _ % 256 = c, v1ins _ / 256 % 8192 = v at *
  --> c v : ℕ;  ea : c % 34 = a;  hc : c < 84
  --> H : c < 34 ∨ v1holds (3 * v1home m + 1) (v1len (3 * v1home m + 1)) v (34 * m + v1first c) (v1out (v1then c)) = 0
  --> kid : a < 17 → v1child m a ≤ v1words ∨ c = a ∧ m < v1child m a ∧ v1par (v1child m a) = 17 * m + a
  by_cases w : c < 34
  --> w : c < 34
  · obtain rfl : c = a := by omega
    --> ⊢ ∃ y r d, v1test m c (v1at m c) s y r d = 0 ∧ |(op c) (X m) s - (↑y - ↑r)| ≤ ↑d ∧ (c < 17 → v1load (v1child m c) s y = Z (v1child m c) s)
    simp only [v1first, if_pos w] at h
    --> h : ∀ s < v1n, v1test m c (v1at m c) s (result (Z m) (v1out c) s) (v1refs (136 * s + 2 * c)) (v1refs (136 * s + (2 * c + 1))) = 0
    refine ⟨_, _, _, h s hs, (wide_near F ha).ref hs _ _ (by omega), fun l => ?_⟩
    --> l : c < 17  ⊢ v1load (v1child m c) s (result (Z m) (v1out c) s) = Z (v1child m c) s
    rw [Z, v1load, v1load]
    refine if_ctx_congr .rfl (fun w => ?_) fun _ => rfl
    --> w : v1words < v1child m c
    --> ⊢ v1born (v1par (v1child m c)) s (result (Z m) (v1out c) s) = v1born (v1par (v1child m c)) s (if v1par (v1child m c) / 17 < v1child m c then result (fun s => Z (v1par (v1child m c) / 17) s) (v1out (v1par (v1child m c) % 17)) s else 0)
    simp only [((kid l).resolve_left w.not_ge).2, div_mod m l, if_true]
  --> w : ¬c < 34
  replace h (s hs) := (ite_eq_iff.1 ((if_neg w).symm.trans (h s hs))).resolve_right (one_ne_zero ·.2)
  refine ⟨_, _, _, (h s hs).2, ?_, fun l => by rw [Z, v1load, v1load]; /-> l : a < 17  ⊢ (long) -/ iterate 2 rw [if_neg (c := v1words < _) (by omega)]⟩
  --> ⊢ |(op a) (X m) s - (↑(v1scale (34 * m + v1first c) * v1part (narrowTable (v1ptr (3 * v1home m + 1)) (vec (wideTable (v1ptr (3 * v1home m)))) (v1top (v / 2) - s / 2)) (s + v + c / 68)) - ↑(v1scale (34 * m + v1first c) * v1refs (136 * v1fl (c / 68) s + (2 * v1then c + 68))))| ≤ ↑(v1scale (34 * m + v1first c) * v1refs (136 * v1fl (c / 68) s + (2 * v1then c + 68 + 1)))
  generalize eg : v1scale _ = g at h ⊢
  --> g : ℕ;  eg : v1scale (34 * m + v1first c) = g  ⊢ |(op a) (X m) s - (↑(g * …) - ↑(g * …))| ≤ ↑(g * …)
  have g0 : 0 < g := by have := (h s hs).1.1; /-> this : v1refs (136 * s + (2 * v1first c + 1)) < 16 * g -/ omega
  have e : op (v1then c) (op (v1first c) (X m)) (v1fl (c / 68) s) = op a (X m) s := by
    obtain rfl | ⟨l, rfl⟩ : c = a + 34 ∨ a < 16 ∧ c = a + 68 := by omega
    --> ⊢ (op (v1then (a + 34))) ((op (v1first (a + 34))) (X m)) (v1fl ((a + 34) / 68) s) = (op a) (X m) s
    · simp [v1then, v1first, show a + 34 < 68 by omega, Nat.div_eq_of_lt, fl_zero, show op 17 = 1 from pow_zero _]
    --> ⊢ (op (v1then (a + 68))) ((op (v1first (a + 68))) (X m)) (v1fl ((a + 68) / 68) s) = (op a) (X m) s
    simp [v1then, v1first, op, l, Nat.add_lt_iff_lt_sub_right, pow_succ' _ 7]
    --> ⊢ (C 1) ((C 0 ^ 7) ((C 1) ((C 0 ^ a) (X m)))) (v1fl (a / 68 + 1) s) = (C 0) ((C 0 ^ 7) ((C 1) ((C 0 ^ a) (X m)))) s
    rw [C_apply, C_apply, show v1fl 1 _ = v1fl 0 s by unfold v1fl; /-> ⊢ (s / 2 * 2 + (s + (a / 68 + 1)) % 2) / 2 * 2 + (s / 2 * 2 + (s + (a / 68 + 1)) % 2 + 1) % 2 = s / 2 * 2 + (s + 0) % 2 -/ omega]
  have := (narrow_near F hj (by unfold v1then; split <;> omega) (by unfold v1first; split_ifs <;> omega) eg g0
    (fun s hs => (h s hs).1) _ _ le_rfl (H.resolve_left w)).1.ref (fl_lt F hs (c / 68)) (2 * v1then c + 68) _
    ⟨rfl, rfl, by unfold v1then; /-> ⊢ (if c < 68 then c - 34 else 25) < 34 ∧ (2 * if c < 68 then c - 34 else 25) + 68 + 1 < 136 -/ split <;> omega⟩
  --> this : |(op (v1then c)) ((↑g)⁻¹ • (op (v1first c)) (X m)) (v1fl (c / 68) s) - (↑(packed (narrowTable (v1ptr (3 * v1home m + 1)) (vec (wideTable (v1ptr (3 * v1home m))))) v (v1fl (c / 68) s)) - ↑(v1refs (136 * v1fl (c / 68) s + (2 * v1then c + 68))))| ≤ ↑(v1refs (136 * v1fl (c / 68) s + (2 * v1then c + 68 + 1)))
  rw [map_smul, Pi.smul_apply, e, packed, part_eq (f := s + v + c / 68) (by unfold v1fl; /-> this : |(↑g)⁻¹ • (op a) (X m) s - (↑(v1part (narrowTable (v1ptr (3 * v1home m + 1)) … (v1top (v / 2) - v1fl (c / 68) s / 2)) (v1fl (c / 68) s + v)) - …)| ≤ …  ⊢ (s / 2 * 2 + (s + c / 68) % 2 + v) % 2 = (s + v + c / 68) % 2 -/ omega),
    show v1fl _ s / 2 = s / 2 by unfold v1fl; omega] at this
  --> this : |(↑g)⁻¹ • (op a) (X m) s - (↑(v1part (narrowTable (v1ptr (3 * v1home m + 1)) … (v1top (v / 2) - s / 2)) (s + v + c / 68)) - …)| ≤ …
  push_cast
  --> ⊢ |(op a) (X m) s - (↑g * ↑(v1part … (s + v + c / 68)) - ↑g * ↑(v1refs …))| ≤ ↑g * ↑(v1refs …)
  grw [← this, ← Nat.abs_cast g, ← abs_mul]
  --> ⊢ |(op a) (X m) s - (|↑g| * … - |↑g| * …)| ≤ |↑g * (|↑g|⁻¹ • (op a) (X m) s - (↑(v1part (narrowTable (v1ptr (3 * v1home m + 1)) (vec (wideTable (v1ptr (3 * v1home m)))) (v1top (v / 2) - s / 2)) (s + v + c / 68)) - ↑(v1refs (136 * v1fl (c / 68) s + (2 * v1then c + 68)))))|
  simp [mul_sub, g0.ne']

end
end Reduce

end

section -- Reduce.Nodes


/-! What the jobs prove about the vector `X m` of each node, row by row. -/

namespace Reduce
open Finset Numerics
noncomputable section

attribute [local irreducible] v1Z v1coord v1U v1M v1low v1mul v1err v1prof v1cmp v1dot v1dot2 v1G

theorem wino_spec {u v a b c d : ℕ} (hu : u = a + b * 17179869184) (hv : v = d + c * 17179869184) (ha : a < 2 ^ 27)
    (hd : d < 2 ^ 27) : (Fast.wino u v : ℝ) - v1wino (u + 1152921504673955840) - v1wino (1152921504673955840 + v) =
      (c - 2 ^ 26) * (a - 2 ^ 26) + (d - 2 ^ 26) * (b - 2 ^ 26) - 2 ^ 54 := by
  have e (x y) : v1wino (x + y) = Fast.wino x y := rfl
  rw [e, e, hu, hv, show 1152921504673955840 = 2 ^ 26 + 2 ^ 26 * 17179869184 by norm_num]
  --> ⊢ ↑(Fast.wino (a + b * 17179869184) (d + c * 17179869184)) - ↑(Fast.wino (a + b * 17179869184) (2 ^ 26 + 2 ^ 26 * 17179869184)) - ↑(Fast.wino (2 ^ 26 + 2 ^ 26 * 17179869184) (d + c * 17179869184)) = …
  iterate 3 rw [Fast.wino_pack _ _ (by omega)]
  --> ⊢ ↑((a + d) * (b + c)) - ↑((a + 2 ^ 26) * (b + 2 ^ 26)) - ↑((2 ^ 26 + d) * (2 ^ 26 + c)) = …
  push_cast; /-> ⊢ (↑a + ↑d) * (↑b + ↑c) - (↑a + 67108864) * (↑b + 67108864) - (67108864 + ↑d) * (67108864 + ↑c) = … -/ ring

theorem low_spec (c : ℕ) {u : ℕ} (h : u < 17179869184) : |(v1low c u : ℝ) - 2 ^ 26 - (c - 2 ^ 26) * u / 2 ^ 34| ≤ 1 := by
  have : v1low c u * 2 ^ 34 + 2 ^ 26 * u ≤ c * u + 2 ^ 60 ∧ c * u + 2 ^ 60 ≤ (v1low c u + 1) * 2 ^ 34 + 2 ^ 26 * u := by
    unfold v1low; /-> ⊢ (c * u + 1152921504606846976 - 67108864 * u) / 17179869184 * 2 ^ 34 + 2 ^ 26 * u ≤ c * u + 2 ^ 60 ∧ c * u + 2 ^ 60 ≤ ((c * u + 1152921504606846976 - 67108864 * u) / 17179869184 + 1) * 2 ^ 34 + 2 ^ 26 * u -/ omega
  rify at this
  --> this : ↑(v1low c u) * 2 ^ 34 + 2 ^ 26 * ↑u ≤ ↑c * ↑u + 2 ^ 60 ∧ ↑c * ↑u + 2 ^ 60 ≤ (↑(v1low c u) + 1) * 2 ^ 34 + 2 ^ 26 * ↑u
  rw [abs_le]; /-> ⊢ -1 ≤ … ∧ ↑(v1low c u) - 2 ^ 26 - (↑c - 2 ^ 26) * ↑u / 2 ^ 34 ≤ 1 -/ constructor <;> linarith only [this]

theorem scaled_spec (y r f g : ℕ) : |(((r - y) * f / g : ℕ) : ℝ) - ((y - r) * f / g : ℕ) + (y - r) * (f / g)| ≤ 1 := by
  wlog h : y ≤ r generalizing y r
  --> this : ∀ (y r : ℕ), y ≤ r → |↑((r - y) * f / g) - ↑((y - r) * f / g) + (↑y - ↑r) * (↑f / ↑g)| ≤ 1
  --> h : ¬y ≤ r
  · rw [← abs_neg]; convert this r y (by omega) using 2; /-> ⊢ -(… + (↑y - ↑r) * (↑f / ↑g)) = ↑((y - r) * f / g) - ↑((r - y) * f / g) + (↑r - ↑y) * (↑f / ↑g) -/ ring
  --> h : y ≤ r
  have := div_spec ((r - y) * f) g
  --> this : ↑((r - y) * f / g) ≤ ↑((r - y) * f) / ↑g ∧ ↑((r - y) * f) / ↑g ≤ ↑((r - y) * f / g) + 1
  simp [h, abs_le, mul_div_assoc] at this ⊢
  --> this : ↑((r - y) * f / g) ≤ (↑r - ↑y) * (↑f / ↑g) ∧ (↑r - ↑y) * (↑f / ↑g) ≤ ↑((r - y) * f / g) + 1
  --> ⊢ -1 ≤ ↑((r - y) * f / g) + (↑y - ↑r) * (↑f / ↑g) ∧ ↑((r - y) * f / g) + (↑y - ↑r) * (↑f / ↑g) ≤ 1
  constructor <;> linarith only [this]

theorem dot_eq (p q : ℕ) : v1dot p q = Fast.dot Fast.wino v1U v1M (v1sizeU - 16) (v1sizeM - 16) 3 p q ∧
    v1dot2 p q = Fast.dot Fast.wino v1U v1M (v1sizeU - 32) (v1sizeM - 32) 7 p q := by
  obtain ⟨A, B, hA, hB⟩ : ∃ A B, v1U = A ∧ v1M = B := ⟨_, _, rfl, rfl⟩
  simp only [v1sizeU, v1sizeM, Nat.reduceSub]
  --> ⊢ v1dot p q = Fast.dot Fast.wino v1U v1M 6873072 4978416 3 p q ∧ v1dot2 p q = Fast.dot Fast.wino v1U v1M 6873056 4978400 7 p q
  delta v1dot v1dot2
  rewrite [hA, hB]; exact ⟨rfl, rfl⟩

theorem info_eq (s t : ℕ) {c : ℕ} (hc : c < 6) : v1Minfo t 12 = 2 ^ (v1shift t - 34) ∧ v1Minfo t 13 = 2 ^ (34 - v1shift t) ∧
    v1Minfo t 14 = v1coord t 0 ∧ v1Uinfo s 6 = v1Z 0 s % 17179869184 ∧ v1Uinfo s c = v1prof s c / 274877906944 ∧
      v1Minfo t c = v1err t c * v1Minfo t 12 / v1Minfo t 13 / 4194304 := by
  simp -implicitDefEqProofs only [v1Minfo, v1Uinfo, hc, Nat.reduceLT, Nat.reduceEqDiff, ↓reduceIte, and_self]

def dots (t s n : ℕ) : ℕ := ∑ j ∈ range n, Fast.wino (v1U (v1h * s + j)) (v1M (v1h * t + j))

theorem X_eq {m s : ℕ} (h : m < 2 * v1h + v1cuts) : X m s = v1Z m s - 2 ^ 60 := by
  rw [X, Z, v1load, if_neg (h.le.trans (by decide)).not_gt, if_pos (.inl h)]

variable (F : Facts) {s a b m c i t e y r d : ℕ} (hm : m < v1nodes) (hs : s < v1n)
include hs

theorem cmp_spec (ht : t < v1R) {S0 S1 S2 S3 S4 S5 : ℕ} (hb : [1, 2, 4, 8, 2 * min e 6, 2 * min e 28][c]? = some b) :
    v1cmp (64 * s) (64 * t) e y r d S0 S1 S2 S3 S4 S5 = 0 →
    let f (x) := x * v1Minfo t 12 / v1Minfo t 13
    v1dist (f (r - y) + v1low (v1Minfo t 14) (v1Uinfo s 6) + ∑ i ∈ range (c + 1), [S0, S1, S2, S3, S4, S5].getD i 0)
      (f (y - r) + 67108864 + v1Uinfo s (7 + b) + v1Minfo t (6 + c)) + (f d + 3) ≤ v1Uinfo s c * v1Minfo t c := by
  delta v1cmp
  name_lets z r0 r1 rd _a p get _b q val
  --> z : ℕ
  --> r0 r1 : ℕ → ℕ → ℕ → ℕ → ℕ → ℕ → ℕ → ℕ → ℕ → ℕ → ℕ → ℕ → ℕ → ℕ → ℕ → ℕ → ℕ → ℕ → ℕ → ℕ → ℕ → ℕ → ℕ → ℕ → ℕ → ℕ → ℕ → ℕ → ℕ → ℕ → ℕ → ℕ → ℕ → ℕ → ℕ → ℕ → ℕ → ℕ → ℕ → ℕ → ℕ → ℕ → ℕ → ℕ → ℕ → ℕ → ℕ → ℕ → ℕ → ℕ → ℕ → ℕ → ℕ → ℕ → ℕ → ℕ → ℕ → ℕ → ℕ → ℕ → ℕ → ℕ → ℕ → ℕ → ℕ → ℕ → ℕ → ℕ → ℕ → ℕ → ℕ → ℕ → ℕ → ℕ → ℕ → ℕ → ℕ → ℕ → ℕ → ℕ → ℕ → ℕ → ℕ → ℕ → ℕ → ℕ
  --> rd : ℕ → ℕ → ℕ;  _a p : ℕ;  get : ℕ → ℕ;  _b q : ℕ;  val : ℕ → ℕ  ⊢ (long)
  have (c) (hc : c < 64) : get c = v1Uinfo s c ∧ val c = v1Minfo t c := by
    unfold v1n v1R at *
    --> hs : s < 26848;  ht : t < 19447
    simp -implicitDefEqProofs only [get, val, rd, r0, r1, Nat.reduceLT, ↓reduceIte, v1Utail, v1Mtail]
    --> ⊢ v1Uinfo ((p - c) / 64) (63 - (p - c) % 64) = v1Uinfo s c ∧ v1Minfo ((q - c) / 64) (63 - (q - c) % 64) = v1Minfo t c
    constructor <;> refine congrArg₂ _ ?_ ?_ <;> omega
  clear_value get val
  clear * - this hb
  simp (disch := omega) only [this, Nat.add_eq_zero_iff, Nat.sub_eq_zero_iff_le]
  obtain ⟨hc : c < 6, rfl⟩ := List.getElem?_eq_some_iff.1 hb
  --> hc : c < 6
  --> hb : [1, 2, 4, 8, 2 * min e 6, 2 * min e 28][c]? = some [1, 2, 4, 8, 2 * min e 6, 2 * min e 28][c]
  --> ⊢ (long)
  interval_cases c <;> simp +contextual only [v1dist, sum_range_succ, sum_range_zero, zero_add, Nat.reduceAdd, add_assoc,
    List.getElem_cons_zero, List.getElem_cons_succ, List.getD_cons_zero, List.getD_cons_succ, implies_true]

include F

omit hs in
theorem blocks_le (hc : c < 6) : 0 < v1blocks c ∧ 16 * v1blocks c ≤ v1h ∧ v1h ≤ 896 := by
  have := F.v1_packed.1
  --> this : v1cuts = 6 ∧ v1blocks 0 = 1 ∧ v1blocks 1 = 2 ∧ v1blocks 2 = 4 ∧ v1blocks 3 = 8 ∧ v1blocks 4 = min 12 (v1blocks 5) ∧ 16 * v1blocks 5 = v1h ∧ v1h ≤ 896
  have : 128 ≤ v1h := by decide
  interval_cases c <;> omega

theorem dots_spec (ht : t < v1R) (n : ℕ) :
    (n + 16 ≤ v1h → dots t s n + v1dot (v1h * s + n) (v1h * t + n) = dots t s (n + 16)) ∧ ∀ k, n + 32 * k ≤ v1h →
      dots t s n + ∑ i ∈ range k, v1dot2 (v1h * s + n + 32 * i) (v1h * t + n + 32 * i) = dots t s (n + 32 * k) := by
  have := (F.v1_packed.2.1 s hs).1
  --> this : v1h * s + v1h ≤ v1sizeU
  have := (F.v1_packed.2.2 t ht).1
  --> this : 4 ≤ v1used t ∧ 32 * v1used t ≤ v1h ∧ v1h * t + v1h ≤ v1sizeM
  refine ⟨fun _ => ?_, fun k _ => ?_⟩ <;> rewrite [dots, dots, sum_range_add]
  --> x✝ : n + 16 ≤ v1h
  --> ⊢ ∑ j ∈ range n, Fast.wino (v1U (v1h * s + j)) (v1M (v1h * t + j)) + v1dot (v1h * s + n) (v1h * t + n) = ∑ x ∈ range n, Fast.wino (v1U (v1h * s + x)) (v1M (v1h * t + x)) + ∑ x ∈ range 16, Fast.wino (v1U (v1h * s + (n + x))) (v1M (v1h * t + (n + x)))
  · rewrite [(dot_eq _ _).1, Fast.dot_eq _ _ _ _ (by omega) (by omega)]
    --> ⊢ … + ∑ k ∈ range (4 * 3 + 4), Fast.wino (v1U (v1h * s + n + k)) (v1M (v1h * t + n + k)) = …
    simp only [add_assoc]
  --> k : ℕ;  x✝ : n + 32 * k ≤ v1h
  --> ⊢ ∑ j ∈ range n, Fast.wino (v1U (v1h * s + j)) (v1M (v1h * t + j)) + … = ∑ x ∈ range n, Fast.wino (v1U (v1h * s + x)) (v1M (v1h * t + x)) + ∑ x ∈ range (32 * k), Fast.wino (v1U (v1h * s + (n + x))) (v1M (v1h * t + (n + x)))
  · rewrite [sum_blocks, sum_congr (.refl (range k)) fun i hi =>
      (dot_eq _ _).2.trans (Fast.dot_eq _ _ _ _ (by simp at hi; omega) (by simp at hi; /-> i : ℕ;  hi : i < k  ⊢ v1h * t + n + 32 * i ≤ v1sizeM - 32 -/ omega))]
    --> ⊢ … + ∑ i ∈ range k, ∑ k ∈ range (4 * 7 + 4), Fast.wino (v1U (v1h * s + n + 32 * i + k)) (v1M (v1h * t + n + 32 * i + k)) = … + ∑ b ∈ range k, ∑ j ∈ range 32, Fast.wino (v1U (v1h * s + (n + (32 * b + j)))) (v1M (v1h * t + (n + (32 * b + j))))
    simp only [add_assoc]

theorem proj_le (ht : t < v1R) (hc : c < 6) (hb : min (v1blocks c) (2 * v1used t) = b) (h : v1proj t s y r d = 0) :
    let f (x) := x * v1Minfo t 12 / v1Minfo t 13
    v1dist (f (r - y) + v1low (v1Minfo t 14) (v1Uinfo s 6) + dots t s (16 * b))
      (f (y - r) + 67108864 + v1Uinfo s (7 + b) + v1Minfo t (6 + c)) + (f d + 3) ≤ v1Uinfo s c * v1Minfo t c := by
  have := F.v1_packed.1
  --> this : v1cuts = 6 ∧ v1blocks 0 = 1 ∧ v1blocks 1 = 2 ∧ v1blocks 2 = 4 ∧ v1blocks 3 = 8 ∧ v1blocks 4 = min 12 (v1blocks 5) ∧ 16 * v1blocks 5 = v1h ∧ v1h ≤ 896
  have := (F.v1_packed.2.2 t ht).1
  --> this : 4 ≤ v1used t ∧ 32 * v1used t ≤ v1h ∧ v1h * t + v1h ≤ v1sizeM
  revert h
  --> ⊢ v1proj t s y r d = 0 → …
  delta v1proj
  name_lets used p q e run
  --> used : ℕ → ℕ;  p q e : ℕ;  run : ℕ → ℕ → ℕ → ℕ
  --> ⊢ v1cmp (64 * s) (64 * t) e y r d (v1dot p q) (v1dot (p + 16) (q + 16)) (v1dot2 (p + 32) (q + 32)) (v1dot2 (p + 64) (q + 64) + v1dot2 (p + 96) (q + 96)) (run (p + 128) (q + 128) (min e 6 - 4)) (run (p + 192) (q + 192) (e - 6)) = 0 → …
  have : e = v1used t := rfl
  have D := dots_spec F hs ht
  --> D : ∀ (n : ℕ), (n + 16 ≤ v1h → dots t s n + v1dot (v1h * s + n) (v1h * t + n) = dots t s (n + 16)) ∧ ∀ (k : ℕ), n + 32 * k ≤ v1h → dots t s n + ∑ i ∈ range k, v1dot2 (v1h * s + n + 32 * i) (v1h * t + n + 32 * i) = dots t s (n + 32 * k)
  have R (n k m) (h : k = 0 ∧ n ≥ m ∨ n = m ∧ n + 32 * k ≤ v1h) : dots t s m + run (p + n) (q + n) k = dots t s (m + 32 * k) := by
    obtain rfl | k0 := k.eq_zero_or_pos
    --> h : 0 = 0 ∧ n ≥ m ∨ n = m ∧ n + 32 * 0 ≤ v1h
    --> ⊢ dots t s m + run (p + n) (q + n) 0 = dots t s (m + 32 * 0)
    · simp [run]
    --> k0 : k > 0
    obtain ⟨rfl, l⟩ := h.resolve_left (by omega)
    --> l : n + 32 * k ≤ v1h;  h : k = 0 ∧ n ≥ n ∨ n = n ∧ n + 32 * k ≤ v1h
    --> ⊢ dots t s n + run (p + n) (q + n) k = dots t s (n + 32 * k)
    simpa only [run, if_pos k0] using (D n).2 k l
  have h0 := (D 0).1 (by omega)
  --> h0 : dots t s 0 + v1dot (v1h * s + 0) (v1h * t + 0) = dots t s (0 + 16)
  have h1 := (D 16).1 (by omega)
  --> h1 : dots t s 16 + v1dot (v1h * s + 16) (v1h * t + 16) = dots t s (16 + 16)
  have h2 := (D 32).2 1 (by omega)
  --> h2 : dots t s 32 + ∑ i ∈ range 1, v1dot2 (v1h * s + 32 + 32 * i) (v1h * t + 32 + 32 * i) = dots t s (32 + 32 * 1)
  have h3 := (D 64).2 2 (by omega)
  --> h3 : dots t s 64 + ∑ i ∈ range 2, v1dot2 (v1h * s + 64 + 32 * i) (v1h * t + 64 + 32 * i) = dots t s (64 + 32 * 2)
  have h4 := R 128 (min e 6 - 4) 128 (by omega)
  --> h4 : dots t s 128 + run (p + 128) (q + 128) (min e 6 - 4) = dots t s (128 + 32 * (min e 6 - 4))
  have h5 := R 192 (e - 6) (128 + 32 * (min e 6 - 4)) (by omega)
  --> h5 : dots t s (128 + 32 * (min e 6 - 4)) + run (p + 192) (q + 192) (e - 6) = dots t s (128 + 32 * (min e 6 - 4) + 32 * (e - 6))
  rw [dots] at h0
  --> h0 : ∑ j ∈ range 0, Fast.wino (v1U (v1h * s + j)) (v1M (v1h * t + j)) + v1dot (v1h * s + 0) (v1h * t + 0) = dots t s (0 + 16)
  simp [sum_range_succ, add_assoc] at h0 h1 h2 h3
  --> h1 : dots t s 16 + v1dot (v1h * s + 16) (v1h * t + 16) = dots t s 32
  --> h0 : v1dot (v1h * s) (v1h * t) = dots t s 16
  --> h2 : dots t s 32 + v1dot2 (v1h * s + 32) (v1h * t + 32) = dots t s 64
  --> h3 : dots t s 64 + (v1dot2 (v1h * s + 64) (v1h * t + 64) + v1dot2 (v1h * s + 96) (v1h * t + 96)) = dots t s 128
  refine fun h => le_trans (le_of_eq ?_) (cmp_spec hs ht (b := b) (c := c) ?_ h)
  --> h : v1cmp (64 * s) (64 * t) e y r d (v1dot p q) (v1dot (p + 16) (q + 16)) (v1dot2 (p + 32) (q + 32)) (v1dot2 (p + 64) (q + 64) + v1dot2 (p + 96) (q + 96)) (run (p + 128) (q + 128) (min e 6 - 4)) (run (p + 192) (q + 192) (e - 6)) = 0
  --> ⊢ (long)
  · have (a b c : ℕ) {x y} (e : x = y) : v1dist (a + x) b + c = v1dist (a + y) b + c := by rw [e]
    apply this
    --> ⊢ dots t s (16 * b) = ∑ i ∈ range (c + 1), [v1dot p q, v1dot (p + 16) (q + 16), v1dot2 (p + 32) (q + 32), v1dot2 (p + 64) (q + 64) + v1dot2 (p + 96) (q + 96), run (p + 128) (q + 128) (min e 6 - 4), run (p + 192) (q + 192) (e - 6)].getD i 0
    interval_cases c <;> simp only [sum_range_succ, sum_range_zero, zero_add, List.getD_cons_zero, List.getD_cons_succ, p, q,
      h0, h1, h2, h3] at h4 h5 ⊢ <;> (try rewrite [h4]) <;> (try rewrite [h5]) <;> exact congrArg _ (by omega)
  --> h : v1cmp (64 * s) (64 * t) e y r d (v1dot p q) (v1dot (p + 16) (q + 16)) (v1dot2 (p + 32) (q + 32)) (v1dot2 (p + 64) (q + 64) + v1dot2 (p + 96) (q + 96)) (run (p + 128) (q + 128) (min e 6 - 4)) (run (p + 192) (q + 192) (e - 6)) = 0
  --> ⊢ [1, 2, 4, 8, 2 * min e 6, 2 * min e 28][c]? = some b
  · interval_cases c <;> exact congrArg some (by omega)

theorem X_zero : X 0 s = G 0 s := by
  norm_num [X_eq (m := 0) (by decide), G, (F.v1_nodes.2.2.2.2 s hs).2.1]

theorem X_prof (hc : c < v1cuts) : X (2 * v1h + c) s = v1prof s c := by
  delta v1prof
  --> ⊢ X (2 * v1h + c) s = ↑(v1Z (2 * v1h + c) s - 1152921504606846976)
  rewrite [X_eq (by omega), Nat.cast_sub ((F.v1_nodes.2.2.2.2 s hs).2.2.2 c hc)]
  --> ⊢ ↑(v1Z (2 * v1h + c) s) - 2 ^ 60 = ↑(v1Z (2 * v1h + c) s) - ↑1152921504606846976
  exact congrArg _ (by norm_num)

theorem dot_spec (ht : t < v1R) (hc : c < 6) (hb : min (v1blocks c) (2 * v1used t) = b) :
    (dots t s (16 * b) : ℝ) - v1Uinfo s (7 + b) - v1Minfo t (6 + c) =
      ∑ i ∈ range (32 * v1blocks c), ((v1coord t i : ℝ) - 2 ^ 26) * ((v1Z i s / 17179869184 : ℕ) - 2 ^ 26) := by
  have := blocks_le F hc
  --> this : 0 < v1blocks c ∧ 16 * v1blocks c ≤ v1h ∧ v1h ≤ 896
  obtain ⟨-, u2, -⟩ := F.v1_packed.2.1 s hs
  --> u2 : ∀ j < v1h, v1U (v1h * s + j) = v1Z (2 * j) s / 17179869184 + v1Z (2 * j + 1) s / 17179869184 * 17179869184 ∧ v1Z (2 * j) s < 2305843009213693952
  obtain ⟨_, m1, m2⟩ := F.v1_packed.2.2 t ht
  --> left✝ : 4 ≤ v1used t ∧ 32 * v1used t ≤ v1h ∧ v1h * t + v1h ≤ v1sizeM
  --> m1 : ∀ i < 2 * v1h, i < 64 * v1used t ∨ v1coord t i = 67108864
  --> m2 : ∀ j < v1h, v1M (v1h * t + j) = v1coord t (2 * j + 1) + v1coord t (2 * j) * 17179869184 ∧ v1coord t (2 * j + 1) < 134217728
  rw [← sum_subset (range_mono (show 2 * (16 * b) ≤ _ by omega)) fun i h1 h2 => by
    --> i : ℕ;  h1 : i ∈ range (32 * v1blocks c);  h2 : i ∉ range (2 * (16 * b))
    --> ⊢ (↑(v1coord t i) - 2 ^ 26) * (↑(v1Z i s / 17179869184) - 2 ^ 26) = 0
    rw [mem_range] at h1 h2
    --> h1 : i < 32 * v1blocks c;  h2 : ¬i < 2 * (16 * b)
    rw [(m1 i (by omega)).resolve_left (by omega)]; norm_num, sum_blocks]
  --> ⊢ … = ∑ b ∈ range (16 * b), ∑ j ∈ range 2, (↑(v1coord t (2 * b + j)) - 2 ^ 26) * (↑(v1Z (2 * b + j) s / 17179869184) - 2 ^ 26)
  have w := sum_congr (.refl (range (16 * b))) fun j hj =>
    have hj : j < v1h := by simp at hj; /-> hj : j < 16 * b -/ omega
    wino_spec (u2 j hj).1 (m2 j hj).1 (Nat.div_lt_of_lt_mul (u2 j hj).2) (m2 j hj).2
  --> w : ∑ j ∈ range (16 * b), (↑(Fast.wino (v1U (v1h * s + j)) (v1M (v1h * t + j))) - ↑(v1wino (v1U (v1h * s + j) + 1152921504673955840)) - ↑(v1wino (1152921504673955840 + v1M (v1h * t + j)))) = ∑ j ∈ range (16 * b), ((↑(v1coord t (2 * j)) - 2 ^ 26) * (↑(v1Z (2 * j) s / 17179869184) - 2 ^ 26) + (↑(v1coord t (2 * j + 1)) - 2 ^ 26) * (↑(v1Z (2 * j + 1) s / 17179869184) - 2 ^ 26) - 2 ^ 54)
  have p := (F.v1_tails.1 (64 * s + (56 - b)) (by omega)).resolve_left (by omega)
  --> p : 0 < v1Utail (64 * s + (56 - b))
  have q := (F.v1_tails.2 (64 * t + (57 - c)) (by omega)).resolve_left (by omega)
  --> q : 0 < v1Mtail (64 * t + (57 - c))
  rewrite [v1Utail, show _ / 64 = s by omega, show 63 - _ = 7 + b by omega] at p
  --> p : 0 < v1Uinfo s (7 + b)
  rewrite [v1Mtail, show _ / 64 = t by omega, show 63 - _ = 6 + c by omega] at q
  --> q : 0 < v1Minfo t (6 + c)
  simp (disch := omega) only [v1Uinfo, v1Minfo, if_pos, if_neg, Nat.add_sub_cancel_left, show (6 + c) % 6 = c by omega, hb] at p q ⊢
  --> p : 0 < ∑ x ∈ range (16 * b), v1wino (v1U (v1h * s + x) + 1152921504673955840) - b * 144115188075855872
  --> q : 0 < ∑ x ∈ range (16 * b), v1wino (1152921504673955840 + v1M (v1h * t + x)) - b * 144115188075855872
  --> ⊢ ↑(dots t s (16 * b)) - ↑(∑ x ∈ range (16 * b), v1wino (v1U (v1h * s + x) + 1152921504673955840) - b * 144115188075855872) - ↑(∑ x ∈ range (16 * b), v1wino (1152921504673955840 + v1M (v1h * t + x)) - b * 144115188075855872) = …
  rw [sum_sub_distrib, sum_sub_distrib, sum_sub_distrib] at w
  rw [Nat.cast_sub (Nat.lt_of_sub_pos p).le, Nat.cast_sub (Nat.lt_of_sub_pos q).le]
  --> ⊢ ↑(dots t s (16 * b)) - (↑(∑ x ∈ range (16 * b), …) - ↑(b * 144115188075855872)) - (↑(∑ x ∈ range (16 * b), …) - ↑(b * 144115188075855872)) = …
  simp [dots, sum_range_succ _ 1] at w ⊢
  --> ⊢ ∑ x ∈ range (16 * b), ↑(Fast.wino (v1U (v1h * s + x)) (v1M (v1h * t + x))) - (∑ x ∈ range (16 * b), ↑(v1wino …) - ↑b * 144115188075855872) - (∑ x ∈ range (16 * b), ↑(v1wino …) - ↑b * 144115188075855872) = ∑ x ∈ range (16 * b), ((↑(v1coord t (2 * x)) - 2 ^ 26) * (↑(v1Z (2 * x) s / 17179869184) - 2 ^ 26) + (↑(v1coord t (2 * x + 1)) - 2 ^ 26) * (↑(v1Z (2 * x + 1) s / 17179869184) - 2 ^ 26))
  linarith only [w]

include hm

theorem probe_spec (hi : i < 16) (on : v1at m 18 ≠ 0) :
    C 1 ((C 0 ^ i) (X m)) s ≤ G v1P s * (v1probe m (v1n * i + s) / 2 ^ 26 - 4) := by
  have := (F.v1_at (i + 18) (by omega)).2 m hm
  --> this : v1at m (i + 18) < v1R ∧ (v1at m (i + 18) ≠ 0 ∨ i + 18 < 17 ∧ v1child m (i + 18) = 0 ∨ 17 < i + 18 ∧ v1at m 18 = 0)
  obtain ⟨y, r, d, h1, h2, -⟩ := test_spec F hm hs (a := i + 18) (by omega) (by omega)
  --> y r d : ℕ;  h1 : v1test m (i + 18) (v1at m (i + 18)) s y r d = 0
  --> h2 : |(op (i + 18)) (X m) s - (↑y - ↑r)| ≤ ↑d
  obtain ⟨t, e⟩ := Nat.dvd_of_mod_eq_zero (F.v1_nodes.2.2.2.2 s hs).2.2.1
  --> t : ℕ;  e : v1G v1P s = 67108864 * t
  simp only [v1test, if_pos (show 17 < i + 18 by omega), Nat.sub_eq_zero_iff_le] at h1
  --> h1 : y + d + 4 * v1G v1P s ≤ r + v1probe m ((i + 18 - 18) * v1n + s) * (v1G v1P s / 67108864)
  simp [e, op, abs_le, mul_comm i, show ¬i + 18 < 16 by omega] at h1 h2
  --> h1 : y + d + 4 * (67108864 * t) ≤ r + v1probe m (v1n * i + s) * t
  --> h2 : ↑y ≤ (C 1) ((C 0 ^ i) (X m)) s + ↑d + ↑r ∧ (C 1) ((C 0 ^ i) (X m)) s ≤ ↑d + (↑y - ↑r)
  rw [G, e]; rify at h1 ⊢; /-> h1 : ↑y + ↑d + 4 * (67108864 * ↑t) ≤ ↑r + ↑(v1probe m (v1n * i + s)) * ↑t  ⊢ (C 1) ((C 0 ^ i) (X m)) s ≤ 67108864 * ↑t * (↑(v1probe m (v1n * i + s)) / 2 ^ 26 - 4) -/ linarith only [h1, h2]

theorem letter_spec (ha : a < 18) (on : v1at m a ≠ 0) : ∃ y r d : ℕ, |op a (X m) s - (y - r)| ≤ d ∧
    (v1dist y r + d ≤ v1tol (v1nrm m a) s ∧ (a < 17 ∧ (m = 0 ∨ v1child m a ≠ 0) → v1edge m a s y r d = 0) ∧
      (a < 17 → v1load (v1child m a) s y = Z (v1child m a) s)) ∧
      (1 < v1at m a → v1proj (v1at m a) s y r d = 0) := by
  obtain ⟨y, r, d, h1, h2, h3⟩ := test_spec F hm hs (by omega) on
  --> y r d : ℕ;  h1 : v1test m a (v1at m a) s y r d = 0;  h2 : |(op a) (X m) s - (↑y - ↑r)| ≤ ↑d
  --> h3 : a < 17 → v1load (v1child m a) s y = Z (v1child m a) s
  simp only [v1test, if_neg (show ¬17 < a by omega), Nat.add_eq_zero_iff, Nat.sub_eq_zero_iff_le,
    ite_eq_right_iff] at h1
  --> h1 : (v1dist y r + d ≤ v1nrm m a / 1073741824 * (v1gauge s (v1nrm m a % 64) / 1073741824) + (v1nrm m a / 1073741824 * (v1gauge s (v1nrm m a % 64) % 1073741824) + v1nrm m a % 1073741824 * (v1gauge s (v1nrm m a % 64) / 1073741824)) / 1073741824 ∧ (a < 17 ∧ (m = 0 ∨ v1child m a ≠ 0) → v1edge m a s y r d = 0)) ∧ (1 < v1at m a → v1proj (v1at m a) s y r d = 0)
  exact ⟨_, _, _, h2, ⟨h1.1.1, h1.1.2, h3⟩, h1.2⟩

theorem nrm_spec (ha : a < 18) (on : v1at m a ≠ 0) : |op a (X m) s| ≤ v1tol (v1nrm m a) s := by
  obtain ⟨y, r, d, h, ⟨h1, -⟩, -⟩ := letter_spec F hm hs ha on
  --> y r d : ℕ;  h : |(op a) (X m) s - (↑y - ↑r)| ≤ ↑d;  h1 : v1dist y r + d ≤ v1tol (v1nrm m a) s
  grw [← h1, Nat.cast_add, dist_spec, ← h, ← abs_add_le, add_sub_cancel]

theorem edge_spec (ha : a < 17) (h : m = 0 ∨ v1child m a ≠ 0) :
    op a (X m) s - (v1cum m a / 2 ^ 60 - 4) * X 0 s - X (v1child m a) s ≤ (v1tol v1slip s : ℝ) := by
  obtain ⟨h0, h'⟩ := F.v1_at a (by omega)
  --> h0 : v1at 0 a ≠ 0
  --> h' : ∀ m < v1nodes, v1at m a < v1R ∧ (v1at m a ≠ 0 ∨ a < 17 ∧ v1child m a = 0 ∨ 17 < a ∧ v1at m 18 = 0)
  obtain ⟨y, r, d, h2, ⟨-, h1, e⟩, -⟩ := letter_spec F hm hs (a := a) (by omega) (h.elim (· ▸ h0) (by have := h' m hm; /-> this : v1at m a < v1R ∧ (v1at m a ≠ 0 ∨ a < 17 ∧ v1child m a = 0 ∨ 17 < a ∧ v1at m 18 = 0)  ⊢ v1child m a ≠ 0 → v1at m a ≠ 0 -/ omega))
  --> y r d : ℕ;  h2 : |(op a) (X m) s - (↑y - ↑r)| ≤ ↑d
  --> h1 : a < 17 ∧ (m = 0 ∨ v1child m a ≠ 0) → v1edge m a s y r d = 0
  --> e : a < 17 → v1load (v1child m a) s y = Z (v1child m a) s
  replace h1 := Nat.le_add_of_sub_le (Nat.le_of_sub_eq_zero (h1 ⟨ha, h⟩))
  --> h1 : y + 4 * v1G 0 s + 1152921504606846978 + d ≤ v1mul (v1cum m a) (v1G 0 s) + v1load (v1child m a) s y + v1tol v1slip s + r
  rw [e ha] at h1
  --> h1 : … ≤ v1mul (v1cum m a) (v1G 0 s) + Z (v1child m a) s + v1tol v1slip s + r
  rify at h1
  --> h1 : ↑y + 4 * ↑(v1G 0 s) + 1152921504606846978 + ↑d ≤ ↑(v1mul (v1cum m a) (v1G 0 s)) + ↑(Z (v1child m a) s) + ↑(v1tol v1slip s) + ↑r
  rw [X_zero F hs, X, G]
  --> ⊢ (op a) (X m) s - (↑(v1cum m a) / 2 ^ 60 - 4) * ↑(v1G 0 s) - (↑(Z (v1child m a) s) - 2 ^ 60) ≤ ↑(v1tol v1slip s)
  linarith only [h1, le_of_abs_le h2, mul_spec (v1cum m a) (v1G 0 s)]

theorem proj_spec (ha : a < 18) (on : 1 < v1at m a) (hc : c < v1cuts) :
    |op a (X m) s - ∑ i ∈ range (32 * v1blocks c), (v1coord (v1at m a) i - 2 ^ 26) / 2 ^ v1shift (v1at m a) * X i s| ≤
      v1err (v1at m a) c / 2 ^ 60 * X (2 * v1h + c) s := by
  obtain ⟨y, r, d, h2, -, h1⟩ := letter_spec F hm hs ha (by omega)
  --> y r d : ℕ;  h2 : |(op a) (X m) s - (↑y - ↑r)| ≤ ↑d;  h1 : 1 < v1at m a → v1proj (v1at m a) s y r d = 0
  have ht := ((F.v1_at a (by omega)).2 m hm).1
  --> ht : v1at m a < v1R
  generalize v1at m a = t at *
  --> t : ℕ;  on : 1 < t;  h1 : 1 < t → v1proj t s y r d = 0;  ht : t < v1R
  --> ⊢ |(op a) (X m) s - ∑ i ∈ range (32 * v1blocks c), (↑(v1coord t i) - 2 ^ 26) / 2 ^ v1shift t * X i s| ≤ ↑(v1err t c) / 2 ^ 60 * X (2 * v1h + c) s
  rw [X_prof F hs hc]
  --> ⊢ … ≤ ↑(v1err t c) / 2 ^ 60 * ↑(v1prof s c)
  rw [F.v1_packed.1.1] at hc
  --> hc : c < 6
  replace h1 := proj_le F hs ht hc rfl (h1 on)
  --> h1 : have f := fun x => x * v1Minfo t 12 / v1Minfo t 13; v1dist (f (r - y) + v1low (v1Minfo t 14) (v1Uinfo s 6) + dots t s (16 * min (v1blocks c) (2 * v1used t))) (f (y - r) + 67108864 + v1Uinfo s (7 + min (v1blocks c) (2 * v1used t)) + v1Minfo t (6 + c)) + (f d + 3) ≤ v1Uinfo s c * v1Minfo t c
  have hD := dot_spec F hs ht hc rfl
  --> hD : ↑(dots t s (16 * min (v1blocks c) (2 * v1used t))) - ↑(v1Uinfo s (7 + min (v1blocks c) (2 * v1used t))) - ↑(v1Minfo t (6 + c)) = ∑ i ∈ range (32 * v1blocks c), (↑(v1coord t i) - 2 ^ 26) * (↑(v1Z i s / 17179869184) - 2 ^ 26)
  obtain ⟨i1, i2, i3, i4, i5, i6⟩ := info_eq s t hc
  --> i1 : v1Minfo t 12 = 2 ^ (v1shift t - 34);  i2 : v1Minfo t 13 = 2 ^ (34 - v1shift t)
  --> i3 : v1Minfo t 14 = v1coord t 0;  i4 : v1Uinfo s 6 = v1Z 0 s % 17179869184
  --> i5 : v1Uinfo s c = v1prof s c / 274877906944
  --> i6 : v1Minfo t c = v1err t c * v1Minfo t 12 / v1Minfo t 13 / 4194304
  have hf : (v1Minfo t 12 : ℝ) / v1Minfo t 13 = 2 ^ v1shift t / 2 ^ 34 := by
    push_cast [i1, i2]; field_simp
    --> ⊢ 2 ^ (v1shift t - 34) * 2 ^ 34 = 2 ^ (34 - v1shift t) * 2 ^ v1shift t
    rw [← pow_add, ← pow_add]; congr 1; /-> ⊢ v1shift t - 34 + 34 = 34 - v1shift t + v1shift t -/ omega
  have h3 := scaled_spec y r (v1Minfo t 12) (v1Minfo t 13)
  --> h3 : |↑((r - y) * v1Minfo t 12 / v1Minfo t 13) - ↑((y - r) * v1Minfo t 12 / v1Minfo t 13) + (↑y - ↑r) * (↑(v1Minfo t 12) / ↑(v1Minfo t 13))| ≤ 1
  have h4 := div_spec (d * v1Minfo t 12) (v1Minfo t 13)
  --> h4 : ↑(d * v1Minfo t 12 / v1Minfo t 13) ≤ ↑(d * v1Minfo t 12) / ↑(v1Minfo t 13) ∧ ↑(d * v1Minfo t 12) / ↑(v1Minfo t 13) ≤ ↑(d * v1Minfo t 12 / v1Minfo t 13) + 1
  have h5 := low_spec (v1Minfo t 14) (u := v1Uinfo s 6) (i4.trans_lt (Nat.mod_lt _ (by omega)))
  --> h5 : |↑(v1low (v1Minfo t 14) (v1Uinfo s 6)) - 2 ^ 26 - (↑(v1Minfo t 14) - 2 ^ 26) * ↑(v1Uinfo s 6) / 2 ^ 34| ≤ 1
  have h6 : (v1Uinfo s c * v1Minfo t c : ℝ) ≤ v1prof s c / 2 ^ 38 * (v1err t c * v1Minfo t 12 / v1Minfo t 13 / 2 ^ 22) := by
    grw [i5, i6, Nat.cast_div_le, Nat.cast_div_le, Nat.cast_div_le]; /-> ⊢ ↑(v1prof s c) / ↑274877906944 * (↑(v1err t c * v1Minfo t 12) / ↑(v1Minfo t 13) / ↑4194304) ≤ … -/ norm_num
  rw [mul_div_assoc] at h6
  --> h6 : ↑(v1Uinfo s c) * ↑(v1Minfo t c) ≤ ↑(v1prof s c) / 2 ^ 38 * (↑(v1err t c) * (↑(v1Minfo t 12) / ↑(v1Minfo t 13)) / 2 ^ 22)
  rw [Nat.cast_mul, mul_div_assoc] at h4
  --> h4 : ↑(d * v1Minfo t 12 / v1Minfo t 13) ≤ ↑d * (↑(v1Minfo t 12) / ↑(v1Minfo t 13)) ∧ ↑d * (↑(v1Minfo t 12) / ↑(v1Minfo t 13)) ≤ …
  generalize (v1Minfo t 12 : ℝ) / _ = f at *
  --> f : ℝ;  hf : f = 2 ^ v1shift t / 2 ^ 34
  --> h3 : |↑((r - y) * v1Minfo t 12 / v1Minfo t 13) - ↑((y - r) * v1Minfo t 12 / v1Minfo t 13) + (↑y - ↑r) * f| ≤ 1
  --> h4 : ↑(d * v1Minfo t 12 / v1Minfo t 13) ≤ ↑d * f ∧ ↑d * f ≤ ↑(d * v1Minfo t 12 / v1Minfo t 13) + 1
  --> h6 : ↑(v1Uinfo s c) * ↑(v1Minfo t c) ≤ ↑(v1prof s c) / 2 ^ 38 * (↑(v1err t c) * f / 2 ^ 22)
  have f0 : 0 < f := by rw [hf]; /-> ⊢ 0 < 2 ^ v1shift t / 2 ^ 34 -/ positivity
  let R (i) := ((v1coord t i : ℝ) - 2 ^ 26) * (v1Z i s % 17179869184 : ℕ) / 2 ^ 34
  have hb := blocks_le F hc
  --> hb : 0 < v1blocks c ∧ 16 * v1blocks c ≤ v1h ∧ v1h ≤ 896
  have hR : ∑ i ∈ range (32 * v1blocks c), R i = (v1Minfo t 14 - 2 ^ 26) * v1Uinfo s 6 / 2 ^ 34 := by
    rw [i3, i4, sum_eq_single_of_mem 0 (by simp [hb]) fun i hi i0 => by
      --> i : ℕ;  hi : i ∈ range (32 * v1blocks c);  i0 : i ≠ 0  ⊢ R i = 0
      simp only [R, Nat.cast_zero, mul_zero, zero_div, ((F.v1_packed.2.1 s hs).2.2 i (by simp at hi; omega)).resolve_left i0]]
  generalize eS : ∑ i ∈ _, _ * X i s = S
  --> S : ℝ;  eS : ∑ i ∈ range (32 * v1blocks c), (↑(v1coord t i) - 2 ^ 26) / 2 ^ v1shift t * X i s = S
  --> ⊢ |(op a) (X m) s - S| ≤ ↑(v1err t c) / 2 ^ 60 * ↑(v1prof s c)
  replace hD := congr($hD + $hR.symm).trans (c := S * f) <| by
    --> ⊢ ∑ i ∈ range (32 * v1blocks c), (↑(v1coord t i) - 2 ^ 26) * (↑(v1Z i s / 17179869184) - 2 ^ 26) + ∑ i ∈ range (32 * v1blocks c), R i = S * f
    rw [← eS, sum_mul, ← sum_add_distrib]
    --> ⊢ ∑ x ∈ range (32 * v1blocks c), ((↑(v1coord t x) - 2 ^ 26) * (↑(v1Z x s / 17179869184) - 2 ^ 26) + R x) = ∑ i ∈ range (32 * v1blocks c), (↑(v1coord t i) - 2 ^ 26) / 2 ^ v1shift t * X i s * f
    refine sum_congr rfl fun i hi => ?_
    --> i : ℕ;  hi : i ∈ range (32 * v1blocks c)
    --> ⊢ (↑(v1coord t i) - 2 ^ 26) * (↑(v1Z i s / 17179869184) - 2 ^ 26) + R i = …
    rw [X_eq (by rw [mem_range] at hi; /-> hi : i < 32 * v1blocks c  ⊢ i < 2 * v1h + v1cuts -/ omega)]
    --> ⊢ … = … * (↑(v1Z i s) - 2 ^ 60) * f
    conv_rhs => rw [hf, ← Nat.div_add_mod (v1Z i s) 17179869184]
    --> ⊢ … = … * (↑(17179869184 * (v1Z i s / 17179869184) + v1Z i s % 17179869184) - 2 ^ 60) * (2 ^ v1shift t / 2 ^ 34)
    push_cast [R]; /-> ⊢ … + (↑(v1coord t i) - 2 ^ 26) * ↑(v1Z i s % 17179869184) / 2 ^ 34 = … * (17179869184 * ↑(v1Z i s / 17179869184) + ↑(v1Z i s % 17179869184) - 2 ^ 60) * (2 ^ v1shift t / 2 ^ 34) -/ field
  --> hD : … + (↑(v1Minfo t 14) - 2 ^ 26) * ↑(v1Uinfo s 6) / 2 ^ 34 = S * f
  replace h2 := (abs_le.1 h2).imp (mul_le_mul_of_nonneg_right · f0.le) (mul_le_mul_of_nonneg_right · f0.le)
  --> h2 : -↑d * f ≤ ((op a) (X m) s - (↑y - ↑r)) * f ∧ ((op a) (X m) s - (↑y - ↑r)) * f ≤ ↑d * f
  simp only [← Nat.cast_le (α := ℝ), Nat.cast_add, dist_spec, Nat.cast_mul, Nat.cast_ofNat] at h1
  --> h1 : |↑((r - y) * v1Minfo t 12 / v1Minfo t 13) + ↑(v1low (v1Minfo t 14) (v1Uinfo s 6)) + ↑(dots t s …) - (↑((y - r) * v1Minfo t 12 / v1Minfo t 13) + 67108864 + ↑(v1Uinfo s …) + ↑(v1Minfo t (6 + c)))| + (↑(d * v1Minfo t 12 / v1Minfo t 13) + 3) ≤ ↑(v1Uinfo s c) * ↑(v1Minfo t c)
  rw [← le_sub_iff_add_le] at h1
  --> h1 : … ≤ ↑(v1Uinfo s c) * ↑(v1Minfo t c) - …
  rw [abs_le] at h1 h3 h5 ⊢
  --> h5 : -1 ≤ … ∧ ↑(v1low (v1Minfo t 14) (v1Uinfo s 6)) - 2 ^ 26 - (↑(v1Minfo t 14) - 2 ^ 26) * ↑(v1Uinfo s 6) / 2 ^ 34 ≤ 1
  --> h3 : -1 ≤ … ∧ ↑((r - y) * v1Minfo t 12 / v1Minfo t 13) - ↑((y - r) * v1Minfo t 12 / v1Minfo t 13) + (↑y - ↑r) * f ≤ 1
  --> ⊢ -(↑(v1err t c) / 2 ^ 60 * ↑(v1prof s c)) ≤ (op a) (X m) s - S ∧ (op a) (X m) s - S ≤ …
  constructor <;> exact le_of_mul_le_mul_right (by linarith only [h1, h2, h3, h4, h5, h6, hD]) f0

end
end Reduce

end

section -- Reduce.Legal


/-! A word in which every wall follows eight zeros is a word in the letters `0^8 1 0^a` for `a < 16` and `0^16`. -/

namespace Reduce

variable {S : Type*} (T : ℕ → S → S)

def letter (a : ℕ) (φ : S) : S := (T 0)^[a] (if a < 16 then T 1 ((T 0)^[8] φ) else φ)

theorem legal {U P Top : S → Prop} (hP : ∀ φ, ∀ b < 2, P φ → U (T b φ) → P (T b φ))
    (tame : ∀ β, P β → Top β → ∀ i < 16, ∀ (len) (a : ℕ → ℕ) (ψ : ℕ → S), ψ 0 = (T 0)^[i] (T 1 β) →
      (∀ t < len, a t ≤ 16 ∧ P (ψ t) ∧ ψ (t + 1) = letter T (a t) (ψ t)) → U (ψ len)) :
    ∃ I : S → Prop, (∀ φ, I φ → P φ) ∧ (∀ φ, I φ → ∀ j, I ((T 0)^[j] φ)) ∧
      (∀ φ, I φ → ∀ j ≥ 8, I (T 1 ((T 0)^[j] φ))) ∧ ∀ β, P β → Top β → I (T 1 β) := by
  let Path (φ) := ∃ β, P β ∧ Top β ∧ ∃ i < 16, ∃ (len : ℕ) (a : ℕ → ℕ) (ψ : ℕ → S), ψ 0 = (T 0)^[i] (T 1 β) ∧
    (∀ t < len, a t ≤ 16 ∧ P (ψ t) ∧ ψ (t + 1) = letter T (a t) (ψ t)) ∧ ψ len = φ
  have hU {φ} : Path φ → U φ := fun ⟨β, h1, h2, i, hi, len, a, ψ, h3, h4, e⟩ => e ▸ tame β h1 h2 i hi len a ψ h3 h4
  have step {φ} (b) (hb : b ≤ 16) (h : P φ) : Path φ → Path (letter T b φ) := by
    rintro ⟨β, h1, h2, i, hi, len, a, ψ, h3, h4, rfl⟩
    --> β : S;  h1 : P β;  h2 : Top β;  i : ℕ;  hi : i < 16;  len : ℕ;  a : ℕ → ℕ;  ψ : ℕ → S
    --> h3 : ψ 0 = (T 0)^[i] (T 1 β);  h4 : ∀ t < len, a t ≤ 16 ∧ P (ψ t) ∧ ψ (t + 1) = letter T (a t) (ψ t)
    --> h : P (ψ len)  ⊢ Path (letter T b (ψ len))
    refine ⟨β, h1, h2, i, hi, len + 1, fun t => if t < len then a t else b,
      fun t => if t ≤ len then ψ t else letter T b (ψ len), by simpa, fun t ht => ?_, by simp⟩
    --> t : ℕ;  ht : t < len + 1
    --> ⊢ (fun t => if t < len then a t else b) t ≤ 16 ∧ P ((fun t => if t ≤ len then ψ t else letter T b (ψ len)) t) ∧ (fun t => if t ≤ len then ψ t else letter T b (ψ len)) (t + 1) = letter T ((fun t => if t < len then a t else b) t) ((fun t => if t ≤ len then ψ t else letter T b (ψ len)) t)
    obtain ht | rfl := Nat.lt_succ_iff_lt_or_eq.1 ht
    --> ht : t < len
    · simpa [ht, ht.le] using h4 t ht
    --> h4 : ∀ t_1 < t, a t_1 ≤ 16 ∧ P (ψ t_1) ∧ ψ (t_1 + 1) = letter T (a t_1) (ψ t_1);  h : P (ψ t)
    --> ht : t < t + 1
    --> ⊢ (fun t_1 => if t_1 < t then a t_1 else b) t ≤ 16 ∧ P ((fun t_1 => if t_1 ≤ t then ψ t_1 else letter T b (ψ t)) t) ∧ (fun t_1 => if t_1 ≤ t then ψ t_1 else letter T b (ψ t)) (t + 1) = letter T ((fun t_1 => if t_1 < t then a t_1 else b) t) ((fun t_1 => if t_1 ≤ t then ψ t_1 else letter T b (ψ t)) t)
    · simp [h, hb]
  let I (φ) := P φ ∧ ∀ i < 16, Path ((T 0)^[i] φ)
  have zero (φ) (h : I φ) : I (T 0 φ) := ⟨hP φ 0 (by omega) h.1 (hU (h.2 1 (by omega))), fun i hi => by
    --> φ : S;  h : I φ;  i : ℕ;  hi : i < 16  ⊢ Path ((T 0)^[i] (T 0 φ))
    obtain hi | rfl := Nat.lt_succ_iff_lt_or_eq.1 hi
    --> hi : i < 15
    exacts [h.2 (i + 1) (by omega), step 16 le_rfl h.1 (h.2 0 (by omega))]⟩
  have zeros (φ) (h : I φ) (j) : I ((T 0)^[j] φ) := Function.Iterate.rec I h zero j
  have wall (φ) (h : P φ) (h' : ∀ i < 16, Path ((T 0)^[i] (T 1 φ))) : I (T 1 φ) :=
    ⟨hP φ 1 (by omega) h (hU (h' 0 (by omega))), h'⟩
  refine ⟨I, fun _ h => h.1, zeros, fun φ h j hj => wall _ (zeros φ h j).1 fun i hi => ?_,
    fun β h1 h2 => wall β h1 fun i hi => ⟨β, h1, h2, i, hi, 0, id, fun _ => _, rfl, by simp, rfl⟩⟩
  --> φ : S;  h : I φ;  j : ℕ;  hj : j ≥ 8;  i : ℕ;  hi : i < 16  ⊢ Path ((T 0)^[i] (T 1 ((T 0)^[j] φ)))
  obtain ⟨j, rfl⟩ := Nat.exists_eq_add_of_le hj
  --> hj : 8 + j ≥ 8  ⊢ Path ((T 0)^[i] (T 1 ((T 0)^[8 + j] φ)))
  simpa only [letter, if_pos hi, Function.iterate_add_apply _ 8 j] using
    step i hi.le (zeros φ h j).1 ((zeros φ h j).2 0 (by omega))

end Reduce

end

section -- Core.Info


/-! The finite information inequalities, and the only file that unfolds the definitions of `Problem`. -/

namespace RD
noncomputable section
open Finset Filter Problem

section Finite
variable {X Y : Type*} [Fintype X] [Fintype Y] {p : X → ℝ} {W : X → Y → ℝ}

/-- Mutual information in nats. -/
def mutInfo (p : X → ℝ) (W : X → Y → ℝ) : ℝ :=
  ∑ x, ∑ y, p x * W x y * Real.log (W x y / ∑ x', p x' * W x' y)

omit [Fintype Y] in
theorem output_pos (hp : ∀ x, 0 < p x) (hW : ∀ x y, 0 ≤ W x y) {x : X} {y : Y} (h : 0 < W x y) :
    0 < ∑ x', p x' * W x' y :=
  sum_pos' (fun x _ => mul_nonneg (hp x).le (hW x y)) ⟨x, mem_univ x, mul_pos (hp x) h⟩

theorem le_mutInfo (hp : ∀ x, 0 < p x) (hW : ∀ x y, 0 ≤ W x y) (g : X → Y → ℝ) (hg0 : ∀ x y, 0 ≤ g x y)
    (hg : ∀ x y, 0 < W x y → 0 < g x y) (hs : ∀ y, ∑ x, p x * g x y ≤ 1) :
    ∑ x, ∑ y, p x * W x y * Real.log (g x y) ≤ mutInfo p W := by
  rw [mutInfo, sum_comm, sum_comm (γ := X)]
  --> ⊢ ∑ y, ∑ x, p x * W x y * Real.log (g x y) ≤ ∑ y, ∑ x, p x * W x y * Real.log (W x y / ∑ x', p x' * W x' y)
  refine sum_le_sum fun y _ => ?_
  --> y : Y;  x✝ : y ∈ univ
  --> ⊢ ∑ x, p x * W x y * Real.log (g x y) ≤ ∑ x, p x * W x y * Real.log (W x y / ∑ x', p x' * W x' y)
  set q := ∑ x', p x' * W x' y with hq
  --> ⊢ ∑ x, p x * W x y * Real.log (g x y) ≤ ∑ x, p x * W x y * Real.log (W x y / q)
  have q0 : 0 ≤ q := sum_nonneg fun x _ => mul_nonneg (hp x).le (hW x y)
  have key (x : X) : p x * W x y * Real.log (g x y) ≤
      p x * W x y * Real.log (W x y / q) + (q * (p x * g x y) - p x * W x y) := by
    have := hp x
    --> this : 0 < p x
    rcases (hW x y).eq_or_lt with h | h
    --> h : 0 = W x y
    · have := hg0 x y
      --> this : 0 ≤ g x y
      simp only [← h, mul_zero, zero_mul, zero_add, sub_zero]; /-> ⊢ 0 ≤ q * (p x * g x y) -/ positivity
    --> h : 0 < W x y
    have q1 : 0 < q := output_pos hp hW h
    have g1 := hg x y h
    --> g1 : 0 < g x y
    have h1 := Real.log_le_sub_one_of_pos (x := g x y / (W x y / q)) (by positivity)
    --> h1 : Real.log (g x y / (W x y / q)) ≤ g x y / (W x y / q) - 1
    rw [Real.log_div g1.ne' (by positivity)] at h1
    --> h1 : Real.log (g x y) - Real.log (W x y / q) ≤ g x y / (W x y / q) - 1
    have h2 := mul_le_mul_of_nonneg_left h1 (mul_pos this h).le
    --> h2 : p x * W x y * (Real.log (g x y) - Real.log (W x y / q)) ≤ p x * W x y * (g x y / (W x y / q) - 1)
    have h3 : p x * W x y * (g x y / (W x y / q)) = q * (p x * g x y) := by field_simp
    linarith
  refine (sum_le_sum fun x _ => key x).trans ?_
  --> ⊢ ∑ i, (p i * W i y * Real.log (W i y / q) + (q * (p i * g i y) - p i * W i y)) ≤ …
  rw [sum_add_distrib, sum_sub_distrib, ← mul_sum, ← hq]
  --> ⊢ ∑ x, p x * W x y * Real.log (W x y / q) + (q * ∑ i, p i * g i y - q) ≤ ∑ x, p x * W x y * Real.log (W x y / q)
  nlinarith [hs y]

theorem mutInfo_nonneg (hp : ∀ x, 0 < p x) (hp1 : ∑ x, p x = 1) (hW : ∀ x y, 0 ≤ W x y) :
    0 ≤ mutInfo p W := by
  simpa using le_mutInfo hp hW (fun _ _ => 1) (by simp) (by simp) (by simp [hp1])

theorem mutInfo_le (hp : ∀ x, 0 < p x) (hp1 : ∑ x, p x = 1) (hW1 : ∀ x, ∑ y, W x y = 1) (r : Y → ℝ)
    (hr0 : ∀ y, 0 ≤ r y) (hr : ∑ y, r y ≤ 1) (g : X → Y → ℝ) (hg : ∀ x y, 0 < g x y)
    (h : ∀ x y, W x y = r y * g x y) : mutInfo p W ≤ ∑ x, ∑ y, p x * W x y * Real.log (g x y) := by
  have hW (x y) : 0 ≤ W x y := by rw [h]; /-> ⊢ 0 ≤ r y * g x y -/ exact mul_nonneg (hr0 y) (hg x y).le
  have total : ∑ y, ∑ x, p x * W x y = 1 := by rw [sum_comm]; /-> ⊢ ∑ y, ∑ x, p y * W y x = 1 -/ simp [← mul_sum, hW1, hp1]
  rw [mutInfo, sum_comm, sum_comm (γ := X)]
  --> ⊢ ∑ y, ∑ x, p x * W x y * Real.log (W x y / ∑ x', p x' * W x' y) ≤ ∑ y, ∑ x, p x * W x y * Real.log (g x y)
  suffices H : ∀ y, ∑ x, p x * W x y * Real.log (W x y / ∑ x', p x' * W x' y) ≤
      ∑ x, p x * W x y * Real.log (g x y) + (r y - ∑ x, p x * W x y) by
    --> H : ∀ (y : Y), ∑ x, p x * W x y * Real.log (W x y / ∑ x', p x' * W x' y) ≤ ∑ x, p x * W x y * Real.log (g x y) + (r y - ∑ x, p x * W x y)
    refine (sum_le_sum fun y _ => H y).trans ?_
    --> ⊢ ∑ i, (∑ x, p x * W x i * Real.log (g x i) + (r i - ∑ x, p x * W x i)) ≤ …
    rw [sum_add_distrib, sum_sub_distrib]; /-> ⊢ ∑ x, ∑ x_1, p x_1 * W x_1 x * Real.log (g x_1 x) + (∑ x, r x - ∑ x, ∑ x_1, p x_1 * W x_1 x) ≤ … -/ linarith
  intro y
  --> y : Y
  set q := ∑ x', p x' * W x' y with hq
  --> ⊢ ∑ x, p x * W x y * Real.log (W x y / q) ≤ ∑ x, p x * W x y * Real.log (g x y) + (r y - q)
  have key (x : X) : p x * W x y * Real.log (W x y / q) ≤
      p x * W x y * Real.log (g x y) + p x * W x y * (r y / q - 1) := by
    rcases (hr0 y).eq_or_lt with h0 | h0
    --> h0 : 0 = r y
    · simp [h, ← h0]
    --> h0 : 0 < r y
    have g1 := hg x y
    --> g1 : 0 < g x y
    have q1 : 0 < q := output_pos hp hW (x := x) (by rw [h]; /-> ⊢ 0 < r y * g x y -/ positivity)
    rw [← mul_add]
    --> ⊢ p x * W x y * Real.log (W x y / q) ≤ p x * W x y * (Real.log (g x y) + (r y / q - 1))
    refine mul_le_mul_of_nonneg_left ?_ (mul_nonneg (hp x).le (hW x y))
    --> ⊢ Real.log (W x y / q) ≤ Real.log (g x y) + (r y / q - 1)
    rw [h, mul_div_right_comm, Real.log_mul (by positivity) g1.ne']
    --> ⊢ Real.log (r y / q) + Real.log (g x y) ≤ Real.log (g x y) + (r y / q - 1)
    linarith [Real.log_le_sub_one_of_pos (div_pos h0 q1)]
  refine (sum_le_sum fun x _ => key x).trans ?_
  --> ⊢ ∑ i, (p i * W i y * Real.log (g i y) + p i * W i y * (r y / q - 1)) ≤ …
  rw [sum_add_distrib, ← sum_mul, ← hq, add_le_add_iff_left]
  --> ⊢ q * (r y / q - 1) ≤ r y - q
  by_cases q0 : q = 0
  --> q0 : q = 0
  · simp [q0, hr0]
  --> q0 : ¬q = 0
  · apply le_of_eq; /-> ⊢ q * (r y / q - 1) = r y - q -/ field_simp

theorem mutInfo_convex (hp : ∀ x, 0 < p x) {W₁ W₂ : X → Y → ℝ} (h₁ : ∀ x y, 0 ≤ W₁ x y)
    (h₂ : ∀ x y, 0 ≤ W₂ x y) {s t : ℝ} (hs : 0 < s) (ht : 0 < t)
    (h : ∀ x y, W x y = s * W₁ x y + t * W₂ x y) :
    mutInfo p W ≤ s * mutInfo p W₁ + t * mutInfo p W₂ := by
  have hW (x y) : 0 ≤ W x y := by have := h₁ x y; have := h₂ x y; rw [h]; /-> this✝ : 0 ≤ W₁ x y;  this : 0 ≤ W₂ x y  ⊢ 0 ≤ s * W₁ x y + t * W₂ x y -/ positivity
  have key (V : X → Y → ℝ) (hV : ∀ x y, 0 ≤ V x y) (hVW : ∀ x y, 0 < V x y → 0 < W x y) :=
    le_mutInfo hp hV (fun x y => W x y / ∑ x', p x' * W x' y)
      (fun x y => div_nonneg (hW x y) (sum_nonneg fun x _ => mul_nonneg (hp x).le (hW x y)))
      (fun x y h => div_pos (hVW x y h) (output_pos hp hW (hVW x y h)))
      (fun y => by simp only [← mul_div_assoc, ← sum_div]; /-> V : X → Y → ℝ;  hV : ∀ (x : X) (y : Y), 0 ≤ V x y;  hVW : ∀ (x : X) (y : Y), 0 < V x y → 0 < W x y;  y : Y  ⊢ (∑ i, p i * W i y) / ∑ x', p x' * W x' y ≤ 1 -/ exact div_self_le_one _)
  --> key : ∀ (V : X → Y → ℝ), (∀ (x : X) (y : Y), 0 ≤ V x y) → (∀ (x : X) (y : Y), 0 < V x y → 0 < W x y) → ∑ x, ∑ y, p x * V x y * Real.log (W x y / ∑ x', p x' * W x' y) ≤ mutInfo p V
  have k₁ := key W₁ h₁ fun x y _ => by have := h₂ x y; rw [h]; /-> x : X;  y : Y;  x✝ : 0 < W₁ x y;  this : 0 ≤ W₂ x y  ⊢ 0 < s * W₁ x y + t * W₂ x y -/ positivity
  --> k₁ : ∑ x, ∑ y, p x * W₁ x y * Real.log (W x y / ∑ x', p x' * W x' y) ≤ mutInfo p W₁
  have k₂ := key W₂ h₂ fun x y _ => by have := h₁ x y; rw [h]; /-> x : X;  y : Y;  x✝ : 0 < W₂ x y;  this : 0 ≤ W₁ x y  ⊢ 0 < s * W₁ x y + t * W₂ x y -/ positivity
  --> k₂ : ∑ x, ∑ y, p x * W₂ x y * Real.log (W x y / ∑ x', p x' * W x' y) ≤ mutInfo p W₂
  refine le_trans (le_of_eq ?_)
    (add_le_add (mul_le_mul_of_nonneg_left k₁ hs.le) (mul_le_mul_of_nonneg_left k₂ ht.le))
  --> ⊢ mutInfo p W = s * ∑ x, ∑ y, p x * W₁ x y * Real.log (W x y / ∑ x', p x' * W x' y) + t * ∑ x, ∑ y, p x * W₂ x y * Real.log (W x y / ∑ x', p x' * W x' y)
  simp only [mutInfo, mul_sum, ← sum_add_distrib]
  --> ⊢ ∑ x, ∑ y, p x * W x y * … = ∑ x, ∑ x_1, (s * (p x * W₁ x x_1 * Real.log (W x x_1 / ∑ x', p x' * W x' x_1)) + t * (p x * W₂ x x_1 * Real.log (W x x_1 / ∑ x', p x' * W x' x_1)))
  refine sum_congr rfl fun x _ => sum_congr rfl fun y _ => ?_
  --> x : X;  x✝¹ : x ∈ univ;  y : Y;  x✝ : y ∈ univ
  --> ⊢ … = s * (p x * W₁ x y * Real.log (W x y / ∑ x', p x' * W x' y)) + t * (p x * W₂ x y * Real.log (W x y / ∑ x', p x' * W x' y))
  generalize Real.log _ = L
  --> L : ℝ  ⊢ p x * W x y * L = s * (p x * W₁ x y * L) + t * (p x * W₂ x y * L)
  rw [h]; /-> ⊢ p x * (s * W₁ x y + t * W₂ x y) * L = s * (p x * W₁ x y * L) + t * (p x * W₂ x y * L) -/ ring

/-- The mean of `u x + c * d x y` under the joint law. -/
theorem joint_sum (hW1 : ∀ x, ∑ y, W x y = 1) (u : X → ℝ) (c : ℝ) (d : X → Y → ℝ) :
    ∑ x, ∑ y, p x * W x y * (u x + d x y * c) = ∑ x, p x * u x + (∑ x, ∑ y, p x * W x y * d x y) * c := by
  simp only [mul_add, sum_add_distrib, ← mul_assoc, ← sum_mul, ← mul_sum, hW1, mul_one]

end Finite

/-! ## From `Word n` to lists -/

theorem sum_ofFn_words (n : ℕ) (f : List Bool → ℝ) :
    ∑ x : Fin n → Bool, f (List.ofFn x) = ∑ w ∈ words n, f w := by
  refine sum_nbij List.ofFn (by simp) List.ofFn_injective.injOn ?_ (by simp)
  --> ⊢ Set.SurjOn List.ofFn ↑univ ↑(words n)
  intro w hw
  --> w : List Bool;  hw : w ∈ ↑(words n)  ⊢ w ∈ List.ofFn '' ↑univ
  obtain rfl := mem_words.1 hw
  --> hw : w ∈ ↑(words w.length)
  exact ⟨w.get, by simp, by simp⟩

theorem source_eq_P {n : ℕ} (x : Word n) : source x = P (List.ofFn x) := by
  rw [source, List.ofFn_succ, P_cons]
  --> ⊢ (1 / 2 * ∏ i, if x i.castSucc = x i.succ then 24 / 25 else 1 / 25) = 1 / 2 * Pc (x 0) (List.ofFn fun i => x i.succ)
  congr 1
  --> ⊢ (∏ i, if x i.castSucc = x i.succ then 24 / 25 else 1 / 25) = Pc (x 0) (List.ofFn fun i => x i.succ)
  induction n with
  --> x : Word 0
  | zero => simp
  | succ n ih =>
    --> ih : ∀ (x : Word n), (∏ i, if x i.castSucc = x i.succ then 24 / 25 else 1 / 25) = Pc (x 0) (List.ofFn fun i => x i.succ)
    --> x : Word (n + 1)
    rw [Fin.prod_univ_succ, List.ofFn_succ, Pc_cons, ← ih fun i => x i.succ]
    --> ⊢ ((if x (Fin.castSucc 0) = x (Fin.succ 0) then 24 / 25 else 1 / 25) * ∏ i, if x i.succ.castSucc = x i.succ.succ then 24 / 25 else 1 / 25) = pw (x 0 ^^ x (Fin.succ 0)) * ∏ i, if x i.castSucc.succ = x i.succ.succ then 24 / 25 else 1 / 25
    congr 1
    --> ⊢ (if x (Fin.castSucc 0) = x (Fin.succ 0) then 24 / 25 else 1 / 25) = pw (x 0 ^^ x (Fin.succ 0))
    rw [Fin.castSucc_zero]
    --> ⊢ (if x 0 = x (Fin.succ 0) then 24 / 25 else 1 / 25) = pw (x 0 ^^ x (Fin.succ 0))
    cases x 0 <;> cases x (Fin.succ 0) <;> simp

theorem hammingDist_eq_ham {n : ℕ} (x y : Fin n → Bool) :
    hammingDist x y = ham (List.ofFn x) (List.ofFn y) := by
  rw [hammingDist, card_filter]
  --> ⊢ (∑ i, if x i ≠ y i then 1 else 0) = ham (List.ofFn x) (List.ofFn y)
  induction n with
  --> x y : Fin 0 → Bool
  | zero => simp
  | succ n ih =>
    --> ih : ∀ (x y : Fin n → Bool), (∑ i, if x i ≠ y i then 1 else 0) = ham (List.ofFn x) (List.ofFn y)
    --> x y : Fin (n + 1) → Bool
    rw [Fin.sum_univ_succ, List.ofFn_succ, List.ofFn_succ, ham_cons, ← ih]
    --> ⊢ ((if x 0 ≠ y 0 then 1 else 0) + ∑ i, if x i.succ ≠ y i.succ then 1 else 0) = (x 0 ^^ y 0).toNat + ∑ i, if x i.succ ≠ y i.succ then 1 else 0
    cases x 0 <;> cases y 0 <;> rfl

theorem source_pos {n : ℕ} (x : Word n) : 0 < source x := source_eq_P x ▸ P_pos _

theorem sum_source_mul (n : ℕ) (f : List Bool → ℝ) :
    ∑ x : Word n, source x * f (List.ofFn x) = E P (n + 1) f := by
  simp only [source_eq_P]; /-> ⊢ ∑ x, P (List.ofFn x) * f (List.ofFn x) = E P (n + 1) f -/ exact sum_ofFn_words _ fun w => P w * f w

theorem sum_source (n : ℕ) : ∑ x : Word n, source x = 1 := by
  simpa using sum_source_mul n fun _ => 1

theorem K_ofFn {n : ℕ} (z : ℝ) (f : List Bool → ℝ) (x : Fin n → Bool) :
    K z f (List.ofFn x) = ∑ y : Fin n → Bool, z ^ hammingDist x y * f (List.ofFn y) := by
  simp only [K_eq_sum, List.length_ofFn, ← sum_ofFn_words, hammingDist_eq_ham]

/-! ## Attainable pairs for blocks of `n + 1` bits -/

/-- Some channel on `n + 1` bits has at most `I` nats of information and at most `D` errors on average. -/
def Attains (n : ℕ) (I D : ℝ) : Prop :=
  ∃ W : Word n → Word n → ℝ, (∀ x y, 0 ≤ W x y) ∧ (∀ x, ∑ y, W x y = 1) ∧ mutInfo source W ≤ I ∧
    ∑ x, ∑ y, source x * W x y * (hammingDist x y : ℝ) ≤ D

section Blocks
variable {n : ℕ} {I D I' D' z : ℝ}

theorem Attains.mono (h : Attains n I D) (hI : I ≤ I') (hD : D ≤ D') : Attains n I' D' :=
  let ⟨W, h0, h1, h2, h3⟩ := h
  ⟨W, h0, h1, h2.trans hI, h3.trans hD⟩

theorem Attains.nonneg (h : Attains n I D) : 0 ≤ I ∧ 0 ≤ D := by
  obtain ⟨W, h0, h1, h2, h3⟩ := h
  --> W : Word n → Word n → ℝ;  h0 : ∀ (x y : Word n), 0 ≤ W x y;  h1 : ∀ (x : Word n), ∑ y, W x y = 1
  --> h2 : mutInfo source W ≤ I;  h3 : ∑ x, ∑ y, source x * W x y * ↑(hammingDist x y) ≤ D
  refine ⟨(mutInfo_nonneg source_pos (sum_source n) h0).trans h2, le_trans ?_ h3⟩
  --> ⊢ 0 ≤ ∑ x, ∑ y, source x * W x y * ↑(hammingDist x y)
  exact sum_nonneg fun x _ => sum_nonneg fun y _ => by have := h0 x y; have := source_pos x; /-> x : Word n;  x✝¹ : x ∈ univ;  y : Word n;  x✝ : y ∈ univ;  this✝ : 0 ≤ W x y;  this : 0 < source x  ⊢ 0 ≤ source x * W x y * ↑(hammingDist x y) -/ positivity

theorem Attains.mix (h : Attains n I D) (h' : Attains n I' D') {s t : ℝ} (hs : 0 ≤ s) (ht : 0 ≤ t)
    (hst : s + t = 1) : Attains n (s * I + t * I') (s * D + t * D') := by
  rcases hs.eq_or_lt with rfl | hs
  --> hs : 0 ≤ 0;  hst : 0 + t = 1  ⊢ Attains n (0 * I + t * I') (0 * D + t * D')
  · simp_all
  --> hs : 0 < s
  rcases ht.eq_or_lt with rfl | ht
  --> ht : 0 ≤ 0;  hst : s + 0 = 1  ⊢ Attains n (s * I + 0 * I') (s * D + 0 * D')
  · simp_all
  --> ht : 0 < t
  obtain ⟨W, h0, h1, h2, h3⟩ := h
  --> W : Word n → Word n → ℝ;  h0 : ∀ (x y : Word n), 0 ≤ W x y;  h1 : ∀ (x : Word n), ∑ y, W x y = 1
  --> h2 : mutInfo source W ≤ I;  h3 : ∑ x, ∑ y, source x * W x y * ↑(hammingDist x y) ≤ D
  obtain ⟨W', h0', h1', h2', h3'⟩ := h'
  --> W' : Word n → Word n → ℝ;  h0' : ∀ (x y : Word n), 0 ≤ W' x y;  h1' : ∀ (x : Word n), ∑ y, W' x y = 1
  --> h2' : mutInfo source W' ≤ I';  h3' : ∑ x, ∑ y, source x * W' x y * ↑(hammingDist x y) ≤ D'
  refine ⟨fun x y => s * W x y + t * W' x y, fun x y => ?_, fun x => ?_, ?_, ?_⟩
  --> x y : Word n  ⊢ 0 ≤ (fun x y => s * W x y + t * W' x y) x y
  · have := h0 x y; have := h0' x y; /-> this✝ : 0 ≤ W x y;  this : 0 ≤ W' x y -/ positivity
  --> x : Word n  ⊢ ∑ y, (fun x y => s * W x y + t * W' x y) x y = 1
  · simp [sum_add_distrib, ← mul_sum, h1, h1', hst]
  --> ⊢ (mutInfo source fun x y => s * W x y + t * W' x y) ≤ s * I + t * I'
  · exact (mutInfo_convex source_pos h0 h0' hs ht fun _ _ => rfl).trans (by gcongr)
  --> ⊢ ∑ x, ∑ y, source x * (fun x y => s * W x y + t * W' x y) x y * ↑(hammingDist x y) ≤ s * D + t * D'
  · refine le_trans (le_of_eq ?_)
      (add_le_add (mul_le_mul_of_nonneg_left h3 hs.le) (mul_le_mul_of_nonneg_left h3' ht.le))
    --> ⊢ … = s * ∑ x, ∑ y, source x * W x y * ↑(hammingDist x y) + t * ∑ x, ∑ y, source x * W' x y * ↑(hammingDist x y)
    simp only [mul_sum, ← sum_add_distrib]
    --> ⊢ ∑ x, ∑ x_1, source x * (s * W x x_1 + t * W' x x_1) * ↑(hammingDist x x_1) = ∑ x, ∑ x_1, (s * (source x * W x x_1 * ↑(hammingDist x x_1)) + t * (source x * W' x x_1 * ↑(hammingDist x x_1)))
    exact sum_congr rfl fun x _ => sum_congr rfl fun y _ => by ring

/-- The Gibbs channel of `Q`. -/
theorem attains_gibbs {Q : List Bool → ℝ} (hQ : IsWeight Q) (hz : 0 < z) {M : ℝ}
    (hM : ∑ y ∈ words (n + 1), Q y ≤ M) : ∃ I D, Attains n I D ∧
      I - Real.log z * D = Real.log M - E P (n + 1) (fun x => Real.log (K z Q x)) := by
  have M0 : 0 < M := (hQ.sum_pos _).trans_le hM
  have Z0 := hQ.K_pos hz
  --> Z0 : ∀ (x : List Bool), 0 < K z Q x
  let W : Word n → Word n → ℝ := fun x y => z ^ hammingDist x y * Q (List.ofFn y) / K z Q (List.ofFn x)
  have h0 (x y) : 0 ≤ W x y := div_nonneg (mul_nonneg (by positivity) (hQ.nonneg _)) (Z0 _).le
  have h1 (x) : ∑ y, W x y = 1 := by simp only [W, ← sum_div, ← K_ofFn]; /-> ⊢ K z Q (List.ofFn x) / K z Q (List.ofFn x) = 1 -/ exact div_self (Z0 _).ne'
  have key := mutInfo_le source_pos (sum_source n) h1 (fun y => Q (List.ofFn y) / M)
    (fun y => div_nonneg (hQ.nonneg _) M0.le) (by rwa [← sum_div, sum_ofFn_words, div_le_one M0])
    (fun x y => M / K z Q (List.ofFn x) * z ^ hammingDist x y)
    (fun x y => mul_pos (div_pos M0 (Z0 _)) (by positivity)) (fun x y => by simp only [W]; /-> x y : Word n  ⊢ z ^ hammingDist x y * Q (List.ofFn y) / K z Q (List.ofFn x) = Q (List.ofFn y) / M * (M / K z Q (List.ofFn x) * z ^ hammingDist x y) -/ field_simp)
  --> key : mutInfo source W ≤ ∑ x, ∑ y, source x * W x y * Real.log (M / K z Q (List.ofFn x) * z ^ hammingDist x y)
  simp only [Real.log_mul (div_pos M0 (Z0 _)).ne' (pow_pos hz _).ne', Real.log_pow,
    Real.log_div M0.ne' (Z0 _).ne', joint_sum h1] at key
  --> key : mutInfo source W ≤ ∑ x, source x * (Real.log M - Real.log (K z Q (List.ofFn x))) + (∑ x, ∑ y, source x * W x y * ↑(hammingDist x y)) * Real.log z
  rw [sum_source_mul n fun x => Real.log M - Real.log (K z Q x), E_sub, E_const] at key
  --> key : mutInfo source W ≤ (Real.log M - E P (n + 1) fun x => Real.log (K z Q x)) + …
  exact ⟨_, _, ⟨W, h0, h1, key, le_rfl⟩, by ring⟩

theorem attains_entropy (n : ℕ) (β : ℝ) : ∃ I D, Attains n I D ∧ I + β * D ≤ Real.log 2 + n * entropy := by
  obtain ⟨I, D, h, e⟩ := attains_gibbs (n := n) (.of_pos P_pos) (Real.exp_pos (-β)) (IsLaw.sum_eq _).le
  --> I D : ℝ;  h : Attains n I D
  --> e : I - Real.log (Real.exp (-β)) * D = Real.log 1 - E P (n + 1) fun x => Real.log (K (Real.exp (-β)) P x)
  have : E P (n + 1) (fun x => Real.log (P x)) ≤ E P (n + 1) (fun x => Real.log (K (Real.exp (-β)) P x)) :=
    E_mono fun x _ => Real.log_le_log (P_pos x) (self_le_K (Real.exp_pos _).le fun y => (P_pos y).le)
  rw [E_log_P] at this
  --> this : -Real.log 2 - ↑n * entropy ≤ E P (n + 1) fun x => Real.log (K (Real.exp (-β)) P x)
  rw [Real.log_exp, Real.log_one] at e
  --> e : I - -β * D = 0 - E P (n + 1) fun x => Real.log (K (Real.exp (-β)) P x)
  exact ⟨I, D, h, by linarith⟩

/-- Weak duality. -/
theorem Attains.dual (h : Attains n I D) (hz : 0 < z) (hz1 : z ≤ 1) {μ : List Bool → ℝ} (hμ : ∀ x, 0 < μ x)
    {M : ℝ} (M0 : 0 < M) (hM : ∀ y, y.length = n + 1 → K z (fun x => P x * μ x) y ≤ M) :
    E P (n + 1) (fun x => Real.log (μ x)) - Real.log M + Real.log z * D ≤ I := by
  obtain ⟨W, h0, h1, h2, h3⟩ := h
  --> W : Word n → Word n → ℝ;  h0 : ∀ (x y : Word n), 0 ≤ W x y;  h1 : ∀ (x : Word n), ∑ y, W x y = 1
  --> h2 : mutInfo source W ≤ I;  h3 : ∑ x, ∑ y, source x * W x y * ↑(hammingDist x y) ≤ D
  have g0 (x y : Word n) : 0 < μ (List.ofFn x) / M * z ^ hammingDist x y := by
    have := hμ (List.ofFn x); /-> this : 0 < μ (List.ofFn x) -/ positivity
  have key := le_mutInfo source_pos h0 _ (fun x y => (g0 x y).le) (fun x y _ => g0 x y) fun y => by
    --> y : Word n  ⊢ ∑ x, source x * (μ (List.ofFn x) / M * z ^ hammingDist x y) ≤ 1
    refine le_trans (le_of_eq ?_) ((div_le_one M0).2 (hM (List.ofFn y) List.length_ofFn))
    --> ⊢ ∑ x, source x * (μ (List.ofFn x) / M * z ^ hammingDist x y) = K z (fun x => P x * μ x) (List.ofFn y) / M
    rw [K_ofFn, sum_div]
    --> ⊢ … = ∑ i, z ^ hammingDist y i * (P (List.ofFn i) * μ (List.ofFn i)) / M
    exact sum_congr rfl fun x _ => by rw [source_eq_P, hammingDist_comm]; /-> x : Word n;  x✝ : x ∈ univ  ⊢ P (List.ofFn x) * (μ (List.ofFn x) / M * z ^ hammingDist y x) = z ^ hammingDist y x * (P (List.ofFn x) * μ (List.ofFn x)) / M -/ ring
  --> key : ∑ x, ∑ y, source x * W x y * Real.log (μ (List.ofFn x) / M * z ^ hammingDist x y) ≤ mutInfo source W
  simp only [Real.log_mul (div_pos (hμ _) M0).ne' (pow_pos hz _).ne', Real.log_pow,
    Real.log_div (hμ _).ne' M0.ne', joint_sum h1] at key
  --> key : ∑ x, source x * (Real.log (μ (List.ofFn x)) - Real.log M) + (∑ x, ∑ y, source x * W x y * ↑(hammingDist x y)) * Real.log z ≤ mutInfo source W
  rw [sum_source_mul n fun x => Real.log (μ x) - Real.log M, E_sub, E_const] at key
  --> key : (E P (n + 1) fun x => Real.log (μ x)) - Real.log M + … ≤ mutInfo source W
  nlinarith [Real.log_nonpos hz.le hz1]

theorem information_eq (W : Word n → Word n → ℝ) : information n W = mutInfo source W / Real.log 2 := by
  simp only [information, mutInfo, Real.logb, sum_div, mul_div_assoc]

theorem log_two_pos : 0 < Real.log 2 := by positivity

theorem information_nonneg {r : ℝ} (h : r ∈ information n '' {W | Faithful n W}) : 0 ≤ r := by
  obtain ⟨W, hW, rfl⟩ := h
  --> W : Word n → Word n → ℝ;  hW : W ∈ {W | Faithful n W}  ⊢ 0 ≤ information n W
  rw [information_eq]
  --> ⊢ 0 ≤ mutInfo source W / Real.log 2
  exact div_nonneg (mutInfo_nonneg source_pos (sum_source n) fun x => (hW.1 x).1) log_two_pos.le

theorem blockRate_nonneg (n : ℕ) : 0 ≤ blockRate n := Real.sInf_nonneg fun _ => information_nonneg

theorem Attains.blockRate_le (h : Attains n I ((n + 1) / 16)) : Real.log 2 * blockRate n ≤ I := by
  obtain ⟨W, h0, h1, h2, h3⟩ := h
  --> W : Word n → Word n → ℝ;  h0 : ∀ (x y : Word n), 0 ≤ W x y;  h1 : ∀ (x : Word n), ∑ y, W x y = 1
  --> h2 : mutInfo source W ≤ I;  h3 : ∑ x, ∑ y, source x * W x y * ↑(hammingDist x y) ≤ (↑n + 1) / 16
  have : blockRate n ≤ information n W :=
    csInf_le ⟨0, fun _ => information_nonneg⟩ ⟨W, ⟨fun x => ⟨h0 x, h1 x⟩, h3⟩, rfl⟩
  rw [information_eq, le_div_iff₀' log_two_pos] at this
  --> this : Real.log 2 * blockRate n ≤ mutInfo source W
  linarith

theorem entropy_le : entropy ≤ 0.18 := by
  have h1 := Real.log_le_sub_one_of_pos (x := 25 / 24) (by norm_num)
  --> h1 : Real.log (25 / 24) ≤ 25 / 24 - 1
  have h2 : Real.log 25 ≤ Real.log (2 ^ 5) := Real.log_le_log (by norm_num) (by norm_num)
  rw [Real.log_div (by norm_num) (by norm_num)] at h1
  --> h1 : Real.log 25 - Real.log 24 ≤ 25 / 24 - 1
  rw [Real.log_pow] at h2
  --> h2 : Real.log 25 ≤ ↑5 * Real.log 2
  have := Real.log_two_lt_d9
  --> this : Real.log 2 < 0.6931471808
  push_cast at h2; rw [entropy]; /-> h2 : Real.log 25 ≤ 5 * Real.log 2  ⊢ Real.log 25 - 24 / 25 * Real.log 24 ≤ 0.18 -/ linarith

theorem attains_crude (n : ℕ) (β : ℝ) : ∃ I D, Attains n I D ∧ I + β * D ≤ n + 1 := by
  obtain ⟨I, D, h, e⟩ := attains_entropy n β
  --> I D : ℝ;  h : Attains n I D;  e : I + β * D ≤ Real.log 2 + ↑n * entropy
  exact ⟨I, D, h, by nlinarith [entropy_le, Real.log_two_lt_d9, n.cast_nonneg (α := ℝ)]⟩

theorem attains_trivial (n : ℕ) : Attains n (n + 1) ((n + 1) / 16) := by
  obtain ⟨I, D, h, e⟩ := attains_crude n 16
  --> I D : ℝ;  h : Attains n I D;  e : I + 16 * D ≤ ↑n + 1
  exact h.mono (by linarith [h.nonneg.2]) (by linarith [h.nonneg.1])

theorem le_blockRate {c : ℝ} (h : ∀ I, Attains n I ((n + 1) / 16) → c ≤ I) :
    c ≤ Real.log 2 * blockRate n := by
  rw [← div_le_iff₀' log_two_pos]
  --> ⊢ c / Real.log 2 ≤ blockRate n
  obtain ⟨W, h0, h1, -, h3⟩ := attains_trivial n
  --> W : Word n → Word n → ℝ;  h0 : ∀ (x y : Word n), 0 ≤ W x y;  h1 : ∀ (x : Word n), ∑ y, W x y = 1
  --> h3 : ∑ x, ∑ y, source x * W x y * ↑(hammingDist x y) ≤ (↑n + 1) / 16
  refine le_csInf ⟨_, W, ⟨fun x => ⟨h0 x, h1 x⟩, h3⟩, rfl⟩ ?_
  --> ⊢ ∀ b ∈ information n '' {W | Faithful n W}, c / Real.log 2 ≤ b
  rintro _ ⟨W, hW, rfl⟩
  --> h0 : ∀ (x y : Word n), 0 ≤ W✝ x y;  h1 : ∀ (x : Word n), ∑ y, W✝ x y = 1
  --> h3 : ∑ x, ∑ y, source x * W✝ x y * ↑(hammingDist x y) ≤ (↑n + 1) / 16;  hW : W ∈ {W | Faithful n W}
  --> ⊢ c / Real.log 2 ≤ information n W
  rw [information_eq]
  --> ⊢ c / Real.log 2 ≤ mutInfo source W / Real.log 2
  gcongr
  --> ⊢ c ≤ mutInfo source W
  exact h _ ⟨W, fun x => (hW.1 x).1, fun x => (hW.1 x).2, le_rfl, hW.2⟩

end Blocks

/-! ## The limit -/

theorem blockRate_div_le (n : ℕ) : blockRate n / (n + 1) ≤ 2 := by
  rw [div_le_iff₀ (by positivity)]
  --> ⊢ blockRate n ≤ 2 * (↑n + 1)
  nlinarith [(attains_trivial n).blockRate_le, Real.log_two_gt_d9, blockRate_nonneg n]

theorem blockRate_div_nonneg (n : ℕ) : 0 ≤ blockRate n / (n + 1) := by
  have := blockRate_nonneg n; /-> this : 0 ≤ blockRate n -/ positivity

theorem le_value_of_rateGe {a : ℝ} (h : RateGe (fun n => Real.log 2 * blockRate n) a) :
    a ≤ value * Real.log 2 := by
  rw [← div_le_iff₀ log_two_pos]
  --> ⊢ a / Real.log 2 ≤ value
  refine le_of_forall_lt_imp_le_of_dense fun b hb => ?_
  --> b : ℝ;  hb : b < a / Real.log 2  ⊢ b ≤ value
  refine le_limsup_of_frequently_le (Eventually.frequently ?_) (isBoundedUnder_of ⟨2, blockRate_div_le⟩)
  --> ⊢ ∀ᶠ (x : ℕ) in atTop, b ≤ blockRate x / (↑x + 1)
  filter_upwards [h.of_le (b * Real.log 2) (fun _ => le_rfl) _ ((lt_div_iff₀ log_two_pos).1 hb)] with n hn
  --> n : ℕ;  hn : ↑n * (b * Real.log 2) ≤ Real.log 2 * blockRate n - b * Real.log 2
  --> ⊢ b ≤ blockRate n / (↑n + 1)
  rw [le_div_iff₀ (by positivity)]
  --> ⊢ b * (↑n + 1) ≤ blockRate n
  nlinarith [log_two_pos]

theorem value_le_of_rateLe {a : ℝ} (h : RateLe (fun n => Real.log 2 * blockRate n) a) :
    value * Real.log 2 ≤ a := by
  rw [← le_div_iff₀ log_two_pos]
  --> ⊢ value ≤ a / Real.log 2
  refine le_of_forall_gt_imp_ge_of_dense fun b hb => ?_
  --> b : ℝ;  hb : a / Real.log 2 < b  ⊢ value ≤ b
  refine limsup_le_of_le (isCoboundedUnder_le_of_le _ blockRate_div_nonneg) ?_
  --> ⊢ ∀ᶠ (n : ℕ) in atTop, blockRate n / (↑n + 1) ≤ b
  filter_upwards [h.of_le (-(b * Real.log 2)) (fun _ => le_rfl) _ ((div_lt_iff₀ log_two_pos).1 hb)] with n hn
  --> n : ℕ;  hn : Real.log 2 * blockRate n + -(b * Real.log 2) ≤ ↑n * (b * Real.log 2)
  rw [div_le_iff₀ (by positivity)]
  --> ⊢ blockRate n ≤ b * (↑n + 1)
  nlinarith [log_two_pos]

theorem lower_of_nats {b : ℝ} (h : b * Real.log 2 ≤ value * Real.log 2) : Lower b :=
  le_of_mul_le_mul_right h log_two_pos

theorem upper_of_nats {b : ℝ} (h : value * Real.log 2 ≤ b * Real.log 2) : Upper b :=
  le_of_mul_le_mul_right h log_two_pos

end
end RD

end

section -- Core.Lower


/-! The reductions for the lower bound. -/

namespace RD
noncomputable section

variable {z a ρ b : ℝ} {μ lam : List Bool → ℝ}

/-- Bits, with `μ = lam / P`, in nats. -/
theorem le_value_of_ratio (hz : 0 < z) (hz1 : z ≤ 1) (hμ : ∀ x, 0 < μ x) (hL : LyapGe P μ a)
    (hM : MaxLe (K z fun x => P x * μ x) ρ) :
    a + Real.log z / 16 - Real.log ρ ≤ value * Real.log 2 := by
  obtain ⟨hρ, C, C0, hC⟩ := hM.pos ((IsWeight.of_pos fun x => mul_pos (P_pos x) (hμ x)).K_pos hz)
  --> hρ : 0 < ρ;  C : ℝ;  C0 : 0 < C
  --> hC : ∀ (y : List Bool), K z (fun x => P x * μ x) y ≤ C * ρ ^ y.length
  apply le_value_of_rateGe
  --> ⊢ RateGe (fun n => Real.log 2 * Problem.blockRate n) (a + Real.log z / 16 - Real.log ρ)
  refine (((RateGe.shift hL 1).add (rateGe_linear _)).sub (rateLe_linear _)).of_le
    (Real.log C + Real.log ρ - Real.log z / 16) fun n => le_blockRate fun I hI => ?_
  --> n : ℕ;  I : ℝ;  hI : Attains n I ((↑n + 1) / 16)
  --> ⊢ (E P (n + 1) fun x => Real.log (μ x)) + ↑n * (Real.log z / 16) - ↑n * Real.log ρ - (Real.log C + Real.log ρ - Real.log z / 16) ≤ I
  have := hI.dual hz hz1 hμ (M := C * ρ ^ (n + 1)) (by positivity) fun y hy => hy ▸ hC y
  --> this : (E P (n + 1) fun x => Real.log (μ x)) - Real.log (C * ρ ^ (n + 1)) + Real.log z * ((↑n + 1) / 16) ≤ I
  rw [Real.log_mul C0.ne' (by positivity), Real.log_pow] at this
  --> this : … - (Real.log C + ↑(n + 1) * Real.log ρ) + Real.log z * ((↑n + 1) / 16) ≤ I
  push_cast at this
  --> this : … - (Real.log C + (↑n + 1) * Real.log ρ) + Real.log z * ((↑n + 1) / 16) ≤ I
  linarith

/-- Bits, with `μ = lam / P`. -/
theorem lower_of_ratio (hz : 0 < z) (hz1 : z ≤ 1) (hμ : ∀ x, 0 < μ x) (hL : LyapGe P μ a)
    (hM : MaxLe (K z fun x => P x * μ x) ρ)
    (hb : b * Real.log 2 ≤ a + Real.log z / 16 - Real.log ρ) : Lower b :=
  lower_of_nats (hb.trans (le_value_of_ratio hz hz1 hμ hL hM))

/-- Bits. -/
theorem lower_of_lam (hz : 0 < z) (hz1 : z ≤ 1) (hlam : ∀ x, 0 < lam x) (hL : LyapGe P lam a)
    (hM : MaxLe (K z lam) ρ)
    (hb : b * Real.log 2 ≤ a + entropy + Real.log z / 16 - Real.log ρ) : Lower b := by
  refine lower_of_ratio (μ := fun x => lam x / P x) hz hz1 (fun x => div_pos (hlam x) (P_pos x)) ?_ ?_ hb
  --> ⊢ LyapGe P (fun x => lam x / P x) (a + entropy)
  · simpa [LyapGe, Real.log_div (hlam _).ne' (P_pos _).ne'] using MeanGe.sub hL lyapLe_P
  --> ⊢ MaxLe (K z fun x => P x * (lam x / P x)) ρ
  · simpa only [mul_div_cancel₀ _ (P_pos _).ne'] using hM

/-- Walls. -/
theorem lower_of_lam_walls (hz : 0 < z) (hz1 : z ≤ 1) (hlam : ∀ w, 0 < lam w) (hL : LyapGe Pw lam a)
    (hM : MaxLe (Kw z false lam) ρ)
    (hb : b * Real.log 2 ≤ a + entropy + Real.log z / 16 - Real.log ρ) : Lower b :=
  lower_of_lam hz hz1 (fun x => by cases x <;> simp [hlam]) hL.ofWalls
    (hM.K_ofWalls hz.le (hM.pos ((IsWeight.of_pos hlam).Kw_pos hz _)).1) hb

/-- Walls, with `μ = lam / Pw`. -/
theorem lower_of_ratio_walls (hz : 0 < z) (hz1 : z ≤ 1) (hμ : ∀ w, 0 < μ w) (hL : LyapGe Pw μ a)
    (hM : MaxLe (Kw z false fun w => Pw w * μ w) ρ)
    (hb : b * Real.log 2 ≤ a + Real.log z / 16 - Real.log ρ) : Lower b := by
  refine lower_of_lam_walls (a := -entropy + a) hz hz1 (fun w => mul_pos (Pw_pos w) (hμ w)) ?_ hM (by linarith)
  --> ⊢ LyapGe Pw (fun w => Pw w * μ w) (-entropy + a)
  simpa [LyapGe, Real.log_mul (Pw_pos _).ne' (hμ _).ne'] using MeanGe.add lyapGe_Pw hL

end
end RD

end

section -- Core.Reverse


/-! The geometric mean of `lam` and its reversal is feasible as soon as `K lam ≤ W` with `W y * W y.reverse ≤ 1`. -/

namespace RD
open List
noncomputable section

variable {z a ρ b : ℝ} {μ lam W : List Bool → ℝ}

structure IsTilt {α : Type} (W : List α → ℝ) : Prop where
  pos : ∀ y, 0 < W y
  le : ∀ y, W y * W y.reverse ≤ 1

theorem lower_of_tilt (hz : 0 < z) (hz1 : z ≤ 1) (hlam : ∀ x, 0 < lam x) (hL : LyapGe P lam a) (hW : IsTilt W)
    (hM : MaxLe (fun y => K z lam y / W y) ρ)
    (hb : b * Real.log 2 ≤ a + entropy + Real.log z / 16 - Real.log ρ) : Lower b := by
  obtain ⟨C, hC⟩ := hM
  --> C : ℝ;  hC : ∀ (y : List Bool), (fun y => K z lam y / W y) y ≤ C * ρ ^ y.length
  have pos (x) := mul_pos (hlam x) (hlam x.reverse)
  --> pos : ∀ (x : List Bool), 0 < lam x * lam x.reverse
  refine lower_of_lam hz hz1 (fun x => Real.sqrt_pos.2 (pos x)) ?_ ⟨C, fun y => ?_⟩ hb
  --> ⊢ LyapGe P (fun x => √(lam x * lam x.reverse)) a
  · have : MeanGe P (fun x => Real.log (lam x.reverse)) a := by
      simpa only [LyapGe, MeanGe, E_reverse _ fun x => Real.log (lam x)] using hL
    simpa [LyapGe, Real.log_sqrt (pos _).le, Real.log_mul (hlam _).ne' (hlam _).ne', inv_mul_eq_div] using
      (MeanGe.add hL this).const_mul (inv_nonneg.2 zero_le_two)
  --> y : List Bool  ⊢ K z (fun x => √(lam x * lam x.reverse)) y ≤ C * ρ ^ y.length
  have p := hW.pos y
  --> p : 0 < W y
  have q := hW.pos y.reverse
  --> q : 0 < W y.reverse
  have k : 0 ≤ K z lam y.reverse := K_nonneg hz.le fun x => (hlam x).le
  grw [K_mono hz.le (g := fun x => (2 * W y)⁻¹ * lam x + W y / 2 * lam x.reverse) fun x _ => ?_, K_add, K_const_mul,
    K_const_mul, ← K_reverse]
  --> ⊢ (2 * W y)⁻¹ * K z lam y + W y / 2 * K z lam y.reverse ≤ C * ρ ^ y.length
  · have := mul_le_mul_of_nonneg_right ((le_div_iff₀ q).2 (hW.le y)) k
    --> this : W y * K z lam y.reverse ≤ 1 / W y.reverse * K z lam y.reverse
    have h := hC y.reverse
    --> h : (fun y => K z lam y / W y) y.reverse ≤ C * ρ ^ y.reverse.length
    rw [length_reverse] at h
    --> h : (fun y => K z lam y / W y) y.reverse ≤ C * ρ ^ y.length
    linear_combination (this + h + hC y) / 2
  --> x : List Bool;  x✝ : x.length = y.length
  --> ⊢ √(lam x * lam x.reverse) ≤ (2 * W y)⁻¹ * lam x + W y / 2 * lam x.reverse
  have := hlam x
  --> this : 0 < lam x
  have := hlam x.reverse
  --> this : 0 < lam x.reverse
  grw [Real.sqrt_le_left (by positivity), ← four_mul_le_sq_add]
  --> ⊢ lam x * lam x.reverse ≤ 4 * ((2 * W y)⁻¹ * lam x) * (W y / 2 * lam x.reverse)
  field_simp; /-> ⊢ 2 ^ 2 ≤ 4 -/ norm_num

theorem ofWalls_reverse (x : List Bool) : ofWalls W x.reverse = ofWalls (W ·.reverse) x := by
  have (x : List Bool) (a b) : walls b (x.reverse ++ [a]) = (walls a (x ++ [b])).reverse := by
    induction x generalizing a with
    --> ⊢ walls b ([].reverse ++ [a]) = (walls a ([] ++ [b])).reverse
    | nil => simp [Bool.xor_comm]
    --> c : Bool;  ih : ∀ (a : Bool), walls b (x.reverse ++ [a]) = (walls a (x ++ [b])).reverse
    --> ⊢ walls b ((c :: x).reverse ++ [a]) = (walls a (c :: x ++ [b])).reverse
    | cons c x ih => rw [walls_append]; /-> ⊢ walls b (c :: x).reverse ++ walls ((c :: x).reverse.getLastD b) [a] = (walls a (c :: x ++ [b])).reverse -/ simp [ih, Bool.xor_comm]
  induction x using bidirectionalRec <;> simp [this]

theorem IsTilt.ofWalls (h : IsTilt W) : IsTilt (ofWalls fun w => W w.tail.dropLast) :=
  ⟨fun y => by cases y <;> simp [h.pos], fun y => by rw [ofWalls_reverse]; /-> ⊢ RD.ofWalls (fun w => W w.tail.dropLast) y * RD.ofWalls (fun x => W x.reverse.tail.dropLast) y ≤ 1 -/ cases y <;> simp [tail_dropLast, h.le]⟩

theorem lower_of_tilt_walls (hz : 0 < z) (hz1 : z ≤ 1) (hμ : ∀ w, 0 < μ w) (hL : LyapGe Pw μ a) (hW : IsTilt W)
    (hM : MaxLe (fun w => Kw z false (fun w => Pw w * μ w) w / W w.tail.dropLast) ρ)
    (hb : b * Real.log 2 ≤ a + Real.log z / 16 - Real.log ρ) : Lower b := by
  have pos (w) := mul_pos (Pw_pos w) (hμ w)
  --> pos : ∀ (w : List Bool), 0 < Pw w * μ w
  obtain ⟨hρ, C, -, hC⟩ := hM.pos fun w => div_pos ((IsWeight.of_pos pos).Kw_pos hz _ _) (hW.pos _)
  --> hρ : 0 < ρ;  C : ℝ
  --> hC : ∀ (y : List Bool), Kw z false (fun w => Pw w * μ w) y / W y.tail.dropLast ≤ C * ρ ^ y.length
  refine lower_of_tilt (a := -entropy + a) (ρ := ρ) (lam := ofWalls fun w => Pw w * μ w) hz hz1
    (fun x => by cases x <;> simp [pos]) (.ofWalls ?_) hW.ofWalls ?_ (by linarith)
  --> ⊢ LyapGe Pw (fun w => Pw w * μ w) (-entropy + a)
  · simpa [LyapGe, Real.log_mul (Pw_pos _).ne' (hμ _).ne'] using MeanGe.add lyapGe_Pw hL
  --> ⊢ MaxLe (fun y => K z (ofWalls fun w => Pw w * μ w) y / ofWalls (fun w => W w.tail.dropLast) y) ρ
  have e (f g y) : ofWalls f y / ofWalls g y = ofWalls (fun w => f w / g w) y := by cases y <;> simp
  simp only [K_ofWalls, e]
  --> ⊢ MaxLe (fun y => ofWalls (fun w => (Kw z false (fun w => Pw w * μ w) w + z * Kw z true (fun w => Pw w * μ w) w) / W w.tail.dropLast) y) ρ
  refine .ofWalls ⟨C + z * C, fun w => ?_⟩ hρ
  --> w : List Bool  ⊢ … w ≤ (C + z * C) * ρ ^ w.length
  dsimp only
  --> ⊢ … ≤ (C + z * C) * ρ ^ w.length
  grw [add_div, mul_div_assoc, hC, add_mul, mul_assoc]
  --> ⊢ C * ρ ^ w.length + z * (Kw z true (fun w => Pw w * μ w) w / W w.tail.dropLast) ≤ C * ρ ^ w.length + z * (C * ρ ^ w.length)
  gcongr
  --> ⊢ Kw z true (fun w => Pw w * μ w) w / W w.tail.dropLast ≤ C * ρ ^ w.length
  cases w with
  --> ⊢ Kw z true (fun w => Pw w * μ w) [] / W [].tail.dropLast ≤ C * ρ ^ [].length
  | nil => exact hC []
  --> u : Bool
  --> ⊢ Kw z true (fun w => Pw w * μ w) (u :: w) / W (u :: w).tail.dropLast ≤ C * ρ ^ (u :: w).length
  | cons u w => rw [Kw_true_cons]; /-> ⊢ Kw z false (fun w => Pw w * μ w) ((!u) :: w) / W (u :: w).tail.dropLast ≤ C * ρ ^ (u :: w).length -/ exact hC _

/-- A word of walls is encoded by the numbers of zeros between its walls, latest first. This appends `i` zeros. -/
def wait (i : ℕ) (l : List ℕ) : List ℕ := l.modifyHead (· + i)

def gaps (w : List Bool) : List ℕ := w.foldl (fun l b => if b then 0 :: l else wait 1 l) [0]

theorem gaps_snoc (w b) : gaps (w ++ [b]) = if b then 0 :: gaps w else wait 1 (gaps w) := foldl_concat ..

theorem gaps_cons (w) : ∃ z l, gaps w = z :: l := by
  induction w using reverseRecOn with
  --> ⊢ ∃ z l, gaps [] = z :: l
  | nil => exact ⟨_, _, rfl⟩
  --> b : Bool;  ih : ∃ z l, gaps w = z :: l  ⊢ ∃ z l, gaps (w ++ [b]) = z :: l
  | append_singleton w b ih => obtain ⟨z, l, e⟩ := ih; rw [gaps_snoc, e]; /-> z : ℕ;  l : List ℕ;  e : gaps w = z :: l  ⊢ ∃ z_1 l_1, (if b = true then 0 :: z :: l else wait 1 (z :: l)) = z_1 :: l_1 -/ cases b <;> exact ⟨_, _, rfl⟩

theorem gaps_append (u v) : gaps (u ++ true :: v) = gaps v ++ gaps u := by
  induction v using reverseRecOn with
  --> ⊢ gaps (u ++ [true]) = gaps [] ++ gaps u
  | nil => exact gaps_snoc ..
  | append_singleton v b ih =>
    --> b : Bool;  ih : gaps (u ++ true :: v) = gaps v ++ gaps u
    --> ⊢ gaps (u ++ true :: (v ++ [b])) = gaps (v ++ [b]) ++ gaps u
    obtain ⟨z, l, e⟩ := gaps_cons v
    --> z : ℕ;  l : List ℕ;  e : gaps v = z :: l
    rw [← cons_append, ← append_assoc, gaps_snoc, gaps_snoc, ih, e]; /-> ⊢ (if b = true then 0 :: (z :: l ++ gaps u) else wait 1 (z :: l ++ gaps u)) = (if b = true then 0 :: z :: l else wait 1 (z :: l)) ++ gaps u -/ cases b <;> rfl

theorem gaps_reverse (w : List Bool) : gaps w.reverse = (gaps w).reverse := by
  have e (k) : gaps (replicate k false) = [k] := by
    induction k with
    --> ⊢ gaps (replicate 0 false) = [0]
    | zero => rfl
    --> ih : gaps (replicate k false) = [k]  ⊢ gaps (replicate (k + 1) false) = [k + 1]
    | succ k ih => rw [replicate_succ', gaps_snoc, ih]; /-> ⊢ (if false = true then [0, k] else wait 1 [k]) = [k + 1] -/ rfl
  suffices ∀ k, gaps (replicate k false ++ w).reverse = (gaps (replicate k false ++ w)).reverse from this 0
  induction w with intro k
  --> k : ℕ  ⊢ gaps (replicate k false ++ []).reverse = (gaps (replicate k false ++ [])).reverse
  | nil => simp [e]
  | cons b w ih =>
    --> b : Bool
    --> ih : ∀ (k : ℕ), gaps (replicate k false ++ w).reverse = (gaps (replicate k false ++ w)).reverse
    --> k : ℕ  ⊢ gaps (replicate k false ++ b :: w).reverse = (gaps (replicate k false ++ b :: w)).reverse
    cases b
    --> ⊢ gaps (replicate k false ++ false :: w).reverse = (gaps (replicate k false ++ false :: w)).reverse
    · simpa [replicate_succ'] using ih (k + 1)
    --> ⊢ gaps (replicate k false ++ true :: w).reverse = (gaps (replicate k false ++ true :: w)).reverse
    · simpa [gaps_append, e] using ih 0

theorem IsTilt.gaps {W : List ℕ → ℝ} (h : IsTilt W) : IsTilt fun w => W (gaps w) :=
  ⟨fun _ => h.pos _, fun w => gaps_reverse w ▸ h.le _⟩

def overTails (f : List ℕ → ℝ) (l : List ℕ) : ℝ := (l.tails.map f).prod

def overInits (f : List ℕ → ℝ) (l : List ℕ) : ℝ := (l.inits.map f).prod

theorem overTails_cons (f z l) : overTails f (z :: l) = f (z :: l) * overTails f l := rfl

theorem overInits_cons (f z l) : overInits f (z :: l) = f [] * overInits (fun l => f (z :: l)) l := by
  simp [overInits, Function.comp_def]

theorem overInits_mul (f g : List ℕ → ℝ) (l) : overInits (fun l => f l * g l) l = overInits f l * overInits g l := prod_map_mul

theorem over_comm (f l) : overInits (overTails f) l = overTails (overInits f) l := by
  induction l with
  --> ⊢ overInits (overTails f) [] = overTails (overInits f) []
  | nil => rfl
  --> z : ℕ;  ih : overInits (overTails f) l = overTails (overInits f) l
  --> ⊢ overInits (overTails f) (z :: l) = overTails (overInits f) (z :: l)
  | cons z l ih => simp only [overInits_cons, overTails_cons, overInits_mul, ih]; /-> ⊢ overTails f [] * (overInits (fun l => f (z :: l)) l * overTails (overInits f) l) = f [] * overInits (fun l => f (z :: l)) l * overTails (overInits f) l -/ simp [overTails, mul_assoc]

theorem IsTilt.infixes {f : List ℕ → ℝ} (h : IsTilt f) : IsTilt (overTails (overInits f)) := by
  have ind (p : ℝ → Prop) (h1 : p 1) (hm : ∀ a b, p a → p b → p (a * b)) (f) (h : ∀ l, p (f l)) (l) : p (overTails (overInits f) l) :=
    prod_induction p hm h1 (forall_mem_map.2 fun _ _ => prod_induction p hm h1 (forall_mem_map.2 fun _ _ => h _))
  refine ⟨ind (0 < ·) one_pos (fun _ _ => mul_pos) f h.pos, fun l => ?_⟩
  --> l : List ℕ  ⊢ overTails (overInits f) l * overTails (overInits f) l.reverse ≤ 1
  have : overTails (overInits f) l.reverse = overInits (overTails (f ·.reverse)) l := by
    unfold overTails overInits; /-> ⊢ (map (fun l => (map f l.inits).prod) l.reverse.tails).prod = (map (fun l => (map (fun x => f x.reverse) l.tails).prod) l.inits).prod -/ simp [tails_reverse, inits_reverse, Function.comp_def, prod_reverse]
  rw [this, over_comm]
  --> ⊢ overTails (overInits f) l * overTails (overInits fun x => f x.reverse) l ≤ 1
  simp only [overTails, ← prod_map_mul, ← overInits_mul]
  --> ⊢ (map (fun i => overInits (fun l => f l * f l.reverse) i) l.tails).prod ≤ 1
  exact (ind (· ∈ unitInterval) (by simp) (fun _ _ => unitInterval.mul_mem) _ (fun l => ⟨(mul_pos (h.pos _) (h.pos _)).le, h.le l⟩) l).2

end
end RD

end

section -- Pattern.Iface


/-! What the pattern tree (V2) needs from the reduction (V1). See docs/v2.md. -/

namespace Pattern
open Finset

/-- Node 0 is the vacuum, nodes `< k` are the basis, and node `k + c` is the profile of the cut `c`.
The letter `a < 16` is `W 0^a`, 16 is `0^16`, and 17 is empty. `child n a = 0` means "not stored", except that the child 16 of the root is the root.
`row n a` is 0 if nothing is known about the image of `n`, 1 if only its norm is, and otherwise the row of its coordinates. -/
structure Tables where
  (k nodes cuts rows slip wall : ℕ)
  (blocks shift slack : ℕ → ℕ)
  (child cum row nrm probe coord err : ℕ → ℕ → ℕ)

/-- `x n` and `x' n` are the left vectors before and after the letter `a`, applied to the vector of node `n`. -/
def Tables.Proj (T : Tables) (a : ℕ) (x x' : ℕ → ℝ) : Prop :=
  ∀ c < T.cuts, 0 ≤ x (T.k + c) ∧ ∀ n < T.nodes, 1 < T.row n a →
    |x' n - ∑ i ∈ range (32 * T.blocks c), (T.coord (T.row n a) i - 2 ^ 26) / 2 ^ T.shift (T.row n a) * x i| ≤
      T.err (T.row n a) c / 2 ^ 60 * x (T.k + c)

def Tables.Norm (T : Tables) (a : ℕ) (H : ℝ) (x' : ℕ → ℝ) : Prop :=
  0 ≤ H ∧ ∀ n < T.nodes, T.row n a ≠ 0 → |x' n| ≤ T.nrm n a / 2 ^ 60 * H

structure Tables.Step (T : Tables) (a : ℕ) (H : ℝ) (x x' : ℕ → ℝ) : Prop where
  letter : a < 17
  unit : |x 0| ≤ H
  edge : ∀ n < T.nodes, n = 0 ∨ T.child n a ≠ 0 →
    x' n - (T.cum n a / 2 ^ 60 - 4) * x 0 - x (T.child n a) ≤ T.slip / 2 ^ 60 * H
  before : T.Norm 17 H x
  nrm : T.Norm a H x'
  proj : T.Proj a x x'
  after : T.Proj 17 x' x'

/-- How a letter changes the gaps of the past, counting eight zeros in advance. -/
def push (a : ℕ) (l : List ℕ) : List ℕ := if a < 16 then (a + 8) :: l else RD.wait 16 l

/-- The matrices are divided by the vacuum eigenvalue. `H t` is `(ρ / eigenvalue) ^ sites`, times a factor `f` of the past for each wall. -/
structure Tables.Run (T : Tables) (f : List ℕ → ℝ) (len : ℕ) (a : ℕ → ℕ) (l : ℕ → List ℕ) (H : ℕ → ℝ) (x : ℕ → ℕ → ℝ) : Prop where
  step : ∀ t < len, T.Step (a t) (H t) (x t) (x (t + 1))
  grow : ∀ t < len, (1 + T.slack (a t) / 2 ^ 60) * ((if a t < 16 then f (l t) else 1) * H t) ≤ H (t + 1)
  past : ∀ t < len, l (t + 1) = push (a t) (l t)
  short : ∃ i < 16, ∃ s : List ℕ, s.headD 0 < 8 ∧ l 0 = push i s
  nrm : T.Norm 17 (H 0) (x 0)
  proj : T.Proj 17 (x 0) (x 0)
  start : ∃ π : ℕ → ℝ, (∀ r < T.rows, 0 ≤ π r) ∧ ∑ r ∈ range T.rows, π r ≤ (1 - T.wall / 2 ^ 60) * H 0 ∧
    ∀ n < T.nodes, T.row n 18 ≠ 0 → x 0 n ≤ ∑ r ∈ range T.rows, π r * (T.probe n r / 2 ^ 26 - 4)

/-- What V2 proves. -/
def Tables.Tame (T : Tables) (f : List ℕ → ℝ) : Prop := ∀ len a l H x, T.Run f len a l H x → x len 0 ≤ H len

end Pattern

end

section -- Reduce.Main




/-! If the tables are tame, `K lam` grows at most at the rate `v1rho * (1 + ε)`, times a factor `f` at each wall. -/

namespace Reduce
open Finset Numerics RD
noncomputable section

attribute [local irreducible] v1V v1mul C L

theorem tol_eq (e s : ℕ) : v1tol e s = v1mul e (v1gauge s (e % 64)) := by
  obtain ⟨g, h⟩ : ∃ g, v1gauge = g := ⟨_, rfl⟩
  delta v1tol v1mul
  rewrite [h]; rfl

@[simps] def tables (slack : ℕ → ℕ) : Pattern.Tables :=
  { k := 2 * v1h, nodes := v1nodes, cuts := v1cuts, rows := v1rows, slip := v1slip, wall := v1wall, blocks := v1blocks,
    shift := v1shift, nrm := v1nrm, slack, child := v1child, cum := v1cum, row := v1at, probe := v1probe,
    coord := v1coord, err := v1err }

def sites (a : ℕ) : ℕ := if a < 16 then a + 9 else a

/-- The left vector of a word, the bound that it is allowed, and its gaps. -/
structure State where
  φ : (ℕ → ℝ) →ₗ[ℝ] ℝ
  H : ℝ
  past : List ℕ

def next (r : ℝ) (f : List ℕ → ℝ) (b : ℕ) (ψ : State) : State :=
  ⟨ψ.φ ∘ₗ C b, r * (f ψ.past ^ b * ψ.H), if b = 0 then wait 1 ψ.past else 0 :: ψ.past⟩

def State.Fits (ψ : State) (c : ℕ) : Prop := ψ.φ (G c) ≤ v1lim c * ψ.H

def Mono (φ : (ℕ → ℝ) →ₗ[ℝ] ℝ) : Prop := ∀ x y : ℕ → ℝ, (∀ s < v1n, x s ≤ y s) → φ x ≤ φ y

def Prof (ψ : State) : Prop := Mono ψ.φ ∧ ∀ c < v1P, ψ.Fits c

variable {r : ℝ} {f : List ℕ → ℝ} {ψ : State} {a b c i e : ℕ} {x : ℕ → ℝ} {φ : (ℕ → ℝ) →ₗ[ℝ] ℝ} {slack : ℕ → ℕ}

theorem zeros_eq : (next r f 0)^[i] ψ = ⟨ψ.φ ∘ₗ (C 0 ^ i), r ^ i * ψ.H, wait i ψ.past⟩ := by
  induction i with
  --> ⊢ (next r f 0)^[0] ψ = { φ := ψ.φ ∘ₗ C 0 ^ 0, H := r ^ 0 * ψ.H, past := wait 0 ψ.past }
  | zero => obtain ⟨_, _, _ | _⟩ := ψ <;> simp [Module.End.one_eq_id, wait]
  | succ i ih =>
    --> ih : (next r f 0)^[i] ψ = { φ := ψ.φ ∘ₗ C 0 ^ i, H := r ^ i * ψ.H, past := wait i ψ.past }
    --> ⊢ (next r f 0)^[i + 1] ψ = { φ := ψ.φ ∘ₗ C 0 ^ (i + 1), H := r ^ (i + 1) * ψ.H, past := wait (i + 1) ψ.past }
    rw [Function.iterate_succ_apply', ih, pow_succ, pow_succ', mul_assoc, next, pow_zero, one_mul, wait, wait, List.modifyHead_modifyHead]; rfl

theorem letter_eq (ha : a ≤ 16) : letter (next r f) a ψ = ⟨ψ.φ ∘ₗ op a, r ^ sites a * ((if a < 16 then f (wait 8 ψ.past) else 1) * ψ.H),
    wait a (if a < 16 then 0 :: wait 8 ψ.past else ψ.past)⟩ := by
  obtain ⟨D, e⟩ : ∃ D, C = D := ⟨_, rfl⟩
  rewrite [letter, zeros_eq, zeros_eq, op, sites, next, e]
  generalize D 0 ^ 8 = M
  --> M : Module.End ℝ (ℕ → ℝ)  ⊢ (long)
  obtain h | h := ha.lt_or_eq
  --> h : a < 16  ⊢ (long)
  · simp [h, Module.End.mul_eq_comp, LinearMap.comp_assoc]; /-> ⊢ r ^ a * (r * (f (wait 8 ψ.past) * (r ^ 8 * ψ.H))) = r ^ (a + 9) * (f (wait 8 ψ.past) * ψ.H) -/ ring
  --> h : a = 16  ⊢ (long)
  · rw [if_neg h.not_lt, if_neg h.not_lt, if_neg h.not_lt, if_neg h.not_lt, if_neg h.not_lt, if_pos (by omega), Nat.mod_eq_of_lt (by omega), one_mul]

theorem Mono.nonneg (h : Mono φ) (hx : ∀ s, 0 ≤ x s) : 0 ≤ φ x := by simpa using h 0 x fun s _ => hx s

theorem Mono.abs (h : Mono φ) (x y : ℕ → ℝ) (hx : ∀ s < v1n, |x s| ≤ y s) : |φ x| ≤ φ y :=
  abs_le'.2 ⟨h _ _ fun s hs => (abs_le'.1 (hx s hs)).1, map_neg φ x ▸ h _ _ fun s hs => (abs_le'.1 (hx s hs)).2⟩

variable (F : Facts)
include F

theorem Mono.next (h : Mono φ) (b : ℕ) : Mono (φ ∘ₗ C b) := fun _ _ e => h _ _ fun _ hs => C_mono F hs b e

theorem Mono.zeros (h : Mono ψ.φ) (i : ℕ) : Mono ((Reduce.next r f 0)^[i] ψ).φ :=
  Function.Iterate.rec (fun ψ : State => Mono ψ.φ) h (fun _ h => h.next F 0) i

theorem Mono.vacuum (h : Mono φ) : φ (X 0) = φ (G 0) :=
  (h _ _ fun _ hs => (X_zero F hs).le).antisymm (h _ _ fun _ hs => (X_zero F hs).ge)

theorem fits_zero : ψ.Fits 0 ↔ ψ.φ (G 0) ≤ ψ.H := by rw [State.Fits, F.v1_limits.2.2.1, one_mul]

theorem Prof.pos (h : Prof ψ) : 0 ≤ ψ.H := (h.1.nonneg fun _ => Nat.cast_nonneg _).trans ((fits_zero F).1 (h.2 0 F.v1_claims.1))

theorem Prof.le (h : Prof ψ) (hc : c < v1P) : ψ.φ (G c) ≤ ψ.H :=
  (h.2 c hc).trans (mul_le_of_le_one_left (h.pos F)
    ((F.v1_limits.2.2.2.2 c ((hc.trans F.v1_claims.2.1).trans_le F.v1_limits.1)).2.resolve_left hc.not_ge))

theorem Prof.tol (h : Prof ψ) (x : ℕ → ℝ) (hx : ∀ s < v1n, x s ≤ v1tol e s) : ψ.φ x ≤ e / 2 ^ 60 * ψ.H := by
  simp only [tol_eq, v1gauge] at hx
  --> hx : ∀ s < v1n, x s ≤ ↑(v1mul e (v1G 0 s / 8 * (e % 64 % 8) + v1G (e % 64 / 8 % v1P) s / 8 * (8 - e % 64 % 8)))
  have hw : e % 64 % 8 + (8 - e % 64 % 8) = 8 := by omega
  have hc := h.le F (Nat.mod_lt (e % 64 / 8) F.v1_claims.1)
  --> hc : ψ.φ (G (e % 64 / 8 % v1P)) ≤ ψ.H
  generalize 8 - e % 64 % 8 = v at *
  --> v : ℕ
  --> hx : ∀ s < v1n, x s ≤ ↑(v1mul e (v1G 0 s / 8 * (e % 64 % 8) + v1G (e % 64 / 8 % v1P) s / 8 * v))
  --> hw : e % 64 % 8 + v = 8
  generalize e % 64 % 8 = w, e % 64 / 8 % v1P = c at *
  --> w c : ℕ;  hc : ψ.φ (G c) ≤ ψ.H;  hx : ∀ s < v1n, x s ≤ ↑(v1mul e (v1G 0 s / 8 * w + v1G c s / 8 * v))
  --> hw : w + v = 8
  grw [h.1 x ((e / 2 ^ 60 : ℝ) • ((w / 8 : ℝ) • G 0 + (v / 8 : ℝ) • G c)) fun s hs => by
    --> s : ℕ;  hs : s < v1n  ⊢ x s ≤ ((↑e / 2 ^ 60) • ((↑w / 8) • G 0 + (↑v / 8) • G c)) s
    grw [hx s hs, (mul_spec _ _).1]; push_cast; grw [Nat.cast_div_le, Nat.cast_div_le]; simp [G]; /-> ⊢ ↑e / 2 ^ 60 * (↑(v1G 0 s) / 8 * ↑w + ↑(v1G c s) / 8 * ↑v) ≤ ↑e / 2 ^ 60 * (↑w / 8 * ↑(v1G 0 s) + ↑v / 8 * ↑(v1G c s)) -/ linarith]
  --> ⊢ ψ.φ ((↑e / 2 ^ 60) • ((↑w / 8) • G 0 + (↑v / 8) • G c)) ≤ ↑e / 2 ^ 60 * ψ.H
  simp only [map_add, map_smul, smul_eq_mul]
  --> ⊢ ↑e / 2 ^ 60 * (↑w / 8 * ψ.φ (G 0) + ↑v / 8 * ψ.φ (G c)) ≤ ↑e / 2 ^ 60 * ψ.H
  grw [hc, h.le F F.v1_claims.1, ← add_mul, ← add_div, ← Nat.cast_add, hw]
  --> ⊢ ↑e / 2 ^ 60 * (↑8 / 8 * ψ.H) ≤ ↑e / 2 ^ 60 * ψ.H
  simp

theorem Prof.norm (h : Prof ψ) (a) (ha : a < 18) : (tables slack).Norm a ψ.H fun m => ψ.φ (op a (X m)) :=
  ⟨h.pos F, fun _ hm on => abs_le'.2 ⟨h.tol F _ fun _ hs => (abs_le'.1 (nrm_spec F hm hs ha on)).1,
    (map_neg ψ.φ _).ge.trans (h.tol F _ fun _ hs => (abs_le'.1 (nrm_spec F hm hs ha on)).2)⟩⟩

theorem Mono.proj (h : Mono φ) (a) (ha : a < 18) : (tables slack).Proj a (fun m => φ (X m)) fun m => φ (op a (X m)) := by
  refine fun c hc => ⟨φ.map_zero.ge.trans (h _ _ fun s hs => (X_prof F hs hc).ge.trans' (Nat.cast_nonneg _)), fun m hm on => ?_⟩
  --> c : ℕ;  hc : c < (tables slack).cuts;  m : ℕ;  hm : m < (tables slack).nodes
  --> on : 1 < (tables slack).row m a
  --> ⊢ |(fun m => φ ((op a) (X m))) m - ∑ i ∈ range (32 * (tables slack).blocks c), (↑((tables slack).coord ((tables slack).row m a) i) - 2 ^ 26) / 2 ^ (tables slack).shift ((tables slack).row m a) * (fun m => φ (X m)) i| ≤ ↑((tables slack).err ((tables slack).row m a) c) / 2 ^ 60 * (fun m => φ (X m)) ((tables slack).k + c)
  have (y g : ℕ → ℝ) (B : ℕ → ℕ → ℝ) (c : ℕ → ℝ) (e : ℝ) (k) (l : ∀ s < v1n, |y s - ∑ i ∈ range k, c i * B i s| ≤ e * g s) :
      |φ y - ∑ i ∈ range k, c i * φ (B i)| ≤ e * φ g := by
    simpa using h.abs (y - ∑ i ∈ range k, c i • B i) (e • g) (by simpa)
  exact this _ _ X _ _ _ fun s hs => proj_spec F hm hs ha on hc

theorem start (h : Mono ψ.φ) (hi : i < 16) : ∃ π : ℕ → ℝ, (∀ p < v1rows, 0 ≤ π p) ∧ ∑ p ∈ range v1rows, π p ≤ ψ.φ (G v1P) ∧
    ∀ m < v1nodes, v1at m 18 ≠ 0 → ψ.φ (C 1 ((C 0 ^ i) (X m))) ≤ ∑ p ∈ range v1rows, π p * (v1probe m p / 2 ^ 26 - 4) := by
  let δ (p s : ℕ) : ℝ := if v1n * i + s = p then G v1P s else 0
  have lt (s) (hs : s < v1n) : v1n * i + s < v1rows := by nlinarith [F.v1_nodes.2.2.1]
  refine ⟨fun p => ψ.φ (δ p), fun p _ => h.nonneg fun s => by unfold δ G; positivity, ?_, fun m hm on => ?_⟩
  --> ⊢ ∑ p ∈ range v1rows, (fun p => ψ.φ (δ p)) p ≤ ψ.φ (G v1P)
  · rw [← map_sum]; /-> ⊢ ψ.φ (∑ x ∈ range v1rows, δ x) ≤ ψ.φ (G v1P) -/ exact h _ _ fun s hs => by simp [δ, lt s hs]
  --> m : ℕ;  hm : m < v1nodes;  on : v1at m 18 ≠ 0
  --> ⊢ ψ.φ ((C 1) ((C 0 ^ i) (X m))) ≤ ∑ p ∈ range v1rows, (fun p => ψ.φ (δ p)) p * (↑(v1probe m p) / 2 ^ 26 - 4)
  · simpa [mul_comm] using h _ (∑ p ∈ range v1rows, (v1probe m p / 2 ^ 26 - 4 : ℝ) • δ p) fun s hs =>
      (probe_spec F hm hs hi on).trans (by simp [δ, lt s hs, mul_comm (G _ _)])

/-- A wall changes the bound only a little, and not at all after a short run. -/
def Gentle (f : List ℕ → ℝ) : Prop := ∀ l, |f l - 1| ≤ v1wall / 2 ^ 60 ∧ (l.headD 0 < 8 → f l = 1)

theorem Gentle.pow (hf : Gentle f) (l) (hb : b < 2) :
    1 / 2 ≤ f l ^ b ∧ 1 - b * (v1wall / 2 ^ 60) ≤ f l ^ b ∧ f l ^ b ≤ 1 + b * (v1wall / 2 ^ 60) := by
  have := abs_le.1 (hf l).1
  --> this : -(↑v1wall / 2 ^ 60) ≤ f l - 1 ∧ f l - 1 ≤ ↑v1wall / 2 ^ 60
  have h := F.v1_limits.2.1
  --> h : v1wall ≤ 576460752303423488
  rify at h
  --> h : ↑v1wall ≤ 576460752303423488
  interval_cases b <;> and_intros <;> push_cast <;> linarith only [this, h]

variable (hr : 1 ≤ r) (hf : Gentle f)
include hr hf

theorem tame (hs : ∀ a ≤ 16, 1 + slack a / 2 ^ 60 ≤ r ^ sites a) (hT : (tables slack).Tame f) (β : State) (hβ : Prof β)
    (top : β.Fits v1P ∧ β.past.headD 0 < 8) (i) (hi : i < 16) (len) (a : ℕ → ℕ) (ψ : ℕ → State) (h0 : ψ 0 = (next r f 0)^[i] (next r f 1 β))
    (h : ∀ t < len, a t ≤ 16 ∧ Prof (ψ t) ∧ ψ (t + 1) = letter (next r f) (a t) (ψ t)) : (ψ len).φ (X 0) ≤ (ψ len).H := by
  obtain ⟨π, p1, p2, p3⟩ := start F hβ.1 hi
  --> π : ℕ → ℝ;  p1 : ∀ p < v1rows, 0 ≤ π p;  p2 : ∑ p ∈ range v1rows, π p ≤ β.φ (G v1P)
  --> p3 : ∀ m < v1nodes, v1at m 18 ≠ 0 → β.φ ((C 1) ((C 0 ^ i) (X m))) ≤ ∑ p ∈ range v1rows, π p * (↑(v1probe m p) / 2 ^ 26 - 4)
  rw [zeros_eq] at h0
  --> h0 : ψ 0 = { φ := (next r f 1 β).φ ∘ₗ C 0 ^ i, H := r ^ i * (next r f 1 β).H, past := wait i (next r f 1 β).past }
  replace p2 : _ ≤ (1 - v1wall / 2 ^ 60) * (ψ 0).H := p2.trans (top.1.trans (by
    --> ⊢ v1lim v1P * β.H ≤ (1 - ↑v1wall / 2 ^ 60) * (ψ 0).H
    obtain ⟨-, w, -, l, -⟩ := F.v1_limits
    --> w : v1wall ≤ 576460752303423488;  l : v1lim v1P ≤ 1 - ↑v1wall / 1152921504606846976
    rify at w
    --> w : ↑v1wall ≤ 576460752303423488
    refine mul_le_mul (by linarith only [l]) ?_ (hβ.pos F) (by linarith only [w])
    --> ⊢ β.H ≤ (ψ 0).H
    rw [h0, next, (hf _).2 top.2, one_pow, one_mul, ← mul_assoc, ← pow_succ]
    --> ⊢ β.H ≤ { φ := { φ := β.φ ∘ₗ C 1, H := r * β.H, past := if 1 = 0 then wait 1 β.past else 0 :: β.past }.φ ∘ₗ C 0 ^ i, H := r ^ (i + 1) * β.H, past := wait i { φ := β.φ ∘ₗ C 1, H := r * β.H, past := if 1 = 0 then wait 1 β.past else 0 :: β.past }.past }.H
    exact le_mul_of_one_le_left (hβ.pos F) (one_le_pow₀ hr)))
  --> p2 : ∑ p ∈ range v1rows, π p ≤ (1 - ↑v1wall / 2 ^ 60) * (ψ 0).H
  simp only [show ∀ x, β.φ (C 1 ((C 0 ^ i) x)) = (ψ 0).φ x by simp [h0, next]] at p3
  --> p3 : ∀ m < v1nodes, v1at m 18 ≠ 0 → (ψ 0).φ (X m) ≤ ∑ p ∈ range v1rows, π p * (↑(v1probe m p) / 2 ^ 26 - 4)
  obtain ⟨k0, k1, -, k2, -⟩ := F.v1_nodes
  --> k0 : 0 < v1h;  k1 : 2 * v1h + v1cuts ≤ v1nodes;  k2 : ∀ r < v1rows, v1probe 0 r ≤ 335544320
  obtain rfl | hl := len.eq_zero_or_pos
  --> h : ∀ t < 0, a t ≤ 16 ∧ Prof (ψ t) ∧ ψ (t + 1) = letter (next r f) (a t) (ψ t)
  --> ⊢ (ψ 0).φ (X 0) ≤ (ψ 0).H
  · have : 0 ≤ (ψ 0).H := by have := hβ.pos F; rw [h0, next, (hf _).2 top.2]; /-> this : 0 ≤ β.H  ⊢ 0 ≤ { φ := { φ := β.φ ∘ₗ C 1, H := r * (1 ^ 1 * β.H), past := if 1 = 0 then wait 1 β.past else 0 :: β.past }.φ ∘ₗ C 0 ^ i, H := r ^ i * { φ := β.φ ∘ₗ C 1, H := r * (1 ^ 1 * β.H), past := if 1 = 0 then wait 1 β.past else 0 :: β.past }.H, past := wait i { φ := β.φ ∘ₗ C 1, H := r * (1 ^ 1 * β.H), past := if 1 = 0 then wait 1 β.past else 0 :: β.past }.past }.H -/ positivity
    grw [mul_le_of_le_one_left this (sub_le_self _ (by positivity))] at p2
    --> p2 : ∑ p ∈ range v1rows, π p ≤ (ψ 0).H
    refine (p3 0 (by omega) (F.v1_at 18 (by omega)).1).trans (le_trans (sum_le_sum fun p hp => ?_) p2)
    --> p : ℕ;  hp : p ∈ range v1rows  ⊢ π p * (↑(v1probe 0 p) / 2 ^ 26 - 4) ≤ π p
    rw [mem_range] at hp
    --> hp : p < v1rows
    exact mul_le_of_le_one_right (p1 p hp) (by grw [k2 p hp]; /-> ⊢ ↑335544320 / 2 ^ 26 - 4 ≤ 1 -/ norm_num)
  --> hl : len > 0
  choose ha hP e using h
  --> ha : ∀ t < len, a t ≤ 16;  hP : ∀ t < len, Prof (ψ t)
  --> e : ∀ t < len, ψ (t + 1) = letter (next r f) (a t) (ψ t)
  replace e (t ht) := (e t ht).trans (letter_eq (ha t ht))
  --> e : ∀ t < len, ψ (t + 1) = { φ := (ψ t).φ ∘ₗ op (a t), H := r ^ sites (a t) * ((if a t < 16 then f (wait 8 (ψ t).past) else 1) * (ψ t).H), past := wait (a t) (if a t < 16 then 0 :: wait 8 (ψ t).past else (ψ t).past) }
  refine hT len a (fun t => wait 8 (ψ t).past) (fun t => (ψ t).H) (fun t m => (ψ t).φ (X m)) ⟨fun t ht => ?_, fun t ht => ?_,
    fun t ht => ?_, ⟨i, hi, _, top.2, by simp [h0, Pattern.push, hi, next, wait]⟩,
    (hP 0 hl).norm F 17 (by omega), (hP 0 hl).1.proj F 17 (by omega), π, p1, p2, p3⟩
  --> t : ℕ;  ht : t < len
  --> ⊢ (tables slack).Step (a t) (ψ t).H (fun m => (ψ t).φ (X m)) fun m => (ψ (t + 1)).φ (X m)
  · have p := hP t ht
    --> p : Prof (ψ t)
    have l := Nat.lt_succ_of_le (ha t ht)
    --> l : a t < Nat.succ 16
    have m : Mono (letter (next r f) (a t) (ψ t)).φ := .zeros F (by split_ifs; exacts [(p.1.zeros F 8).next F 1, p.1]) _
    rw [letter_eq (ha t ht)] at m
    --> m : Mono { φ := (ψ t).φ ∘ₗ op (a t), H := r ^ sites (a t) * ((if a t < 16 then f (wait 8 (ψ t).past) else 1) * (ψ t).H), past := wait (a t) (if a t < 16 then 0 :: wait 8 (ψ t).past else (ψ t).past) }.φ
    rw [e t ht]
    --> ⊢ (tables slack).Step (a t) (ψ t).H (fun m => (ψ t).φ (X m)) fun m => { φ := (ψ t).φ ∘ₗ op (a t), H := r ^ sites (a t) * ((if a t < 16 then f (wait 8 (ψ t).past) else 1) * (ψ t).H), past := wait (a t) (if a t < 16 then 0 :: wait 8 (ψ t).past else (ψ t).past) }.φ (X m)
    refine ⟨l, ?_, fun m hm h => ?_, p.norm F 17 (by omega), p.norm F _ (by omega), p.1.proj F _ (by omega), m.proj F 17 (by omega)⟩
    --> ⊢ |(ψ t).φ (X 0)| ≤ (ψ t).H
    · rw [p.1.vacuum F, abs_of_nonneg (p.1.nonneg (x := G 0) fun _ => Nat.cast_nonneg _)]; /-> ⊢ (ψ t).φ (G 0) ≤ (ψ t).H -/ exact p.le F F.v1_claims.1
    --> m : ℕ;  hm : m < (tables slack).nodes;  h : m = 0 ∨ (tables slack).child m (a t) ≠ 0
    --> ⊢ … - (↑((tables slack).cum m (a t)) / 2 ^ 60 - 4) * (ψ t).φ (X 0) - (ψ t).φ (X ((tables slack).child m (a t))) ≤ ↑(tables slack).slip / 2 ^ 60 * (ψ t).H
    · simpa using p.tol F (op (a t) (X m) - (v1cum m (a t) / 2 ^ 60 - 4 : ℝ) • X 0 - X (v1child m (a t)))
        fun s hs => edge_spec F hm hs l h
  --> t : ℕ;  ht : t < len
  --> ⊢ (1 + ↑((tables slack).slack (a t)) / 2 ^ 60) * ((if a t < 16 then f (wait 8 (ψ t).past) else 1) * (ψ t).H) ≤ (ψ (t + 1)).H
  · have := (hf.pow F (wait 8 (ψ t).past) one_lt_two).1
    --> this : 1 / 2 ≤ f (wait 8 (ψ t).past) ^ 1
    rw [e t ht]; /-> ⊢ … ≤ { φ := (ψ t).φ ∘ₗ op (a t), H := r ^ sites (a t) * ((if a t < 16 then f (wait 8 (ψ t).past) else 1) * (ψ t).H), past := wait (a t) (if a t < 16 then 0 :: wait 8 (ψ t).past else (ψ t).past) }.H -/ exact mul_le_mul_of_nonneg_right (hs _ (ha t ht)) (mul_nonneg (by split_ifs <;> linarith only [this]) ((hP t ht).pos F))
  --> t : ℕ;  ht : t < len  ⊢ wait 8 (ψ (t + 1)).past = Pattern.push (a t) (wait 8 (ψ t).past)
  · rw [e t ht]
    --> ⊢ wait 8 { φ := (ψ t).φ ∘ₗ op (a t), H := r ^ sites (a t) * ((if a t < 16 then f (wait 8 (ψ t).past) else 1) * (ψ t).H), past := wait (a t) (if a t < 16 then 0 :: wait 8 (ψ t).past else (ψ t).past) }.past = …
    obtain h | h := (ha t ht).lt_or_eq <;> cases (ψ t).past <;> simp [h, wait, Pattern.push]

theorem claim_step (h : Prof ψ) (hc : c < v1Q) (c0 : c ≠ 0) (hb : b < 2) (hd : ¬v1due c + b < 2)
    (hh : ∀ d < v1T, v1P ≤ c ∨ d < v1P → 8 < v1due d ∨ b = 0 ∧ v1due c ≤ min 8 (v1due d + 1) → ψ.Fits d) :
    (next r f b ψ).Fits c := by
  obtain ⟨h1, h2, op, lt, h3⟩ := ((F.v1_claims.2.2.2.2 c hc b hb).resolve_left c0).resolve_left hd
  --> h1 : ∑ j ∈ range (v1mix (2 * c + b)), ↑(v1t (2 * c + b) j) * v1lim (v1id (2 * c + b) j) ≤ v1lim c * (1152921504606846976 - ↑b * ↑v1wall)
  --> h2 : ∀ j < v1mix (2 * c + b), v1id (2 * c + b) j < v1T ∧ (v1P ≤ c ∨ v1id (2 * c + b) j < v1P) ∧ (8 < v1due (v1id (2 * c + b) j) ∨ b = 0 ∧ v1due c ≤ min 8 (v1due (v1id (2 * c + b) j) + 1))
  --> op : v1preop (v1img c) = 8 * v1vec c + 1;  lt : v1vec c / 2 < v1img c
  --> h3 : ∀ s < v1n, v1V (2 * v1img c + b) s ≤ ∑ j ∈ range (v1mix (2 * c + b)), v1mul (v1t (2 * c + b) j) (v1G (v1id (2 * c + b) j) s)
  have := h.pos F
  --> this : 0 ≤ ψ.H
  generalize 2 * c + b = e at *
  --> e : ℕ
  --> h1 : ∑ j ∈ range (v1mix e), ↑(v1t e j) * v1lim (v1id e j) ≤ v1lim c * (1152921504606846976 - ↑b * ↑v1wall)
  --> h2 : ∀ j < v1mix e, v1id e j < v1T ∧ (v1P ≤ c ∨ v1id e j < v1P) ∧ (8 < v1due (v1id e j) ∨ b = 0 ∧ v1due c ≤ min 8 (v1due (v1id e j) + 1))
  --> h3 : ∀ s < v1n, v1V (2 * v1img c + b) s ≤ ∑ j ∈ range (v1mix e), v1mul (v1t e j) (v1G (v1id e j) s)
  calc ψ.φ (C b (G c)) ≤ ψ.φ (∑ j ∈ range (v1mix e), (v1t e j / 2 ^ 60 : ℝ) • G (v1id e j)) := h.1 _ _ fun s hs => by
        --> s : ℕ;  hs : s < v1n
        --> ⊢ (C b) (G c) s ≤ (∑ j ∈ range (v1mix e), (↑(v1t e j) / 2 ^ 60) • G (v1id e j)) s
        have := h3 s hs
        --> this : v1V (2 * v1img c + b) s ≤ ∑ j ∈ range (v1mix e), v1mul (v1t e j) (v1G (v1id e j) s)
        rify at this
        --> this : ↑(v1V (2 * v1img c + b) s) ≤ ∑ x ∈ range (v1mix e), ↑(v1mul (v1t e x) (v1G (v1id e x) s))
        rw [Finset.sum_apply]
        --> ⊢ (C b) (G c) s ≤ ∑ c ∈ range (v1mix e), ((↑(v1t e c) / 2 ^ 60) • G (v1id e c)) s
        exact (pre_ge F hs op lt hb).trans (this.trans (sum_le_sum fun j _ => (mul_spec _ _).1))
    _ ≤ ∑ j ∈ range (v1mix e), v1t e j * v1lim (v1id e j) / 2 ^ 60 * ψ.H := by
        simp only [map_sum, map_smul, smul_eq_mul, mul_div_right_comm _ (v1lim _), mul_assoc]
        --> ⊢ ∑ x ∈ range (v1mix e), ↑(v1t e x) / 2 ^ 60 * ψ.φ (G (v1id e x)) ≤ ∑ x ∈ range (v1mix e), ↑(v1t e x) / 2 ^ 60 * (v1lim (v1id e x) * ψ.H)
        gcongr with j hj
        --> j : ℕ;  hj : j ∈ range (v1mix e)  ⊢ ψ.φ (G (v1id e j)) ≤ v1lim (v1id e j) * ψ.H
        obtain ⟨x, y, z⟩ := h2 j (mem_range.1 hj)
        --> x : v1id e j < v1T;  y : v1P ≤ c ∨ v1id e j < v1P
        --> z : 8 < v1due (v1id e j) ∨ b = 0 ∧ v1due c ≤ min 8 (v1due (v1id e j) + 1)
        exact hh _ x y z
    _ ≤ v1lim c * (r * (f ψ.past ^ b * ψ.H)) := by
        have := (F.v1_limits.2.2.2.2 c (hc.trans_le F.v1_limits.1)).1
        --> this : 0.5 ≤ v1lim c
        obtain ⟨_, l, -⟩ := hf.pow F ψ.past hb
        --> left✝ : 1 / 2 ≤ f ψ.past ^ b;  l : 1 - ↑b * (↑v1wall / 2 ^ 60) ≤ f ψ.past ^ b
        grw [← sum_mul, ← sum_div, h1, ← hr, ← l]; /-> ⊢ v1lim c * (1152921504606846976 - ↑b * ↑v1wall) / 2 ^ 60 * ψ.H ≤ v1lim c * (1 * ((1 - ↑b * (↑v1wall / 2 ^ 60)) * ψ.H)) -/ linarith only

theorem Prof.next (ψ : State) (b) (hb : b < 2) (h : Prof ψ) (hu : (next r f b ψ).φ (X 0) ≤ (next r f b ψ).H) :
    Prof (next r f b ψ) := by
  have m : Mono (Reduce.next r f b ψ).φ := h.1.next F b
  refine ⟨m, fun c hc => ?_⟩
  --> c : ℕ;  hc : c < v1P  ⊢ (Reduce.next r f b ψ).Fits c
  obtain rfl | c0 := eq_or_ne c 0
  --> hc : 0 < v1P  ⊢ (Reduce.next r f b ψ).Fits 0
  · rwa [fits_zero F, ← m.vacuum F]
  --> c0 : c ≠ 0
  have := F.v1_claims.2.2.2.1 c hc
  --> this : 1 < v1due c
  exact claim_step F hr hf h (hc.trans F.v1_claims.2.1) c0 hb (by omega) fun d _ hd _ => h.2 d (by omega)

theorem bounded (hr' : r ≤ 1 + 1 / 2 ^ 20) (hs : ∀ a ≤ 16, 1 + slack a / 2 ^ 60 ≤ r ^ sites a)
    (hT : (tables slack).Tame f) (β : State) (m : Mono β.φ) (hβ : ∀ c < v1T, β.Fits c) (β0 : β.past = []) (w : List Bool) :
    β.φ (C 1 (w.foldr (C ·.toNat ·) (G 0))) ≤ (w.foldl (fun ψ b => next r f b.toNat ψ) (next r f 1 β)).H := by
  have QT := F.v1_limits.1
  --> QT : v1Q ≤ v1T
  obtain ⟨I, hP, zeros, wall, short⟩ := legal (next r f) (U := fun ψ => ψ.φ (X 0) ≤ ψ.H) (Prof.next F hr hf) (tame F hr hf hs hT)
  --> I : State → Prop;  hP : ∀ (φ : State), I φ → Prof φ
  --> zeros : ∀ (φ : State), I φ → ∀ (j : ℕ), I ((next r f 0)^[j] φ)
  --> wall : ∀ (φ : State), I φ → ∀ j ≥ 8, I (next r f 1 ((next r f 0)^[j] φ))
  --> short : ∀ (β : State), Prof β → β.Fits v1P ∧ β.past.headD 0 < 8 → I (next r f 1 β)
  obtain ⟨P0, PQ, due, -⟩ := F.v1_claims
  --> P0 : 0 < v1P;  PQ : v1P < v1Q;  due : 8 ≤ v1due v1P
  have word (c) (hc : c < v1T) (h : c = 0 ∨ v1Q ≤ c) (ψ) (hψ : I ψ) (j) (hj : v1wait c ≤ j) :
      ((next r f 0)^[j] ψ).Fits c := by
    induction c using Nat.strong_induction_on generalizing ψ j with | _ c ih
    --> ih : ∀ m < c, m < v1T → m = 0 ∨ v1Q ≤ m → ∀ (ψ : State), I ψ → ∀ (j : ℕ), v1wait m ≤ j → ((next r f 0)^[j] ψ).Fits m
    have p := hP _ (zeros ψ hψ j)
    --> p : Prof ((next r f 0)^[j] ψ)
    obtain rfl | h := h
    --> ih : ∀ m < 0, m < v1T → m = 0 ∨ v1Q ≤ m → ∀ (ψ : State), I ψ → ∀ (j : ℕ), v1wait m ≤ j → ((next r f 0)^[j] ψ).Fits m
    --> hc : 0 < v1T;  hj : v1wait 0 ≤ j  ⊢ ((next r f 0)^[j] ψ).Fits 0
    · exact p.2 0 P0
    --> h : v1Q ≤ c
    obtain ⟨h1, -, h2, h3, op, lt, e, lim⟩ := (F.v1_words c hc).resolve_left h.not_gt
    --> h1 : v1from c = 0 ∨ v1Q ≤ v1from c ∧ v1from c < c;  h2 : v1wait c < 9
    --> h3 : v1wait (v1from c) ≤ (v1wait c + 1) % 9;  op : v1preop (v1vec c / 2) = 8 * v1vec (v1from c) + 4
    --> lt : v1vec (v1from c) / 2 < v1vec c / 2;  e : v1vec c % 2 = v1wait c / 8
    --> lim : v1lim (v1from c) * (1 + ↑(v1wait c / 8) * (↑v1wall / 1152921504606846976)) ≤ v1lim c
    specialize ih (v1from c) (by omega) (by omega) (by omega)
    --> ih : ∀ (ψ : State), I ψ → ∀ (j : ℕ), v1wait (v1from c) ≤ j → ((next r f 0)^[j] ψ).Fits (v1from c)
    have : (next r f (v1wait c / 8) ((next r f 0)^[j] ψ)).Fits (v1from c) := by
      obtain e | e : v1wait c / 8 = 0 ∨ v1wait c / 8 = 1 := by omega
      · rw [e, ← Function.iterate_succ_apply' (next r f 0)]; /-> ⊢ ((next r f 0)^[j.succ] ψ).Fits (v1from c) -/ exact ih ψ hψ _ (by omega)
      · rw [e]; /-> ⊢ (next r f 1 ((next r f 0)^[j] ψ)).Fits (v1from c) -/ exact ih _ (wall ψ hψ j (by omega)) 0 (by omega)
    replace : _ ≤ r * (v1lim c * ((next r f 0)^[j] ψ).H) := le_trans this (by
      --> ⊢ v1lim (v1from c) * (next r f (v1wait c / 8) ((next r f 0)^[j] ψ)).H ≤ r * (v1lim c * ((next r f 0)^[j] ψ).H)
      have := (F.v1_limits.2.2.2.2 (v1from c) (by omega)).1
      --> this : 0.5 ≤ v1lim (v1from c)
      have := p.pos F
      --> this : 0 ≤ ((next r f 0)^[j] ψ).H
      dsimp only [next]
      --> ⊢ v1lim (v1from c) * (r * (f ((next r f 0)^[j] ψ).past ^ (v1wait c / 8) * ((next r f 0)^[j] ψ).H)) ≤ …
      grw [(hf.pow F _ (by omega)).2.2, ← lim]; /-> ⊢ v1lim (v1from c) * (r * ((1 + ↑(v1wait c / 8) * (↑v1wall / 2 ^ 60)) * ((next r f 0)^[j] ψ).H)) ≤ r * (v1lim (v1from c) * (1 + ↑(v1wait c / 8) * (↑v1wall / 1152921504606846976)) * ((next r f 0)^[j] ψ).H) -/ linarith only)
    --> this : (next r f (v1wait c / 8) ((next r f 0)^[j] ψ)).φ (G (v1from c)) ≤ r * (v1lim c * ((next r f 0)^[j] ψ).H)
    refine le_of_mul_le_mul_left (le_trans ?_ this) (zero_lt_one.trans_le hr)
    --> ⊢ r * ((next r f 0)^[j] ψ).φ (G c) ≤ (next r f (v1wait c / 8) ((next r f 0)^[j] ψ)).φ (G (v1from c))
    rw [← smul_eq_mul, ← map_smul]
    --> ⊢ ((next r f 0)^[j] ψ).φ (r • G c) ≤ (next r f (v1wait c / 8) ((next r f 0)^[j] ψ)).φ (G (v1from c))
    refine p.1 _ _ fun s hs => le_trans ?_ (mv_le (v1G (v1from c)) _ s)
    --> s : ℕ;  hs : s < v1n  ⊢ (r • G c) s ≤ ↑(mv (v1G (v1from c)) (v1fl (v1wait c / 8) s))
    have := pre_spec F hs op (by omega) lt (Nat.mod_lt (v1vec c) two_pos)
    --> this : v1V (2 * (v1vec c / 2) + v1vec c % 2) s = v1round 4 (v1fl (v1vec c % 2) s) (mv (v1V (v1vec (v1from c))) (v1fl (v1vec c % 2) s))
    rw [Nat.div_add_mod, e, ← v1G, ← funext (v1G.eq_1 _), v1round, if_neg (by omega), if_neg (by omega)] at this
    --> this : v1G c s = mv (v1G (v1from c)) (v1fl (v1wait c / 8) s) - mv (v1G (v1from c)) (v1fl (v1wait c / 8) s) / 1048576 - 1
    generalize mv _ _ = y at *
    --> y : ℕ;  this : v1G c s = y - y / 1048576 - 1  ⊢ (r • G c) s ≤ ↑y
    replace : v1G c s * (2 ^ 20 + 1) ≤ y * 2 ^ 20 := by omega
    rify at this
    --> this : ↑(v1G c s) * (2 ^ 20 + 1) ≤ ↑y * 2 ^ 20
    grw [Pi.smul_apply, smul_eq_mul, G, hr']; /-> ⊢ (1 + 1 / 2 ^ 20) * ↑(v1G c s) ≤ ↑y -/ linarith only [this]
  suffices ∀ ψ, I ψ → ∀ j ≤ 8, ∀ χ, χ = (next r f 0)^[j] ψ → (∀ c < v1Q, c ≠ 0 → j < v1due c → χ.Fits c) →
      (j < 8 → ψ.past.headD 0 = 0) → χ.φ (w.foldr (C ·.toNat ·) (G 0)) ≤ (w.foldl (fun ψ b => next r f b.toNat ψ) χ).H by
    --> this : ∀ (ψ : State), I ψ → ∀ j ≤ 8, ∀ (χ : State), χ = (next r f 0)^[j] ψ → (∀ c < v1Q, c ≠ 0 → j < v1due c → χ.Fits c) → (j < 8 → ψ.past.headD 0 = 0) → χ.φ (List.foldr (fun x1 x2 => (C x1.toNat) x2) (G 0) w) ≤ (List.foldl (fun ψ b => next r f b.toNat ψ) χ w).H
    have p : Prof β := ⟨m, fun c _ => hβ c (by omega)⟩
    exact this _ (short β p ⟨hβ _ (by omega), by simp [β0]⟩) 0 (by omega) _ rfl (fun c hc c0 _ =>
      claim_step F hr hf p hc c0 (by omega) (by omega) fun d _ _ _ => hβ d (by omega)) fun _ => rfl
  induction w with
  --> ⊢ ∀ (ψ : State), I ψ → ∀ j ≤ 8, ∀ (χ : State), χ = (next r f 0)^[j] ψ → … → (j < 8 → ψ.past.headD 0 = 0) → χ.φ (List.foldr (fun x1 x2 => (C x1.toNat) x2) (G 0) []) ≤ (List.foldl (fun ψ b => next r f b.toNat ψ) χ []).H
  | nil => rintro ψ hψ j - _ rfl - -; /-> ψ : State;  hψ : I ψ;  j : ℕ  ⊢ ((next r f 0)^[j] ψ).φ … ≤ (List.foldl (fun ψ b => next r f b.toNat ψ) ((next r f 0)^[j] ψ) []).H -/ exact (hP _ (zeros ψ hψ j)).le F P0
  | cons b w ih =>
    --> b : Bool
    --> ih : ∀ (ψ : State), I ψ → ∀ j ≤ 8, ∀ (χ : State), χ = (next r f 0)^[j] ψ → (∀ c < v1Q, c ≠ 0 → j < v1due c → χ.Fits c) → (j < 8 → ψ.past.headD 0 = 0) → χ.φ (List.foldr (fun x1 x2 => (C x1.toNat) x2) (G 0) w) ≤ (List.foldl (fun ψ b => next r f b.toNat ψ) χ w).H
    --> ⊢ ∀ (ψ : State), I ψ → ∀ j ≤ 8, ∀ (χ : State), χ = (next r f 0)^[j] ψ → … → (j < 8 → ψ.past.headD 0 = 0) → χ.φ (List.foldr (fun x1 x2 => (C x1.toNat) x2) (G 0) (b :: w)) ≤ (List.foldl (fun ψ b => next r f b.toNat ψ) χ (b :: w)).H
    intro ψ hψ j hj χ e h age
    --> ψ : State;  hψ : I ψ;  j : ℕ;  hj : j ≤ 8;  χ : State;  e : χ = (next r f 0)^[j] ψ
    --> h : ∀ c < v1Q, c ≠ 0 → j < v1due c → χ.Fits c;  age : j < 8 → ψ.past.headD 0 = 0
    have p : Prof χ := e ▸ hP _ (zeros ψ hψ j)
    have all (b) (hb : b < 2) (k) (hk : b = 0 → min (j + 1) 8 ≤ k) (c hc c0) (hd : k < v1due c) : (next r f b χ).Fits c :=
      claim_step F hr hf p hc c0 hb (by omega) fun d hd _ _ => by
        --> b : ℕ;  hb : b < 2;  k : ℕ;  hk : b = 0 → min (j + 1) 8 ≤ k;  c : ℕ;  hc : c < v1Q;  c0 : c ≠ 0
        --> hd✝ : k < v1due c;  d : ℕ;  hd : d < v1T;  x✝¹ : v1P ≤ c ∨ d < v1P
        --> x✝ : 8 < v1due d ∨ b = 0 ∧ v1due c ≤ min 8 (v1due d + 1)  ⊢ χ.Fits d
        obtain rfl | d0 := eq_or_ne d 0
        --> hd : 0 < v1T;  x✝¹ : v1P ≤ c ∨ 0 < v1P;  x✝ : 8 < v1due 0 ∨ b = 0 ∧ v1due c ≤ min 8 (v1due 0 + 1)
        --> ⊢ χ.Fits 0
        · exact p.2 0 P0
        --> d0 : d ≠ 0
        by_cases hQ : d < v1Q
        --> hQ : d < v1Q
        · exact h d hQ d0 (by omega)
        --> hQ : ¬d < v1Q
        have := ((F.v1_words d hd).resolve_left hQ).2.1
        --> this : v1due d = 0 ∨ v1wait d = 0
        exact e ▸ word d hd (by omega) ψ hψ j (by omega)
    cases b <;> obtain hj | rfl := hj.lt_or_eq
    --> hj : j < 8
    --> ⊢ χ.φ (List.foldr (fun x1 x2 => (C x1.toNat) x2) (G 0) (false :: w)) ≤ (List.foldl (fun ψ b => next r f b.toNat ψ) χ (false :: w)).H
    · exact ih ψ hψ (j + 1) hj (next r f 0 χ) (by rw [e, Function.iterate_succ_apply']) (all 0 (by omega) _ (by omega)) fun _ => age hj
    --> hj : 8 ≤ 8;  e : χ = (next r f 0)^[8] ψ;  h : ∀ c < v1Q, c ≠ 0 → 8 < v1due c → χ.Fits c
    --> age : 8 < 8 → ψ.past.headD 0 = 0
    --> all : ∀ b < 2, ∀ (k : ℕ), (b = 0 → min (8 + 1) 8 ≤ k) → ∀ c < v1Q, c ≠ 0 → k < v1due c → (next r f b χ).Fits c
    --> ⊢ χ.φ (List.foldr (fun x1 x2 => (C x1.toNat) x2) (G 0) (false :: w)) ≤ (List.foldl (fun ψ b => next r f b.toNat ψ) χ (false :: w)).H
    · exact ih _ (zeros ψ hψ 1) 8 le_rfl (next r f 0 χ) (by simp [e]) (all 0 (by omega) _ (by omega)) (by omega)
    --> hj : j < 8
    --> ⊢ χ.φ (List.foldr (fun x1 x2 => (C x1.toNat) x2) (G 0) (true :: w)) ≤ (List.foldl (fun ψ b => next r f b.toNat ψ) χ (true :: w)).H
    · refine ih _ (short χ p ⟨h _ PQ P0.ne' (by omega), ?_⟩) 0 (by omega) _ rfl (all 1 (by omega) _ (by omega)) fun _ => rfl
      --> ⊢ χ.past.headD 0 < 8
      rw [e, zeros_eq]; revert age; /-> ⊢ (j < 8 → ψ.past.headD 0 = 0) → { φ := ψ.φ ∘ₗ C 0 ^ j, H := r ^ j * ψ.H, past := wait j ψ.past }.past.headD 0 < 8 -/ cases ψ.past <;> simp +contextual [wait, hj]
    --> hj : 8 ≤ 8;  e : χ = (next r f 0)^[8] ψ;  h : ∀ c < v1Q, c ≠ 0 → 8 < v1due c → χ.Fits c
    --> age : 8 < 8 → ψ.past.headD 0 = 0
    --> all : ∀ b < 2, ∀ (k : ℕ), (b = 0 → min (8 + 1) 8 ≤ k) → ∀ c < v1Q, c ≠ 0 → k < v1due c → (next r f b χ).Fits c
    --> ⊢ χ.φ (List.foldr (fun x1 x2 => (C x1.toNat) x2) (G 0) (true :: w)) ≤ (List.foldl (fun ψ b => next r f b.toNat ψ) χ (true :: w)).H
    · exact ih (next r f 1 χ) (e ▸ wall ψ hψ 8 le_rfl) 0 (by omega) _ rfl (all 1 (by omega) _ (by omega)) fun _ => rfl

omit hr in
theorem maxLe {step : Bool → (ℕ → ℝ) → ℕ → ℝ} (hstep : IsStep step) {ε : ℝ} (h0 : 0 ≤ ε) (h1 : ε ≤ 1 / 2 ^ 20)
    (hs : ∀ a ≤ 16, slack a / 2 ^ 60 ≤ sites a * ε) (hT : (tables slack).Tame f) (pos : ∀ l, 0 < overTails f l) :
    MaxLe (fun w => Kw v1z false (fun w => Pw w * w.foldr step 1 0) w / overTails f (gaps w.tail.dropLast)) (v1rho * (1 + ε)) := by
  obtain ⟨-, -, hρ, n1, n2, -⟩ := F.v1_sizes
  --> hρ : 0 < v1rho;  n1 : v1n = 2 * lamN;  n2 : 0 < lamN
  obtain ⟨H, hH⟩ := ((range v1T ×ˢ range 2).image v1G.uncurry).exists_le
  --> H : ℕ;  hH : ∀ i ∈ image (Function.uncurry v1G) (range v1T ×ˢ range 2), i ≤ H
  refine ⟨4 * H + 1, fun w => (div_le_iff₀ (pos _)).2 ?_⟩
  --> w : List Bool  ⊢ … ≤ (4 * ↑H + 1) * (v1rho * (1 + ε)) ^ w.length * overTails f (gaps w.tail.dropLast)
  obtain _ | ⟨b, w⟩ := w
  --> ⊢ Kw v1z false … [] ≤ (4 * ↑H + 1) * (v1rho * (1 + ε)) ^ [].length * overTails f (gaps [].tail.dropLast)
  · simp [overTails, gaps, (hf _).2]
  --> b : Bool
  --> ⊢ Kw v1z false … (b :: w) ≤ (4 * ↑H + 1) * (v1rho * (1 + ε)) ^ (b :: w).length * overTails f (gaps (b :: w).tail.dropLast)
  have run (r φ H) (w : List Bool) : ∃ χ, w.foldl (fun ψ b => next r f b.toNat ψ) (next r f 1 ⟨φ, H, []⟩) =
      ⟨χ, H * r ^ (w.length + 1) * overTails f (gaps w).tail, gaps w⟩ := by
    induction w using List.reverseRecOn with
    --> ⊢ ∃ χ, List.foldl (fun ψ b => next r f b.toNat ψ) … [] = { φ := χ, H := H * r ^ ([].length + 1) * overTails f (gaps []).tail, past := gaps [] }
    | nil => simp [next, gaps, overTails]; /-> ⊢ r * (f [] * H) = H * r * f [] -/ ring
    | append_singleton w b ih =>
      --> ih : ∃ χ, List.foldl (fun ψ b => next r f b.toNat ψ) (next r f 1 { φ := φ, H := H, past := [] }) w = { φ := χ, H := H * r ^ (w.length + 1) * overTails f (gaps w).tail, past := gaps w }
      --> ⊢ ∃ χ, List.foldl (fun ψ b => next r f b.toNat ψ) … (w ++ [b]) = { φ := χ, H := H * r ^ ((w ++ [b]).length + 1) * overTails f (gaps (w ++ [b])).tail, past := gaps (w ++ [b]) }
      obtain ⟨χ, ih⟩ := ih
      --> χ : (ℕ → ℝ) →ₗ[ℝ] ℝ
      --> ih : List.foldl (fun ψ b => next r f b.toNat ψ) (next r f 1 { φ := φ, H := H, past := [] }) w = { φ := χ, H := H * r ^ (w.length + 1) * overTails f (gaps w).tail, past := gaps w }
      obtain ⟨z, l, e⟩ := gaps_cons w
      --> z : ℕ;  l : List ℕ;  e : gaps w = z :: l
      rw [List.foldl_concat, ih, gaps_snoc, e]; /-> ⊢ ∃ χ_1, next r f b.toNat { φ := χ, H := H * r ^ (w.length + 1) * overTails f (z :: l).tail, past := z :: l } = { φ := χ_1, H := H * r ^ ((w ++ [b]).length + 1) * overTails f (if b = true then 0 :: z :: l else wait 1 (z :: l)).tail, past := if b = true then 0 :: z :: l else wait 1 (z :: l) } -/ cases b <;> simp [next, wait, overTails_cons] <;> ring
  have last : overTails f (gaps w).tail ≤ 2 * overTails f (gaps w.dropLast) := by
    have (w : List Bool) : overTails f (gaps w).tail ≤ 2 * overTails f (gaps w) := by
      obtain ⟨z, l, e⟩ := gaps_cons w
      --> z : ℕ;  l : List ℕ;  e : gaps w = z :: l
      rw [e, overTails_cons, List.tail_cons]; /-> ⊢ overTails f l ≤ 2 * (f (z :: l) * overTails f l) -/ nlinarith only [pos l, (hf.pow F (z :: l) one_lt_two).1]
    obtain rfl | ⟨w, _ | _, rfl⟩ := w.eq_nil_or_concat' <;> simp [gaps_snoc, wait, this, pos]
  have := bounded F (r := 1 + ε) (by linarith) hf (by linarith)
    (fun a ha => by grw [hs a ha]; exact one_add_mul_le_pow (by linarith) _) hT ⟨LinearMap.proj (1 - b.toNat), 2 * H, []⟩
    (fun x y h => h _ (by omega)) (fun c hc => (Nat.cast_le.2 (hH _ (mem_image.2 ⟨(c, 1 - b.toNat), by simp [hc], rfl⟩))).trans
      (by dsimp only; grw [← (F.v1_limits.2.2.2.2 c hc).1]; linarith only)) rfl w
  --> this : { φ := LinearMap.proj (1 - b.toNat), H := 2 * ↑H, past := [] }.φ ((C 1) (List.foldr (fun x1 x2 => (C x1.toNat) x2) (G 0) w)) ≤ (List.foldl (fun ψ b => next (1 + ε) f b.toNat ψ) (next (1 + ε) f 1 { φ := LinearMap.proj (1 - b.toNat), H := 2 * ↑H, past := [] }) w).H
  rw [(run ..).choose_spec] at this
  --> this : … ≤ { φ := ⋯.choose, H := 2 * ↑H * (1 + ε) ^ (w.length + 1) * overTails f (gaps w).tail, past := gaps w }.H
  have e (x) : C b.toNat x (2 * 0 + false.toNat) = C 1 x (1 - b.toNat) := by
    rw [C_apply, C_apply, show v1fl b.toNat (2 * 0 + false.toNat) = v1fl 1 (1 - b.toNat) by cases b <;> rfl]
  simp only [LinearMap.proj_apply] at this
  --> this : (C 1) … (1 - b.toNat) ≤ …
  grw [Kw_le F hstep _ false 0 (by simp [n1, n2]), List.foldr_cons, e, this, last, List.tail_cons]
  --> ⊢ v1rho ^ (b :: w).length * (2 * ↑H * (1 + ε) ^ (w.length + 1) * (2 * overTails f (gaps w.dropLast))) ≤ … * overTails f (gaps w.dropLast)
  have := pos (gaps w.dropLast)
  --> this : 0 < overTails f (gaps w.dropLast)
  grw [← le_add_of_nonneg_right (a := (4 * H : ℝ)) zero_le_one, mul_pow, List.length_cons]
  --> ⊢ v1rho ^ (w.length + 1) * … ≤ 4 * ↑H * (v1rho ^ (w.length + 1) * (1 + ε) ^ (w.length + 1)) * overTails f (gaps w.dropLast)
  apply le_of_eq; /-> ⊢ v1rho ^ (w.length + 1) * (2 * ↑H * (1 + ε) ^ (w.length + 1) * (2 * overTails f (gaps w.dropLast))) = 4 * ↑H * (v1rho ^ (w.length + 1) * (1 + ε) ^ (w.length + 1)) * overTails f (gaps w.dropLast) -/ ring

end
end Reduce

end

section -- Pattern.Level



/-! The vectors are computed level by level, each level in its own table and with its own kernel. -/

namespace Pattern
open Finset Numerics
noncomputable section

attribute [local irreducible] yX yM yCX ypack ycopy yown ypos ystride ynb ypar ysrc ystray

def Part (f : ℕ → ℕ) (p q : ℕ) (g : ℕ → ℕ) : Prop := ∀ i, p ≤ i → i < q → f i = g (i - p)

def sums (A : ℕ → ℕ) (p d q b : ℕ) : ℕ :=
  ∑ k ∈ range b, ∑ j ∈ range 16, Fast.wino (A (16 * (p + d * k) + j)) (yM (min (q + 16 * k) ylastM + j))

def Dots (D : ℕ → ℕ → ℕ → ℕ → ℕ) (A : ℕ → ℕ) (last : ℕ) : Prop :=
  ∀ p d q b, 16 * (p + d * (b - 1)) ≤ last → D p d q b = sums A p d q b

def product (n q : ℕ) : ℕ :=
  ∑ k ∈ range (ynb n), ∑ j ∈ range 16, Fast.wino (yX (16 * yblock n k + j)) (yM (min (q + 16 * k) ylastM + j))

def entry (S : ℕ → ℕ → ℕ) (C : ℕ → ℕ) (m j : ℕ) : ℕ :=
  let n := ypar m
  if ysrc m = 0 then ypack m n (yltr m) j (ynb n) (S n (ycol (yltr m) j)) (S n (ycol (yltr m) (j + 1))) (C n) else ycopy m j

def Computed (e : ℕ) : Prop :=
  ∀ b < e, ystray (ypar (yown b / 64)) b = 0 → ∀ r < 16,
    yX (16 * b + r) = entry product yCX (yown b / 64) (yown b % 64 * 32 + r * 2)

variable {A B : ℕ → ℕ} {D : ℕ → ℕ → ℕ → ℕ → ℕ} {q e : ℕ}

theorem Dots.fast (h : ∀ p d q b, D p d q b = ∑ k ∈ range b, Fast.dot Fast.wino A yM e ylastM 3 (16 * (p + d * k)) (q + 16 * k)) :
    Dots D A e := by
  refine fun p d q b hp => (h ..).trans (sum_congr rfl fun k hk => ?_)
  --> p d q b : ℕ;  hp : 16 * (p + d * (b - 1)) ≤ e;  k : ℕ;  hk : k ∈ range b
  --> ⊢ Fast.dot Fast.wino A yM e ylastM 3 (16 * (p + d * k)) (q + 16 * k) = ∑ j ∈ range 16, Fast.wino (A (16 * (p + d * k) + j)) (yM (min (q + 16 * k) ylastM + j))
  have := Nat.mul_le_mul_left d (Nat.le_sub_one_of_lt (mem_range.1 hk))
  --> this : d * k ≤ d * (b - 1)
  exact .trans (by simp only [Fast.dot, min_assoc, min_self]) (Fast.dot_eq (mA := e) _ _ _ 3 (by omega) (min_le_right _ ylastM))

theorem sum_eq (n q : ℕ) : ysum_ (ypos n) (ystride n) q (ynb n) = product n q := by
  obtain ⟨A, B, hA, hB⟩ : ∃ A B, yX = A ∧ yM = B := ⟨_, _, rfl, rfl⟩
  delta ysum_ ydot_ product yblock; rewrite [hA, hB]; rfl

theorem Computed.last {w l : ℕ} (h : Computed q) (hB : ∀ i < l, yX (i + w) = B i) (hw : w = 16 * q ∧ w + l = 16 * e)
    (eq : ∀ i, B i = entry product yCX (yown (i / 16 + q) / 64) (yown (i / 16 + q) % 64 * 32 + i % 16 * 2)) : Computed e := by
  refine fun b hb z i hi => (b.lt_or_ge q).elim (h b · z i hi) fun _ => ?_
  --> b : ℕ;  hb : b < e;  z : ystray (ypar (yown b / 64)) b = 0;  i : ℕ;  hi : i < 16;  x✝ : b ≥ q
  --> ⊢ yX (16 * b + i) = entry product yCX (yown b / 64) (yown b % 64 * 32 + i * 2)
  rw [← Nat.sub_add_cancel (show w ≤ 16 * b + i by omega), hB _ (by omega), eq, show _ / 16 + q = b by omega, show _ % 16 = i by omega]

theorem Computed.first (h : ∀ n, Part (ystray n) 0 e fun _ => 1) : Computed e :=
  fun b hb z => absurd (z.symm.trans (h _ b b.zero_le hb)) zero_ne_one

theorem Computed.next (h : Computed q) (p r s : ℕ) (C : ℕ → ℕ) (hD : Dots D A (16 * (q - p) - 16))
    (hA : Part yX (16 * p) (16 * q) A) (hB : Part yX (16 * q) (16 * e) B) (hC : Part yCX r s C)
    (hS : ∀ n, Part (ystray n) q e fun _ => youtside n p q r s)
    (eq : ∀ i, B i = entry (fun n c => D (ypos n - p) (ystride n) c (ynb n))
      (fun n => C (n - r)) (yown (i / 16 + q) / 64) (yown (i / 16 + q) % 64 * 32 + i % 16 * 2)) : Computed e := by
  intro b hb z i hi
  --> b : ℕ;  hb : b < e;  z : ystray (ypar (yown b / 64)) b = 0;  i : ℕ;  hi : i < 16
  --> ⊢ yX (16 * b + i) = entry product yCX (yown b / 64) (yown b % 64 * 32 + i * 2)
  obtain l | l := b.lt_or_ge q
  --> l : b < q
  · exact h b l z i hi
  --> l : b ≥ q
  rw [hB _ (by omega) (by omega), eq, show _ / 16 + q = b by omega, show _ % 16 = i by omega]
  --> ⊢ entry (fun n c => D (ypos n - p) (ystride n) c (ynb n)) (fun n => C (n - r)) (yown b / 64) (yown b % 64 * 32 + i * 2) = …
  simp only [hS _ b l hb, youtside] at z
  --> z : p - ypos (ypar (yown b / 64)) + (ypos (ypar (yown b / 64)) + ystride (ypar (yown b / 64)) * (ynb (ypar (yown b / 64)) - 1) + 1 - q) + (r - ypar (yown b / 64)) + (ypar (yown b / 64) + 1 - s) = 0
  simp only [entry]
  generalize ypar _ = n at z
  --> n : ℕ;  z : p - ypos n + (ypos n + ystride n * (ynb n - 1) + 1 - q) + (r - n) + (n + 1 - s) = 0
  --> ⊢ (long)
  have (c : ℕ) : D (ypos n - p) (ystride n) c (ynb n) = product n c := by
    refine (hD _ _ _ _ (by omega)).trans (sum_congr rfl fun k hk => sum_congr rfl fun j hj => congrArg (Fast.wino · _) ?_)
    --> k : ℕ;  hk : k ∈ range (ynb n);  j : ℕ;  hj : j ∈ range 16
    --> ⊢ A (16 * (ypos n - p + ystride n * k) + j) = yX (16 * yblock n k + j)
    have := Nat.mul_le_mul_left (ystride n) (Nat.le_sub_one_of_lt (mem_range.1 hk))
    --> this : ystride n * k ≤ ystride n * (ynb n - 1)
    rw [mem_range] at hj
    --> hj : j < 16
    rw [yblock, hA _ (by omega) (by omega)]
    --> ⊢ A (16 * (ypos n - p + ystride n * k) + j) = A (16 * (ypos n + ystride n * k) + j - 16 * p)
    exact congrArg A (by omega)
  rw [this, this, hC n (by omega) (by omega)]

end
end Pattern

end

section -- Pattern.Levels


/-! Written by src/helper3/v2.py. The tables are hidden, or the kernel unfolds them. -/

namespace Pattern
open Numerics
theorem part0 : Part yX 0 4624 yX_0 := fun i _ _ => by unfold yX; rw [if_pos (by omega), if_pos (by omega), if_pos (by omega)]
theorem part1 : Part yX 4624 76816 yX_1 := fun i _ _ => by unfold yX; rw [if_pos (by omega), if_pos (by omega), if_neg (by omega), if_pos (by omega)]
theorem part2 : Part yX 76816 1145760 yX_2 := fun i _ _ => by unfold yX; rw [if_pos (by omega), if_pos (by omega), if_neg (by omega), if_neg (by omega)]
theorem part3 : Part yX 1145760 11380016 yX_3 := fun i _ _ => by unfold yX; rw [if_pos (by omega), if_neg (by omega), if_pos (by omega)]
theorem part4 : Part yX 11380016 41342432 yX_4 := fun i _ _ => by unfold yX; rw [if_pos (by omega), if_neg (by omega), if_neg (by omega), if_pos (by omega)]
theorem part5 : Part yX 41342432 78461680 yX_5 := fun i _ _ => by unfold yX; rw [if_pos (by omega), if_neg (by omega), if_neg (by omega), if_neg (by omega)]
theorem part6 : Part yX 78461680 105012928 yX_6 := fun i _ _ => by unfold yX; rw [if_neg (by omega), if_pos (by omega), if_pos (by omega)]
theorem part7 : Part yX 105012928 119155440 yX_7 := fun i _ _ => by unfold yX; rw [if_neg (by omega), if_pos (by omega), if_neg (by omega), if_pos (by omega)]
theorem part8 : Part yX 119155440 126171600 yX_8 := fun i _ _ => by unfold yX; rw [if_neg (by omega), if_pos (by omega), if_neg (by omega), if_neg (by omega)]
theorem part9 : Part yX 126171600 129558288 yX_9 := fun i _ _ => by unfold yX; rw [if_neg (by omega), if_neg (by omega), if_pos (by omega), if_pos (by omega)]
theorem part10 : Part yX 129558288 131028528 yX_10 := fun i _ _ => by unfold yX; rw [if_neg (by omega), if_neg (by omega), if_pos (by omega), if_neg (by omega)]
theorem part11 : Part yX 131028528 131551904 yX_11 := fun i _ _ => by unfold yX; rw [if_neg (by omega), if_neg (by omega), if_neg (by omega), if_pos (by omega)]
theorem upto0 : Computed 289 := .first fun _ => fun i _ _ => by unfold ystray; rw [if_pos (by omega), if_pos (by omega), if_pos (by omega)]
theorem dots0 : Dots ysum_0 yX_0 4608 := fun _ _ _ _ _ => by
  --> ⊢ ysum_0 x✝⁴ x✝³ x✝² x✝¹ = sums yX_0 x✝⁴ x✝³ x✝² x✝¹
  obtain ⟨A, B, hA, hB⟩ : ∃ A B, yX_0 = A ∧ yM = B := ⟨_, _, rfl, rfl⟩
  delta ysum_0 ydot_0 sums; rewrite [hA, hB]; rfl
theorem upto1 : Computed 4801 := upto0.next 0 0 19 yCX_0 dots0 part0 part1
  (fun i _ _ => by unfold yCX; rw [if_pos (by omega), if_pos (by omega), if_pos (by omega)]) (fun _ => fun i _ _ => by unfold ystray; rw [if_pos (by omega), if_pos (by omega), if_neg (by omega), if_pos (by omega)]) fun _ => by simp only [yX_1, entry]
theorem dots1 : Dots ysum_1 yX_1 72176 := …  -- left out, as it's much like another proof
theorem upto2 : Computed 71610 := upto1.next 289 19 301 yCX_1 dots1 part1 part2
  (fun i _ _ => by unfold yCX; rw [if_pos (by omega), if_pos (by omega), if_neg (by omega), if_pos (by omega)]) (fun _ => fun i _ _ => by unfold ystray; rw [if_pos (by omega), if_pos (by omega), if_neg (by omega), if_neg (by omega)]) fun _ => by simp only [yX_2, entry]
theorem dots2 : Dots ysum_2 yX_2 1068928 := .fast fun _ _ _ _ => by
  --> ⊢ ysum_2 x✝³ x✝² x✝¹ x✝ = ∑ k ∈ Finset.range x✝, Fast.dot Fast.wino yX_2 yM 1068928 ylastM 3 (16 * (x✝³ + x✝² * k)) (x✝¹ + 16 * k)
  obtain ⟨A, B, hA, hB⟩ : ∃ A B, yX_2 = A ∧ yM = B := ⟨_, _, rfl, rfl⟩
  delta ysum_2; rewrite [hA, hB]; rfl
theorem upto3 : Computed 711251 := …  -- left out, as it's much like another proof
theorem dots3 : Dots ysum_3 yX_3 10234240 := …  -- left out, as it's much like another proof
theorem upto4 : Computed 2583902 := …  -- left out, as it's much like another proof
theorem dots4 : Dots ysum_4 yX_4 29962400 := …  -- left out, as it's much like another proof
theorem upto5 : Computed 4903855 := …  -- left out, as it's much like another proof
theorem dots5 : Dots ysum_5 yX_5 37119232 := …  -- left out, as it's much like another proof
theorem upto6 : Computed 6563308 := …  -- left out, as it's much like another proof
theorem dots6 : Dots ysum_6 yX_6 26551232 := …  -- left out, as it's much like another proof
theorem upto7 : Computed 7447215 := upto6.next 4903855 1611534 2649560 yCX_6 dots6 part6 part7
  (fun i _ _ => by unfold yCX; rw [if_neg (by omega), if_pos (by omega), if_pos (by omega)]) (fun _ => fun i _ _ => by unfold ystray; rw [if_neg (by omega), if_pos (by omega), if_neg (by omega), if_pos (by omega)]) fun _ => by simp only [yX_7, entry]
theorem dots7 : Dots ysum_7 yX_7 14142496 := …  -- left out, as it's much like another proof
theorem upto8 : Computed 7885725 := …  -- left out, as it's much like another proof
theorem dots8 : Dots ysum_8 yX_8 7016144 := …  -- left out, as it's much like another proof
theorem upto9 : Computed 8097393 := …  -- left out, as it's much like another proof
theorem dots9 : Dots ysum_9 yX_9 3386672 := …  -- left out, as it's much like another proof
theorem upto10 : Computed 8189283 := …  -- left out, as it's much like another proof
theorem dots10 : Dots ysum_10 yX_10 1470224 := …  -- left out, as it's much like another proof
theorem upto11 : Computed 8221994 := …  -- left out, as it's much like another proof
theorem computed (F : Facts) : Computed yNX := upto11.last F.y_tail (by norm_num [yNX]) fun _ => by simp only [ytail, entry, Nat.sub_zero, sum_eq]
end Pattern

end

section -- Pattern.Vectors



/-! The cumulant vector of each node of the pattern tree, and how the letters act on it. -/

namespace Pattern
open Finset Numerics
noncomputable section

attribute [local irreducible] ymul ydist ydown yX yM yR yx ybet yerr yl1 yslip yround yCX yCM product yamt ysrc ycut yown ypos ystride yabsSum

theorem div_spec (a b : ℕ) : ((a / b : ℕ) : ℝ) ≤ a / b ∧ (a : ℝ) / b ≤ (a / b : ℕ) + 1 :=
  ⟨Nat.cast_div_le, Nat.floor_div_eq_div (K := ℝ) a b ▸ (Nat.lt_floor_add_one _).le⟩

theorem mul_spec (a b : ℕ) : (ymul a b : ℝ) ≤ a * b / 2 ^ 60 ∧ (a : ℝ) * b / 2 ^ 60 ≤ ymul a b + 1 := by
  have h (H) : a * b = H * H * (a / H * (b / H)) + H * (a / H * (b % H) + a % H * (b / H)) + a % H * (b % H) := by
    conv_lhs => rw [← Nat.div_add_mod a H, ← Nat.div_add_mod b H]
    --> ⊢ (H * (a / H) + a % H) * (H * (b / H) + b % H) = …
    ring
  rw [show ymul a b = a * b / 2 ^ 60 by rw [h 1073741824, ymul]; /-> ⊢ a / 1073741824 * (b / 1073741824) + (a / 1073741824 * (b % 1073741824) + a % 1073741824 * (b / 1073741824) + a % 1073741824 * (b % 1073741824) / 1073741824) / 1073741824 = (1073741824 * 1073741824 * (a / 1073741824 * (b / 1073741824)) + 1073741824 * (a / 1073741824 * (b % 1073741824) + a % 1073741824 * (b / 1073741824)) + a % 1073741824 * (b % 1073741824)) / 2 ^ 60 -/ omega]
  --> ⊢ ↑(a * b / 2 ^ 60) ≤ ↑a * ↑b / 2 ^ 60 ∧ ↑a * ↑b / 2 ^ 60 ≤ ↑(a * b / 2 ^ 60) + 1
  exact_mod_cast div_spec (a * b) (2 ^ 60)

theorem down_spec (v s : ℕ) : (ydown v s : ℝ) / 2 ^ 60 ≤ v / 2 ^ s ∧ (v : ℝ) / 2 ^ s ≤ (ydown v s + 1) / 2 ^ 60 := by
  have h := div_spec (v * two (60 - s)) (two (s - 60))
  --> h : ↑(v * two (60 - s) / two (s - 60)) ≤ ↑(v * two (60 - s)) / ↑(two (s - 60)) ∧ ↑(v * two (60 - s)) / ↑(two (s - 60)) ≤ ↑(v * two (60 - s) / two (s - 60)) + 1
  have e : ((v * two (60 - s) : ℕ) : ℝ) / two (s - 60) = v / 2 ^ s * 2 ^ 60 := by
    simp only [two]; push_cast; field_simp
    --> ⊢ ↑v * 2 ^ (60 - s) * 2 ^ s = ↑v * 2 ^ (s - 60) * 2 ^ 60
    rw [mul_assoc, mul_assoc, ← pow_add, ← pow_add]; congr 2; /-> ⊢ 60 - s + s = s - 60 + 60 -/ omega
  rw [← ydown, e] at h
  --> h : ↑(ydown v s) ≤ ↑v / 2 ^ s * 2 ^ 60 ∧ ↑v / 2 ^ s * 2 ^ 60 ≤ ↑(ydown v s) + 1
  constructor <;> linarith only [h]

theorem cast_tsub (a b : ℕ) : ((a - b : ℕ) : ℝ) = (b - a : ℕ) + a - b := by
  rw [eq_sub_iff_add_eq]; norm_cast; /-> ⊢ a - b + b = b - a + a -/ omega

theorem le_tsub (a b : ℕ) : (a : ℝ) - b ≤ (a - b : ℕ) := by rw [cast_tsub]; simp

theorem dist_spec (a b : ℕ) : (ydist a b : ℝ) = |(a : ℝ) - b| := by
  obtain h | h := le_total a b
  · rw [abs_of_nonpos (by simpa)]; simp [ydist, h]
  · rw [abs_of_nonneg (by simpa)]; simp [ydist, h]

theorem sum_blocks {M : Type*} [AddCommMonoid M] (f : ℕ → M) (k n : ℕ) :
    ∑ j ∈ range (k * n), f j = ∑ b ∈ range n, ∑ j ∈ range k, f (k * b + j) := …  -- left out, as it's much like another proof

theorem sum_pairs {M : Type*} [AddCommMonoid M] (f : ℕ → ℕ → M) (n : ℕ) :
    ∑ i ∈ range (32 * ynb n), f i (yx n i) = ∑ b ∈ range (ynb n), ∑ p ∈ range 16,
      (f (2 * (16 * b + p)) (yX (16 * yblock n b + p) % 17179869184) +
        f (2 * (16 * b + p) + 1) (yX (16 * yblock n b + p) / 17179869184)) := by
  rw [show 32 * ynb n = 2 * (16 * ynb n) by omega, sum_blocks, sum_blocks]
  --> ⊢ ∑ b ∈ range (ynb n), ∑ j ∈ range 16, ∑ j_1 ∈ range 2, f (2 * (16 * b + j) + j_1) (yx n (2 * (16 * b + j) + j_1)) = …
  refine sum_congr rfl fun b _ => sum_congr rfl fun p hp => ?_
  --> b : ℕ;  x✝ : b ∈ range (ynb n);  p : ℕ;  hp : p ∈ range 16
  --> ⊢ ∑ j ∈ range 2, f (2 * (16 * b + p) + j) (yx n (2 * (16 * b + p) + j)) = … + …
  have (e) (he : e < 2) : (2 * (16 * b + p) + e) / 32 = b ∧ (2 * (16 * b + p) + e) % 32 / 2 = p := by simp at hp; /-> hp : p < 16 -/ omega
  simp only [sum_range_succ _ 1, sum_range_one, yx, this 0 two_pos, this 1 one_lt_two]
  --> ⊢ f (2 * (16 * b + p) + 0) (if (2 * (16 * b + p) + 0) % 2 = 0 then yX (16 * yblock n b + p) % 17179869184 else yX (16 * yblock n b + p) / 17179869184) + f (2 * (16 * b + p) + 1) (if (2 * (16 * b + p) + 1) % 2 = 0 then yX (16 * yblock n b + p) % 17179869184 else yX (16 * yblock n b + p) / 17179869184) = …
  simp

theorem wino_spec {w p : ℕ} (q : ℕ) (hw : ybig w = 0) (hp : p < 2147483648) :
    ((w % 17179869184 : ℕ) - 2 ^ 26 : ℝ) * (q - 2 ^ 26) + ((w / 17179869184 : ℕ) - 2 ^ 26) * (p - 2 ^ 26) =
      Fast.wino w (p + q * 17179869184) - ywino (w + 1152921504673955840) + 2 ^ 54 -
        ywino (1152921504673955840 + (p + q * 17179869184)) := by
  replace hw : w % 17179869184 < 2147483648 := by rw [ybig] at hw; /-> hw : 1 - min (w % 17179869184) (w / 17179869184) + max (w % 17179869184) (w / 17179869184) / 536870912 = 0 -/ omega
  have e (x y) : ywino (x + y) = Fast.wino x y := rfl
  rw [e, e, show 1152921504673955840 = 2 ^ 26 + 2 ^ 26 * 17179869184 by norm_num]
  --> ⊢ … = … - ↑(Fast.wino w (2 ^ 26 + 2 ^ 26 * 17179869184)) + 2 ^ 54 - ↑(Fast.wino (2 ^ 26 + 2 ^ 26 * 17179869184) (p + q * 17179869184))
  conv_rhs => rw [← Nat.mod_add_div' w 17179869184]
  --> ⊢ … = ↑(Fast.wino (w % 17179869184 + w / 17179869184 * 17179869184) (p + q * 17179869184)) - ↑(Fast.wino (w % 17179869184 + w / 17179869184 * 17179869184) (2 ^ 26 + 2 ^ 26 * 17179869184)) + 2 ^ 54 - …
  rw [Fast.wino_pack, Fast.wino_pack, Fast.wino_pack]
  --> ⊢ … = ↑((w % 17179869184 + p) * (w / 17179869184 + q)) - ↑((w % 17179869184 + 2 ^ 26) * (w / 17179869184 + 2 ^ 26)) + 2 ^ 54 - ↑((2 ^ 26 + p) * (2 ^ 26 + q))
  · push_cast; /-> ⊢ … = (↑(w % 17179869184) + ↑p) * (↑(w / 17179869184) + ↑q) - (↑(w % 17179869184) + 67108864) * (↑(w / 17179869184) + 67108864) + 2 ^ 54 - (67108864 + ↑p) * (67108864 + ↑q) -/ ring
  --> ⊢ 2 ^ 26 + p < 4294967296
  all_goals omega

theorem round_le (g S X H M : ℕ) : yround g S X H M < 17179869184 := by unfold yround; /-> ⊢ min ((S - min S X + H + 67108864 * g + g / 2 - (X - min S X) - M) / g) 536870912 < 17179869184 -/ omega

theorem round_spec {g S X H M r : ℕ} (hg : 0 < g) (h : r = yround g S X H M ∧ 0 < r ∧ r < 2 ^ 29) :
    |(S : ℝ) - X + H - M - (r - 2 ^ 26) * g| ≤ (g : ℝ) / 2 := by
  rw [yround] at h
  --> h : r = min ((S - min S X + H + 67108864 * g + g / 2 - (X - min S X) - M) / g) 536870912 ∧ 0 < r ∧ r < 2 ^ 29
  have e : (S - min S X + H + 67108864 * g + g / 2 - (X - min S X) - M) / g = r := by omega
  rw [Nat.div_eq_iff hg, show S - min S X + H + 67108864 * g + g / 2 - (X - min S X) = S + (H + 67108864 * g + g / 2) - X by
    clear * -; generalize 67108864 * g = y; omega] at e
  --> e : r * g ≤ S + (H + 67108864 * g + g / 2) - X - M ∧ S + (H + 67108864 * g + g / 2) - X - M ≤ r * g + g - 1
  have := Nat.mul_pos h.2.1 hg
  --> this : 0 < r * g
  clear h
  have : 2 * (S + H + 2 ^ 26 * g) ≤ 2 * (X + M + r * g) + g ∧ 2 * (X + M + r * g) ≤ 2 * (S + H + 2 ^ 26 * g) + g := by omega
  rify at this
  --> this : 2 * (↑S + ↑H + 2 ^ 26 * ↑g) ≤ 2 * (↑X + ↑M + ↑r * ↑g) + ↑g ∧ 2 * (↑X + ↑M + ↑r * ↑g) ≤ 2 * (↑S + ↑H + 2 ^ 26 * ↑g) + ↑g
  rw [abs_le]; /-> ⊢ -(↑g / 2) ≤ ↑S - ↑X + ↑H - ↑M - (↑r - 2 ^ 26) * ↑g ∧ ↑S - ↑X + ↑H - ↑M - (↑r - 2 ^ 26) * ↑g ≤ ↑g / 2 -/ constructor <;> linarith only [this]

theorem unpack {w i j x : ℕ} (f : ℕ → ℕ) (e : w = f i + f (i + 1) * 17179869184) (h : ∀ i, f i < 17179869184)
    (hi : i + j % 2 = j) (r : ybig w = 0) (hx : x = if j % 2 = 0 then w % 17179869184 else w / 17179869184) :
    x = f j ∧ 0 < x ∧ x < 2 ^ 29 := by
  rw [ybig] at r
  --> r : 1 - min (w % 17179869184) (w / 17179869184) + max (w % 17179869184) (w / 17179869184) / 536870912 = 0
  specialize h i
  --> h : f i < 17179869184
  rw [← hi]
  --> ⊢ x = f (i + j % 2) ∧ 0 < x ∧ x < 2 ^ 29
  obtain o | o := j.mod_two_eq_zero_or_one <;> rw [o] at hx ⊢
  --> hx : x = if 0 = 0 then w % 17179869184 else w / 17179869184;  o : j % 2 = 0
  --> ⊢ x = f (i + 0) ∧ 0 < x ∧ x < 2 ^ 29
  · rw [if_pos rfl] at hx; rw [add_zero]; /-> hx : x = w % 17179869184  ⊢ x = f i ∧ 0 < x ∧ x < 2 ^ 29 -/ omega
  --> hx : x = if 1 = 0 then w % 17179869184 else w / 17179869184;  o : j % 2 = 1
  --> ⊢ x = f (i + 1) ∧ 0 < x ∧ x < 2 ^ 29
  · rw [if_neg one_ne_zero] at hx; /-> hx : x = w / 17179869184 -/ omega

def weigh (x r : ℕ) : ℕ := v1dist (x % 17179869184) 67108864 * (r % 4294967296) + v1dist (x / 17179869184) 67108864 * (r / 4294967296)

def yabs (p q : ℕ) : ℕ := Fast.dot weigh yX yR ylastX ylastR 3 p q

theorem abs_eq (p d q b : ℕ) : yabsSum p d q b = ∑ k ∈ range b, yabs (16 * (p + d * k)) (q + 16 * k) := by
  obtain ⟨A, B, hA, hB⟩ : ∃ A B, yX = A ∧ yR = B := ⟨_, _, rfl, rfl⟩
  delta yabsSum yabs
  rewrite [hA, hB]; rfl

theorem square_eq (p : ℕ) : ysquare p = ∑ j ∈ range 16, ywino (yX (p + j) + 1152921504673955840) := by
  obtain ⟨A, hA⟩ : ∃ A, yX = A := ⟨_, rfl⟩
  delta ysquare
  rewrite [hA]; rfl

theorem abs_mul_le {p q P Q : ℝ} (hp : |p| ≤ P) (hq : |q| ≤ Q) : |p * q| ≤ P * Q :=
  abs_mul p q ▸ mul_le_mul hp hq (abs_nonneg q) ((abs_nonneg p).trans hp)

@[simps] def tables : Tables :=
  { k := 2 * v1h, nodes := v1nodes, cuts := v1cuts, rows := v1rows, slip := v1slip, wall := v1wall, blocks := v1blocks,
    shift := v1shift, nrm := v1nrm, slack := yslack, child := v1child, cum := v1cum, row := v1at, probe := v1probe,
    coord := v1coord, err := v1err }

def co (n i : ℕ) : ℝ := (yx n i - 2 ^ 26) / 2 ^ ysx n

def mix (x : ℕ → ℝ) (n : ℕ) : ℝ := ∑ i ∈ range (32 * ynb n), co n i * if i = 0 then 0 else x i

def debt (x : ℕ → ℝ) (w : ℕ) : ℝ := (w / 1024 : ℕ) / 2 ^ 50 * x (yctx w)

def pend (x : ℕ → ℝ) (n : ℕ) : ℝ := ∑ j ∈ range 4, debt x (ypend j n)

def vec (x : ℕ → ℝ) (n : ℕ) : ℝ := if yid n < v1nodes then x (yid n) else mix x n + pend x n

theorem debt_le' (w : ℕ) {e : ℕ} {v H : ℝ} (hH : 0 ≤ H) (h : v ≤ e / 2 ^ 60 * H) :
    (w / 1024 : ℕ) / 2 ^ 50 * v ≤ (ymul w e + 1 : ℕ) / 2 ^ 60 * H := by
  grw [h, Nat.cast_div_le, Nat.cast_succ (ymul _ _), ← (mul_spec _ _).2]
  --> ⊢ ↑w / ↑1024 / 2 ^ 50 * (↑e / 2 ^ 60 * H) ≤ ↑w * ↑e / 2 ^ 60 / 2 ^ 60 * H
  push_cast; /-> ⊢ ↑w / 1024 / 2 ^ 50 * (↑e / 2 ^ 60 * H) ≤ ↑w * ↑e / 2 ^ 60 / 2 ^ 60 * H -/ linarith only

theorem debt_le (w : ℕ) {e : ℕ} {v H : ℝ} (hH : 0 ≤ H) (h : |v| ≤ e / 2 ^ 60 * H) :
    |(w / 1024 : ℕ) / 2 ^ 50 * v| ≤ (ymul w e + 1 : ℕ) / 2 ^ 60 * H := by
  rw [abs_mul, abs_of_nonneg (by positivity)]; /-> ⊢ ↑(w / 1024) / 2 ^ 50 * |v| ≤ ↑(ymul w e + 1) / 2 ^ 60 * H -/ exact debt_le' w hH h

theorem E_spec {i a c : ℕ} {v H : ℝ} (hH : 0 ≤ H)
    (hx : i ≠ 0 → |v| ≤ (if c < v1cuts then v1err (v1at i a) c else v1nrm i a : ℕ) / 2 ^ 60 * H) :
    |if i = 0 then 0 else v| ≤ yE i a c / 2 ^ 28 * H := by
  by_cases h : i = 0
  --> h : i = 0
  · rw [if_pos h, abs_zero]; /-> ⊢ 0 ≤ ↑(yE i a c) / 2 ^ 28 * H -/ positivity
  --> h : ¬i = 0
  grw [if_neg h, hx h, yE, if_neg h, Nat.cast_succ (_ / _), ← (div_spec _ _).2]
  --> ⊢ ↑(if c < v1cuts then v1err (v1at i a) c else v1nrm i a) / 2 ^ 60 * H ≤ ↑(if c < v1cuts then v1err (v1at i a) c else v1nrm i a) / ↑4294967296 / 2 ^ 28 * H
  generalize ite (c < v1cuts) _ _ = e
  --> e : ℕ  ⊢ ↑e / 2 ^ 60 * H ≤ ↑e / ↑4294967296 / 2 ^ 28 * H
  push_cast; /-> ⊢ ↑e / 2 ^ 60 * H ≤ ↑e / 4294967296 / 2 ^ 28 * H -/ linarith only

variable (F : Facts) {n m a c i j w : ℕ} {H : ℝ} {x x' : ℕ → ℝ} (hn : n < yN)
include F

theorem norm_le (N : tables.Norm a H x) (ha : a < 18) (hi : i < 2 * v1h + yT) : |x i| ≤ v1nrm i a / 2 ^ 60 * H :=
  N.2 i (hi.trans_le F.y_basis.2.1) (F.y_at i hi a ha).1

theorem settle_spec (S : tables.Step a H x x') (hw : w % 1024 < yT) :
    debt x' w ≤ debt x (ymove w a) + ysettle w a / 2 ^ 60 * H := by
  have e : yctx w = 2 * v1h + w % 1024 := rfl
  have ⟨_, lt, _⟩ := F.y_basis
  --> left✝ : 0 < v1h;  lt : 2 * v1h + yT ≤ v1nodes
  --> right✝ : v1cuts ≤ yT ∧ yT ≤ 1024 ∧ ∀ c < v1cuts, 0 < v1blocks c ∧ 16 * v1blocks c ≤ v1h
  have ha := S.letter
  --> ha : a < 17
  unfold ymove ysettle
  --> ⊢ debt x' w ≤ debt x (if v1child (yctx w) a = 0 then 0 else 1024 * (w / 1024) + (v1child (yctx w) a - 2 * v1h)) + ↑(ymul w (if v1child (yctx w) a = 0 then v1nrm (yctx w) a else v1slip) + 1) / 2 ^ 60 * H
  split_ifs with h
  --> h : v1child (yctx w) a = 0  ⊢ debt x' w ≤ debt x 0 + ↑(ymul w (v1nrm (yctx w) a) + 1) / 2 ^ 60 * H
  · simpa [debt] using le_of_abs_le (debt_le w S.nrm.1 (norm_le F S.nrm (i := yctx w) (by omega) (by omega)))
  --> h : ¬v1child (yctx w) a = 0
  --> ⊢ debt x' w ≤ debt x (1024 * (w / 1024) + (v1child (yctx w) a - 2 * v1h)) + ↑(ymul w v1slip + 1) / 2 ^ 60 * H
  have l := debt_le' w S.nrm.1 (S.edge (yctx w) (lt_of_lt_of_le (by omega) lt) (.inr h))
  --> l : ↑(w / 1024) / 2 ^ 50 * (x' (yctx w) - (↑(tables.cum (yctx w) a) / 2 ^ 60 - 4) * x 0 - x (tables.child (yctx w) a)) ≤ ↑(ymul w tables.slip + 1) / 2 ^ 60 * H
  have := (F.y_at (yctx w) (by omega) a (by omega)).2
  --> this : yctx w = 0 ∨ a = 17 ∨ yctx w < 2 * v1h ∧ 1 < v1at (yctx w) a ∧ v1shift (v1at (yctx w) a) = v1shift 1 ∨ 2 * v1h ≤ yctx w ∧ (v1child (yctx w) a = 0 ∨ 2 * v1h ≤ v1child (yctx w) a ∧ v1child (yctx w) a < 2 * v1h + 1024 ∧ v1cum (yctx w) a = 4611686018427387904)
  dsimp only [tables] at l
  --> l : ↑(w / 1024) / 2 ^ 50 * (x' (yctx w) - (↑(v1cum (yctx w) a) / 2 ^ 60 - 4) * x 0 - x (v1child (yctx w) a)) ≤ ↑(ymul w v1slip + 1) / 2 ^ 60 * H
  generalize v1child _ a = c at *
  --> c : ℕ;  h : ¬c = 0;  l : ↑(w / 1024) / 2 ^ 50 * (… - x c) ≤ ↑(ymul w v1slip + 1) / 2 ^ 60 * H
  --> this : yctx w = 0 ∨ a = 17 ∨ … ∨ 2 * v1h ≤ yctx w ∧ (c = 0 ∨ 2 * v1h ≤ c ∧ c < 2 * v1h + 1024 ∧ …)
  --> ⊢ debt x' w ≤ debt x (1024 * (w / 1024) + (c - 2 * v1h)) + ↑(ymul w v1slip + 1) / 2 ^ 60 * H
  rw [show v1cum _ a = 2 ^ 62 by omega] at l
  --> l : ↑(w / 1024) / 2 ^ 50 * (x' (yctx w) - (↑(2 ^ 62) / 2 ^ 60 - 4) * x 0 - x c) ≤ ↑(ymul w v1slip + 1) / 2 ^ 60 * H
  rw [debt, debt, show yctx (_ + _) = c by rw [yctx]; omega, show (_ + _) / 1024 = w / 1024 by omega]
  --> ⊢ ↑(w / 1024) / 2 ^ 50 * x' (yctx w) ≤ ↑(w / 1024) / 2 ^ 50 * x c + ↑(ymul w v1slip + 1) / 2 ^ 60 * H
  push_cast at l ⊢; /-> l : ↑(w / 1024) / 2 ^ 50 * (x' (yctx w) - (4611686018427387904 / 2 ^ 60 - 4) * x 0 - x c) ≤ (↑(ymul w v1slip) + 1) / 2 ^ 60 * H  ⊢ ↑(w / 1024) / 2 ^ 50 * x' (yctx w) ≤ ↑(w / 1024) / 2 ^ 50 * x c + (↑(ymul w v1slip) + 1) / 2 ^ 60 * H -/ linarith only [l]

include hn

theorem dim_le : 0 < ynb n ∧ 32 * ynb n ≤ 2 * v1h := by
  have := F.y_basis.2.2.2.2 _ (F.y_vector n hn).1
  --> this : 0 < v1blocks (ycut n) ∧ 16 * v1blocks (ycut n) ≤ v1h
  unfold ynb; /-> ⊢ 0 < v1blocks (ycut n) ∧ 32 * v1blocks (ycut n) ≤ 2 * v1h -/ omega

theorem l1_ge (ha : a < 18) (hc : c ≤ v1cuts) :
    (∑ i ∈ range (32 * ynb n), |(yx n i : ℝ) - 2 ^ 26| * (yE i a c : ℝ)) / 2 ^ (ysx n + 28) ≤ (yl1 n (yrow a c) : ℝ) / 2 ^ 60 := by
  have d := (dim_le F hn).2
  --> d : 32 * ynb n ≤ 2 * v1h
  have : ylastX + 16 = 16 * yNX := by norm_num only [ylastX, yNX]
  obtain ⟨r1, r2⟩ := F.y_errors a ha c (by omega)
  --> r1 : yrow a c + v1h ≤ ylastR + 16
  --> r2 : ∀ p < v1h, yR (yrow a c + p) % 4294967296 = yE (2 * p) a c ∧ yR (yrow a c + p) / 4294967296 = yE (2 * p + 1) a c
  simp only [yl1, abs_eq, Nat.cast_succ]
  --> ⊢ … ≤ (↑(ydown (∑ k ∈ range (ynb n), yabs (16 * (ypos n + ystride n * k)) (yrow a c + 16 * k)) (ysx n + 28)) + 1) / 2 ^ 60
  rw [← (sum_pairs (fun i v => ydist v 67108864 * yE i a c) n).trans (sum_congr rfl fun b hb => by
    --> b : ℕ;  hb : b ∈ range (ynb n)
    --> ⊢ ∑ p ∈ range 16, (ydist (yX (16 * yblock n b + p) % 17179869184) 67108864 * yE (2 * (16 * b + p)) a c + ydist (yX (16 * yblock n b + p) / 17179869184) 67108864 * yE (2 * (16 * b + p) + 1) a c) = yabs (16 * (ypos n + ystride n * b)) (yrow a c + 16 * b)
    rw [mem_range] at hb
    --> hb : b < ynb n
    have := ((F.y_vector n hn).2.1 b hb).1
    --> this : yblock n b < yNX
    rw [yabs, ← yblock, Fast.dot_eq _ _ _ _ (by omega) (by omega)]
    --> ⊢ … = ∑ k ∈ range (4 * 3 + 4), weigh (yX (16 * yblock n b + k)) (yR (yrow a c + 16 * b + k))
    refine sum_congr rfl fun p hp => ?_
    --> p : ℕ;  hp : p ∈ range (4 * 3 + 4)
    --> ⊢ … + … = weigh (yX (16 * yblock n b + p)) (yR (yrow a c + 16 * b + p))
    simp only [weigh, add_assoc, r2 (16 * b + p) (by simp at hp; /-> hp : p < 16  ⊢ 16 * b + p < v1h -/ omega),
      show ∀ a b, v1dist a b = ydist a b by unfold v1dist ydist; omega] : _ = ∑ b ∈ _, yabs (16 * (ypos n + ystride n * b)) (yrow a c + 16 * b))]
  --> ⊢ … ≤ (↑(ydown (∑ i ∈ range (32 * ynb n), ydist (yx n i) 67108864 * yE i a c) (ysx n + 28)) + 1) / 2 ^ 60
  grw [← (down_spec _ _).2, Nat.cast_sum]
  --> ⊢ … ≤ (∑ x ∈ range (32 * ynb n), ↑(ydist (yx n x) 67108864 * yE x a c)) / 2 ^ (ysx n + 28)
  simp only [Nat.cast_mul, dist_spec]
  --> ⊢ … ≤ (∑ x ∈ range (32 * ynb n), |↑(yx n x) - ↑67108864| * ↑(yE x a c)) / 2 ^ (ysx n + 28)
  norm_num

theorem l1_spec (ha : a < 18) (hc : c ≤ v1cuts) (hH : 0 ≤ H)
    (hx : ∀ i < 2 * v1h, i ≠ 0 → |x i| ≤ (if c < v1cuts then v1err (v1at i a) c else v1nrm i a : ℕ) / 2 ^ 60 * H) :
    |mix x n| ≤ yl1 n (yrow a c) / 2 ^ 60 * H := by
  grw [← l1_ge F hn ha hc, mix, abs_sum_le_sum_abs, sum_div, sum_mul]
  --> ⊢ ∑ i ∈ range (32 * ynb n), |co n i * if i = 0 then 0 else x i| ≤ ∑ i ∈ range (32 * ynb n), |↑(yx n i) - 2 ^ 26| * ↑(yE i a c) / 2 ^ (ysx n + 28) * H
  refine sum_le_sum fun i hi => ?_
  --> i : ℕ;  hi : i ∈ range (32 * ynb n)
  --> ⊢ |co n i * if i = 0 then 0 else x i| ≤ |↑(yx n i) - 2 ^ 26| * ↑(yE i a c) / 2 ^ (ysx n + 28) * H
  grw [abs_mul, E_spec hH (hx i ((mem_range.1 hi).trans_le (dim_le F hn).2)), co, abs_div, abs_pow, abs_two]
  --> ⊢ |↑(yx n i) - 2 ^ 26| / 2 ^ ysx n * (↑(yE i a c) / 2 ^ 28 * H) ≤ …
  apply le_of_eq; /-> ⊢ |↑(yx n i) - 2 ^ 26| / 2 ^ ysx n * (↑(yE i a c) / 2 ^ 28 * H) = |↑(yx n i) - 2 ^ 26| * ↑(yE i a c) / 2 ^ (ysx n + 28) * H -/ ring

theorem price_spec (ha : a < 18) (N : tables.Norm a H x) : |pend x n| ≤ (∑ j ∈ range 4, yprice (ypend j n) a : ℕ) / 2 ^ 60 * H := by
  grw [pend, abs_sum_le_sum_abs, Nat.cast_sum, sum_div, sum_mul]
  --> ⊢ ∑ i ∈ range 4, |debt x (ypend i n)| ≤ ∑ i ∈ range 4, ↑(yprice (ypend i n) a) / 2 ^ 60 * H
  refine sum_le_sum fun j hj => ?_
  --> j : ℕ;  hj : j ∈ range 4  ⊢ |debt x (ypend j n)| ≤ ↑(yprice (ypend j n) a) / 2 ^ 60 * H
  unfold yprice
  --> ⊢ |debt x (ypend j n)| ≤ ↑(if ypend j n = 0 then 0 else ymul (ypend j n) (v1nrm (yctx (ypend j n)) a) + 1) / 2 ^ 60 * H
  split_ifs with h
  --> h : ypend j n = 0  ⊢ |debt x (ypend j n)| ≤ ↑0 / 2 ^ 60 * H
  · simp [h, debt]
  --> h : ¬ypend j n = 0
  --> ⊢ |debt x (ypend j n)| ≤ ↑(ymul (ypend j n) (v1nrm (yctx (ypend j n)) a) + 1) / 2 ^ 60 * H
  · exact debt_le _ N.1 (norm_le F N ha (Nat.add_lt_add_left ((F.y_source n hn).2.1 j (mem_range.1 hj)) _))

theorem pend_ge (P : tables.Proj a x x') :
    yamt n / 2 ^ 60 * x (2 * v1h + ycut n) + ∑ j ∈ range 4, debt x (if ysrc n = 0 then ymove (ypend j (ypar n)) (yltr n) else 0) ≤
      pend x n := by
  have hc := (F.y_vector n hn).1
  --> hc : ycut n < v1cuts
  have ⟨_, _, _, _, _⟩ := F.y_basis
  --> left✝³ : 0 < v1h;  left✝² : 2 * v1h + yT ≤ v1nodes;  left✝¹ : v1cuts ≤ yT;  left✝ : yT ≤ 1024
  --> right✝ : ∀ c < v1cuts, 0 < v1blocks c ∧ 16 * v1blocks c ≤ v1h
  have h := (sum_range_succ _ 4).symm.trans (sum_range_succ' (fun j => debt x (ypend j n)) 4)
  --> h : ∑ x_1 ∈ range 4, debt x (ypend x_1 n) + debt x (ypend 4 n) = ∑ k ∈ range 4, debt x (ypend (k + 1) n) + debt x (ypend 0 n)
  rw [debt, Nat.div_eq_of_lt (F.y_source n hn).1, Nat.cast_zero, zero_div, zero_mul, add_zero] at h
  --> h : ∑ x_1 ∈ range 4, debt x (ypend x_1 n) = ∑ k ∈ range 4, debt x (ypend (k + 1) n) + debt x (ypend 0 n)
  rw [pend, h, add_comm]
  --> ⊢ … + ↑(yamt n) / 2 ^ 60 * x (2 * v1h + ycut n) ≤ ∑ k ∈ range 4, debt x (ypend (k + 1) n) + debt x (ypend 0 n)
  refine add_le_add (sum_le_sum fun j _ => by rw [ypend.eq_def (j + 1), if_neg j.succ_ne_zero, Nat.add_sub_cancel]) ?_
  --> ⊢ ↑(yamt n) / 2 ^ 60 * x (2 * v1h + ycut n) ≤ debt x (ypend 0 n)
  rw [ypend, if_pos rfl, debt, yctx, show (_ + _) % 1024 = ycut n by omega, show (_ + _) / 1024 = yamt n / 1024 + 1 by omega]
  --> ⊢ ↑(yamt n) / 2 ^ 60 * x (2 * v1h + ycut n) ≤ ↑(yamt n / 1024 + 1) / 2 ^ 50 * x (2 * v1h + ycut n)
  refine mul_le_mul_of_nonneg_right ?_ (P _ hc).1
  --> ⊢ ↑(yamt n) / 2 ^ 60 ≤ ↑(yamt n / 1024 + 1) / 2 ^ 50
  grw [Nat.cast_succ, ← (div_spec _ _).2]
  --> ⊢ ↑(yamt n) / 2 ^ 60 ≤ ↑(yamt n) / ↑1024 / 2 ^ 50
  push_cast; /-> ⊢ ↑(yamt n) / 2 ^ 60 ≤ ↑(yamt n) / 1024 / 2 ^ 50 -/ linarith only

theorem copy_spec (P : tables.Proj a x x') (hi : i < v1nodes) (e : v1at i a = ysrc n) (h : ysrc n ≠ 0 ∨ yid n < v1nodes)
    (hc : c < 18) (off : yat n c = 0) : |x' i - ∑ j ∈ range (32 * ynb n), co n j * x j| ≤ pend x n := by
  obtain s | ⟨-, s⟩ | ⟨s, e1, e2⟩ := (F.y_source n hn).2.2
  --> s : ysrc n = 0 ∧ v1nodes ≤ yid n
  · omega
  --> s : ∀ a < 18, yat n a ≠ 0
  · exact absurd off (s c hc)
  --> s : 1 < ysrc n;  e1 : ysx n = v1shift (ysrc n);  e2 : ∀ j < 32 * ynb n, yx n j = v1coord (ysrc n) j
  grw [← pend_ge F hn P, sum_congr rfl fun j hj => by rw [co, e2 j (mem_range.1 hj), e1], yamt]
  --> ⊢ |x' i - ∑ j ∈ range (32 * ynb n), (↑(v1coord (ysrc n) j) - 2 ^ 26) / 2 ^ v1shift (ysrc n) * x j| ≤ ↑(if ysrc n = 0 then yl1 (ypar n) (yrow (yltr n) (ycut n)) else v1err (ysrc n) (ycut n)) / 2 ^ 60 * x (2 * v1h + ycut n) + ∑ j ∈ range 4, debt x (if ysrc n = 0 then ymove (ypend j (ypar n)) (yltr n) else 0)
  rw [← e] at s ⊢
  --> s : 1 < v1at i a
  --> ⊢ |x' i - ∑ j ∈ range (32 * ynb n), (↑(v1coord (v1at i a) j) - 2 ^ 26) / 2 ^ v1shift (v1at i a) * x j| ≤ ↑(if v1at i a = 0 then … else v1err (v1at i a) (ycut n)) / 2 ^ 60 * x (2 * v1h + ycut n) + ∑ j ∈ range 4, debt x (if v1at i a = 0 then ymove (ypend j (ypar n)) (yltr n) else 0)
  simp only [if_neg (ne_zero_of_lt s), debt, Nat.zero_div, Nat.cast_zero, zero_div, zero_mul, sum_const_zero, add_zero]
  --> ⊢ … ≤ ↑(v1err (v1at i a) (ycut n)) / 2 ^ 60 * x (2 * v1h + ycut n)
  exact (P _ (F.y_vector n hn).1).2 i hi s

theorem mix_eq : ∑ j ∈ range (32 * ynb n), co n j * x j = mix x n + co n 0 * x 0 := by
  obtain ⟨d, hd⟩ : ∃ d, 32 * ynb n = d + 1 := Nat.exists_eq_add_one.2 (by simp [dim_le F hn])
  simp [mix, hd, sum_range_succ']

theorem near_spec (P : tables.Proj 17 x x) (ha : a < 18) (off : yat n a = 0) :
    vec x n - mix x n ≤ pend x n ∧ |vec x n - mix x n| ≤ |pend x n| := by
  unfold vec
  --> ⊢ (if yid n < v1nodes then x (yid n) else mix x n + pend x n) - mix x n ≤ pend x n ∧ |(if yid n < v1nodes then x (yid n) else mix x n + pend x n) - mix x n| ≤ |pend x n|
  split_ifs with h
  --> h : yid n < v1nodes  ⊢ x (yid n) - mix x n ≤ pend x n ∧ |x (yid n) - mix x n| ≤ |pend x n|
  · have := copy_spec F hn P h (by simp [ysrc, yat, h]) (.inr h) ha off
    --> this : |x (yid n) - ∑ j ∈ range (32 * ynb n), co n j * x j| ≤ pend x n
    rw [mix_eq F hn, co, (F.y_vector n hn).2.2.1.resolve_left h.not_ge] at this
    --> this : |x (yid n) - (mix x n + (↑67108864 - 2 ^ 26) / 2 ^ ysx n * x 0)| ≤ pend x n
    norm_num at this
    --> this : |x (yid n) - mix x n| ≤ pend x n
    exact ⟨le_of_abs_le this, this.trans (le_abs_self _)⟩
  --> h : ¬yid n < v1nodes
  --> ⊢ mix x n + pend x n - mix x n ≤ pend x n ∧ |mix x n + pend x n - mix x n| ≤ |pend x n|
  · simp

theorem nu_spec (ha : a < 18) (N : tables.Norm a H x) (P : tables.Proj 17 x x) : |vec x n| ≤ ynu n a / 2 ^ 60 * H := by
  unfold ynu
  --> ⊢ |vec x n| ≤ ↑(if yat n a = 0 then yl1 n (yrow a v1cuts) + ∑ j ∈ range 4, yprice (ypend j n) a else v1nrm (yid n) a) / 2 ^ 60 * H
  split_ifs with h
  --> h : yat n a = 0
  --> ⊢ |vec x n| ≤ ↑(yl1 n (yrow a v1cuts) + ∑ j ∈ range 4, yprice (ypend j n) a) / 2 ^ 60 * H
  · grw [← add_sub_cancel (mix x n) (vec x n), abs_add_le, (near_spec F hn P ha h).2, price_spec F hn ha N,
      l1_spec F hn ha le_rfl N.1 fun i hi _ => by simpa using norm_le F N ha (by omega), Nat.cast_add, add_div, add_mul]
  --> h : ¬yat n a = 0  ⊢ |vec x n| ≤ ↑(v1nrm (yid n) a) / 2 ^ 60 * H
  · obtain ⟨s, h⟩ := ite_ne_right_iff.1 h
    --> s : yid n < v1nodes;  h : v1at (yid n) a ≠ 0
    rw [vec, if_pos s]; /-> ⊢ |x (yid n)| ≤ ↑(v1nrm (yid n) a) / 2 ^ 60 * H -/ exact N.2 _ s h

theorem dot_spec (ha : a < 17) (hj : j < 2 * v1h) :
    ∑ i ∈ range (32 * ynb n), (yx n i - 2 ^ 26 : ℝ) * (ycoef i a j - 2 ^ 26) =
      (product n (ycol a j) : ℝ) - yCX n + (ynb n * 288230376151711744 : ℕ) - yCM a (ycut n) j := by
  obtain ⟨m1, m2⟩ := F.y_matrix a ha j hj
  --> m1 : ycol a j + v1h ≤ ylastM + 16
  --> m2 : ∀ p < v1h, yM (ycol a j + p) = ycoef (2 * p + 1) a j + ycoef (2 * p) a j * 17179869184 ∧ ycoef (2 * p + 1) a j < 2147483648
  have := dim_le F hn
  --> this : 0 < ynb n ∧ 32 * ynb n ≤ 2 * v1h
  rw [sum_pairs fun i v => (v - 2 ^ 26 : ℝ) * (ycoef i a j - 2 ^ 26), product, F.y_square n hn, yCM, ← ynb, sum_blocks]
  simp only [square_eq, Nat.cast_sum, Nat.cast_mul, Nat.cast_ofNat,
    show (ynb n : ℝ) * 288230376151711744 = ∑ _ ∈ range (ynb n), ∑ _ ∈ range 16, 2 ^ 54 by norm_num,
    ← sum_sub_distrib, ← sum_add_distrib]
  refine sum_congr rfl fun b hb => sum_congr rfl fun p hp => ?_
  --> b : ℕ;  hb : b ∈ range (ynb n);  p : ℕ;  hp : p ∈ range 16
  --> ⊢ (↑(yX (16 * yblock n b + p) % 17179869184) - 2 ^ 26) * (↑(ycoef (2 * (16 * b + p)) a j) - 2 ^ 26) + (↑(yX (16 * yblock n b + p) / 17179869184) - 2 ^ 26) * (↑(ycoef (2 * (16 * b + p) + 1) a j) - 2 ^ 26) = ↑(Fast.wino (yX (16 * yblock n b + p)) (yM (min (ycol a j + 16 * b) ylastM + p))) - ↑(ywino (yX (16 * yblock n b + p) + 1152921504673955840)) + 2 ^ 54 - ↑(ywino (1152921504673955840 + yM (ycol a j + (16 * b + p))))
  rw [mem_range] at hb hp
  --> hb : b < ynb n;  hp : p < 16
  have := ((F.y_vector n hn).2.1 b hb).1
  --> this : yblock n b < yNX
  have r := F.y_range (16 * yblock n b + p) (by omega)
  --> r : ybig (yX (16 * yblock n b + p)) = 0
  obtain ⟨e, lt⟩ := m2 (16 * b + p) (by omega)
  --> e : yM (ycol a j + (16 * b + p)) = ycoef (2 * (16 * b + p) + 1) a j + ycoef (2 * (16 * b + p)) a j * 17179869184
  --> lt : ycoef (2 * (16 * b + p) + 1) a j < 2147483648
  rw [min_eq_left (by omega), add_assoc (ycol a j), e]
  --> ⊢ … = ↑(Fast.wino (yX (16 * yblock n b + p)) (ycoef (2 * (16 * b + p) + 1) a j + ycoef (2 * (16 * b + p)) a j * 17179869184)) - … + 2 ^ 54 - ↑(ywino (1152921504673955840 + (ycoef (2 * (16 * b + p) + 1) a j + ycoef (2 * (16 * b + p)) a j * 17179869184)))
  exact wino_spec _ r lt

theorem coord_spec (h : ysrc n = 0) (e1 : ypar n = m) (e2 : yltr n = a) (hj : j < 32 * ynb n) :
    yx n j = yround (two (ysx m + v1shift 1 - ysx n)) (product m (ycol a j)) (yCX m) (ynb m * 288230376151711744)
      (yCM a (ycut m) j) ∧ 0 < yx n j ∧ yx n j < 2 ^ 29 := by
  obtain ⟨lt, o1, o2, s⟩ := (F.y_vector n hn).2.1 (j / 32) (by omega)
  --> lt : yblock n (j / 32) < yNX;  o1 : yown (yblock n (j / 32)) / 64 = n
  --> o2 : yown (yblock n (j / 32)) % 64 = j / 32;  s : ysrc n ≠ 0 ∨ ystray (ypar n) (yblock n (j / 32)) = 0
  have e := computed F _ lt (by rw [o1]; omega) (j % 32 / 2) (by omega)
  --> e : yX (16 * yblock n (j / 32) + j % 32 / 2) = entry product yCX (yown (yblock n (j / 32)) / 64) (yown (yblock n (j / 32)) % 64 * 32 + j % 32 / 2 * 2)
  rw [o1, o2, entry, if_pos h, e1, e2, ypack] at e
  rw [← yshift]
  --> ⊢ yx n j = yround (two (ysx m + yshift - ysx n)) (product m (ycol a j)) (yCX m) (ynb m * 288230376151711744) (yCM a (ycut m) j) ∧ 0 < yx n j ∧ yx n j < 2 ^ 29
  exact unpack (fun j => yround _ (product m (ycol a j)) _ _ (yCM a _ j)) e (fun _ => round_le ..) (by omega)
    (F.y_range _ (by omega)) (yx.eq_1 ..)

theorem slip_spec (S : tables.Step a H x x') (hm : m < yN) (e1 : ypar m = n) (e2 : yltr m = a) (e3 : ysrc m = 0)
    (hs : ysx m ≤ ysx n + v1shift 1) :
    |mix x' n - ∑ j ∈ range (32 * ynb m), co m j * x j| ≤ yamt m / 2 ^ 60 * x (2 * v1h + ycut m) + yslip m / 2 ^ 60 * H := by
  have ha := S.letter
  --> ha : a < 17
  have hH := S.nrm.1
  --> hH : 0 ≤ H
  have := F.y_basis.2.1
  --> this : 2 * v1h + yT ≤ v1nodes
  have hc := (F.y_vector m hm).1
  --> hc : ycut m < v1cuts
  obtain ⟨g0, P⟩ := S.proj _ hc
  --> g0 : 0 ≤ x (tables.k + ycut m)
  --> P : ∀ n < tables.nodes, 1 < tables.row n a → |x' n - ∑ i ∈ range (32 * tables.blocks (ycut m)), (↑(tables.coord (tables.row n a) i) - 2 ^ 26) / 2 ^ tables.shift (tables.row n a) * x i| ≤ ↑(tables.err (tables.row n a) (ycut m)) / 2 ^ 60 * x (tables.k + ycut m)
  dsimp only [tables] at g0 P
  --> g0 : 0 ≤ x (2 * v1h + ycut m)
  --> P : ∀ n < v1nodes, 1 < v1at n a → |x' n - ∑ i ∈ range (32 * v1blocks (ycut m)), (↑(v1coord (v1at n a) i) - 2 ^ 26) / 2 ^ v1shift (v1at n a) * x i| ≤ ↑(v1err (v1at n a) (ycut m)) / 2 ^ 60 * x (2 * v1h + ycut m)
  have h := l1_spec F hn (a := a) (by omega) hc.le g0
    (x := fun i => x' i - ∑ j ∈ range (32 * ynb m), (v1coord (v1at i a) j - 2 ^ 26) / 2 ^ v1shift 1 * x j) fun i hi i0 => by
    --> i : ℕ;  hi : i < 2 * v1h;  i0 : i ≠ 0
    --> ⊢ |x' i - ∑ j ∈ range (32 * ynb m), (↑(v1coord (v1at i a) j) - 2 ^ 26) / 2 ^ v1shift 1 * x j| ≤ ↑(if ycut m < v1cuts then v1err (v1at i a) (ycut m) else v1nrm i a) / 2 ^ 60 * x (2 * v1h + ycut m)
    have := (F.y_at i (by omega) a (by omega)).2
    --> this : i = 0 ∨ a = 17 ∨ i < 2 * v1h ∧ 1 < v1at i a ∧ v1shift (v1at i a) = v1shift 1 ∨ 2 * v1h ≤ i ∧ (v1child i a = 0 ∨ 2 * v1h ≤ v1child i a ∧ v1child i a < 2 * v1h + 1024 ∧ v1cum i a = 4611686018427387904)
    rw [if_pos hc, show v1shift 1 = v1shift (v1at i a) by omega]
    --> ⊢ |x' i - ∑ j ∈ range (32 * ynb m), (↑(v1coord (v1at i a) j) - 2 ^ 26) / 2 ^ v1shift (v1at i a) * x j| ≤ ↑(v1err (v1at i a) (ycut m)) / 2 ^ 60 * x (2 * v1h + ycut m)
    exact P i (by omega) (by omega)
  --> h : |mix (fun i => x' i - ∑ j ∈ range (32 * ynb m), (↑(v1coord (v1at i a) j) - 2 ^ 26) / 2 ^ v1shift 1 * x j) n| ≤ ↑(yl1 n (yrow a (ycut m))) / 2 ^ 60 * x (2 * v1h + ycut m)
  grw [abs_sub_le _ (∑ j ∈ range (32 * ynb m), (∑ i ∈ range (32 * ynb n), (yx n i - 2 ^ 26 : ℝ) * (ycoef i a j - 2 ^ 26)) /
    2 ^ (ysx n + v1shift 1) * x j), yamt, if_pos e3, e1, e2]
  --> ⊢ |mix x' n - ∑ j ∈ range (32 * ynb m), (∑ i ∈ range (32 * ynb n), (↑(yx n i) - 2 ^ 26) * (↑(ycoef i a j) - 2 ^ 26)) / 2 ^ (ysx n + v1shift 1) * x j| + |∑ j ∈ range (32 * ynb m), (∑ i ∈ range (32 * ynb n), (↑(yx n i) - 2 ^ 26) * (↑(ycoef i a j) - 2 ^ 26)) / 2 ^ (ysx n + v1shift 1) * x j - …| ≤ ↑(yl1 n (yrow a (ycut m))) / 2 ^ 60 * x (2 * v1h + ycut m) + ↑(yslip m) / 2 ^ 60 * H
  refine add_le_add (h.trans_eq' (congrArg _ ?_)) ?_
  --> ⊢ mix (fun i => x' i - ∑ j ∈ range (32 * ynb m), (↑(v1coord (v1at i a) j) - 2 ^ 26) / 2 ^ v1shift 1 * x j) n = …
  · simp only [sum_div, sum_mul, mix]
    --> ⊢ (∑ x_1 ∈ range (32 * ynb n), co n x_1 * if x_1 = 0 then 0 else x' x_1 - ∑ j ∈ range (32 * ynb m), (↑(v1coord (v1at x_1 a) j) - 2 ^ 26) / 2 ^ v1shift 1 * x j) = (∑ i ∈ range (32 * ynb n), co n i * if i = 0 then 0 else x' i) - ∑ x_1 ∈ range (32 * ynb m), ∑ i ∈ range (32 * ynb n), (↑(yx n i) - 2 ^ 26) * (↑(ycoef i a x_1) - 2 ^ 26) / 2 ^ (ysx n + v1shift 1) * x x_1
    rw [sum_comm, ← sum_sub_distrib]
    --> ⊢ … = ∑ x_1 ∈ range (32 * ynb n), ((co n x_1 * if x_1 = 0 then 0 else x' x_1) - ∑ x_2 ∈ range (32 * ynb m), (↑(yx n x_1) - 2 ^ 26) * (↑(ycoef x_1 a x_2) - 2 ^ 26) / 2 ^ (ysx n + v1shift 1) * x x_2)
    refine sum_congr rfl fun i _ => ?_
    --> i : ℕ;  x✝ : i ∈ range (32 * ynb n)
    --> ⊢ (co n i * if i = 0 then 0 else x' i - ∑ j ∈ range (32 * ynb m), (↑(v1coord (v1at i a) j) - 2 ^ 26) / 2 ^ v1shift 1 * x j) = (co n i * if i = 0 then 0 else x' i) - ∑ x_1 ∈ range (32 * ynb m), (↑(yx n i) - 2 ^ 26) * (↑(ycoef i a x_1) - 2 ^ 26) / 2 ^ (ysx n + v1shift 1) * x x_1
    unfold ycoef; split_ifs
    --> h✝ : i = 0
    --> ⊢ co n i * 0 = co n i * 0 - ∑ x_1 ∈ range (32 * ynb m), (↑(yx n i) - 2 ^ 26) * (↑67108864 - 2 ^ 26) / 2 ^ (ysx n + v1shift 1) * x x_1
    · norm_num
    --> h✝ : ¬i = 0
    --> ⊢ co n i * (x' i - …) = co n i * x' i - ∑ x_1 ∈ range (32 * ynb m), (↑(yx n i) - 2 ^ 26) * (↑(v1coord (v1at i a) x_1) - 2 ^ 26) / 2 ^ (ysx n + v1shift 1) * x x_1
    rw [mul_sub, mul_sum, co]
    --> ⊢ (↑(yx n i) - 2 ^ 26) / 2 ^ ysx n * x' i - ∑ i_1 ∈ range (32 * ynb m), (↑(yx n i) - 2 ^ 26) / 2 ^ ysx n * ((↑(v1coord (v1at i a) i_1) - 2 ^ 26) / 2 ^ v1shift 1 * x i_1) = (↑(yx n i) - 2 ^ 26) / 2 ^ ysx n * x' i - …
    congr 2; ext j; /-> j : ℕ  ⊢ (↑(yx n i) - 2 ^ 26) / 2 ^ ysx n * ((↑(v1coord (v1at i a) j) - 2 ^ 26) / 2 ^ v1shift 1 * x j) = (↑(yx n i) - 2 ^ 26) * (↑(v1coord (v1at i a) j) - 2 ^ 26) / 2 ^ (ysx n + v1shift 1) * x j -/ ring
  --> ⊢ … ≤ ↑(yslip m) / 2 ^ 60 * H
  grw [yslip, Nat.cast_succ, ← (down_spec _ _).2, ← sum_sub_distrib, abs_sum_le_sum_abs, yunit, Nat.cast_sum, sum_div, sum_mul]
  --> ⊢ ∑ i ∈ range (32 * ynb m), |(∑ i_1 ∈ range (32 * ynb n), (↑(yx n i_1) - 2 ^ 26) * (↑(ycoef i_1 a i) - 2 ^ 26)) / 2 ^ (ysx n + v1shift 1) * x i - co m i * x i| ≤ ∑ i ∈ range (32 * v1blocks (ycut m)), ↑(v1nrm i 17 / 281474976710656 + 1) / 2 ^ (ysx m + 13) * H
  refine sum_le_sum fun j hj => ?_
  --> j : ℕ;  hj : j ∈ range (32 * ynb m)
  --> ⊢ |(∑ i ∈ range (32 * ynb n), (↑(yx n i) - 2 ^ 26) * (↑(ycoef i a j) - 2 ^ 26)) / 2 ^ (ysx n + v1shift 1) * x j - co m j * x j| ≤ ↑(v1nrm j 17 / 281474976710656 + 1) / 2 ^ (ysx m + 13) * H
  rw [mem_range] at hj
  --> hj : j < 32 * ynb m
  have := dim_le F hm
  --> this : 0 < ynb m ∧ 32 * ynb m ≤ 2 * v1h
  obtain ⟨g, hg⟩ := Nat.exists_eq_add_of_le hs
  --> g : ℕ;  hg : ysx n + v1shift 1 = ysx m + g
  have r := round_spec (Nat.two_pow_pos _) (coord_spec F hm e3 e1 e2 hj)
  --> r : |↑(product n (ycol a j)) - ↑(yCX n) + ↑(ynb n * 288230376151711744) - ↑(yCM a (ycut n) j) - (↑(yx m j) - 2 ^ 26) * ↑(2 ^ (ysx n + v1shift 1 - ysx m))| ≤ ↑(2 ^ (ysx n + v1shift 1 - ysx m)) / 2
  rw [← dot_spec F hn ha (by omega), hg, Nat.add_sub_cancel_left] at r
  --> r : |∑ i ∈ range (32 * ynb n), (↑(yx n i) - 2 ^ 26) * (↑(ycoef i a j) - 2 ^ 26) - (↑(yx m j) - 2 ^ 26) * ↑(2 ^ g)| ≤ ↑(2 ^ g) / 2
  grw [← sub_mul, abs_mul, norm_le F S.before (by omega) (by omega), Nat.cast_succ, ← (div_spec _ _).2, hg,
    show co m j = (yx m j - 2 ^ 26) * (2 ^ g : ℕ) / 2 ^ (ysx m + g) by push_cast [co, pow_add]; /-> ⊢ (↑(yx m j) - 2 ^ 26) / 2 ^ ysx m = (↑(yx m j) - 2 ^ 26) * 2 ^ g / (2 ^ ysx m * 2 ^ g) -/ field_simp,
    ← sub_div, abs_div, r, abs_pow, abs_two]
  --> ⊢ ↑(2 ^ g) / 2 / 2 ^ (ysx m + g) * (↑(v1nrm j 17) / 2 ^ 60 * H) ≤ ↑(v1nrm j 17) / ↑281474976710656 / 2 ^ (ysx m + 13) * H
  apply le_of_eq; push_cast [pow_add]; field_simp; /-> ⊢ ↑(v1nrm j 17) * H * 281474976710656 = 2 ^ 48 * ↑(v1nrm j 17) * H -/ ring

theorem split_spec (h : ¬yid n < v1nodes) (hx : |x 0| ≤ H) :
    ∑ j ∈ range (32 * ynb n), co n j * x j + pend x n ≤ (ybet n / 2 ^ 60 - 4) * x 0 + vec x n + 1 / 2 ^ 60 * H := by
  have e := (F.y_vector n hn).2.2.2.resolve_left h
  --> e : ybet n + ydown (67108864 - yx n 0) (ysx n) = 4611686018427387904 + ydown (yx n 0 - 67108864) (ysx n)
  have : |co n 0 - (ybet n / 2 ^ 60 - 4)| ≤ 1 / 2 ^ 60 := by
    have p := down_spec (yx n 0 - 67108864) (ysx n)
    --> p : ↑(ydown (yx n 0 - 67108864) (ysx n)) / 2 ^ 60 ≤ ↑(yx n 0 - 67108864) / 2 ^ ysx n ∧ ↑(yx n 0 - 67108864) / 2 ^ ysx n ≤ (↑(ydown (yx n 0 - 67108864) (ysx n)) + 1) / 2 ^ 60
    have q := down_spec (67108864 - yx n 0) (ysx n)
    --> q : ↑(ydown (67108864 - yx n 0) (ysx n)) / 2 ^ 60 ≤ ↑(67108864 - yx n 0) / 2 ^ ysx n ∧ ↑(67108864 - yx n 0) / 2 ^ ysx n ≤ (↑(ydown (67108864 - yx n 0) (ysx n)) + 1) / 2 ^ 60
    rw [cast_tsub] at p
    --> p : … ≤ (↑(67108864 - yx n 0) + ↑(yx n 0) - ↑67108864) / 2 ^ ysx n ∧ (↑(67108864 - yx n 0) + ↑(yx n 0) - ↑67108864) / 2 ^ ysx n ≤ …
    rify at e
    --> e : ↑(ybet n) + ↑(ydown (67108864 - yx n 0) (ysx n)) = 4611686018427387904 + ↑(ydown (yx n 0 - 67108864) (ysx n))
    simp only [co, sub_div, add_div] at p ⊢
    --> p : … ≤ ↑(67108864 - yx n 0) / 2 ^ ysx n + ↑(yx n 0) / 2 ^ ysx n - ↑67108864 / 2 ^ ysx n ∧ ↑(67108864 - yx n 0) / 2 ^ ysx n + ↑(yx n 0) / 2 ^ ysx n - ↑67108864 / 2 ^ ysx n ≤ … / 2 ^ 60 + 1 / 2 ^ 60
    --> ⊢ |↑(yx n 0) / 2 ^ ysx n - 2 ^ 26 / 2 ^ ysx n - (↑(ybet n) / 2 ^ 60 - 4)| ≤ 1 / 2 ^ 60
    norm_num only at p q ⊢
    --> p : … / 1152921504606846976 ≤ … - 67108864 / 2 ^ ysx n ∧ … - 67108864 / 2 ^ ysx n ≤ … / 1152921504606846976 + 1 / 1152921504606846976
    --> q : … / 1152921504606846976 ≤ ↑(67108864 - yx n 0) / 2 ^ ysx n ∧ ↑(67108864 - yx n 0) / 2 ^ ysx n ≤ … / 1152921504606846976
    --> ⊢ |↑(yx n 0) / 2 ^ ysx n - 67108864 / 2 ^ ysx n - (↑(ybet n) / 1152921504606846976 - 4)| ≤ 1 / 1152921504606846976
    rw [abs_le]; /-> ⊢ -(1 / 1152921504606846976) ≤ … ∧ ↑(yx n 0) / 2 ^ ysx n - 67108864 / 2 ^ ysx n - (↑(ybet n) / 1152921504606846976 - 4) ≤ 1 / 1152921504606846976 -/ constructor <;> linarith only [p, q, e]
  rw [mix_eq F hn, vec, if_neg h]
  --> ⊢ mix x n + co n 0 * x 0 + pend x n ≤ (↑(ybet n) / 2 ^ 60 - 4) * x 0 + (mix x n + pend x n) + 1 / 2 ^ 60 * H
  linarith only [le_of_abs_le (abs_mul_le this hx)]

theorem edge_spec (S : tables.Step a H x x') (h : n = 0 ∨ ykid n a ≠ 0) (hm : ykid n a = m) :
    vec x' n ≤ (ybet m / 2 ^ 60 - 4) * x 0 + vec x m + yerr m / 2 ^ 60 * H := by
  have ha := S.letter
  --> ha : a < 17
  have lt := ((F.y_links n hn _ ha).neg_resolve_left h).1
  --> lt : ykid n a < yN
  have E := (F.y_edge n hn _ ha).neg_resolve_left h
  --> E : yid (ykid n a) < v1nodes ∧ yid n < v1nodes ∧ v1child (yid n) a = yid (ykid n a) ∧ (yid n = 0 ∨ yid (ykid n a) ≠ 0) ∧ v1cum (yid n) a = ybet (ykid n a) ∨ v1nodes ≤ yid (ykid n a) ∧ ypar (ykid n a) = n ∧ yltr (ykid n a) = a ∧ (ysrc (ykid n a) ≠ 0 ∨ ysx (ykid n a) ≤ ysx n + v1shift 1)
  rw [hm] at lt E
  --> lt : m < yN
  --> E : yid m < v1nodes ∧ yid n < v1nodes ∧ v1child (yid n) a = yid m ∧ (yid n = 0 ∨ yid m ≠ 0) ∧ v1cum (yid n) a = ybet m ∨ v1nodes ≤ yid m ∧ ypar m = n ∧ yltr m = a ∧ (ysrc m ≠ 0 ∨ ysx m ≤ ysx n + v1shift 1)
  obtain ⟨s, s', e1, e2, e3⟩ | ⟨s, e1, e2, E⟩ := E
  --> s : yid m < v1nodes;  s' : yid n < v1nodes;  e1 : v1child (yid n) a = yid m
  --> e2 : yid n = 0 ∨ yid m ≠ 0;  e3 : v1cum (yid n) a = ybet m
  · have := S.edge _ s' (e1 ▸ e2 :)
    --> this : x' (yid n) - (↑(tables.cum (yid n) a) / 2 ^ 60 - 4) * x 0 - x (tables.child (yid n) a) ≤ ↑tables.slip / 2 ^ 60 * H
    simp only [vec, yerr, s, s', ↓reduceIte, tables, e1, e3] at this ⊢
    --> this : x' (yid n) - (↑(ybet m) / 2 ^ 60 - 4) * x 0 - x (yid m) ≤ ↑v1slip / 2 ^ 60 * H
    --> ⊢ x' (yid n) ≤ (↑(ybet m) / 2 ^ 60 - 4) * x 0 + x (yid m) + ↑v1slip / 2 ^ 60 * H
    linarith only [this]
  --> s : v1nodes ≤ yid m;  e1 : ypar m = n;  e2 : yltr m = a;  E : ysrc m ≠ 0 ∨ ysx m ≤ ysx n + v1shift 1
  have l := split_spec F lt s.not_gt S.unit
  --> l : ∑ j ∈ range (32 * ynb m), co m j * x j + pend x m ≤ (↑(ybet m) / 2 ^ 60 - 4) * x 0 + vec x m + 1 / 2 ^ 60 * H
  rw [yerr, if_neg s.not_gt, e1, e2]
  --> ⊢ vec x' n ≤ … + ↑((if ysrc m = 0 then yslip m + ∑ j ∈ range 4, ysettle (ypend j n) a else 0) + 1) / 2 ^ 60 * H
  have e : yat n a = ysrc m := by rw [ysrc, if_neg s.not_gt, e1, e2]
  split_ifs with e3 <;> push_cast
  --> e3 : ysrc m = 0
  --> ⊢ vec x' n ≤ … + (↑(yslip m) + ∑ x ∈ range 4, ↑(ysettle (ypend x n) a) + 1) / 2 ^ 60 * H
  · have h1 := pend_ge F lt S.proj
    --> h1 : ↑(yamt m) / 2 ^ 60 * x (2 * v1h + ycut m) + ∑ j ∈ range 4, debt x (if ysrc m = 0 then ymove (ypend j (ypar m)) (yltr m) else 0) ≤ pend x m
    have h2 := sum_le_sum fun j hj => settle_spec F S ((F.y_source n hn).2.1 j (mem_range.1 hj))
    --> h2 : ∑ i ∈ range 4, debt x' (ypend i n) ≤ ∑ i ∈ range 4, (debt x (ymove (ypend i n) a) + ↑(ysettle (ypend i n) a) / 2 ^ 60 * H)
    simp only [e1, e2, e3, if_true, sum_add_distrib, ← sum_mul, ← sum_div] at h1 h2
    --> h1 : ↑(yamt m) / 2 ^ 60 * x (2 * v1h + ycut m) + ∑ x_1 ∈ range 4, debt x (ymove (ypend x_1 n) a) ≤ pend x m
    --> h2 : ∑ i ∈ range 4, debt x' (ypend i n) ≤ ∑ x_1 ∈ range 4, debt x (ymove (ypend x_1 n) a) + (∑ i ∈ range 4, ↑(ysettle (ypend i n) a)) / 2 ^ 60 * H
    linarith only [l, h1, h2.trans_eq' (pend.eq_1 ..).symm, (near_spec F hn S.after (by omega) (e.trans e3)).1,
      le_of_abs_le (slip_spec F hn S lt e1 e2 e3 (by omega))]
  --> e3 : ¬ysrc m = 0  ⊢ vec x' n ≤ (↑(ybet m) / 2 ^ 60 - 4) * x 0 + vec x m + 1 / 2 ^ 60 * H
  · have s' := (ite_ne_right_iff.1 (e.trans_ne e3)).1
    --> s' : yid n < v1nodes
    rw [vec, if_pos s']
    --> ⊢ x' (yid n) ≤ (↑(ybet m) / 2 ^ 60 - 4) * x 0 + vec x m + 1 / 2 ^ 60 * H
    linarith only [l, le_of_abs_le (copy_spec F lt S.proj s' ((if_pos s').symm.trans e) (.inl e3) (c := 0) (by omega) (if_neg s.not_gt))]

end
end Pattern

end

section -- Pattern.Atoms


/-! A better upper bound on the vector of a node, by comparison with an atom. -/

namespace Pattern
open Finset Numerics
noncomputable section

attribute [local irreducible] ymul ydown yx ynu yE yloss ylossSum ypick yceil ycut yX yY yR yown ypos ystride

theorem loss_spec (x l d : ℕ) :
    |(x : ℝ) - 2 ^ 26 - l / 2 ^ 30 * (d - 2 ^ 26)| ≤ |(x : ℝ) - 2 ^ 26| + 8 * (yloss x l d : ℝ) - 2 ^ 26 := by
  have e (a b) : (v1dist a b : ℝ) = |(a : ℝ) - b| := by rw [v1dist, Nat.cast_sub min_le_max]; /-> ⊢ ↑(max a b) - ↑(min a b) = |↑a - ↑b| -/ simp [max_sub_min_eq_abs']
  have h : v1dist (x * 1073741824 + l * 67108864) (l * d + 72057594037927936) + 2 ^ 56 ≤ 2 ^ 33 * yloss x l d + v1dist x 67108864 * 2 ^ 30 := by
    rw [yloss]; /-> ⊢ … ≤ 2 ^ 33 * ((v1dist (x * 1073741824 + l * 67108864) (l * d + 72057594037927936) + 72057602627862527 - v1dist x 67108864 * 1073741824) / 8589934592) + v1dist x 67108864 * 2 ^ 30 -/ omega
  rify [e] at h
  --> h : |↑x * 1073741824 + ↑l * 67108864 - (↑l * ↑d + 72057594037927936)| + 2 ^ 56 ≤ 2 ^ 33 * ↑(yloss x l d) + |↑x - 67108864| * 2 ^ 30
  rw [show (x * 1073741824 + l * 67108864 - (l * d + 72057594037927936) : ℝ) = 2 ^ 30 * (x - 2 ^ 26 - l / 2 ^ 30 * (d - 2 ^ 26)) by ring,
    abs_mul, abs_pow, abs_two, show (67108864 : ℝ) = 2 ^ 26 by norm_num] at h
  --> h : 2 ^ 30 * |↑x - 2 ^ 26 - ↑l / 2 ^ 30 * (↑d - 2 ^ 26)| + 2 ^ 56 ≤ 2 ^ 33 * ↑(yloss x l d) + |↑x - 2 ^ 26| * 2 ^ 30
  linarith only [h]

theorem loss_lt {w l d : ℕ} (hw : ybig w = 0) (hl : l ≤ 8589934592) (hd : d ≤ 134217728) (y : ℕ) :
    (yloss (w % 17179869184) l d + y * 4294967296) % 4294967296 = yloss (w % 17179869184) l d ∧
      (yloss (w % 17179869184) l d + y * 4294967296) / 4294967296 = y := by
  suffices yloss (w % 17179869184) l d < 4294967296 by omega
  have hx : w % 17179869184 ≤ 536870912 := by rw [ybig] at hw; omega
  grw [yloss, Nat.sub_le, v1dist, Nat.sub_le, hx, hl, hd]
  --> ⊢ (max (536870912 * 1073741824 + 8589934592 * 67108864) (8589934592 * 134217728 + 72057594037927936) + 72057602627862527) / 8589934592 < 4294967296
  norm_num

theorem Y_eq (p : ℕ) : yY p = let f (x i) := yloss x (ypick (yown (p / 16) / 64) / 1024) (yD (ypick (yown (p / 16) / 64) % 1024) i)
    f (yX p % 17179869184) (2 * (16 * (yown (p / 16) % 64) + p % 16)) +
      f (yX p / 17179869184) (2 * (16 * (yown (p / 16) % 64) + p % 16) + 1) * 4294967296 := by
  obtain ⟨A, B, C, D, E, a, b, c, d, e⟩ : ∃ A B C D E, yX = A ∧ ypick = B ∧ yown = C ∧ yD = D ∧ yloss = E := ⟨_, _, _, _, _, rfl, rfl, rfl, rfl, rfl⟩
  delta yY
  rewrite [a, b, c, d, e]; rfl

def ylosses (p q : ℕ) : ℕ := Fast.dot (fun x r => x % 4294967296 * (r % 4294967296) + x / 4294967296 * (r / 4294967296)) yY yR ylastX ylastR 3 p q

theorem losses_eq (p d q b : ℕ) : ylossSum p d q b = ∑ k ∈ range b, ylosses (16 * (p + d * k)) (q + 16 * k) := by
  obtain ⟨A, B, hA, hB⟩ : ∃ A B, yY = A ∧ yR = B := ⟨_, _, rfl, rfl⟩
  delta ylossSum ylosses
  rewrite [hA, hB]; rfl

theorem hi_eq (n a : ℕ) : yhi n a = ynu n a - if a < 17 ∧ yat n a = 0 then ydown (yweights a (ycut n) -
    (∑ b ∈ range (v1blocks (ycut n)), ylosses (16 * (ypos n + ystride n * b)) (yrow a v1cuts + 16 * b) +
      ymul (ypick n / 1024 * 1073741824) (yceil (ypick n % 1024) a (ycut n)) + 1)) (ysx n + 25) else 0 := by
  obtain ⟨A, B, C, D, E, G, a, b, c, d, e, g⟩ : ∃ A B C D E G, ynu = A ∧ ypick = B ∧ ydown = C ∧ ymul = D ∧ ylossSum = E ∧ yweights = G :=
    ⟨_, _, _, _, _, _, rfl, rfl, rfl, rfl, rfl, rfl⟩
  --> ⊢ yhi n a✝ = ynu n a✝ - if a✝ < 17 ∧ yat n a✝ = 0 then ydown (yweights a✝ (ycut n) - (∑ b ∈ range (v1blocks (ycut n)), ylosses (16 * (ypos n + ystride n * b)) (yrow a✝ v1cuts + 16 * b) + ymul (ypick n / 1024 * 1073741824) (yceil (ypick n % 1024) a✝ (ycut n)) + 1)) (ysx n + 25) else 0
  delta yhi
  rewrite [← losses_eq, a, b, c, d, e, g]; rfl

variable (F : Facts) {n a c j : ℕ} {H : ℝ} {x x' : ℕ → ℝ} (S : tables.Step a H x x')
include F

theorem losses_spec (hn : n < yN) (ha : a < 18) :
    ∑ b ∈ range (ynb n), ylosses (16 * (ypos n + ystride n * b)) (yrow a v1cuts + 16 * b) =
      ∑ i ∈ range (32 * ynb n), yloss (yx n i) (ypick n / 1024) (yD (ypick n % 1024) i) * yE i a v1cuts := by
  have d := (dim_le F hn).2
  --> d : 32 * ynb n ≤ 2 * v1h
  have : ylastX + 16 = 16 * yNX := by norm_num only [ylastX, yNX]
  obtain ⟨r1, r2⟩ := F.y_errors a ha v1cuts (by omega)
  --> r1 : yrow a v1cuts + v1h ≤ ylastR + 16
  --> r2 : ∀ p < v1h, yR (yrow a v1cuts + p) % 4294967296 = yE (2 * p) a v1cuts ∧ yR (yrow a v1cuts + p) / 4294967296 = yE (2 * p + 1) a v1cuts
  rw [sum_pairs fun i v => yloss v (ypick n / 1024) (yD (ypick n % 1024) i) * yE i a v1cuts]
  --> ⊢ … = ∑ b ∈ range (ynb n), ∑ p ∈ range 16, (yloss (yX (16 * yblock n b + p) % 17179869184) (ypick n / 1024) (yD (ypick n % 1024) (2 * (16 * b + p))) * yE (2 * (16 * b + p)) a v1cuts + yloss (yX (16 * yblock n b + p) / 17179869184) (ypick n / 1024) (yD (ypick n % 1024) (2 * (16 * b + p) + 1)) * yE (2 * (16 * b + p) + 1) a v1cuts)
  refine sum_congr rfl fun b hb => ?_
  --> b : ℕ;  hb : b ∈ range (ynb n)
  --> ⊢ ylosses (16 * (ypos n + ystride n * b)) (yrow a v1cuts + 16 * b) = ∑ p ∈ range 16, (yloss (yX (16 * yblock n b + p) % 17179869184) (ypick n / 1024) (yD (ypick n % 1024) (2 * (16 * b + p))) * yE (2 * (16 * b + p)) a v1cuts + yloss (yX (16 * yblock n b + p) / 17179869184) (ypick n / 1024) (yD (ypick n % 1024) (2 * (16 * b + p) + 1)) * yE (2 * (16 * b + p) + 1) a v1cuts)
  rw [mem_range] at hb
  --> hb : b < ynb n
  obtain ⟨lt, o⟩ := (F.y_vector n hn).2.1 b hb
  --> lt : yblock n b < yNX
  --> o : yown (yblock n b) / 64 = n ∧ yown (yblock n b) % 64 = b ∧ (ysrc n ≠ 0 ∨ ystray (ypar n) (yblock n b) = 0)
  replace o := fun _ : Unit => o
  --> o : ∀ (x : Unit), …
  rw [ylosses, ← yblock, Fast.dot_eq _ _ _ _ (by omega) (by omega)]
  --> ⊢ ∑ k ∈ range (4 * 3 + 4), (yY (16 * yblock n b + k) % 4294967296 * (yR (yrow a v1cuts + 16 * b + k) % 4294967296) + yY (16 * yblock n b + k) / 4294967296 * (yR (yrow a v1cuts + 16 * b + k) / 4294967296)) = …
  refine sum_congr rfl fun p hp => ?_
  --> p : ℕ;  hp : p ∈ range 16
  --> ⊢ yY (16 * yblock n b + p) % 4294967296 * (yR (yrow a v1cuts + 16 * b + p) % 4294967296) + yY (16 * yblock n b + p) / 4294967296 * (yR (yrow a v1cuts + 16 * b + p) / 4294967296) = … + …
  replace hp : p < 16 := mem_range.1 hp
  have r := r2 (16 * b + p) (by omega)
  --> r : yR (yrow a v1cuts + (16 * b + p)) % 4294967296 = yE (2 * (16 * b + p)) a v1cuts ∧ yR (yrow a v1cuts + (16 * b + p)) / 4294967296 = yE (2 * (16 * b + p) + 1) a v1cuts
  have l := loss_lt (F.y_range (16 * yblock n b + p) (by omega)) (F.y_pick n hn).2
    ((F.y_atom _ (F.y_pick n hn).1).2.2.2.2.1 (2 * (16 * b + p)) (by omega))
  --> l : ∀ (y : ℕ), (yloss (yX (16 * yblock n b + p) % 17179869184) (ypick n / 1024) (yD (ypick n % 1024) (2 * (16 * b + p))) + y * 4294967296) % 4294967296 = yloss (yX (16 * yblock n b + p) % 17179869184) (ypick n / 1024) (yD (ypick n % 1024) (2 * (16 * b + p))) ∧ (yloss (yX (16 * yblock n b + p) % 17179869184) (ypick n / 1024) (yD (ypick n % 1024) (2 * (16 * b + p))) + y * 4294967296) / 4294967296 = y
  rw [Y_eq, Nat.mul_add_div (by decide), Nat.mul_add_mod, Nat.div_eq_of_lt hp, Nat.mod_eq_of_lt hp, add_zero, (o ()).1, (o ()).2.1]
  dsimp only
  rw [(l _).1, (l _).2, add_assoc, r.1, r.2]

include S

theorem atom_spec (hj : j < yatoms) (hc : c < v1cuts) :
    ∑ i ∈ range (32 * v1blocks c), ((yD j i : ℝ) - 2 ^ 26) * x' i ≤ yceil j a c / 2 ^ 25 * H := by
  obtain ⟨lt, row, sh, -, -, h⟩ := F.y_atom j hj
  --> lt : yatom j < v1nodes;  row : 1 < v1at (yatom j) 17;  sh : v1shift (v1at (yatom j) 17) ≤ 95
  --> h : ∀ a < 17, v1child (yatom j) a ≠ 0 ∧ v1child (yatom j) a < v1nodes ∧ v1at (v1child (yatom j) a) 17 ≠ 0
  obtain ⟨c0, c1, c2⟩ := h a S.letter
  --> c0 : v1child (yatom j) a ≠ 0;  c1 : v1child (yatom j) a < v1nodes
  --> c2 : v1at (v1child (yatom j) a) 17 ≠ 0
  have hH := S.nrm.1
  --> hH : 0 ≤ H
  have h1 := S.edge _ lt (.inr c0)
  --> h1 : x' (yatom j) - (↑(tables.cum (yatom j) a) / 2 ^ 60 - 4) * x 0 - x (tables.child (yatom j) a) ≤ ↑tables.slip / 2 ^ 60 * H
  have h2 := le_of_abs_le (S.before.2 _ c1 c2)
  --> h2 : x (v1child (yatom j) a) ≤ ↑(tables.nrm (v1child (yatom j) a) 17) / 2 ^ 60 * H
  have h3 := (S.after c hc).2 _ lt row
  --> h3 : |x' (yatom j) - ∑ i ∈ range (32 * tables.blocks c), (↑(tables.coord (tables.row (yatom j) 17) i) - 2 ^ 26) / 2 ^ tables.shift (tables.row (yatom j) 17) * x' i| ≤ ↑(tables.err (tables.row (yatom j) 17) c) / 2 ^ 60 * x' (tables.k + c)
  have h4 : (v1cum (yatom j) a / 2 ^ 60 - 4) * x 0 ≤ ydist (v1cum (yatom j) a) 4611686018427387904 / 2 ^ 60 * H := by
    have := le_of_abs_le (abs_mul_le (dist_spec (v1cum (yatom j) a) 4611686018427387904).ge S.unit)
    --> this : (↑(v1cum (yatom j) a) - ↑4611686018427387904) * x 0 ≤ ↑(ydist (v1cum (yatom j) a) 4611686018427387904) * H
    push_cast at this; /-> this : (↑(v1cum (yatom j) a) - 4611686018427387904) * x 0 ≤ ↑(ydist (v1cum (yatom j) a) 4611686018427387904) * H -/ linarith only [this]
  dsimp only [tables] at h1 h2 h3
  --> h1 : x' (yatom j) - (↑(v1cum (yatom j) a) / 2 ^ 60 - 4) * x 0 - x (v1child (yatom j) a) ≤ ↑v1slip / 2 ^ 60 * H
  --> h2 : x (v1child (yatom j) a) ≤ ↑(v1nrm (v1child (yatom j) a) 17) / 2 ^ 60 * H
  --> h3 : |x' (yatom j) - ∑ i ∈ range (32 * v1blocks c), (↑(v1coord (v1at (yatom j) 17) i) - 2 ^ 26) / 2 ^ v1shift (v1at (yatom j) 17) * x' i| ≤ ↑(v1err (v1at (yatom j) 17) c) / 2 ^ 60 * x' (2 * v1h + c)
  grw [le_of_abs_le (norm_le F S.nrm (Nat.lt_succ_of_lt S.letter) (Nat.add_lt_add_left (hc.trans_le F.y_basis.2.2.1) _))] at h3
  --> h3 : … ≤ … * (↑(v1nrm (2 * v1h + c) a) / 2 ^ 60 * H)
  simp only [div_mul_eq_mul_div, ← sum_div, ← yD.eq_1] at h3
  --> h3 : |x' (yatom j) - (∑ i ∈ range (32 * v1blocks c), (↑(yD j i) - 2 ^ 26) * x' i) / 2 ^ v1shift (v1at (yatom j) 17)| ≤ ↑(v1err (v1at (yatom j) 17) c) * (↑(v1nrm (2 * v1h + c) a) * H / 2 ^ 60) / 2 ^ 60
  rw [yceil, Nat.cast_succ]
  --> ⊢ … ≤ (↑(ydown (ydist (v1cum (yatom j) a) 4611686018427387904 + v1nrm (v1child (yatom j) a) 17 + v1slip + ymul (v1err (v1at (yatom j) 17) c) (v1nrm (2 * v1h + c) a) + 1) (95 - v1shift (v1at (yatom j) 17))) + 1) / 2 ^ 25 * H
  generalize e : ydist _ _ + _ + _ + _ + 1 = T
  --> T : ℕ
  --> e : ydist (v1cum (yatom j) a) 4611686018427387904 + v1nrm (v1child (yatom j) a) 17 + v1slip + ymul (v1err (v1at (yatom j) 17) c) (v1nrm (2 * v1h + c) a) + 1 = T
  --> ⊢ … ≤ (↑(ydown T (95 - v1shift (v1at (yatom j) 17))) + 1) / 2 ^ 25 * H
  generalize ∑ i ∈ _, _ * x' i = A, v1shift _ = s at h3 sh ⊢
  --> A : ℝ;  s : ℕ
  --> h3 : |x' (yatom j) - A / 2 ^ s| ≤ ↑(v1err (v1at (yatom j) 17) c) * (↑(v1nrm (2 * v1h + c) a) * H / 2 ^ 60) / 2 ^ 60
  --> sh : s ≤ 95  ⊢ A ≤ (↑(ydown T (95 - s)) + 1) / 2 ^ 25 * H
  have : A / 2 ^ s ≤ T / 2 ^ 60 * H := by
    rw [← e, Nat.cast_succ, Nat.cast_add, Nat.cast_add, Nat.cast_add, add_assoc _ _ 1]
    --> ⊢ A / 2 ^ s ≤ (↑(ydist (v1cum (yatom j) a) 4611686018427387904) + ↑(v1nrm (v1child (yatom j) a) 17) + ↑v1slip + (↑(ymul (v1err (v1at (yatom j) 17) c) (v1nrm (2 * v1h + c) a)) + 1)) / 2 ^ 60 * H
    grw [← (mul_spec _ _).2]
    --> ⊢ A / 2 ^ s ≤ (… + ↑(v1err (v1at (yatom j) 17) c) * ↑(v1nrm (2 * v1h + c) a) / 2 ^ 60) / 2 ^ 60 * H
    linarith only [h1, h2, h4, neg_le_of_abs_le h3]
  grw [(div_le_iff₀ (by positivity)).1 this, ← (le_div_iff₀ (by positivity)).1 (down_spec T _).2, pow_sub₀ _ two_ne_zero sh]
  --> ⊢ ↑T / 2 ^ 60 * H * 2 ^ s ≤ ↑T / (2 ^ 95 * (2 ^ s)⁻¹) * 2 ^ 60 / 2 ^ 25 * H
  apply le_of_eq; /-> ⊢ ↑T / 2 ^ 60 * H * 2 ^ s = ↑T / (2 ^ 95 * (2 ^ s)⁻¹) * 2 ^ 60 / 2 ^ 25 * H -/ field_simp

theorem hi_spec (hn : n < yN) : vec x' n ≤ yhi n a / 2 ^ 60 * H := by
  have ha := Nat.lt_succ_of_lt S.letter
  --> ha : a < Nat.succ 17
  have hH := S.nrm.1
  --> hH : 0 ≤ H
  have nu := le_of_abs_le (nu_spec F hn ha S.nrm S.after)
  --> nu : vec x' n ≤ ↑(ynu n a) / 2 ^ 60 * H
  rw [hi_eq]
  --> ⊢ vec x' n ≤ ↑(ynu n a - if a < 17 ∧ yat n a = 0 then ydown (yweights a (ycut n) - (∑ b ∈ range (v1blocks (ycut n)), ylosses (16 * (ypos n + ystride n * b)) (yrow a v1cuts + 16 * b) + ymul (ypick n / 1024 * 1073741824) (yceil (ypick n % 1024) a (ycut n)) + 1)) (ysx n + 25) else 0) / 2 ^ 60 * H
  by_cases off : yat n a = 0
  swap; /-> off : ¬yat n a = 0 -/ rwa [if_neg (off ·.2), Nat.sub_zero]
  --> off : yat n a = 0
  have hj := (F.y_pick n hn).1
  --> hj : ypick n % 1024 < yatoms
  rw [if_pos ⟨S.letter, off⟩, ← ynb, losses_spec F hn ha]
  --> ⊢ vec x' n ≤ ↑(ynu n a - ydown (yweights a (ycut n) - (∑ i ∈ range (32 * ynb n), yloss (yx n i) (ypick n / 1024) (yD (ypick n % 1024) i) * yE i a v1cuts + … + 1)) (ysx n + 25)) / 2 ^ 60 * H
  generalize ypick n % 1024 = j, ypick n / 1024 = l at hj ⊢
  --> j l : ℕ;  hj : j < yatoms
  --> ⊢ vec x' n ≤ ↑(ynu n a - ydown (yweights a (ycut n) - (∑ i ∈ range (32 * ynb n), yloss (yx n i) l (yD j i) * yE i a v1cuts + ymul (l * 1073741824) (yceil j a (ycut n)) + 1)) (ysx n + 25)) / 2 ^ 60 * H
  grw [← le_tsub, sub_div, (down_spec _ _).1]
  --> ⊢ vec x' n ≤ (↑(ynu n a) / 2 ^ 60 - ↑… / 2 ^ (ysx n + 25)) * H
  generalize e : _ + ymul _ _ + 1 = q
  --> q : ℕ
  --> e : ∑ i ∈ range (32 * ynb n), yloss (yx n i) l (yD j i) * yE i a v1cuts + ymul (l * 1073741824) (yceil j a (ycut n)) + 1 = q
  --> ⊢ vec x' n ≤ (↑(ynu n a) / 2 ^ 60 - ↑(yweights a (ycut n) - q) / 2 ^ (ysx n + 25)) * H
  obtain le | le := le_total (yweights a (ycut n)) q
  --> le : yweights a (ycut n) ≤ q
  · rwa [Nat.sub_eq_zero_of_le le, Nat.cast_zero, zero_div, sub_zero]
  --> le : q ≤ yweights a (ycut n)
  have h (i) (h : i ∈ range (32 * ynb n)) :
      ((yx n i : ℝ) - 2 ^ 26) * (if i = 0 then 0 else x' i) + ((8388608 * yE i a v1cuts : ℕ) : ℝ) * (H / 2 ^ 25) ≤
        |(yx n i : ℝ) - 2 ^ 26| * (yE i a v1cuts : ℝ) * (H / 2 ^ 28) + ((yloss (yx n i) l (yD j i) * yE i a v1cuts : ℕ) : ℝ) * (H / 2 ^ 25) +
          ((yD j i : ℝ) - 2 ^ 26) * x' i * ((l : ℝ) / 2 ^ 30) := by
    have B : |if i = 0 then 0 else x' i| ≤ yE i a v1cuts / 2 ^ 28 * H :=
      E_spec hH fun _ => by simpa using norm_le F S.nrm ha (Nat.lt_add_right _ ((mem_range.1 h).trans_le (dim_le F hn).2))
    have := le_of_abs_le (abs_mul_le (loss_spec (yx n i) l (yD j i)) B)
    --> this : ((↑(yx n i) - 2 ^ 26 - ↑l / 2 ^ 30 * (↑(yD j i) - 2 ^ 26)) * if i = 0 then 0 else x' i) ≤ (|↑(yx n i) - 2 ^ 26| + 8 * ↑(yloss (yx n i) l (yD j i)) - 2 ^ 26) * (↑(yE i a v1cuts) / 2 ^ 28 * H)
    rw [Nat.cast_mul, Nat.cast_mul, Nat.cast_ofNat, show _ * x' i = ((yD j i : ℝ) - 2 ^ 26) * if i = 0 then 0 else x' i by
      split_ifs with h
      --> h : i = 0  ⊢ (↑(yD j i) - 2 ^ 26) * x' i = (↑(yD j i) - 2 ^ 26) * 0
      · rw [h, (F.y_atom j hj).2.2.2.1]; /-> ⊢ (↑67108864 - 2 ^ 26) * x' 0 = (↑67108864 - 2 ^ 26) * 0 -/ norm_num
      --> h : ¬i = 0  ⊢ (↑(yD j i) - 2 ^ 26) * x' i = (↑(yD j i) - 2 ^ 26) * x' i
      · rfl]
    --> ⊢ … + 8388608 * ↑(yE i a v1cuts) * (H / 2 ^ 25) ≤ … + ↑(yloss (yx n i) l (yD j i)) * ↑(yE i a v1cuts) * (H / 2 ^ 25) + ((↑(yD j i) - 2 ^ 26) * if i = 0 then 0 else x' i) * (↑l / 2 ^ 30)
    linarith only [this]
  replace h := sum_le_sum h
  --> h : ∑ i ∈ range (32 * ynb n), (… + …) ≤ ∑ i ∈ range (32 * ynb n), (… + …)
  simp only [sum_add_distrib, ← sum_mul, ← Nat.cast_sum] at h
  --> h : (∑ x ∈ range (32 * ynb n), (↑(yx n x) - 2 ^ 26) * if x = 0 then 0 else x' x) + ↑(∑ x ∈ range (32 * ynb n), 8388608 * yE x a v1cuts) * (H / 2 ^ 25) ≤ (∑ i ∈ range (32 * ynb n), …) * (H / 2 ^ 28) + ↑(∑ x ∈ range (32 * ynb n), yloss (yx n x) l (yD j x) * yE x a v1cuts) * (H / 2 ^ 25) + (∑ i ∈ range (32 * ynb n), (↑(yD j i) - 2 ^ 26) * x' i) * (↑l / 2 ^ 30)
  grw [ynb, atom_spec F S hj (F.y_vector n hn).1, ← yweights, ← ynb] at h
  --> h : … + ↑(yweights a (ycut n)) * (H / 2 ^ 25) ≤ … + ↑(yceil j a (ycut n)) / 2 ^ 25 * H * (↑l / 2 ^ 30)
  rw [Nat.cast_sub le, ← e, ynu, if_pos off, Nat.cast_add, Nat.cast_succ, Nat.cast_add, add_assoc _ _ 1]
  --> ⊢ vec x' n ≤ ((↑(yl1 n (yrow a v1cuts)) + ↑(∑ j ∈ range 4, yprice (ypend j n) a)) / 2 ^ 60 - (↑(yweights a (ycut n)) - (↑(∑ i ∈ range (32 * ynb n), yloss (yx n i) l (yD j i) * yE i a v1cuts) + (↑(ymul (l * 1073741824) (yceil j a (ycut n))) + 1))) / 2 ^ (ysx n + 25)) * H
  grw [sub_le_iff_le_add.1 (near_spec F hn S.after ha off).1, le_of_abs_le (price_spec F hn ha S.nrm), add_div, ← l1_ge F hn ha le_rfl,
    ← (mul_spec _ _).2, Nat.cast_mul, Nat.cast_ofNat]
  --> ⊢ … / 2 ^ 60 * H + mix x' n ≤ ((∑ i ∈ range (32 * ynb n), |↑(yx n i) - 2 ^ 26| * ↑(yE i a v1cuts)) / 2 ^ (ysx n + 28) + ↑(∑ j ∈ range 4, yprice (ypend j n) a) / 2 ^ 60 - (↑(yweights a (ycut n)) - (… + ↑l * 1073741824 * ↑(yceil j a (ycut n)) / 2 ^ 60)) / 2 ^ (ysx n + 25)) * H
  simp only [mix, co, div_mul_eq_mul_div _ (2 ^ ysx n : ℝ), ← sum_div]
  --> ⊢ … + (∑ i ∈ range (32 * ynb n), (↑(yx n i) - 2 ^ 26) * if i = 0 then 0 else x' i) / 2 ^ ysx n ≤ …
  linear_combination (2 ^ ysx n : ℝ)⁻¹ * h

end
end Pattern

end

section -- Pattern.Tilt


/-! The tilt of a list of gaps is the product of `lean` over its infixes that are words of the tree. -/

namespace Pattern
open Numerics RD
noncomputable section

attribute [local irreducible] ymul ydist ykid ylean yswing

def lean (n : ℕ) : ℝ := ylean n / 2 ^ 60

def find (n : ℕ) (l : List ℕ) : ℕ := l.foldl (fun n z => yhop z n) n

/-- The factors of the words that extend `n` into the past. -/
def along (n : ℕ) : List ℕ → ℝ
  | [] => 1
  | z :: l => lean (yhop z n) * along (yhop z n) l

/-- The factors of the words that straddle the cut between the future `n` and the past. -/
def across (l : List ℕ) (n : ℕ) : ℝ := if ysuf n < n then along n l * across l (ysuf n) else 1

variable {n m a z : ℕ} {l : List ℕ}

theorem kid_zero (a) : ykid 0 a = 1 - a / 16 := by simp only [ykid, if_true]

theorem hop_zero (h : n = 0 ∨ z < 8) : yhop z n = 0 := by rw [yhop, if_pos h]

theorem find_snoc : find n (l ++ [z]) = yhop z (find n l) := List.foldl_concat ..

theorem across_zero : across l 0 = 1 := by rw [across, if_neg (Nat.not_lt_zero _)]

variable (F : Facts)
include F

theorem lean_one : lean 0 = 1 ∧ lean 1 = 1 := by norm_num [lean, F.y_tilt]

theorem lean_pos (hn : n < yN) : 0 < lean n := by
  have ⟨_, _, h, _, _⟩ := F.y_mirror n hn
  --> left✝² : ysuf n = 0 ∨ yrev n = yhop (ylead n) (yrev (ysuf n))
  --> left✝¹ : ymul (ylean n) (ylean (yrev n)) < 1152921504606846976 ∨ ylean n = 1152921504606846976 ∧ ylean (yrev n) = 1152921504606846976
  --> h : ytilt n ≤ ymul (ylean n) (ytilt (ysuf n));  left✝ : 1152921504606846976 ≤ ytilt n + v1wall
  --> right✝ : ysway n ≤ ycross ∧ (n = 0 ∨ ysway n = yswing n + ysway (ysuf n))
  have := F.y_tilt
  --> this : 1 < yN ∧ yrev 1 = 1 ∧ ylead 1 = 8 ∧ ysuf 1 = 0 ∧ ylean 0 = 1152921504606846976 ∧ ylean 1 = 1152921504606846976 ∧ ytilt 0 = 1152921504606846976 ∧ ytilt 1 = 1152921504606846976 ∧ yswing 1 ≤ v1wall ∧ v1wall + ycross < 1152921504606846976 ∧ 1152921504606846976 ≤ ymul yfatness (1152921504606846976 - (v1wall + ycross))
  have : ylean n ≠ 0 := fun e => by simp [e, ymul] at h; /-> e : ylean n = 0;  h : ytilt n = 0  ⊢ False -/ omega
  unfold lean; /-> ⊢ 0 < ↑(ylean n) / 2 ^ 60 -/ positivity

theorem hop_spec (hn : n < yN) (e : yhop z n = m) (m0 : m ≠ 0) : n ≠ 0 ∧ m < yN ∧
    ydist (ylean m) 1152921504606846976 + ymul (ylean m) (yswing m) < yswing n ∧ ysuf m ≠ 0 ∧
    (ysuf n = 0 ∧ ysuf m = 1 ∧ ylead m + 8 = ylead n + z ∨ ysuf n ≠ 0 ∧ ysuf m = yhop z (ysuf n) ∧ ylead m = ylead n) := by
  induction z using Nat.strong_induction_on generalizing n with | _ z ih
  --> ih : ∀ m_1 < z, ∀ {n : ℕ}, n < yN → yhop m_1 n = m → n ≠ 0 ∧ m < yN ∧ ydist (ylean m) 1152921504606846976 + ymul (ylean m) (yswing m) < yswing n ∧ ysuf m ≠ 0 ∧ (ysuf n = 0 ∧ ysuf m = 1 ∧ ylead m + 8 = ylead n + m_1 ∨ ysuf n ≠ 0 ∧ ysuf m = yhop m_1 (ysuf n) ∧ ylead m = ylead n)
  have h (a ha) := And.intro (F.y_links n hn a ha) (F.y_tree n hn a ha)
  rw [yhop] at e ⊢
  --> e : (if n = 0 ∨ z < 8 then 0 else if z < 24 then ykid n (z - 8) else yhop (z - 16) (ykid n 16)) = m
  --> ⊢ n ≠ 0 ∧ m < yN ∧ … ∧ ysuf m ≠ 0 ∧ (… ∨ ysuf n ≠ 0 ∧ (ysuf m = if ysuf n = 0 ∨ z < 8 then 0 else if z < 24 then ykid (ysuf n) (z - 8) else yhop (z - 16) (ykid (ysuf n) 16)) ∧ ylead m = ylead n)
  split_ifs at e with h1 h2
  --> h1 : n = 0 ∨ z < 8;  e : 0 = m
  · omega
  --> h1 : ¬(n = 0 ∨ z < 8);  h2 : z < 24;  e : ykid n (z - 8) = m
  · specialize h (z - 8) (by omega)
    have := kid_zero (z - 8)
    --> this : ykid 0 (z - 8) = 1 - (z - 8) / 16
    clear ih; grind only
  --> h1 : ¬(n = 0 ∨ z < 8);  h2 : ¬z < 24;  e : yhop (z - 16) (ykid n 16) = m
  · specialize h 16 (by omega)
    have k : ykid n 16 ≠ 0 := fun k => m0 (e ▸ hop_zero (.inl k))
    specialize ih _ (by omega) (by omega) e
    --> ih : ykid n 16 ≠ 0 ∧ m < yN ∧ … < yswing (ykid n 16) ∧ ysuf m ≠ 0 ∧ (ysuf (ykid n 16) = 0 ∧ ysuf m = 1 ∧ ylead m + 8 = ylead (ykid n 16) + (z - 16) ∨ ysuf (ykid n 16) ≠ 0 ∧ ysuf m = yhop (z - 16) (ysuf (ykid n 16)) ∧ ylead m = ylead (ykid n 16))
    have := kid_zero 16
    --> this : ykid 0 16 = 1 - 16 / 16
    grind only

theorem hop_lt (hn : n < yN) : yhop z n < yN := by
  have := fun h => (hop_spec F (z := z) hn rfl h).2.1
  --> this : yhop z n ≠ 0 → yhop z n < yN
  omega

theorem find_lt (l) : find 1 l < yN := List.foldlRecOn (motive := (· < yN)) l _ F.y_tilt.1 fun _ h _ _ => hop_lt F h

theorem find_cons (h : find 1 (z :: l) ≠ 0) : ysuf (find 1 (z :: l)) = find 1 l ∧ find 1 l ≠ 0 ∧ ylead (find 1 (z :: l)) = z := by
  induction l using List.reverseRecOn with
  | nil =>
    --> h : find 1 [z] ≠ 0  ⊢ ysuf (find 1 [z]) = find 1 [] ∧ find 1 [] ≠ 0 ∧ ylead (find 1 [z]) = z
    have t := F.y_tilt
    --> t : 1 < yN ∧ yrev 1 = 1 ∧ ylead 1 = 8 ∧ ysuf 1 = 0 ∧ ylean 0 = 1152921504606846976 ∧ ylean 1 = 1152921504606846976 ∧ ytilt 0 = 1152921504606846976 ∧ ytilt 1 = 1152921504606846976 ∧ yswing 1 ≤ v1wall ∧ v1wall + ycross < 1152921504606846976 ∧ 1152921504606846976 ≤ ymul yfatness (1152921504606846976 - (v1wall + ycross))
    have := hop_spec F t.1 (z := z) (m := find 1 [z]) rfl h
    --> this : 1 ≠ 0 ∧ find 1 [z] < yN ∧ ydist (ylean (find 1 [z])) 1152921504606846976 + ymul (ylean (find 1 [z])) (yswing (find 1 [z])) < yswing 1 ∧ ysuf (find 1 [z]) ≠ 0 ∧ (ysuf 1 = 0 ∧ ysuf (find 1 [z]) = 1 ∧ ylead (find 1 [z]) + 8 = ylead 1 + z ∨ ysuf 1 ≠ 0 ∧ ysuf (find 1 [z]) = yhop z (ysuf 1) ∧ ylead (find 1 [z]) = ylead 1)
    rw [show find 1 [] = 1 from rfl]; /-> ⊢ ysuf (find 1 [z]) = 1 ∧ 1 ≠ 0 ∧ ylead (find 1 [z]) = z -/ omega
  | append_singleton l y ih =>
    --> y : ℕ
    --> ih : find 1 (z :: l) ≠ 0 → ysuf (find 1 (z :: l)) = find 1 l ∧ find 1 l ≠ 0 ∧ ylead (find 1 (z :: l)) = z
    --> h : find 1 (z :: (l ++ [y])) ≠ 0
    --> ⊢ ysuf (find 1 (z :: (l ++ [y]))) = find 1 (l ++ [y]) ∧ find 1 (l ++ [y]) ≠ 0 ∧ ylead (find 1 (z :: (l ++ [y]))) = z
    obtain ⟨h0, h⟩ := hop_spec F (m := find 1 (z :: (l ++ [y]))) (find_lt F (z :: l)) find_snoc.symm h
    --> h0 : find 1 (z :: l) ≠ 0
    obtain ⟨e, ih⟩ := ih h0
    --> e : ysuf (find 1 (z :: l)) = find 1 l;  ih : find 1 l ≠ 0 ∧ ylead (find 1 (z :: l)) = z
    rw [e, ← find_snoc] at h; omega

theorem find_reverse (h : find 1 l ≠ 0) : find 1 l.reverse = yrev (find 1 l) := by
  induction l with
  --> h : find 1 [] ≠ 0  ⊢ find 1 [].reverse = yrev (find 1 [])
  | nil => exact F.y_tilt.2.1.symm
  | cons z l ih =>
    --> z : ℕ;  ih : find 1 l ≠ 0 → find 1 l.reverse = yrev (find 1 l);  h : find 1 (z :: l) ≠ 0
    --> ⊢ find 1 (z :: l).reverse = yrev (find 1 (z :: l))
    obtain ⟨s, h, f⟩ := find_cons F h
    --> s : ysuf (find 1 (z :: l)) = find 1 l;  h : find 1 l ≠ 0;  f : ylead (find 1 (z :: l)) = z
    rw [List.reverse_cons, find_snoc, (F.y_mirror _ (find_lt F (z :: l))).1.resolve_left (s ▸ h), s, f, ih h]

theorem lean_tilt : IsTilt fun l => lean (find 1 l) := by
  have (l) (h : find 1 l ≠ 0) : lean (find 1 l) * lean (find 1 l.reverse) ≤ 1 := by
    rw [find_reverse F h, lean, lean]
    --> ⊢ ↑(ylean (find 1 l)) / 2 ^ 60 * (↑(ylean (yrev (find 1 l))) / 2 ^ 60) ≤ 1
    obtain h | h := (F.y_mirror _ (find_lt F l)).2.1
    --> h : ymul (ylean (find 1 l)) (ylean (yrev (find 1 l))) < 1152921504606846976
    · have := (mul_spec (ylean (find 1 l)) (ylean (yrev (find 1 l)))).2
      --> this : ↑(ylean (find 1 l)) * ↑(ylean (yrev (find 1 l))) / 2 ^ 60 ≤ ↑(ymul (ylean (find 1 l)) (ylean (yrev (find 1 l)))) + 1
      rify [← Nat.add_one_le_iff] at h
      --> h : ↑(ymul (ylean (find 1 l)) (ylean (yrev (find 1 l)))) + 1 ≤ 1152921504606846976
      linarith only [this, h]
    --> h : ylean (find 1 l) = 1152921504606846976 ∧ ylean (yrev (find 1 l)) = 1152921504606846976
    · norm_num [h]
  refine ⟨fun l => lean_pos F (find_lt F l), fun l => ?_⟩
  --> l : List ℕ  ⊢ lean (find 1 l) * lean (find 1 l.reverse) ≤ 1
  by_cases h : find 1 l = 0
  --> h : find 1 l = 0
  · by_cases r : find 1 l.reverse = 0
    --> r : find 1 l.reverse = 0
    · simp [h, r, lean_one F]
    --> r : ¬find 1 l.reverse = 0
    · simpa [mul_comm] using this _ r
  --> h : ¬find 1 l = 0
  · exact this l h

theorem along_tilt : IsTilt (overTails (along 1)) := by
  have (l) (n) : overInits (fun l => lean (find n l)) l = lean n * along n l := by
    induction l generalizing n with
    --> ⊢ overInits (fun l => lean (find n l)) [] = lean n * along n []
    | nil => rfl
    --> z : ℕ;  ih : ∀ (n : ℕ), overInits (fun l => lean (find n l)) l = lean n * along n l
    --> ⊢ overInits (fun l => lean (find n l)) (z :: l) = lean n * along n (z :: l)
    | cons z l ih => rw [overInits_cons, along, ← ih]; /-> ⊢ lean (find n []) * overInits (fun l => lean (find n (z :: l))) l = lean n * overInits (fun l => lean (find (yhop z n) l)) l -/ rfl
  simpa [funext (this · 1), lean_one F] using (lean_tilt F).infixes

theorem along_zero : along 0 l = 1 := by induction l <;> simp [*, along, hop_zero, lean_one F]

theorem along_short (h : l.headD 0 < 8) : along n l = 1 := by
  obtain _ | ⟨z, l⟩ := l
  --> h : [].headD 0 < 8  ⊢ along n [] = 1
  · rfl
  --> z : ℕ;  h : (z :: l).headD 0 < 8  ⊢ along n (z :: l) = 1
  · rw [along, hop_zero (z := z) (.inr h), along_zero F, (lean_one F).1, mul_one]

theorem along_near {n} (hn : n < yN) (l) : |along n l - 1| ≤ yswing n / 2 ^ 60 := by
  have : |(1 : ℝ) - 1| ≤ yswing n / 2 ^ 60 := by rw [sub_self, abs_zero]; /-> ⊢ 0 ≤ ↑(yswing n) / 2 ^ 60 -/ positivity
  obtain _ | ⟨z, l⟩ := l
  --> ⊢ |along n [] - 1| ≤ ↑(yswing n) / 2 ^ 60
  · exact this
  --> z : ℕ  ⊢ |along n (z :: l) - 1| ≤ ↑(yswing n) / 2 ^ 60
  rw [along]
  --> ⊢ |lean (yhop z n) * along (yhop z n) l - 1| ≤ ↑(yswing n) / 2 ^ 60
  generalize e : yhop z n = m
  --> m : ℕ;  e : yhop z n = m  ⊢ |lean m * along m l - 1| ≤ ↑(yswing n) / 2 ^ 60
  obtain rfl | m0 := eq_or_ne m 0
  --> e : yhop z n = 0  ⊢ |lean 0 * along 0 l - 1| ≤ ↑(yswing n) / 2 ^ 60
  · rwa [along_zero F, (lean_one F).1, mul_one]
  --> m0 : m ≠ 0
  obtain ⟨-, hm, h, -⟩ := hop_spec F hn e m0
  --> hm : m < yN;  h : ydist (ylean m) 1152921504606846976 + ymul (ylean m) (yswing m) < yswing n
  grw [abs_sub_le _ (lean m), ← mul_sub_one, abs_mul_le (abs_of_pos (lean_pos F hm)).le (along_near hm l), ← Nat.add_one_le_of_lt h]
  --> ⊢ lean m * (↑(yswing m) / 2 ^ 60) + |lean m - 1| ≤ ↑(ydist (ylean m) 1152921504606846976 + ymul (ylean m) (yswing m) + 1) / 2 ^ 60
  rw [lean, div_sub_one (by norm_num), abs_div]
  --> ⊢ ↑(ylean m) / 2 ^ 60 * (↑(yswing m) / 2 ^ 60) + |↑(ylean m) - 2 ^ 60| / |2 ^ 60| ≤ …
  norm_num [dist_spec]
  --> ⊢ ↑(ylean m) / 1152921504606846976 * (↑(yswing m) / 1152921504606846976) + |↑(ylean m) - 1152921504606846976| / 1152921504606846976 ≤ (|↑(ylean m) - 1152921504606846976| + ↑(ymul (ylean m) (yswing m)) + 1) / 1152921504606846976
  linarith only [(mul_spec (ylean m) (yswing m)).2]

theorem along_one (l) : |along 1 l - 1| ≤ v1wall / 2 ^ 60 := by grw [along_near F F.y_tilt.1, F.y_tilt.2.2.2.2.2.2.2.2.1]

theorem along_pos (hn : n < yN) : 0 < along n l := by
  induction l generalizing n with
  --> ⊢ 0 < along n []
  | nil => exact one_pos
  --> z : ℕ;  ih : ∀ {n : ℕ}, n < yN → 0 < along n l  ⊢ 0 < along n (z :: l)
  | cons z l ih => exact mul_pos (lean_pos F (hop_lt F hn)) (ih (hop_lt F hn))

@[elab_as_elim] theorem suf_rec {p : ℕ → Prop} (hn : n < yN) (zero : p 0)
    (step : ∀ n < yN, ysuf n < n → (∀ l, across l n = along n l * across l (ysuf n)) → p (ysuf n) → p n) : p n := by
  induction n using Nat.strong_induction_on with | _ n ih
  --> ih : ∀ m < n, m < yN → p m
  obtain rfl | ⟨h, -⟩ := (F.y_node.2.2.2.2.2 n hn).2
  --> ih : ∀ m < 0, m < yN → p m;  hn : 0 < yN  ⊢ p 0
  exacts [zero, step n hn h (fun l => by rw [across, if_pos h]) (ih _ h (h.trans hn))]

theorem across_pos (hn : n < yN) (l) : 0 < across l n :=
  suf_rec F hn (across_zero ▸ one_pos) fun _ hn _ e ih => e l ▸ mul_pos (along_pos F hn) ih

theorem across_short (hn : n < yN) (h : l.headD 0 < 8) : across l n = 1 :=
  suf_rec F hn across_zero fun _ _ _ e ih => by rw [e, ih, along_short F h, mul_one]

omit F in
theorem near_mul {x y s t : ℝ} (x0 : 0 < x) (y0 : 0 < y) (t0 : 0 ≤ t) (hx : |x - 1| ≤ s) (hy : 1 - t ≤ y) : 1 - (s + t) ≤ x * y := by
  have := abs_le.1 hx
  --> this : -s ≤ x - 1 ∧ x - 1 ≤ s
  cases le_total s 1 <;> nlinarith

theorem across_ge (hn : n < yN) (l) : 1 - ycross / 2 ^ 60 ≤ across l n := by
  grw [← (F.y_mirror n hn).2.2.2.2.1]
  --> ⊢ 1 - ↑(ysway n) / 2 ^ 60 ≤ across l n
  refine suf_rec F hn (by rw [across_zero]; exact sub_le_self _ (by positivity)) fun n hn h e ih => ?_
  --> hn✝ : n✝ < yN;  h : ysuf n < n;  e : ∀ (l : List ℕ), across l n = along n l * across l (ysuf n)
  --> ih : 1 - ↑(ysway (ysuf n)) / 2 ^ 60 ≤ across l (ysuf n)
  rw [e, (F.y_mirror n hn).2.2.2.2.2.resolve_left (by omega), Nat.cast_add, add_div]
  --> ⊢ 1 - (↑(yswing n) / 2 ^ 60 + ↑(ysway (ysuf n)) / 2 ^ 60) ≤ along n l * across l (ysuf n)
  exact near_mul (along_pos F hn) (across_pos F (h.trans hn) l) (by positivity) (along_near F hn l) ih

theorem big_pos {E : ℝ} (h : 1 - (v1wall / 2 ^ 60 + ycross / 2 ^ 60) ≤ E) : 0 < E := by
  have := F.y_tilt.2.2.2.2.2.2.2.2.2.1
  --> this : v1wall + ycross < 1152921504606846976
  rify at this; /-> this : ↑v1wall + ↑ycross < 1152921504606846976 -/ linarith only [this, h]

theorem fat_spec {E H : ℝ} (hH : 0 ≤ H) (h : 1 - (v1wall / 2 ^ 60 + ycross / 2 ^ 60) ≤ E) (e : ℕ) : e * H ≤ yfat e * (E * H) := by
  obtain ⟨-, -, -, -, -, -, -, -, -, lt, l⟩ := F.y_tilt
  --> lt : v1wall + ycross < 1152921504606846976
  --> l : 1152921504606846976 ≤ ymul yfatness (1152921504606846976 - (v1wall + ycross))
  have : 1 ≤ yfatness / 2 ^ 60 * E := by
    replace l := (Nat.cast_le.2 l).trans (mul_spec _ _).1
    --> l : ↑1152921504606846976 ≤ ↑yfatness * ↑(1152921504606846976 - (v1wall + ycross)) / 2 ^ 60
    grw [← h]; push_cast [lt.le] at l; /-> l : 1152921504606846976 ≤ ↑yfatness * (1152921504606846976 - (↑v1wall + ↑ycross)) / 2 ^ 60  ⊢ 1 ≤ ↑yfatness / 2 ^ 60 * (1 - (↑v1wall / 2 ^ 60 + ↑ycross / 2 ^ 60)) -/ linarith only [l]
  have _ := big_pos F h
  --> x✝ : 0 < E
  grw [yfat, Nat.cast_succ (ymul _ _), ← (mul_spec _ _).2]
  --> ⊢ ↑e * H ≤ ↑e * ↑yfatness / 2 ^ 60 * (E * H)
  linear_combination e * H * this

variable (ha : a < 16 ∨ a = 16 ∧ 8 ≤ l.headD 0) (hn : n < yN)
include ha hn

theorem along_push (n0 : n ≠ 0) : along n (push a l) = lean (ykid n a) * along (ykid n a) l := by
  obtain h | ⟨rfl, h⟩ := ha
  --> h : a < 16
  · rw [push, if_pos h, along, yhop, if_neg (by omega), if_pos (by omega), Nat.add_sub_cancel]
  --> h : 8 ≤ l.headD 0  ⊢ along n (push 16 l) = lean (ykid n 16) * along (ykid n 16) l
  have : lean (ykid n 16) = 1 := by
    obtain h | h := F.y_tree n hn 16 (by omega)
    --> h : ¬(n = 0 ∨ ykid n 16 ≠ 0)
    · rw [show ykid n 16 = 0 by omega, (lean_one F).1]
    --> h : ymul (yc (ykid n 16)) (yh (ykid n 16)) + yfat (yres n 16 (ykid n 16)) < ymul (ymul (yc n) (ytilt (ykid n 16))) (yval n 16) ∧ (16 < 16 ∨ ylean (ykid n 16) = 1152921504606846976 ∧ yswing (ykid n 16) ≤ yswing n) ∧ (n = 0 ∨ ydist (ylean (ykid n 16)) 1152921504606846976 + ymul (ylean (ykid n 16)) (yswing (ykid n 16)) < yswing n ∧ ylead (ykid n 16) = ylead n + if ysuf n = 0 then 16 else 0)
    · norm_num [lean, h.2.1.resolve_left]
  obtain _ | ⟨z, l⟩ := l
  --> h : 8 ≤ [].headD 0  ⊢ along n (push 16 []) = lean (ykid n 16) * along (ykid n 16) []
  · contradiction
  --> z : ℕ;  h : 8 ≤ (z :: l).headD 0
  --> ⊢ along n (push 16 (z :: l)) = lean (ykid n 16) * along (ykid n 16) (z :: l)
  change 8 ≤ z at h
  rw [this, one_mul, show push 16 (z :: l) = (z + 16) :: l from rfl, along, yhop, if_neg (by omega), if_neg (by omega),
    Nat.add_sub_cancel, along]

theorem across_leaf (n0 : n ≠ 0) (h : ykid n a = 0) : across (push a l) (ysuf n) = across (push a l) n := by
  rw [across.eq_1 _ n, if_pos ((F.y_node.2.2.2.2.2 n hn).2.resolve_left n0).1, along_push F ha hn n0, h, along_zero F,
    (lean_one F).1, one_mul, one_mul]

theorem across_kid : n = 0 ∨ ykid n a ≠ 0 →
    ytilt (ykid n a) / 2 ^ 60 * across l (ykid n a) ≤ (if a < 16 then along 1 l else 1) * across (push a l) n := by
  refine suf_rec F hn (fun _ => ?_) fun n hn hs e ih h => ?_
  --> x✝ : 0 = 0 ∨ ykid 0 a ≠ 0
  --> ⊢ ↑(ytilt (ykid 0 a)) / 2 ^ 60 * across l (ykid 0 a) ≤ (if a < 16 then along 1 l else 1) * across (push a l) 0
  · obtain h | ⟨rfl, -⟩ := ha
    --> h : a < 16
    · norm_num [kid_zero, Nat.div_eq_of_lt, h, across.eq_1 _ 1, across_zero, F.y_tilt]
    --> x✝ : 0 = 0 ∨ ykid 0 16 ≠ 0
    --> ⊢ ↑(ytilt (ykid 0 16)) / 2 ^ 60 * across l (ykid 0 16) ≤ (if 16 < 16 then along 1 l else 1) * across (push 16 l) 0
    · norm_num [kid_zero, across_zero, F.y_tilt]
  --> hn✝ : n✝ < yN;  hs : ysuf n < n;  e : ∀ (l : List ℕ), across l n = along n l * across l (ysuf n)
  --> ih : ysuf n = 0 ∨ ykid (ysuf n) a ≠ 0 → ↑(ytilt (ykid (ysuf n) a)) / 2 ^ 60 * across l (ykid (ysuf n) a) ≤ (if a < 16 then along 1 l else 1) * across (push a l) (ysuf n)
  --> h : n = 0 ∨ ykid n a ≠ 0
  obtain ⟨hm, -, k⟩ := (F.y_links n hn a (by omega)).neg_resolve_left h
  --> hm : ykid n a < yN
  --> k : n = 0 ∨ ykid (ysuf n) a = ysuf (ykid n a) ∧ (ysuf n = 0 ∨ ysuf (ykid n a) ≠ 0)
  rw [e, mul_left_comm, along_push F ha hn (by omega)]
  --> ⊢ … ≤ lean (ykid n a) * along (ykid n a) l * ((if a < 16 then along 1 l else 1) * across (push a l) (ysuf n))
  generalize ykid n a = m at *
  --> m : ℕ;  h : n = 0 ∨ m ≠ 0;  hm : m < yN
  --> k : n = 0 ∨ ykid (ysuf n) a = ysuf m ∧ (ysuf n = 0 ∨ ysuf m ≠ 0)
  --> ⊢ ↑(ytilt m) / 2 ^ 60 * across l m ≤ lean m * along m l * …
  have s := ((F.y_node.2.2.2.2.2 m hm).2.resolve_left (by omega)).1
  --> s : ysuf m < m
  have := lean_pos F hm
  --> this : 0 < lean m
  have := along_pos F hm (l := l)
  --> this : 0 < along m l
  have := across_pos F hm l
  --> this : 0 < across l m
  grw [← ih (by omega), (F.y_mirror m hm).2.2.1, (mul_spec _ _).1, across, if_pos s, (k.resolve_left (by omega)).1, lean]
  --> ⊢ ↑(ylean m) * ↑(ytilt (ysuf m)) / 2 ^ 60 / 2 ^ 60 * (along m l * across l (ysuf m)) ≤ ↑(ylean m) / 2 ^ 60 * along m l * (↑(ytilt (ysuf m)) / 2 ^ 60 * across l (ysuf m))
  linarith only

theorem across_start (lt : a < 16) (s : l.headD 0 < 8) : 1 - v1wall / 2 ^ 60 ≤ across (push a l) n := by
  refine suf_rec F hn (by rw [across_zero]; exact sub_le_self _ (by positivity)) fun n hn _ _ ih => ?_
  --> hn✝ : n✝ < yN;  x✝¹ : ysuf n < n;  x✝ : ∀ (l : List ℕ), across l n = along n l * across l (ysuf n)
  --> ih : 1 - ↑v1wall / 2 ^ 60 ≤ across (push a l) (ysuf n)
  by_cases h : ykid n a = 0
  --> h : ykid n a = 0
  · rwa [← across_leaf F ha hn (by omega) h]
  --> h : ¬ykid n a = 0
  have hm := ((F.y_links n hn a (by omega)).neg_resolve_left (.inr h)).1
  --> hm : ykid n a < yN
  have k := across_kid F ha hn (.inr h)
  --> k : ↑(ytilt (ykid n a)) / 2 ^ 60 * across l (ykid n a) ≤ (if a < 16 then along 1 l else 1) * across (push a l) n
  have := (F.y_mirror _ hm).2.2.2.1
  --> this : 1152921504606846976 ≤ ytilt (ykid n a) + v1wall
  rw [across_short F hm s, along_short F s, ite_self] at k
  --> k : ↑(ytilt (ykid n a)) / 2 ^ 60 * 1 ≤ 1 * across (push a l) n
  rify at this
  --> this : 1152921504606846976 ≤ ↑(ytilt (ykid n a)) + ↑v1wall
  linarith only [this, k]

end
end Pattern

end

section -- Pattern.Potential



/-! The vector of each word of the tree stays below its potential. -/

namespace Pattern
open Finset Numerics
noncomputable section

attribute [local irreducible] ymul ydist ynu yhi ycharge ysigned yK yval yh ybet yerr yres ydrop yprobe v1probe ykid yslack yfat

def word (x : ℕ → ℝ) (n : ℕ) : ℝ := ∑ j ∈ range (ydep n + 1), yK n j * vec x (ysfx j n)

theorem sfx_zero (n : ℕ) : ysfx 0 n = n := by rw [ysfx, ysfx_]; rfl

theorem sfx_succ (j n : ℕ) : ysfx (j + 1) n = ysfx j (ysuf n) := by rw [ysfx, ysfx_]; simp [ysfx]

theorem up_zero (n : ℕ) : yup 0 n = n := by rw [yup, yup_]; rfl

theorem K_lt {n j : ℕ} (h : j < ydep n) : yK n j = yc (yup (ydep n - 1 - j) (ylast n)) := by
  rw [yK, yup, yup_, show ydep n - j = ydep n - 1 - j + 1 by omega]; simp [yup]

theorem mul_sub_spec (a b c d : ℕ) : |((a : ℝ) * b - c * d) / 2 ^ 60 - (ymul a b - ymul c d)| ≤ 1 := by
  rw [abs_le]; /-> ⊢ -1 ≤ … ∧ (↑a * ↑b - ↑c * ↑d) / 2 ^ 60 - (↑(ymul a b) - ↑(ymul c d)) ≤ 1 -/ constructor <;> linarith only [mul_spec a b, mul_spec c d]

theorem term_spec (a b c d : ℕ) {m l : ℕ} {v H : ℝ} (hH : 0 ≤ H) (h : |v| ≤ ynu m l / 2 ^ 60 * H ∧ v ≤ yhi m l / 2 ^ 60 * H) :
    (a * b - c * d) / 2 ^ 60 * v ≤ ycharge (ysigned (ymul a b) (ymul c d)) m l * H := by
  have e := mul_sub_spec a b c d
  --> e : |(↑a * ↑b - ↑c * ↑d) / 2 ^ 60 - (↑(ymul a b) - ↑(ymul c d))| ≤ 1
  generalize ymul a b = p, ymul c d = q, (a * b - c * d : ℝ) / 2 ^ 60 = k at *
  --> p q : ℕ;  k : ℝ;  e : |k - (↑p - ↑q)| ≤ 1  ⊢ k * v ≤ ↑(ycharge (ysigned p q) m l) * H
  have w : ysigned p q / 2 = ydist p q + 1 ∧ (ysigned p q % 2 = 1 → q + 1 ≤ p) := by rw [ysigned]; /-> ⊢ (2 * ydist p q + 2 + min (p - q) 1) / 2 = ydist p q + 1 ∧ ((2 * ydist p q + 2 + min (p - q) 1) % 2 = 1 → q + 1 ≤ p) -/ omega
  grw [ycharge, Nat.cast_succ, ← (mul_spec _ _).2, w.1, Nat.cast_succ, dist_spec,
    ← sub_le_iff_le_add'.1 ((abs_sub_abs_le_abs_sub _ _).trans e)]
  dsimp only
  --> ⊢ k * v ≤ |k| * ↑(if ysigned p q % 2 = 1 then yhi m l else ynu m l) / 2 ^ 60 * H
  split_ifs with s
  --> s : ysigned p q % 2 = 1  ⊢ k * v ≤ |k| * ↑(yhi m l) / 2 ^ 60 * H
  · replace s := w.2 s
    --> s : q + 1 ≤ p
    rify at s
    --> s : ↑q + 1 ≤ ↑p
    have k0 : 0 ≤ k := by linarith only [s, neg_le_of_abs_le e]
    grw [h.2, abs_of_nonneg k0]; /-> ⊢ k * (↑(yhi m l) / 2 ^ 60 * H) ≤ k * ↑(yhi m l) / 2 ^ 60 * H -/ linarith only
  --> s : ¬ysigned p q % 2 = 1  ⊢ k * v ≤ |k| * ↑(ynu m l) / 2 ^ 60 * H
  · grw [le_abs_self (k * v), abs_mul, h.1]; /-> ⊢ |k| * (↑(ynu m l) / 2 ^ 60 * H) ≤ |k| * ↑(ynu m l) / 2 ^ 60 * H -/ linarith only

variable (F : Facts) {n m a j : ℕ} {H : ℝ} {x : ℕ → ℝ}
include F

theorem chain (hn : n < yN) (hj : j ≤ ydep n) : ysfx j n < yN ∧ (ysfx j n = 0 ↔ j = ydep n) := by
  induction j generalizing n with
  | zero =>
    --> hj : 0 ≤ ydep n  ⊢ ysfx 0 n < yN ∧ (ysfx 0 n = 0 ↔ 0 = ydep n)
    obtain rfl | h := (F.y_node.2.2.2.2.2 n hn).2
    --> hn : 0 < yN;  hj : 0 ≤ ydep 0  ⊢ ysfx 0 0 < yN ∧ (ysfx 0 0 = 0 ↔ 0 = ydep 0)
    · simp [sfx_zero, hn, F.y_node.2.1]
    --> h : ysuf n < n ∧ ydep n = ydep (ysuf n) + 1 ∧ yid n ≠ 0
    · rw [sfx_zero]; /-> ⊢ n < yN ∧ (n = 0 ↔ 0 = ydep n) -/ omega
  | succ j ih =>
    --> ih : ∀ {n : ℕ}, n < yN → j ≤ ydep n → ysfx j n < yN ∧ (ysfx j n = 0 ↔ j = ydep n)
    --> hj : j + 1 ≤ ydep n  ⊢ ysfx (j + 1) n < yN ∧ (ysfx (j + 1) n = 0 ↔ j + 1 = ydep n)
    obtain rfl | h := (F.y_node.2.2.2.2.2 n hn).2
    --> hn : 0 < yN;  hj : j + 1 ≤ ydep 0  ⊢ ysfx (j + 1) 0 < yN ∧ (ysfx (j + 1) 0 = 0 ↔ j + 1 = ydep 0)
    · simp [F.y_node.2.1] at hj
    --> h : ysuf n < n ∧ ydep n = ydep (ysuf n) + 1 ∧ yid n ≠ 0
    · have := ih (h.1.trans hn) (by omega)
      --> this : ysfx j (ysuf n) < yN ∧ (ysfx j (ysuf n) = 0 ↔ j = ydep (ysuf n))
      rw [sfx_succ]; /-> ⊢ ysfx j (ysuf n) < yN ∧ (ysfx j (ysuf n) = 0 ↔ j + 1 = ydep n) -/ omega

theorem chain_kid (hn : n < yN) (ha : a < 17) (h : n = 0 ∨ ykid n a ≠ 0) (hj : j ≤ ydep n) :
    (ysfx j n = 0 ∨ ykid (ysfx j n) a ≠ 0) ∧ ykid (ysfx j n) a = ysfx j (ykid n a) := by
  induction j generalizing n with
  --> hj : 0 ≤ ydep n  ⊢ (ysfx 0 n = 0 ∨ ykid (ysfx 0 n) a ≠ 0) ∧ ykid (ysfx 0 n) a = ysfx 0 (ykid n a)
  | zero => simpa [sfx_zero] using h
  | succ j ih =>
    --> ih : ∀ {n : ℕ}, n < yN → n = 0 ∨ ykid n a ≠ 0 → j ≤ ydep n → (ysfx j n = 0 ∨ ykid (ysfx j n) a ≠ 0) ∧ ykid (ysfx j n) a = ysfx j (ykid n a)
    --> hj : j + 1 ≤ ydep n
    --> ⊢ (ysfx (j + 1) n = 0 ∨ ykid (ysfx (j + 1) n) a ≠ 0) ∧ ykid (ysfx (j + 1) n) a = ysfx (j + 1) (ykid n a)
    obtain rfl | s := (F.y_node.2.2.2.2.2 n hn).2
    --> hn : 0 < yN;  h : 0 = 0 ∨ ykid 0 a ≠ 0;  hj : j + 1 ≤ ydep 0
    --> ⊢ (ysfx (j + 1) 0 = 0 ∨ ykid (ysfx (j + 1) 0) a ≠ 0) ∧ ykid (ysfx (j + 1) 0) a = ysfx (j + 1) (ykid 0 a)
    · simp [F.y_node.2.1] at hj
    --> s : ysuf n < n ∧ ydep n = ydep (ysuf n) + 1 ∧ yid n ≠ 0
    obtain ⟨e, h⟩ := ((F.y_links n hn a ha).neg_resolve_left h).2.2.resolve_left (by omega)
    --> e : ykid (ysuf n) a = ysuf (ykid n a);  h : ysuf n = 0 ∨ ysuf (ykid n a) ≠ 0
    rw [sfx_succ, sfx_succ, ← e]
    --> ⊢ (ysfx j (ysuf n) = 0 ∨ ykid (ysfx j (ysuf n)) a ≠ 0) ∧ ykid (ysfx j (ysuf n)) a = ysfx j (ykid (ysuf n) a)
    exact ih (by omega) (by omega) (by omega)

theorem vec_last (hn : n < yN) : yK n (ydep n) = yc n ∧ vec x (ysfx (ydep n) n) = x 0 := by
  have ⟨_, _, _⟩ := F.y_basis
  --> left✝¹ : 0 < v1h;  left✝ : 2 * v1h + yT ≤ v1nodes
  --> right✝ : v1cuts ≤ yT ∧ yT ≤ 1024 ∧ ∀ c < v1cuts, 0 < v1blocks c ∧ 16 * v1blocks c ≤ v1h
  rw [(chain F hn le_rfl).2.2 rfl, yK, Nat.sub_self, up_zero, vec, F.y_node.2.2.1, if_pos (by omega)]
  --> ⊢ yc n = yc n ∧ x 0 = x 0
  exact ⟨rfl, rfl⟩

theorem word_eq (hn : n < yN) : word x n = ∑ j ∈ range (ydep n), yK n j * vec x (ysfx j n) + yc n * x 0 := by
  simp only [word, sum_range_succ, vec_last F hn (x := x)]

theorem word_kid (hn : n < yN) (ha : a < 17) (h : n = 0 ∨ ykid n a ≠ 0) (hm : ykid n a = m) :
    word x m = ∑ j ∈ range (ydep n + 1), yK n j * vec x (ysfx j m) + (yc m - (a / 16 * yc n : ℕ)) * x 0 := by
  obtain ⟨lt, ⟨h, l, d⟩ | ⟨rfl, l, d⟩, -⟩ := hm ▸ (F.y_links n hn a ha).neg_resolve_left h
  --> lt : m < yN;  h : a < 16;  l : ylast m = n;  d : ydep m = ydep n + 1
  · rw [word_eq F lt, sum_congr rfl fun j hj => by rw [K_lt (mem_range.1 hj)], l, d, Nat.div_eq_of_lt h]
    --> ⊢ ∑ j ∈ range (ydep n + 1), ↑(yc (yup (ydep n + 1 - 1 - j) n)) * vec x (ysfx j m) + ↑(yc m) * x 0 = … + (↑(yc m) - ↑(0 * yc n)) * x 0
    simp [yK]
  --> lt : m < yN;  ha : 16 < 17;  h : n = 0 ∨ ykid n 16 ≠ 0;  hm : ykid n 16 = m;  l : ylast m = ylast n
  --> d : ydep m = ydep n
  --> ⊢ word x m = ∑ j ∈ range (ydep n + 1), ↑(yK n j) * vec x (ysfx j m) + (↑(yc m) - ↑(16 / 16 * yc n)) * x 0
  · rw [word_eq F lt, sum_congr rfl fun j hj => by rw [K_lt (mem_range.1 hj), l, d, ← K_lt (d ▸ mem_range.1 hj)],
      sum_range_succ, (vec_last F hn (x := x)).1, ← d, (vec_last F lt).2]
    --> ⊢ ∑ j ∈ range (ydep m), ↑(yK n j) * vec x (ysfx j m) + ↑(yc m) * x 0 = ∑ x_1 ∈ range (ydep m), ↑(yK n x_1) * vec x (ysfx x_1 m) + ↑(yc n) * x 0 + (↑(yc m) - ↑(16 / 16 * yc n)) * x 0
    push_cast; /-> ⊢ … = ∑ j ∈ range (ydep m), ↑(yK n j) * vec x (ysfx j m) + ↑(yc n) * x 0 + (↑(yc m) - 1 * ↑(yc n)) * x 0 -/ ring

omit F in
theorem res_spec (hx : |x 0| ≤ H) :
    (∑ j ∈ range (ydep n + 1), yK n j * (ybet (ysfx j m) / 2 ^ 60 - 4 : ℝ) - (yc m - (a / 16 * yc n : ℕ))) * x 0 +
      (∑ j ∈ range (ydep n + 1), (yK n j : ℝ) * yerr (ysfx j m) / 2 ^ 60) * H ≤ yres n a m * H := by
  have hH := (abs_nonneg _).trans hx
  --> hH : 0 ≤ H
  grw [le_abs_self (_ * x 0), abs_mul, hx, ← add_mul]
  --> ⊢ (|… - (↑(yc m) - ↑(a / 16 * yc n))| + ∑ j ∈ range (ydep n + 1), …) * H ≤ ↑(yres n a m) * H
  refine mul_le_mul_of_nonneg_right ?_ hH
  --> ⊢ … + … ≤ ↑(yres n a m)
  have b (k b : ℕ) : |k * (b / 2 ^ 60 - 4 : ℝ) - (ymul k (b - 4611686018427387904) - ymul k (4611686018427387904 - b))| ≤ 1 :=
    (mul_sub_spec _ _ _ _).trans_eq' (congrArg (|· - _|) (by rw [cast_tsub b]; push_cast; /-> k b : ℕ  ⊢ (↑k * (↑(4611686018427387904 - b) + ↑b - 4611686018427387904) - ↑k * ↑(4611686018427387904 - b)) / 2 ^ 60 = ↑k * (↑b / 2 ^ 60 - 4) -/ ring))
  have h1 := (abs_sum_le_sum_abs _ (range (ydep n + 1))).trans (sum_le_sum fun j _ => b (yK n j) (ybet (ysfx j m)))
  --> h1 : |∑ i ∈ range (ydep n + 1), (↑(yK n i) * (↑(ybet (ysfx i m)) / 2 ^ 60 - 4) - (↑(ymul (yK n i) (ybet (ysfx i m) - 4611686018427387904)) - ↑(ymul (yK n i) (4611686018427387904 - ybet (ysfx i m)))))| ≤ ∑ i ∈ range (ydep n + 1), 1
  have h2 := sum_le_sum (s := range (ydep n + 1)) fun j _ => (mul_spec (yK n j) (yerr (ysfx j m))).2
  --> h2 : ∑ i ∈ range (ydep n + 1), ↑(yK n i) * ↑(yerr (ysfx i m)) / 2 ^ 60 ≤ ∑ i ∈ range (ydep n + 1), (↑(ymul (yK n i) (yerr (ysfx i m))) + 1)
  simp only [yres, Nat.cast_add, Nat.cast_sum, dist_spec, sum_add_distrib, sum_sub_distrib, sum_const, nsmul_eq_mul,
    Nat.cast_mul, Nat.cast_id, Nat.cast_ofNat] at h1 h2 ⊢
  --> h1 : |∑ x ∈ range (ydep n + 1), ↑(yK n x) * (↑(ybet (ysfx x m)) / 2 ^ 60 - 4) - (∑ x ∈ range (ydep n + 1), ↑(ymul (yK n x) (ybet (ysfx x m) - 4611686018427387904)) - ∑ x ∈ range (ydep n + 1), ↑(ymul (yK n x) (4611686018427387904 - ybet (ysfx x m))))| ≤ ↑(#(range (ydep n + 1))) * 1
  --> h2 : … ≤ ∑ x ∈ range (ydep n + 1), ↑(ymul (yK n x) (yerr (ysfx x m))) + ↑(#(range (ydep n + 1))) * 1
  --> ⊢ |… - (↑(yc m) - ↑(a / 16) * ↑(yc n))| + … ≤ |↑(a / 16) * ↑(yc n) + ∑ x ∈ range (ydep n + 1), ↑(ymul (yK n x) (ybet (ysfx x m) - 4611686018427387904)) - (↑(yc m) + ∑ x ∈ range (ydep n + 1), ↑(ymul (yK n x) (4611686018427387904 - ybet (ysfx x m))))| + (∑ x ∈ range (ydep n + 1), ↑(ymul (yK n x) (yerr (ysfx x m))) + ↑(#(range (ydep n + 1))) * 2)
  have tri {p q r s t u : ℝ} (h : |r| ≤ u) (e : p = q + r) (l : u + s ≤ t) : |p| + s ≤ |q| + t := by
    grw [e, abs_add_le, h, add_assoc, l]
  exact tri h1 (by ring) (by linarith only [h2])

theorem tree_spec {x' : ℕ → ℝ} (S : tables.Step a H x x') (hn : n < yN) (h : n = 0 ∨ ykid n a ≠ 0) (hm : ykid n a = m) :
    word x' n ≤ word x m + yres n a m * H := by
  have ha := S.letter
  --> ha : a < 17
  have hx := S.unit
  --> hx : |x 0| ≤ H
  grw [← res_spec hx, word_kid F hn ha h hm, add_assoc, ← add_assoc (_ * _), ← add_mul, add_sub_cancel, word]
  --> ⊢ ∑ j ∈ range (ydep n + 1), ↑(yK n j) * vec x' (ysfx j n) ≤ ∑ j ∈ range (ydep n + 1), ↑(yK n j) * vec x (ysfx j m) + ((∑ j ∈ range (ydep n + 1), ↑(yK n j) * (↑(ybet (ysfx j m)) / 2 ^ 60 - 4)) * x 0 + (∑ j ∈ range (ydep n + 1), ↑(yK n j) * ↑(yerr (ysfx j m)) / 2 ^ 60) * H)
  simp only [sum_mul, ← sum_add_distrib]
  --> ⊢ … ≤ ∑ x_1 ∈ range (ydep n + 1), (↑(yK n x_1) * vec x (ysfx x_1 m) + (↑(yK n x_1) * (↑(ybet (ysfx x_1 m)) / 2 ^ 60 - 4) * x 0 + ↑(yK n x_1) * ↑(yerr (ysfx x_1 m)) / 2 ^ 60 * H))
  refine sum_le_sum fun j hj => ?_
  --> j : ℕ;  hj : j ∈ range (ydep n + 1)
  --> ⊢ ↑(yK n j) * vec x' (ysfx j n) ≤ ↑(yK n j) * vec x (ysfx j m) + (↑(yK n j) * (↑(ybet (ysfx j m)) / 2 ^ 60 - 4) * x 0 + ↑(yK n j) * ↑(yerr (ysfx j m)) / 2 ^ 60 * H)
  rw [mem_range_succ_iff] at hj
  --> hj : j ≤ ydep n
  obtain ⟨h, e⟩ := hm ▸ chain_kid F hn ha h hj
  --> h : ysfx j n = 0 ∨ ykid (ysfx j n) a ≠ 0;  e : ykid (ysfx j n) a = ysfx j m
  have := edge_spec F (chain F hn hj).1 S h e
  --> this : vec x' (ysfx j n) ≤ (↑(ybet (ysfx j m)) / 2 ^ 60 - 4) * x 0 + vec x (ysfx j m) + ↑(yerr (ysfx j m)) / 2 ^ 60 * H
  linarith only [mul_le_mul_of_nonneg_left this (yK n j).cast_nonneg]

theorem drop_spec (hn : n < yN) (n0 : n ≠ 0) (hH : 0 ≤ H) 
    (h : ∀ n < yN, |vec x n| ≤ ynu n a / 2 ^ 60 * H ∧ vec x n ≤ yhi n a / 2 ^ 60 * H) :
    (word x n * yc (ysuf n) - word x (ysuf n) * yc n) / 2 ^ 60 ≤ ydrop n a * H := by
  obtain ⟨hs, d, -⟩ := (F.y_node.2.2.2.2.2 n hn).2.resolve_left n0
  --> hs : ysuf n < n;  d : ydep n = ydep (ysuf n) + 1
  replace hs := hs.trans hn
  --> hs : ysuf n < yN
  simp only [ydrop, ydiffs, ite_self, ydiff, word_eq F hn, word_eq F hs, d, sum_range_succ', sfx_succ, sfx_zero,
    Nat.succ_ne_zero, ↓reduceIte, Nat.add_sub_cancel]
  generalize ysuf n = s at *
  --> s : ℕ;  d : ydep n = ydep s + 1;  hs : s < yN
  --> ⊢ ((∑ x_1 ∈ range (ydep s), ↑(yK n (x_1 + 1)) * vec x (ysfx x_1 s) + ↑(yK n 0) * vec x n + ↑(yc n) * x 0) * ↑(yc s) - (∑ j ∈ range (ydep s), ↑(yK s j) * vec x (ysfx j s) + ↑(yc s) * x 0) * ↑(yc n)) / 2 ^ 60 ≤ ↑(∑ x ∈ range (ydep s), ycharge (ysigned (ymul (yK n (x + 1)) (yc s)) (ymul (yK s x) (yc n))) (ysfx x s) a + ycharge (ysigned (ymul (yK n 0) (yc s)) (ymul 0 (yc n))) n a) * H
  have h0 := term_spec (yK n 0) (yc s) 0 (yc n) hH (h n hn)
  --> h0 : (↑(yK n 0) * ↑(yc s) - ↑0 * ↑(yc n)) / 2 ^ 60 * vec x n ≤ ↑(ycharge (ysigned (ymul (yK n 0) (yc s)) (ymul 0 (yc n))) n a) * H
  have h1 := sum_le_sum (s := range (ydep s)) fun j hj =>
    term_spec (yK n (j + 1)) (yc s) (yK s j) (yc n) hH (h _ (chain F hs (mem_range.1 hj).le).1)
  --> h1 : ∑ i ∈ range (ydep s), (↑(yK n (i + 1)) * ↑(yc s) - ↑(yK s i) * ↑(yc n)) / 2 ^ 60 * vec x (ysfx i s) ≤ ∑ i ∈ range (ydep s), ↑(ycharge (ysigned (ymul (yK n (i + 1)) (yc s)) (ymul (yK s i) (yc n))) (ysfx i s) a) * H
  have e (a b c d v : ℝ) : (a * b - c * d) / 2 ^ 60 * v = (a * v * b - c * v * d) / 2 ^ 60 := by ring
  simp only [e, ← sum_div, sum_sub_distrib, ← sum_mul] at h1
  --> h1 : ((∑ i ∈ range (ydep s), ↑(yK n (i + 1)) * vec x (ysfx i s)) * ↑(yc s) - (∑ i ∈ range (ydep s), ↑(yK s i) * vec x (ysfx i s)) * ↑(yc n)) / 2 ^ 60 ≤ (∑ i ∈ range (ydep s), …) * H
  push_cast at h0 ⊢
  --> h0 : (↑(yK n 0) * ↑(yc s) - 0 * ↑(yc n)) / 2 ^ 60 * vec x n ≤ …
  --> ⊢ … ≤ (∑ x ∈ range (ydep s), ↑(ycharge … (ysfx x s) a) + ↑(ycharge … n a)) * H
  linarith only [h0, h1]

theorem column (ha : a < 18) (N : tables.Norm a H x) (P : tables.Proj 17 x x) (S : a < 17 → ∃ y, tables.Step a H y x) {E : ℕ → ℝ}
    (big : ∀ n < yN, 1 - (v1wall / 2 ^ 60 + ycross / 2 ^ 60) ≤ E n)
    (leaf : ∀ n < yN, n ≠ 0 → (a < 17 → ykid n a = 0) → E (ysuf n) = E n)
    (h : ∀ n < yN, a < 17 ∧ (n = 0 ∨ ykid n a ≠ 0) ∨ a = 17 ∧ yid n < v1nodes ∧ ynode (yid n) = n →
      word x n ≤ yc n * yval n a / 2 ^ 60 * (E n * H)) : ∀ n < yN, word x n ≤ yc n * yval n a / 2 ^ 60 * (E n * H) := by
  intro n hn
  --> n : ℕ;  hn : n < yN
  induction n using Nat.strong_induction_on with | _ n ih
  --> ih : ∀ m < n, m < yN → word x m ≤ ↑(yc m) * ↑(yval m a) / 2 ^ 60 * (E m * H)
  refine by_cases (h n hn) fun k => ?_
  --> k : ¬(a < 17 ∧ (n = 0 ∨ ykid n a ≠ 0) ∨ a = 17 ∧ yid n < v1nodes ∧ ynode (yid n) = n)
  obtain ⟨n0, d⟩ := (or_assoc.2 (F.y_leaf n hn a ha)).resolve_left k
  --> n0 : n ≠ 0;  d : yfat (ydrop n a) < ymul (ymul (yc n) (yc (ysuf n))) (yval n a - yval (ysuf n) a)
  have hs := ((F.y_node.2.2.2.2.2 n hn).2.resolve_left n0).1
  --> hs : ysuf n < n
  have hH := N.1
  --> hH : 0 ≤ H
  have l := drop_spec F hn n0 hH fun n hn => ⟨nu_spec F hn ha N P, by
    --> ih : ∀ m < n✝, m < yN → word x m ≤ ↑(yc m) * ↑(yval m a) / 2 ^ 60 * (E m * H);  hn✝ : n✝ < yN
    --> k : ¬(a < 17 ∧ (n✝ = 0 ∨ ykid n✝ a ≠ 0) ∨ a = 17 ∧ yid n✝ < v1nodes ∧ ynode (yid n✝) = n✝)
    --> n0 : n✝ ≠ 0
    --> d : yfat (ydrop n✝ a) < ymul (ymul (yc n✝) (yc (ysuf n✝))) (yval n✝ a - yval (ysuf n✝) a)
    --> hs : ysuf n✝ < n✝  ⊢ vec x n ≤ ↑(yhi n a) / 2 ^ 60 * H
    by_cases h : a < 17
    --> h : a < 17
    · exact (S h).elim fun _ S => hi_spec F S hn
    --> h : ¬a < 17
    rw [hi_eq, if_neg (h ·.1), Nat.sub_zero]
    --> ⊢ vec x n ≤ ↑(ynu n a) / 2 ^ 60 * H
    exact le_of_abs_le (nu_spec F hn ha N P)⟩
  --> l : (word x n * ↑(yc (ysuf n)) - word x (ysuf n) * ↑(yc n)) / 2 ^ 60 ≤ ↑(ydrop n a) * H
  replace l := l.trans (fat_spec F hH (big n hn) _)
  --> l : (word x n * ↑(yc (ysuf n)) - word x (ysuf n) * ↑(yc n)) / 2 ^ 60 ≤ ↑(yfat (ydrop n a)) * (E n * H)
  have := big_pos F (big n hn)
  --> this : 0 < E n
  have v : yval (ysuf n) a ≤ yval n a := by
    by_contra! v
    --> v : yval n a < yval (ysuf n) a  ⊢ False
    simp [Nat.sub_eq_zero_of_le v.le, ymul] at d
  grw [d.le, (mul_spec _ _).1, (mul_spec _ _).1, Nat.cast_sub v, ih _ hs (hs.trans hn), leaf n hn n0 (by omega)] at l
  --> l : (word x n * ↑(yc (ysuf n)) - ↑(yc (ysuf n)) * ↑(yval (ysuf n) a) / 2 ^ 60 * (E n * H) * ↑(yc n)) / 2 ^ 60 ≤ ↑(yc n) * ↑(yc (ysuf n)) / 2 ^ 60 * (↑(yval n a) - ↑(yval (ysuf n) a)) / 2 ^ 60 * (E n * H)
  exact le_of_mul_le_mul_right (by linarith only [l]) (Nat.cast_pos.2 (F.y_node.2.2.2.2.2 _ (hs.trans hn)).1)

theorem probe_spec {π : ℕ → ℝ} (p0 : ∀ r < v1rows, 0 ≤ π r) (p1 : ∑ r ∈ range v1rows, π r ≤ H)
    (hx : ∀ i < v1nodes, v1at i 18 ≠ 0 → x i ≤ ∑ r ∈ range v1rows, π r * (v1probe i r / 2 ^ 26 - 4))
    (hi : yid n < v1nodes) (e : ynode (yid n) = n) : word x n ≤ yc n * yval n 17 / 2 ^ 60 * H := by
  have h := F.y_probe _ hi
  --> h : yid (ynode (yid n)) ≠ yid n ∨ yprobe (ynode (yid n)) = 0 ∧ ∀ j < ydep (ynode (yid n)) + 1, yat (ysfx j (ynode (yid n))) 18 ≠ 0
  rw [e] at h
  --> h : yid n ≠ yid n ∨ yprobe n = 0 ∧ ∀ j < ydep n + 1, yat (ysfx j n) 18 ≠ 0
  obtain ⟨h, s⟩ := h.neg_resolve_left rfl
  --> h : yprobe n = 0;  s : ∀ j < ydep n + 1, yat (ysfx j n) 18 ≠ 0
  simp only [yprobe, sum_eq_zero_iff, Nat.sub_eq_zero_iff_le] at h
  --> h : ∀ i ∈ range v1rows, ∑ x ∈ range (ydep n + 1), (ymul (yK n x) (v1probe (yid (ysfx x n)) i) + 1) ≤ ymul (yc n) (yval n 17) / 17179869184 + ∑ x ∈ range (ydep n + 1), ymul (yK n x) 268435456
  calc word x n ≤ ∑ j ∈ range (ydep n + 1), (yK n j : ℝ) * ∑ r ∈ range v1rows, π r * (v1probe (yid (ysfx j n)) r / 2 ^ 26 - 4) :=
        sum_le_sum fun j hj => by have := ite_ne_right_iff.1 (s j (mem_range.1 hj)); /-> j : ℕ;  hj : j ∈ range (ydep n + 1);  this : yid (ysfx j n) < v1nodes ∧ v1at (yid (ysfx j n)) 18 ≠ 0  ⊢ ↑(yK n j) * vec x (ysfx j n) ≤ ↑(yK n j) * ∑ r ∈ range v1rows, π r * (↑(v1probe (yid (ysfx j n)) r) / 2 ^ 26 - 4) -/ grw [vec, if_pos this.1, hx _ this.1 this.2]
    _ ≤ _ := ?_
  --> ⊢ ∑ j ∈ range (ydep n + 1), ↑(yK n j) * ∑ r ∈ range v1rows, π r * (↑(v1probe (yid (ysfx j n)) r) / 2 ^ 26 - 4) ≤ ↑(yc n) * ↑(yval n 17) / 2 ^ 60 * H
  grw [← p1]
  --> ⊢ … ≤ ↑(yc n) * ↑(yval n 17) / 2 ^ 60 * ∑ r ∈ range v1rows, π r
  simp only [mul_sum]
  --> ⊢ ∑ x ∈ range (ydep n + 1), ∑ i ∈ range v1rows, ↑(yK n x) * (π i * (↑(v1probe (yid (ysfx x n)) i) / 2 ^ 26 - 4)) ≤ ∑ i ∈ range v1rows, ↑(yc n) * ↑(yval n 17) / 2 ^ 60 * π i
  rw [sum_comm]
  --> ⊢ ∑ y ∈ range v1rows, ∑ x ∈ range (ydep n + 1), ↑(yK n x) * (π y * (↑(v1probe (yid (ysfx x n)) y) / 2 ^ 26 - 4)) ≤ …
  refine sum_le_sum fun r hr => ?_
  --> r : ℕ;  hr : r ∈ range v1rows
  --> ⊢ ∑ x ∈ range (ydep n + 1), ↑(yK n x) * (π r * (↑(v1probe (yid (ysfx x n)) r) / 2 ^ 26 - 4)) ≤ ↑(yc n) * ↑(yval n 17) / 2 ^ 60 * π r
  simp only [mul_left_comm _ (π r), ← mul_sum, mul_comm _ (π r)]
  --> ⊢ π r * ∑ i ∈ range (ydep n + 1), ↑(yK n i) * (↑(v1probe (yid (ysfx i n)) r) / 2 ^ 26 - 4) ≤ π r * (↑(yc n) * ↑(yval n 17) / 2 ^ 60)
  refine mul_le_mul_of_nonneg_left ?_ (p0 r (mem_range.1 hr))
  --> ⊢ … ≤ ↑(yc n) * ↑(yval n 17) / 2 ^ 60
  have b (k p : ℕ) : k * (p / 2 ^ 26 - 4 : ℝ) ≤ (ymul k p + 1 - ymul k 268435456) * 2 ^ 34 := by
    have := mul_spec k 268435456
    --> this : ↑(ymul k 268435456) ≤ ↑k * ↑268435456 / 2 ^ 60 ∧ ↑k * ↑268435456 / 2 ^ 60 ≤ ↑(ymul k 268435456) + 1
    push_cast at this; /-> this : ↑(ymul k 268435456) ≤ ↑k * 268435456 / 2 ^ 60 ∧ ↑k * 268435456 / 2 ^ 60 ≤ ↑(ymul k 268435456) + 1 -/ linarith only [this, mul_spec k p]
  have := (Nat.cast_le (α := ℝ)).2 (h r hr)
  --> this : ↑(∑ x ∈ range (ydep n + 1), (ymul (yK n x) (v1probe (yid (ysfx x n)) r) + 1)) ≤ ↑(ymul (yc n) (yval n 17) / 17179869184 + ∑ x ∈ range (ydep n + 1), ymul (yK n x) 268435456)
  push_cast at this
  --> this : ∑ x ∈ range (ydep n + 1), (↑(ymul (yK n x) (v1probe (yid (ysfx x n)) r)) + 1) ≤ ↑(ymul (yc n) (yval n 17) / 17179869184) + ∑ x ∈ range (ydep n + 1), ↑(ymul (yK n x) 268435456)
  grw [Nat.cast_div_le, (mul_spec (yc n) _).1] at this
  --> this : … ≤ ↑(yc n) * ↑(yval n 17) / 2 ^ 60 / ↑17179869184 + …
  grw [sum_le_sum fun j _ => b _ _, ← sum_mul, sum_sub_distrib, this]
  --> ⊢ (↑(yc n) * ↑(yval n 17) / 2 ^ 60 / ↑17179869184 + ∑ x ∈ range (ydep n + 1), ↑(ymul (yK n x) 268435456) - ∑ x ∈ range (ydep n + 1), ↑(ymul (yK n x) 268435456)) * 2 ^ 34 ≤ ↑(yc n) * ↑(yval n 17) / 2 ^ 60
  push_cast; /-> ⊢ (↑(yc n) * ↑(yval n 17) / 2 ^ 60 / 17179869184 + … - …) * 2 ^ 34 ≤ ↑(yc n) * ↑(yval n 17) / 2 ^ 60 -/ linarith only

theorem tame : tables.Tame (along 1) := by
  intro len w l H x R
  --> len : ℕ;  w : ℕ → ℕ;  l : ℕ → List ℕ;  H : ℕ → ℝ;  x : ℕ → ℕ → ℝ
  --> R : tables.Run (along 1) len w l H x  ⊢ x len 0 ≤ H len
  suffices ∀ t ≤ len, 0 ≤ H t ∧ 8 ≤ (l t).headD 0 ∧ ∀ n < yN, word (x t) n ≤ yc n * yh n / 2 ^ 60 * (across (l t) n * H t) by
    --> this : ∀ t ≤ len, 0 ≤ H t ∧ 8 ≤ (l t).headD 0 ∧ ∀ n < yN, word (x t) n ≤ ↑(yc n) * ↑(yh n) / 2 ^ 60 * (across (l t) n * H t)
    obtain ⟨hH, -, h⟩ := this len le_rfl
    --> hH : 0 ≤ H len
    --> h : ∀ n < yN, word (x len) n ≤ ↑(yc n) * ↑(yh n) / 2 ^ 60 * (across (l len) n * H len)
    obtain ⟨n0, d, -, -, h0, c⟩ := F.y_node
    --> n0 : 0 < yN;  d : ydep 0 = 0;  h0 : yh 0 ≤ 1152921504606846976
    --> c : ∀ n < yN, 0 < yc n ∧ (n = 0 ∨ ysuf n < n ∧ ydep n = ydep (ysuf n) + 1 ∧ yid n ≠ 0)
    specialize h 0 n0
    --> h : word (x len) 0 ≤ ↑(yc 0) * ↑(yh 0) / 2 ^ 60 * (across (l len) 0 * H len)
    grw [word_eq F n0, d, sum_range_zero, across_zero, h0] at h
    --> h : 0 + ↑(yc 0) * x len 0 ≤ ↑(yc 0) * ↑1152921504606846976 / 2 ^ 60 * (1 * H len)
    push_cast at h
    --> h : 0 + ↑(yc 0) * x len 0 ≤ ↑(yc 0) * 1152921504606846976 / 2 ^ 60 * (1 * H len)
    exact le_of_mul_le_mul_right (by linarith only [h]) (Nat.cast_pos.2 (c 0 n0).1)
  intro t ht
  --> t : ℕ;  ht : t ≤ len
  induction t with
  | zero =>
    --> ht : 0 ≤ len
    --> ⊢ 0 ≤ H 0 ∧ 8 ≤ (l 0).headD 0 ∧ ∀ n < yN, word (x 0) n ≤ ↑(yc n) * ↑(yh n) / 2 ^ 60 * (across (l 0) n * H 0)
    have hH := R.nrm.1
    --> hH : 0 ≤ H 0
    obtain ⟨π, p0, p1, hx⟩ := R.start
    --> π : ℕ → ℝ;  p0 : ∀ r < tables.rows, 0 ≤ π r
    --> p1 : ∑ r ∈ range tables.rows, π r ≤ (1 - ↑tables.wall / 2 ^ 60) * H 0
    --> hx : ∀ n < tables.nodes, tables.row n 18 ≠ 0 → x 0 n ≤ ∑ r ∈ range tables.rows, π r * (↑(tables.probe n r) / 2 ^ 26 - 4)
    obtain ⟨i, hi, s, hs, e⟩ := R.short
    --> i : ℕ;  hi : i < 16;  s : List ℕ;  hs : s.headD 0 < 8;  e : l 0 = push i s
    refine ⟨hH, by simp [e, push, hi], fun n hn => ?_⟩
    --> n : ℕ;  hn : n < yN
    have := across_pos F hn (l 0)
    --> this : 0 < across (l 0) n
    grw [← (F.y_max n hn).1, e, ← across_start F (.inl hi) hn hi hs]
    --> ⊢ word (x 0) n ≤ ↑(yc n) * ↑(yval n 17) / 2 ^ 60 * ((1 - ↑v1wall / 2 ^ 60) * H 0)
    exact column F (by omega) R.nrm R.proj (by omega) (E := fun _ => 1 - v1wall / 2 ^ 60) (fun _ _ => by rw [← sub_sub]; /-> x✝ : x✝¹ < yN  ⊢ 1 - ↑v1wall / 2 ^ 60 - ↑ycross / 2 ^ 60 ≤ 1 - ↑v1wall / 2 ^ 60 -/ exact sub_le_self _ (by positivity))
      (fun _ _ _ _ => rfl) (fun n _ h => probe_spec F p0 p1 hx (by omega) (by omega)) n hn
  | succ t ih =>
    --> ih : t ≤ len → 0 ≤ H t ∧ 8 ≤ (l t).headD 0 ∧ ∀ n < yN, word (x t) n ≤ ↑(yc n) * ↑(yh n) / 2 ^ 60 * (across (l t) n * H t)
    --> ht : t + 1 ≤ len
    --> ⊢ 0 ≤ H (t + 1) ∧ 8 ≤ (l (t + 1)).headD 0 ∧ ∀ n < yN, word (x (t + 1)) n ≤ ↑(yc n) * ↑(yh n) / 2 ^ 60 * (across (l (t + 1)) n * H (t + 1))
    obtain ⟨hH, long, ih⟩ := ih (by omega)
    --> hH : 0 ≤ H t;  long : 8 ≤ (l t).headD 0
    --> ih : ∀ n < yN, word (x t) n ≤ ↑(yc n) * ↑(yh n) / 2 ^ 60 * (across (l t) n * H t)
    have S := R.step t ht
    --> S : tables.Step (w t) (H t) (x t) (x (t + 1))
    have ha := S.letter
    --> ha : w t < 17
    have grow := R.grow t ht
    --> grow : (1 + ↑(tables.slack (w t)) / 2 ^ 60) * ((if w t < 16 then along 1 (l t) else 1) * H t) ≤ H (t + 1)
    have kid (n) := across_kid F (n := n) (a := w t) (l := l t) (by omega)
    --> kid : ∀ n < yN, n = 0 ∨ ykid n (w t) ≠ 0 → ↑(ytilt (ykid n (w t))) / 2 ^ 60 * across (l t) (ykid n (w t)) ≤ (if w t < 16 then along 1 (l t) else 1) * across (push (w t) (l t)) n
    generalize e : ite (w t < 16) (along 1 (l t)) 1 = d at grow kid
    --> d : ℝ;  e : (if w t < 16 then along 1 (l t) else 1) = d
    --> grow : (1 + ↑(tables.slack (w t)) / 2 ^ 60) * (d * H t) ≤ H (t + 1)
    --> kid : ∀ n < yN, n = 0 ∨ ykid n (w t) ≠ 0 → … ≤ d * across (push (w t) (l t)) n
    have ⟨d0, d1⟩ : 0 < d ∧ |d - 1| ≤ v1wall / 2 ^ 60 := by
      rw [← e]; split_ifs
      --> h✝ : w t < 16  ⊢ 0 < along 1 (l t) ∧ |along 1 (l t) - 1| ≤ ↑v1wall / 2 ^ 60
      exacts [⟨along_pos F F.y_tilt.1, along_one F _⟩, ⟨one_pos, by rw [sub_self, abs_zero]; /-> h✝ : ¬w t < 16  ⊢ 0 ≤ ↑v1wall / 2 ^ 60 -/ positivity⟩]
    rw [R.past t ht]
    --> ⊢ 0 ≤ H (t + 1) ∧ 8 ≤ (push (w t) (l t)).headD 0 ∧ ∀ n < yN, word (x (t + 1)) n ≤ ↑(yc n) * ↑(yh n) / 2 ^ 60 * (across (push (w t) (l t)) n * H (t + 1))
    refine ⟨le_trans (by positivity) grow, ?_, fun n hn => ?_⟩
    --> ⊢ 8 ≤ (push (w t) (l t)).headD 0
    · revert long; unfold push; /-> ⊢ 8 ≤ (l t).headD 0 → 8 ≤ (if w t < 16 then (w t + 8) :: l t else RD.wait 16 (l t)).headD 0 -/ cases l t <;> split_ifs <;> simp [RD.wait]
    --> n : ℕ;  hn : n < yN
    refine (column F (by omega) S.nrm S.after (fun _ => ⟨_, S⟩) (E := (d * across (push (w t) (l t)) ·))
      (fun n hn => near_mul d0 (across_pos F hn _) (by positivity) d1 (across_ge F hn _))
      (fun n hn n0 h => congrArg _ (across_leaf F (by omega) hn n0 (h ha))) (fun n hn h => ?_) n hn).trans ?_
    --> hn✝ : n✝ < yN
    --> h : w t < 17 ∧ (n = 0 ∨ ykid n (w t) ≠ 0) ∨ w t = 17 ∧ yid n < v1nodes ∧ ynode (yid n) = n
    --> ⊢ word (x (t + 1)) n ≤ ↑(yc n) * ↑(yval n (w t)) / 2 ^ 60 * (d * across (push (w t) (l t)) n * H t)
    · replace h : n = 0 ∨ ykid n (w t) ≠ 0 := by omega
      have hm := ((F.y_links n hn _ ha).neg_resolve_left h).1
      --> hm : ykid n (w t) < yN
      have := across_pos F hm (l t)
      --> this : 0 < across (l t) (ykid n (w t))
      have k := ((F.y_tree n hn _ ha).neg_resolve_left h).1
      --> k : ymul (yc (ykid n (w t))) (yh (ykid n (w t))) + yfat (yres n (w t) (ykid n (w t))) < ymul (ymul (yc n) (ytilt (ykid n (w t)))) (yval n (w t))
      rify [← Nat.add_one_le_iff] at k
      --> k : ↑(ymul (yc (ykid n (w t))) (yh (ykid n (w t)))) + ↑(yfat (yres n (w t) (ykid n (w t)))) + 1 ≤ ↑(ymul … (yval n (w t)))
      grw [tree_spec F S hn h rfl, ih _ hm, fat_spec F hH ((across_ge F hm (l t)).trans' (by gcongr; /-> ⊢ ↑ycross / 2 ^ 60 ≤ ↑v1wall / 2 ^ 60 + ↑ycross / 2 ^ 60 -/ exact le_add_of_nonneg_left (by positivity))),
        ← add_mul, (mul_spec _ (yh _)).2, add_right_comm, k, (mul_spec _ _).1, (mul_spec _ _).1, ← kid n hn h]
      --> ⊢ ↑(yc n) * ↑(ytilt (ykid n (w t))) / 2 ^ 60 * ↑(yval n (w t)) / 2 ^ 60 * (across (l t) (ykid n (w t)) * H t) ≤ ↑(yc n) * ↑(yval n (w t)) / 2 ^ 60 * (↑(ytilt (ykid n (w t))) / 2 ^ 60 * across (l t) (ykid n (w t)) * H t)
      linarith only
    --> ⊢ ↑(yc n) * ↑(yval n (w t)) / 2 ^ 60 * (d * across (push (w t) (l t)) n * H t) ≤ …
    · have := across_pos F hn (push (w t) (l t))
      --> this : 0 < across (push (w t) (l t)) n
      grw [(F.y_max n hn).2 _ ha, Nat.cast_add, (mul_spec _ _).1, ← grow, tables_slack]
      --> ⊢ ↑(yc n) * (↑(yh n) + ↑(yh n) * ↑(yslack (w t)) / 2 ^ 60) / 2 ^ 60 * … ≤ ↑(yc n) * ↑(yh n) / 2 ^ 60 * (across (push (w t) (l t)) n * ((1 + ↑(yslack (w t)) / 2 ^ 60) * (d * H t)))
      linarith only

end
end Pattern

end

section -- Pattern.Main




/-! The lower bound. The three parts have their own test programs, so this compiles only in the bundle of src/helper3/lower.py. -/

open Numerics Real in
theorem Pattern.lower (F : Facts) {b : ℝ}
    (hb : b ≤ (lyBound + log v1z / 16 - log (v1rho * (1 + yeps / (2 ^ 60 : ℕ)))) / log 2) : Lower b := by
  obtain ⟨pos, lyap⟩ := Ly.main F
  --> pos : ∀ (w : List Bool), 0 < List.foldr Ly.step 1 w 0
  --> lyap : RD.LyapGe RD.Pw (fun x => List.foldr Ly.step 1 x 0) lyBound
  refine RD.lower_of_tilt_walls F.v1_sizes.1 F.v1_sizes.2.1 pos lyap (along_tilt F).gaps
    (Reduce.maxLe F (slack := yslack) (step := Ly.step) (fun l => ⟨along_one F l, along_short F⟩) rfl (by positivity) ?_
      (fun a ha => ?_) (Pattern.tame F) (along_tilt F).pos)
    ((le_div_iff₀ (log_pos one_lt_two)).1 hb)
  --> ⊢ ↑yeps / ↑(2 ^ 60) ≤ 1 / 2 ^ 20
  · grw [F.y_eps]; /-> ⊢ ↑1099511627776 / ↑(2 ^ 60) ≤ 1 / 2 ^ 20 -/ norm_num
  --> a : ℕ;  ha : a ≤ 16  ⊢ ↑(yslack a) / 2 ^ 60 ≤ ↑(Reduce.sites a) * (↑yeps / ↑(2 ^ 60))
  · rw [show yslack a = yeps * Reduce.sites a by unfold yslack Reduce.sites; congr 1; /-> ⊢ (if a < 16 then a + 9 else 16) = if a < 16 then a + 9 else a -/ split_ifs <;> omega]
    --> ⊢ ↑(yeps * Reduce.sites a) / 2 ^ 60 ≤ ↑(Reduce.sites a) * (↑yeps / ↑(2 ^ 60))
    push_cast; /-> ⊢ ↑yeps * ↑(Reduce.sites a) / 2 ^ 60 ≤ ↑(Reduce.sites a) * (↑yeps / 1152921504606846976) -/ linarith only

end

theorem main : Facts → Lower (0.083992756611073666) :=
  fun F => Pattern.lower F F.rate
```

## Numerical facts for the upper bound

The proof assumes some finite numerical facts, as the proposition `Facts`, with their definitions in the namespace `Numerics`. They were checked in ball arithmetic by a generated program, which isn't shown.

Some assertions are random. `Passes d` says that those hold for a draw `d` of independent uniform numbers, whose law is `Chance.law`. Of them, `Facts` says only that they hold with probability above 10⁻⁹.

## Proof for the upper bound

What is the same as in the lower bound's proof, or nearly so, is left out.

```lean
-- Left out here: 90 repetitive declarations (sizes, states, rounding, …, sum_randint).
section
namespace Cap
noncomputable section
open Finset Real MC Chance Numerics

theorem letter_pos (a) : 0 < letter a := by unfold letter; /-> ⊢ 0 < if a = 0 then 24 / 25 else 1 / 25 -/ positivity
theorem letter_val : letter 0 = 24 / 25 ∧ letter 1 = 1 / 25 := by simp [letter]

theorem under_mart {M} (hM : 0 < M) (Z : (ℕ → ℕ) → ℕ → ℝ) (h0 : ∀ u, Z u 0 = 1) (ha : ∀ u v n, (∀ m ≤ n, u m = v m) → Z u n = Z v n)
    (hs : ∀ u n, mean M (fun k => Z (Function.update u (n + 1) k) (n + 1)) ≤ Z u n) (N) : Under (fun d => Z (randint d · M) N) 1 := by
  refine ((Under.chain_randint (N + 1) 0 (fun _ _ => M) (fun d t i => if i < t then randint d i M else 0) (fun _ => 0)
    (fun t u k => Function.update u t k) (fun _ _ _ => 0) (fun t u => Z u (t - 1)) (fun _ _ => True) (by simp) (fun d t _ => ?_) trivial
    fun t _ u _ => ⟨hM, by simp, ?_⟩).mono (h0 _).le).congr fun d => ?_
  --> d : Draw;  t : ℕ;  x✝ : t < N + 1
  --> ⊢ (fun i => if i < t + 1 then randint d i M else 0) = Function.update (fun i => if i < t then randint d i M else 0) t (randint d (t + 0) M)
  · grind
  --> t : ℕ;  x✝¹ : t < N + 1;  u : ℕ → ℕ;  x✝ : True
  --> ⊢ (mean M fun k => 0 + Z (Function.update u t k) (t + 1 - 1)) ≤ Z u (t - 1)
  · cases t <;> simp [h0, hs, mean_const hM]
  --> d : Draw
  --> ⊢ Z (fun x => randint d x M) N = ∑ t ∈ range (N + 1), 0 + Z (fun i => if i < N + 1 then randint d i M else 0) (N + 1 - 1)
  · simp; /-> ⊢ Z (fun x => randint d x M) N = Z (fun i => if i ≤ N then randint d i M else 0) N -/ exact ha _ _ _ (by simp +contextual)

variable {θ σ w₀ : ℝ} {T : List ℕ → ℝ} {u v : ℕ → ℕ} {n a : ℕ}

theorem penalty_le {x} (hσ : |σ| ≤ 1) (h : |x| < θ) : exp ((σ * x - σ ^ 2 * penalty θ x) / θ) ≤ 1 + σ * x / θ := by
  have hθ := (abs_nonneg _).trans_lt h
  --> hθ : 0 < θ
  have := sub_pos.2 h
  --> this : 0 < θ - |x|
  have p := div_pos this hθ
  --> p : 0 < (θ - |x|) / θ
  have a : (θ - |x|) / θ ≤ 1 + σ * x / θ := by grw [← neg_abs_le (σ * x), abs_mul, hσ]; apply le_of_eq; /-> ⊢ (θ - |x|) / θ = 1 + -(1 * |x|) / θ -/ field
  grw [← le_log_iff_exp_le (p.trans_le a), ← log_one_add_ge (p.trans_le a), ← le_min ((div_le_one hθ).2 (by simp)) a, penalty]
  --> ⊢ (σ * x - σ ^ 2 * (x * x / (2 * (θ - |x|)))) / θ ≤ σ * x / θ - (σ * x / θ) ^ 2 / (2 * ((θ - |x|) / θ))
  apply le_of_eq; /-> ⊢ (σ * x - σ ^ 2 * (x * x / (2 * (θ - |x|)))) / θ = σ * x / θ - (σ * x / θ) ^ 2 / (2 * ((θ - |x|) / θ)) -/ field

theorem paid_le {x y t} (hσ : |σ| ≤ 1) (hθ : 0 < θ) (ht : -y ≤ t) (h : y < θ - |x|) : exp ((σ * x - paid θ x y) / θ) ≤ 1 + (σ * x + t) / θ := by
  have k (z : ℝ) (hz : |z| = |x|) (e : z - θ * log (1 + (z - y) / θ) ≤ paid θ x y) : exp ((z - paid θ x y) / θ) ≤ 1 + (z + t) / θ := by
    grw [← e, sub_sub_cancel, mul_div_cancel_left₀ _ hθ.ne', exp_log, ← ht, sub_eq_add_neg]
    --> ⊢ 0 < 1 + (z - y) / θ
    field_simp; /-> ⊢ 0 * θ < θ + (z - y) -/ grind
  rw [abs_le] at hσ
  --> hσ : -1 ≤ σ ∧ σ ≤ 1
  have a : 0 ≤ (1 + σ) / 2 := by linarith
  have b : 0 ≤ (1 - σ) / 2 := by linarith
  have := @convexOn_exp.2 ((x - paid θ x y) / θ) trivial ((-x - paid θ x y) / θ) trivial _ _ a b (by ring)
  --> this : rexp (((1 + σ) / 2) • ((x - paid θ x y) / θ) + ((1 - σ) / 2) • ((-x - paid θ x y) / θ)) ≤ ((1 + σ) / 2) • rexp ((x - paid θ x y) / θ) + ((1 - σ) / 2) • rexp ((-x - paid θ x y) / θ)
  grw [k x rfl (le_max_left ..), k _ (abs_neg x) (le_max_right ..)] at this
  --> this : … ≤ ((1 + σ) / 2) • (1 + (x + t) / θ) + ((1 - σ) / 2) • (1 + (-x + t) / θ)
  simp only [smul_eq_mul] at this; ring_nf at this ⊢; /-> this : rexp (σ * x * θ⁻¹ - paid θ x y * θ⁻¹) ≤ 1 + σ * x * θ⁻¹ + θ⁻¹ * t  ⊢ rexp (σ * x * θ⁻¹ - paid θ x y * θ⁻¹) ≤ 1 + σ * x * θ⁻¹ + θ⁻¹ * t -/ exact this

section
variable {α : Type} [Zero α] {f g : ℕ → α} {F G : (ℕ → α) → ℕ → α}
def old (f : ℕ → α) (i x : ℕ) := if x < i then f x else 0
def table (F : (ℕ → α) → ℕ → α) (i : ℕ) : α := F (fun x => if x < i then table F x else 0) i
theorem table_eq (i) : table F i = F (old (table F) i) i := table.eq_1 ..
theorem old_eq (h : a < n) : old f n a = f a := if_pos h
theorem table_ext (hf : ∀ i, f i = F (old f i) i) (hg : ∀ i, g i = G (old g i) i) (n) (h : ∀ i ≤ n, ∀ R, F R i = G R i) : f n = g n := by
  induction n using Nat.strong_induction_on with | _ n ih
  --> ih : ∀ m < n, (∀ i ≤ m, ∀ (R : ℕ → α), F R i = G R i) → f m = g m
  rw [hf, hg, h n le_rfl]
  --> ⊢ G (old f n) n = G (old g n) n
  exact congrArg (G · n) (funext fun x => ite_congr rfl (fun l => ih x l fun i _ => h i (by omega)) fun _ => rfl)
end

structure Run where
  (coin code top ok : ℕ → ℕ) (odds : ℕ → ℕ → ℕ) (est err : ℕ → ℕ → ℝ) (book : ℕ → ℝ)

namespace Run
section
variable (r : Run) (θ σ T)

def below (x : ℕ) := if x % 2 = 1 ∧ r.odds (x / 2) 0 = 0 then x - 1 else r.top (x / 2)
def peek (n) := if r.odds n 1 = 0 then 2 * n + 1 else r.below (2 * n + 1)
def dev (n a : ℕ) : ℝ := r.err n a * 4294967296 / r.odds n a
def k (n) := r.book (4 * n + 2)
def X (n) := r.book (4 * n + 3)
def corr (n) := if r.k n = 0 then 0 else r.book (4 * n + 1)
def quad (n) := if r.coin (n + 1) < 2 then 0 else penalty θ (r.X n)
def pay (n) := if r.coin (n + 1) < 2 ∧ r.k (n + 1) = 0 then paid θ (r.X n) (r.k n * r.dev n (r.coin (n + 1))) else 0
def Done (N) := r.code N = 1 ∧ 17 < N ∧ N ≤ 2 ^ 28 ∧ ∀ n < N, n < 17 ∨ r.coin n < 2 ∨ r.k n ≠ 0
def word (n : ℕ) : List ℕ := if 17 < n ∧ r.code n / 2 < n then r.code n % 2 :: word (r.code n / 2) else []

def ledger (w₀ : ℝ) (old : ℕ → ℝ) (i : ℕ) : ℝ :=
  let n := i / 4; let p := min (r.code n / 2) n; let a := r.code n % 2
  let path := if r.coin n < 2 then old (4 * n - 1) + old (4 * n + 1) else 0
  let fits a := if r.odds n a = 0 then 2 ≤ r.coin n else old (4 * n) * r.dev n a < θ - |path|
  if n < 17 ∨ p = 0 then 0 else if i % 4 = 0 then
    if n = 17 then w₀ else old (4 * p + 2) * letter a * if r.coin n < 2 then (4294967296 / r.odds p a : ℝ) else 1
  else if i % 4 = 1 then old (4 * n) * (letter 0 * r.est n 0 + letter 1 * r.est n 1 - r.est p a)
  else if i % 4 = 2 then if r.ok n = 1 ∧ fits 0 ∧ fits 1 ∧ r.odds n 0 + r.odds n 1 ≤ 4294967296 then old (4 * n) else 0
  else if old (4 * n + 2) = 0 then 0 else path

structure Spec (w₀ : ℝ) (u : ℕ → ℕ) : Prop where
  pos : 0 < θ ∧ 0 ≤ w₀
  low : ∀ n ≤ 17, r.coin n = 2
  root : r.code 17 / 2 = 16 ∧ r.top 17 = 1 ∧ ∀ a, r.est 16 a = 0
  coin : ∀ n ≥ 17, r.coin (n + 1) = toss (u (n + 1)) (r.odds n 0) (r.odds n 1)
  code : ∀ n ≥ 17, r.code (n + 1) = if r.code n = 1 then 1 else if r.coin (n + 1) < 2 then 2 * n + r.coin (n + 1) else r.peek n
  top : ∀ n ≥ 17, r.code (n + 1) ≠ 1 → r.code (n + 1) / 2 ≤ n → r.top (n + 1) = if r.coin (n + 1) < 2 then r.peek n else r.below (r.code (n + 1))
  book : ∀ i, r.book i = r.ledger θ w₀ (old r.book i) i

/-- `T` is the true value of a node, and `σ * est` estimates it. -/
def Sound := |σ| ≤ 1 ∧ ∀ n, r.k n ≠ 0 → T (r.word n) = letter 0 * T (0 :: r.word n) + letter 1 * T (1 :: r.word n) ∧
  ∀ a < 2, 0 ≤ r.err n a ∧ -r.err n a ≤ letter a * (T (a :: r.word n) - σ * r.est n a)

def Agree (s : Run) (n) := r.coin n = s.coin n ∧ r.code n = s.code n ∧ r.ok n = s.ok n ∧ r.odds n = s.odds n ∧ r.est n = s.est n ∧ r.err n = s.err n

def t (n a) := r.k n * (letter a * (T (a :: r.word n) - σ * r.est n a))
def R (n) := ∑ a ∈ range 2, if r.odds n a = 0 then 0 else r.t σ T n a
def spent (n) := if r.coin n < 2 then 0 else σ * r.corr n + r.R σ T n
def L (n) := ∑ m ∈ range (n + 1), (σ * r.corr m - r.spent σ T m) - ∑ m ∈ range n, (σ ^ 2 * r.quad θ m + r.pay θ m) - σ * r.X n
def Z (n) (y : ℝ) := exp (r.L θ σ T n / θ) * (1 + (σ * r.X n + y) / θ)
end

variable {r s : Run} (h : r.Spec θ w₀ u)
include h

theorem Spec.dead (hn : n < 17 ∨ r.code n = 1) : r.k n = 0 := (h.book _).trans (if_pos (by rw [show (4 * n + 2) / 4 = n by omega]; /-> ⊢ n < 17 ∨ min (r.code n / 2) n = 0 -/ omega))

theorem Spec.X_eq (n) : r.X n = if r.k n ≠ 0 ∧ r.coin n < 2 then r.X (n - 1) + r.corr n else 0 := by
  rw [X, h.book]; simp [ledger, old, Nat.mul_add_div, -Nat.div_eq_zero_iff]
  --> ⊢ (if n < 17 ∨ r.code n / 2 = 0 ∨ n = 0 then 0 else if r.book (4 * n + 2) = 0 then 0 else if r.coin n ≤ 1 then (if 4 * n - 1 < 4 * n + 3 then r.book (4 * n - 1) else 0) + r.book (4 * n + 1) else 0) = if ¬r.k n = 0 ∧ r.coin n ≤ 1 then r.X (n - 1) + r.corr n else 0
  by_cases e : n < 17 ∨ r.code n / 2 = 0 ∨ n = 0
  --> e : n < 17 ∨ r.code n / 2 = 0 ∨ n = 0
  · rw [if_pos e, show r.k n = 0 from (h.book _).trans (if_pos (by rw [show (4 * n + 2) / 4 = n by omega]; omega))]; /-> ⊢ 0 = if ¬0 = 0 ∧ r.coin n ≤ 1 then r.X (n - 1) + r.corr n else 0 -/ simp
  --> e : ¬(n < 17 ∨ r.code n / 2 = 0 ∨ n = 0)
  · rw [X, show 4 * (n - 1) + 3 = 4 * n - 1 by omega, corr, k]; /-> ⊢ … = if ¬r.book (4 * n + 2) = 0 ∧ r.coin n ≤ 1 then r.book (4 * n - 1) + if r.book (4 * n + 2) = 0 then 0 else r.book (4 * n + 1) else 0 -/ grind

theorem Spec.kept (hk : r.k n ≠ 0) : 17 ≤ n ∧ r.ok n = 1 ∧ r.odds n 0 + r.odds n 1 ≤ 4294967296 ∧
    (∀ a < 2, if r.odds n a = 0 then 2 ≤ r.coin n else r.k n * r.dev n a < θ - |r.X n|) ∧
    r.corr n = r.k n * (letter 0 * r.est n 0 + letter 1 * r.est n 1 - r.est (r.code n / 2) (r.code n % 2)) ∧
    (n = 17 ∧ r.k n = w₀ ∨ (17 < n ∧ r.code n / 2 < n) ∧
      r.k n = r.k (r.code n / 2) * letter (r.code n % 2) * if r.coin n < 2 then (4294967296 / r.odds (r.code n / 2) (r.code n % 2) : ℝ) else 1) := by
  have a := h.book (4 * n); have b := h.book (4 * n + 1); have c := h.book (4 * n + 2); have d := h.book (4 * n + 3)
  --> a : r.book (4 * n) = ledger θ r w₀ (old r.book (4 * n)) (4 * n)
  --> b : r.book (4 * n + 1) = ledger θ r w₀ (old r.book (4 * n + 1)) (4 * n + 1)
  --> c : r.book (4 * n + 2) = ledger θ r w₀ (old r.book (4 * n + 2)) (4 * n + 2)
  --> d : r.book (4 * n + 3) = ledger θ r w₀ (old r.book (4 * n + 3)) (4 * n + 3)
  simp [ledger, old, Nat.mul_add_div, show ∀ k, 4 * n - 1 < 4 * n + (k + 1) by omega, -ite_mul, -mul_ite] at a b c d
  --> a : r.book (4 * n) = if n < 17 ∨ r.code n ≤ 1 ∨ n = 0 then 0 else if n = 17 then w₀ else (if 4 * min (r.code n / 2) n + 2 < 4 * n then r.book (4 * min (r.code n / 2) n + 2) else 0) * letter (r.code n % 2) * if r.coin n ≤ 1 then 4294967296 / ↑(r.odds (min (r.code n / 2) n) (r.code n % 2)) else 1
  --> b : r.book (4 * n + 1) = if n < 17 ∨ r.code n ≤ 1 ∨ n = 0 then 0 else r.book (4 * n) * (letter 0 * r.est n 0 + letter 1 * r.est n 1 - r.est (min (r.code n / 2) n) (r.code n % 2))
  --> d : r.book (4 * n + 3) = if n < 17 ∨ r.code n ≤ 1 ∨ n = 0 then 0 else if r.book (4 * n + 2) = 0 then 0 else if r.coin n ≤ 1 then r.book (4 * n - 1) + r.book (4 * n + 1) else 0
  obtain ⟨e, c⟩ := (ite_eq_iff.1 c.symm).resolve_left fun e => hk e.2.symm
  --> e : ¬(n < 17 ∨ r.code n ≤ 1 ∨ n = 0)
  --> c : (if r.ok n = 1 ∧ (if r.odds n 0 = 0 then 2 ≤ r.coin n else r.book (4 * n) * r.dev n 0 < θ - |if r.coin n ≤ 1 then r.book (4 * n - 1) + r.book (4 * n + 1) else 0|) ∧ (if r.odds n 1 = 0 then 2 ≤ r.coin n else r.book (4 * n) * r.dev n 1 < θ - |if r.coin n ≤ 1 then r.book (4 * n - 1) + r.book (4 * n + 1) else 0|) ∧ r.odds n 0 + r.odds n 1 ≤ 4294967296 then r.book (4 * n) else 0) = r.book (4 * n + 2)
  obtain ⟨⟨c0, c1, c2, c3⟩, c⟩ := (ite_eq_iff.1 c).resolve_right fun e => hk e.2.symm
  --> c : r.book (4 * n) = r.book (4 * n + 2);  c0 : r.ok n = 1
  --> c1 : if r.odds n 0 = 0 then 2 ≤ r.coin n else r.book (4 * n) * r.dev n 0 < θ - |if r.coin n ≤ 1 then r.book (4 * n - 1) + r.book (4 * n + 1) else 0|
  --> c2 : if r.odds n 1 = 0 then 2 ≤ r.coin n else r.book (4 * n) * r.dev n 1 < θ - |if r.coin n ≤ 1 then r.book (4 * n - 1) + r.book (4 * n + 1) else 0|
  --> c3 : r.odds n 0 + r.odds n 1 ≤ 4294967296
  unfold corr k X at *
  --> hk : r.book (4 * n + 2) ≠ 0
  --> ⊢ 17 ≤ n ∧ r.ok n = 1 ∧ … ∧ (∀ a < 2, if r.odds n a = 0 then 2 ≤ r.coin n else r.book (4 * n + 2) * r.dev n a < θ - |r.book (4 * n + 3)|) ∧ (if r.book (4 * n + 2) = 0 then 0 else r.book (4 * n + 1)) = r.book (4 * n + 2) * … ∧ (n = 17 ∧ r.book (4 * n + 2) = w₀ ∨ (17 < n ∧ r.code n / 2 < n) ∧ r.book (4 * n + 2) = r.book (4 * (r.code n / 2) + 2) * letter (r.code n % 2) * …)
  simp only [e, c, hk, if_false] at a b d c1 c2 ⊢
  --> a : r.book (4 * n + 2) = …;  b : r.book (4 * n + 1) = r.book (4 * n + 2) * …
  --> d : r.book (4 * n + 3) = if r.coin n ≤ 1 then r.book (4 * n - 1) + r.book (4 * n + 1) else 0
  --> c1 : if r.odds n 0 = 0 then 2 ≤ r.coin n else r.book (4 * n + 2) * r.dev n 0 < …
  --> c2 : if r.odds n 1 = 0 then 2 ≤ r.coin n else r.book (4 * n + 2) * r.dev n 1 < …
  --> ⊢ 17 ≤ n ∧ r.ok n = 1 ∧ … ∧ … ∧ r.book (4 * n + 1) = … ∧ …
  have lt : r.code n / 2 < n := by
    have := h.root.1
    --> this : r.code 17 / 2 = 16
    by_contra l; rw [if_neg (by rintro rfl; omega), if_neg (by omega)] at a; /-> a : r.book (4 * n + 2) = 0 * letter (r.code n % 2) * …;  l : ¬r.code n / 2 < n  ⊢ False -/ simp [hk] at a
  rw [min_eq_left lt.le] at a b
  --> a : r.book (4 * n + 2) = if n = 17 then w₀ else (if 4 * (r.code n / 2) + 2 < 4 * n then r.book (4 * (r.code n / 2) + 2) else 0) * letter (r.code n % 2) * if r.coin n ≤ 1 then 4294967296 / ↑(r.odds (r.code n / 2) (r.code n % 2)) else 1
  --> b : r.book (4 * n + 1) = r.book (4 * n + 2) * (… - r.est (r.code n / 2) (r.code n % 2))
  rw [if_pos (c := _ < 4 * n) (by omega)] at a
  --> a : r.book (4 * n + 2) = if n = 17 then w₀ else r.book (4 * (r.code n / 2) + 2) * letter (r.code n % 2) * …
  refine ⟨by omega, c0, c3, fun a _ => by rw [d]; interval_cases a <;> assumption, b, ?_⟩
  --> ⊢ n = 17 ∧ r.book (4 * n + 2) = w₀ ∨ …
  exact (ite_eq_iff.1 a.symm).imp (.imp id .symm) fun x => ⟨by omega, by simpa using x.2.symm⟩

theorem Spec.ind (P : ℕ → List ℕ → Prop) (h0 : r.ok 17 = 1 → P 17 [])
    (hs : ∀ n p, 17 < n ∧ r.code n / 2 < n → r.ok n = 1 → P (r.code n / 2) p → P n (r.code n % 2 :: p)) (hk : r.k n ≠ 0) :
    0 ≤ r.k n ∧ P n (r.word n) := by
  induction n using Nat.strong_induction_on with | _ n ih
  --> ih : ∀ m < n, r.k m ≠ 0 → 0 ≤ r.k m ∧ P m (r.word m)
  rw [word]
  --> ⊢ 0 ≤ r.k n ∧ P n (if 17 < n ∧ r.code n / 2 < n then r.code n % 2 :: r.word (r.code n / 2) else [])
  obtain ⟨-, o, -, -, -, ⟨rfl, e⟩ | ⟨l, e⟩⟩ := h.kept hk
  --> ih : ∀ m < 17, r.k m ≠ 0 → 0 ≤ r.k m ∧ P m (r.word m);  hk : r.k 17 ≠ 0;  o : r.ok 17 = 1
  --> e : r.k 17 = w₀
  --> ⊢ 0 ≤ r.k 17 ∧ P 17 (if 17 < 17 ∧ r.code 17 / 2 < 17 then r.code 17 % 2 :: r.word (r.code 17 / 2) else [])
  · simp [e, h.pos, h0 o]
  --> o : r.ok n = 1;  l : 17 < n ∧ r.code n / 2 < n
  --> e : r.k n = r.k (r.code n / 2) * letter (r.code n % 2) * if r.coin n < 2 then 4294967296 / ↑(r.odds (r.code n / 2) (r.code n % 2)) else 1
  · obtain ⟨a, b⟩ := ih _ l.2 fun z => by simp [z, hk] at e
    --> a : 0 ≤ r.k (r.code n / 2);  b : P (r.code n / 2) (r.word (r.code n / 2))
    have := letter_pos (r.code n % 2)
    --> this : 0 < letter (r.code n % 2)
    rw [e, if_pos l]; /-> ⊢ (0 ≤ r.k (r.code n / 2) * letter (r.code n % 2) * if r.coin n < 2 then 4294967296 / ↑(r.odds (r.code n / 2) (r.code n % 2)) else 1) ∧ P n (r.code n % 2 :: r.word (r.code n / 2)) -/ exact ⟨by positivity, hs _ _ l o b⟩

theorem Spec.agree (h' : s.Spec θ w₀ v) (e : ∀ m ≤ n, r.Agree s m) :
    r.Z θ σ T n = s.Z θ σ T n ∧ r.t σ T n = s.t σ T n ∧ r.odds n = s.odds n := by
  unfold Agree at e
  --> e : ∀ m ≤ n, r.coin m = s.coin m ∧ r.code m = s.code m ∧ r.ok m = s.ok m ∧ r.odds m = s.odds m ∧ r.est m = s.est m ∧ r.err m = s.err m
  have b (i) (hi : i / 4 ≤ n) : r.book i = s.book i := table_ext h.book h'.book i fun j _ _ => by
    --> i : ℕ;  hi : i / 4 ≤ n;  j : ℕ;  x✝¹ : j ≤ i;  x✝ : ℕ → ℝ  ⊢ ledger θ r w₀ x✝ j = ledger θ s w₀ x✝ j
    have hj : j / 4 ≤ n := by omega
    simp only [ledger, e _ hj, e _ ((min_le_right ..).trans hj), dev]; grind only
  have w (m) : m ≤ n → r.word m = s.word m := by
    fun_induction word r m <;> intro l <;> rw [word.eq_1 s, ← (e _ l).2.1] <;> grind
  have c (m) (hm : m ≤ n) : r.k m = s.k m ∧ r.X m = s.X m := ⟨b _ (by omega), b _ (by omega)⟩
  refine ⟨funext fun y => ?_, funext fun a => ?_, by simp [e]⟩ <;>
    simp (disch := omega) only [Z, L, sum_range, spent, R, t, quad, pay, corr, c, dev, e, b, w]

variable (hT : r.Sound σ T)
include hT

theorem Spec.small (n) : |r.X n| < θ ∧
    ∀ a < 2, -(r.k n * r.dev n a) ≤ r.t σ T n a * (4294967296 / r.odds n a) ∧ (r.odds n a ≠ 0 → r.k n * r.dev n a < θ - |r.X n|) := by
  by_cases hk : r.k n = 0
  --> hk : r.k n = 0
  · simp [h.X_eq n, t, hk, h.pos]
  --> hk : ¬r.k n = 0
  have k0 := (h.ind (fun _ _ => True) (by simp) (by simp) hk).1
  --> k0 : 0 ≤ r.k n
  choose b0 b using (hT.2 n hk).2
  --> b0 : ∀ a < 2, 0 ≤ r.err n a;  b : ∀ a < 2, -r.err n a ≤ letter a * (T (a :: r.word n) - σ * r.est n a)
  have c := (h.kept hk).2.2.2.1
  --> c : ∀ a < 2, if r.odds n a = 0 then 2 ≤ r.coin n else r.k n * r.dev n a < θ - |r.X n|
  refine ⟨?_, fun a ha => ⟨by grw [t, ← b a ha, dev]; apply le_of_eq; ring, fun e => by simpa [e] using c a ha⟩⟩
  --> ⊢ |r.X n| < θ
  specialize c 0 two_pos; split_ifs at c
  --> h✝ : r.odds n 0 = 0;  c : 2 ≤ r.coin n
  · simp [h.X_eq n, c.not_gt, h.pos]
  --> h✝ : ¬r.odds n 0 = 0;  c : r.k n * r.dev n 0 < θ - |r.X n|
  · have := b0 0 two_pos; /-> this : 0 ≤ r.err n 0 -/ exact sub_pos.1 (lt_of_le_of_lt (by unfold dev; positivity) c)

theorem Spec.step (n) : r.Z θ σ T (n + 1) (r.R σ T (n + 1)) ≤
    r.Z θ σ T n (if r.coin (n + 1) < 2 then r.t σ T n (r.coin (n + 1)) * (4294967296 / r.odds n (r.coin (n + 1))) else 0) := by
  have e : r.L θ σ T (n + 1) = r.L θ σ T n +
      (σ * (r.X n + r.corr (n + 1) - r.X (n + 1)) - r.spent σ T (n + 1) - σ ^ 2 * r.quad θ n - r.pay θ n) := by
    simp only [L, sum_range_succ]; /-> ⊢ ∑ m ∈ range n, (σ * r.corr m - spent σ T r m) + (σ * r.corr n - spent σ T r n) + (σ * r.corr (n + 1) - spent σ T r (n + 1)) - (∑ m ∈ range n, (σ ^ 2 * quad θ r m + pay θ r m) + (σ ^ 2 * quad θ r n + pay θ r n)) - σ * r.X (n + 1) = ∑ m ∈ range n, (σ * r.corr m - spent σ T r m) + (σ * r.corr n - spent σ T r n) - ∑ m ∈ range n, (σ ^ 2 * quad θ r m + pay θ r m) - σ * r.X n + … -/ ring
  rw [Z, Z, e, add_div, exp_add, mul_assoc, h.X_eq (n + 1)]
  --> ⊢ rexp (L θ σ T r n / θ) * (rexp ((σ * (r.X n + r.corr (n + 1) - if r.k (n + 1) ≠ 0 ∧ r.coin (n + 1) < 2 then r.X (n + 1 - 1) + r.corr (n + 1) else 0) - spent σ T r (n + 1) - σ ^ 2 * quad θ r n - pay θ r n) / θ) * (1 + ((σ * if r.k (n + 1) ≠ 0 ∧ r.coin (n + 1) < 2 then r.X (n + 1 - 1) + r.corr (n + 1) else 0) + R σ T r (n + 1)) / θ)) ≤ rexp (L θ σ T r n / θ) * (1 + (σ * r.X n + if r.coin (n + 1) < 2 then … else 0) / θ)
  gcongr _ * ?_
  obtain ⟨x, y⟩ := h.small hT n
  --> x : |r.X n| < θ
  --> y : ∀ a < 2, -(r.k n * r.dev n a) ≤ t σ T r n a * (4294967296 / ↑(r.odds n a)) ∧ (r.odds n a ≠ 0 → r.k n * r.dev n a < θ - |r.X n|)
  --> ⊢ (long)
  by_cases c : r.coin (n + 1) < 2
  --> c : r.coin (n + 1) < 2  ⊢ (long)
  · by_cases hk : r.k (n + 1) = 0
    --> hk : r.k (n + 1) = 0  ⊢ (long)
    · have := h.low (n + 1); have := h.coin n
      --> this✝ : n + 1 ≤ 17 → r.coin (n + 1) = 2
      --> this : n ≥ 17 → r.coin (n + 1) = toss (u (n + 1)) (r.odds n 0) (r.odds n 1)  ⊢ (long)
      simpa [spent, quad, pay, corr, R, t, c, hk] using paid_le hT.1 h.pos.1 (y _ c).1 ((y _ c).2 (by unfold toss at this; /-> this : n ≥ 17 → r.coin (n + 1) = if u (n + 1) < r.odds n 0 then 0 else if u (n + 1) < r.odds n 0 + r.odds n 1 then 1 else 2  ⊢ r.odds n (r.coin (n + 1)) ≠ 0 -/ lia))
    --> hk : ¬r.k (n + 1) = 0  ⊢ (long)
    · obtain ⟨-, -, -, a, b, ⟨l, -⟩ | ⟨l, d⟩⟩ := h.kept hk
      --> a : ∀ a < 2, if r.odds (n + 1) a = 0 then 2 ≤ r.coin (n + 1) else r.k (n + 1) * r.dev (n + 1) a < θ - |r.X (n + 1)|
      --> b : r.corr (n + 1) = r.k (n + 1) * (letter 0 * r.est (n + 1) 0 + letter 1 * r.est (n + 1) 1 - r.est (r.code (n + 1) / 2) (r.code (n + 1) % 2))
      --> l : n + 1 = 17  ⊢ (long)
      · simp [h.low _ l.le] at c
      --> a : ∀ a < 2, if r.odds (n + 1) a = 0 then 2 ≤ r.coin (n + 1) else r.k (n + 1) * r.dev (n + 1) a < θ - |r.X (n + 1)|
      --> b : r.corr (n + 1) = r.k (n + 1) * (letter 0 * r.est (n + 1) 0 + letter 1 * r.est (n + 1) 1 - r.est (r.code (n + 1) / 2) (r.code (n + 1) % 2))
      --> l : 17 < n + 1 ∧ r.code (n + 1) / 2 < n + 1
      --> d : r.k (n + 1) = r.k (r.code (n + 1) / 2) * letter (r.code (n + 1) % 2) * if r.coin (n + 1) < 2 then 4294967296 / ↑(r.odds (r.code (n + 1) / 2) (r.code (n + 1) % 2)) else 1
      --> ⊢ (long)
      have f := h.code n (by omega)
      --> f : r.code (n + 1) = if r.code n = 1 then 1 else if r.coin (n + 1) < 2 then 2 * n + r.coin (n + 1) else r.peek n
      --> ⊢ (long)
      have := mt (h.dead ∘ .inr) hk
      --> this : ¬r.code (n + 1) = 1  ⊢ (long)
      have f : r.code (n + 1) / 2 = n ∧ r.code (n + 1) % 2 = r.coin (n + 1) := by lia
      have g := (hT.2 _ hk).1
      --> g : T (r.word (n + 1)) = letter 0 * T (0 :: r.word (n + 1)) + letter 1 * T (1 :: r.word (n + 1))
      --> ⊢ (long)
      nth_rw 1 [word, if_pos l] at g
      --> g : T (r.code (n + 1) % 2 :: r.word (r.code (n + 1) / 2)) = …  ⊢ (long)
      have o (i) (hi : i < 2) : r.odds (n + 1) i ≠ 0 := fun e => by simpa [e, c.not_ge] using a i hi
      simp only [f, c, if_true] at b d g
      --> b : r.corr (n + 1) = r.k (n + 1) * (… - r.est n (r.coin (n + 1)))
      --> d : r.k (n + 1) = r.k n * letter (r.coin (n + 1)) * (4294967296 / ↑(r.odds n (r.coin (n + 1))))
      --> g : T (r.coin (n + 1) :: r.word n) = letter 0 * T (0 :: r.word (n + 1)) + letter 1 * T (1 :: r.word (n + 1))
      --> ⊢ (long)
      simp [spent, quad, pay, R, c, hk, sum_range_succ, o]
      --> ⊢ (σ * (r.X n + r.corr (n + 1)) + (t σ T r (n + 1) 0 + t σ T r (n + 1) 1)) / θ ≤ (σ * r.X n + …) / θ
      rw [b, t, t, t, g, d]; apply le_of_eq; ring
  --> c : ¬r.coin (n + 1) < 2  ⊢ (long)
  · have q : r.quad θ n = penalty θ (r.X n) := if_neg c
    simp only [spent, pay, q, c, and_false, false_and, if_false, add_zero]
    --> ⊢ rexp ((σ * (r.X n + r.corr (n + 1) - 0) - (σ * r.corr (n + 1) + R σ T r (n + 1)) - σ ^ 2 * penalty θ (r.X n) - 0) / θ) * (1 + (σ * 0 + R σ T r (n + 1)) / θ) ≤ 1 + σ * r.X n / θ
    grw [← penalty_le hT.1 x, add_comm 1, add_one_le_exp, ← exp_add]; apply le_of_eq; /-> ⊢ rexp (… / θ + (σ * 0 + R σ T r (n + 1)) / θ) = rexp ((σ * r.X n - σ ^ 2 * penalty θ (r.X n)) / θ) -/ ring_nf

end Run

/-- The sum of `D` over a stack. -/
inductive Stack (D : ℕ → ℝ) (next : ℕ → ℕ) (N : ℕ) : ℕ → ℝ → Prop
  | nil : Stack D next N 1 0
  | cons {x S} : 1 < x ∧ x / 2 ≤ N → Stack D next N (next x) (S - D x) → Stack D next N x S

theorem Run.Spec.final {r : Run} (h : r.Spec θ w₀ u) (hT : r.Sound σ T) {N} (hN : r.Done N) : r.L θ σ T (2 ^ 28) + w₀ * T [] =
    σ * ∑ n ∈ range N, r.corr n - σ ^ 2 * ∑ n ∈ range N, r.quad θ n - ∑ n ∈ range N, r.pay θ n := by
  let St := Stack (fun x => r.t σ T (x / 2) (x % 2)) r.below
  have push {n S} (hn : 17 ≤ n) (s : St n (r.top n) (S + r.R σ T n - r.t σ T n 1 - r.t σ T n 0)) : St n (r.peek n) S := by
    have a : St n (r.below (2 * n + 1)) (if r.odds n 1 = 0 then S - r.t σ T n 1 else S) := by
      by_cases e : r.odds n 0 = 0 <;> simp [below, R, sum_range_succ, Nat.mul_add_div, e] at s ⊢
      --> e : r.odds n 0 = 0
      --> s : St n (r.top n) ((S + if r.odds n 1 = 0 then 0 else t σ T r n 1) - t σ T r n 1 - t σ T r n 0)
      --> ⊢ St n (2 * n) (if r.odds n 1 = 0 then S - t σ T r n 1 else S)
      on_goal 1 => refine .cons (by omega) ?_; simp [below]
      --> ⊢ Stack (fun x => t σ T r (x / 2) (x % 2)) r.below n (r.top n) (… - t σ T r n 0)
      all_goals refine Eq.subst ?_ s; split_ifs <;> ring
    unfold peek; split_ifs at a ⊢
    --> h✝ : r.odds n 1 = 0;  a : St n (r.below (2 * n + 1)) (S - t σ T r n 1)  ⊢ St n (2 * n + 1) S
    exacts [.cons (by omega) (by simpa [Nat.mul_add_div]), a]
  have expand {n} (c : ¬r.coin n < 2) (hk : r.k n ≠ 0) : r.spent σ T n =
      (if n = 17 then w₀ * T [] else r.t σ T (r.code n / 2) (r.code n % 2)) + r.R σ T n - r.t σ T n 1 - r.t σ T n 0 := by
    have g := (hT.2 _ hk).1
    --> g : T (r.word n) = letter 0 * T (0 :: r.word n) + letter 1 * T (1 :: r.word n)
    nth_rw 1 [word] at g
    --> g : T (if 17 < n ∧ r.code n / 2 < n then r.code n % 2 :: r.word (r.code n / 2) else []) = …
    obtain ⟨-, -, -, -, b, ⟨rfl, d⟩ | ⟨l, d⟩⟩ := h.kept hk
    --> c : ¬r.coin 17 < 2;  hk : r.k 17 ≠ 0
    --> g : T (if 17 < 17 ∧ r.code 17 / 2 < 17 then r.code 17 % 2 :: r.word (r.code 17 / 2) else []) = letter 0 * T (0 :: r.word 17) + letter 1 * T (1 :: r.word 17)
    --> b : r.corr 17 = r.k 17 * (letter 0 * r.est 17 0 + letter 1 * r.est 17 1 - r.est (r.code 17 / 2) (r.code 17 % 2))
    --> d : r.k 17 = w₀
    --> ⊢ spent σ T r 17 = (if 17 = 17 then w₀ * T [] else t σ T r (r.code 17 / 2) (r.code 17 % 2)) + R σ T r 17 - t σ T r 17 1 - t σ T r 17 0
    · simp at g; simp [spent, t, c, b, d, g, h.root]; /-> g : T [] = letter 0 * T (0 :: r.word 17) + letter 1 * T (1 :: r.word 17)  ⊢ σ * (w₀ * (letter 0 * r.est 17 0 + letter 1 * r.est 17 1)) + R σ T r 17 = w₀ * (letter 0 * T (0 :: r.word 17) + letter 1 * T (1 :: r.word 17)) + R σ T r 17 - w₀ * (letter 1 * (T (1 :: r.word 17) - σ * r.est 17 1)) - w₀ * (letter 0 * (T (0 :: r.word 17) - σ * r.est 17 0)) -/ ring
    --> b : r.corr n = r.k n * (letter 0 * r.est n 0 + letter 1 * r.est n 1 - r.est (r.code n / 2) (r.code n % 2))
    --> l : 17 < n ∧ r.code n / 2 < n
    --> d : r.k n = r.k (r.code n / 2) * letter (r.code n % 2) * if r.coin n < 2 then 4294967296 / ↑(r.odds (r.code n / 2) (r.code n % 2)) else 1
    · rw [if_pos l] at g; simp [spent, t, c, b, d, g, l.1.ne']; /-> g : T (r.code n % 2 :: r.word (r.code n / 2)) = letter 0 * T (0 :: r.word n) + letter 1 * T (1 :: r.word n)  ⊢ (long) -/ ring
  have dead {n} (hn : n < 17 ∨ r.code n = 1) : r.X n = 0 ∧ r.k n = 0 ∧ r.spent σ T n = 0 := by simp [h.X_eq n, spent, corr, R, t, h.dead hn]
  obtain ⟨N1, N2, N3, N4⟩ := hN
  --> N1 : r.code N = 1;  N2 : 17 < N;  N3 : N ≤ 2 ^ 28;  N4 : ∀ n < N, n < 17 ∨ r.coin n < 2 ∨ r.k n ≠ 0
  have inv (n) (hn : 17 ≤ n) (l : n ≤ N) : St n (if r.code n = 1 then 1 else r.peek n) (w₀ * T [] - ∑ m ∈ range (n + 1), r.spent σ T m) := by
    induction n, hn using Nat.le_induction with rw [sum_range_succ]
    | base =>
      --> l : 17 ≤ N
      --> ⊢ St 17 (if r.code 17 = 1 then 1 else r.peek 17) (w₀ * T [] - (∑ x ∈ range 17, spent σ T r x + spent σ T r 17))
      have c := h.low 17 le_rfl
      --> c : r.coin 17 = 2
      rw [if_neg (by have := h.root.1; omega), sum_eq_zero fun m hm => (dead (.inl (mem_range.1 hm))).2.2, expand (by omega) (by simpa [c] using N4 _ N2)]
      --> ⊢ St 17 (r.peek 17) (w₀ * T [] - (0 + ((if 17 = 17 then w₀ * T [] else t σ T r (r.code 17 / 2) (r.code 17 % 2)) + R σ T r 17 - t σ T r 17 1 - t σ T r 17 0)))
      refine push le_rfl ?_; rw [h.root.2.1, if_pos rfl]; ring_nf; /-> ⊢ St 17 1 0 -/ exact .nil
    | succ n hn ih =>
      --> ih : n ≤ N → St n (if r.code n = 1 then 1 else r.peek n) (w₀ * T [] - ∑ m ∈ range (n + 1), spent σ T r m)
      --> l : n + 1 ≤ N
      --> ⊢ St (n + 1) (if r.code (n + 1) = 1 then 1 else r.peek (n + 1)) (w₀ * T [] - (∑ x ∈ range (n + 1), spent σ T r x + spent σ T r (n + 1)))
      have up {x S} (s : St n x S) : St (n + 1) x S := s.rec .nil fun a _ b => .cons (by omega) b
      replace ih := up (ih (by omega))
      --> ih : St (n + 1) (if r.code n = 1 then 1 else r.peek n) (w₀ * T [] - ∑ m ∈ range (n + 1), spent σ T r m)
      have c := h.code n hn; have top := h.top n hn
      --> c : r.code (n + 1) = if r.code n = 1 then 1 else if r.coin (n + 1) < 2 then 2 * n + r.coin (n + 1) else r.peek n
      --> top : r.code (n + 1) ≠ 1 → r.code (n + 1) / 2 ≤ n → r.top (n + 1) = if r.coin (n + 1) < 2 then r.peek n else r.below (r.code (n + 1))
      split_ifs with e
      --> e : r.code (n + 1) = 1
      --> ⊢ St (n + 1) 1 (w₀ * T [] - (∑ x ∈ range (n + 1), spent σ T r x + spent σ T r (n + 1)))
      · rwa [(dead (.inr e)).2.2, add_zero, ← congrArg (St _) (show (if r.code n = 1 then 1 else r.peek n) = 1 by lia)]
      --> e : ¬r.code (n + 1) = 1
      --> ⊢ St (n + 1) (r.peek (n + 1)) (w₀ * T [] - (∑ x ∈ range (n + 1), spent σ T r x + spent σ T r (n + 1)))
      refine push (by omega) ?_
      --> ⊢ St (n + 1) (r.top (n + 1)) (w₀ * T [] - … + R σ T r (n + 1) - t σ T r (n + 1) 1 - t σ T r (n + 1) 0)
      have ne : r.code n ≠ 1 := fun x => e (c.trans (if_pos x))
      rw [if_neg ne] at c ih
      --> ih : St (n + 1) (r.peek n) (w₀ * T [] - ∑ m ∈ range (n + 1), spent σ T r m)
      --> c : r.code (n + 1) = if r.coin (n + 1) < 2 then 2 * n + r.coin (n + 1) else r.peek n
      split_ifs at c top with k
      --> k : r.coin (n + 1) < 2;  c : r.code (n + 1) = 2 * n + r.coin (n + 1)
      --> top : r.code (n + 1) ≠ 1 → r.code (n + 1) / 2 ≤ n → r.top (n + 1) = r.peek n
      · rw [top e (by omega)]; refine Eq.subst ?_ ih
        --> ⊢ w₀ * T [] - ∑ m ∈ range (n + 1), spent σ T r m = … - t σ T r (n + 1) 0
        by_cases hk : r.k (n + 1) = 0
        --> hk : r.k (n + 1) = 0
        · simp [spent, R, t, k, hk]
        --> hk : ¬r.k (n + 1) = 0
        have o (i) (hi : i < 2) : r.odds (n + 1) i ≠ 0 := fun e => by simpa [e, k.not_ge] using (h.kept hk).2.2.2.1 i hi
        simp [spent, R, k, sum_range_succ, o]; ring
      --> k : ¬r.coin (n + 1) < 2;  c : r.code (n + 1) = r.peek n
      --> top : r.code (n + 1) ≠ 1 → r.code (n + 1) / 2 ≤ n → r.top (n + 1) = r.below (r.code (n + 1))
      · rw [← c] at ih
        --> ih : St (n + 1) (r.code (n + 1)) (w₀ * T [] - ∑ m ∈ range (n + 1), spent σ T r m)
        have inv {x S} (s : St (n + 1) x S) (e : x ≠ 1) : St (n + 1) (r.below x) (S - r.t σ T (x / 2) (x % 2)) := by cases s <;> trivial
        have hk := ((N4 _ (l.lt_of_ne fun x => e (x ▸ N1))).resolve_left (by omega)).resolve_left k
        --> hk : r.k (n + 1) ≠ 0
        rw [top e (by have := (h.kept hk).2.2.2.2.2; omega), expand k hk, if_neg (by omega)]
        --> ⊢ St (n + 1) (r.below (r.code (n + 1))) (w₀ * T [] - (∑ x ∈ range (n + 1), spent σ T r x + (t σ T r (r.code (n + 1) / 2) (r.code (n + 1) % 2) + R σ T r (n + 1) - t σ T r (n + 1) 1 - t σ T r (n + 1) 0)) + R σ T r (n + 1) - t σ T r (n + 1) 1 - t σ T r (n + 1) 0)
        exact Eq.subst (by ring) (inv ih e)
  have e := inv N N2.le le_rfl
  --> e : St N (if r.code N = 1 then 1 else r.peek N) (w₀ * T [] - ∑ m ∈ range (N + 1), spent σ T r m)
  rw [if_pos N1] at e
  --> e : St N 1 (w₀ * T [] - ∑ m ∈ range (N + 1), spent σ T r m)
  replace e := (fun S s => by cases s; rfl; omega : ∀ S, St N 1 S → S = 0) _ e
  --> e : w₀ * T [] - ∑ m ∈ range (N + 1), spent σ T r m = 0
  have c (n) (hn : N ≤ n) : r.code n = 1 ∧ r.L θ σ T n = r.L θ σ T N := by
    induction n, hn using Nat.le_induction with
    --> ⊢ r.code N = 1 ∧ L θ σ T r N = L θ σ T r N
    | base => simpa
    | succ n hn ih =>
      --> ih : r.code n = 1 ∧ L θ σ T r n = L θ σ T r N  ⊢ r.code (n + 1) = 1 ∧ L θ σ T r (n + 1) = L θ σ T r N
      have c := (h.code n (by omega)).trans (if_pos ih.1)
      --> c : r.code (n + 1) = 1
      rw [← ih.2]; /-> ⊢ r.code (n + 1) = 1 ∧ L θ σ T r (n + 1) = L θ σ T r n -/ simp [L, sum_range_succ, c, dead (.inr c), dead (.inr ih.1), corr, quad, pay, paid, penalty, -sum_sub_distrib]
  rw [(c _ N3).2, L, sum_sub_distrib, sum_add_distrib, sum_range_succ, mul_sum, mul_sum, corr]
  --> ⊢ (∑ x ∈ range N, σ * r.corr x + σ * if r.k N = 0 then 0 else r.book (4 * N + 1)) - ∑ x ∈ range (N + 1), spent σ T r x - (∑ x ∈ range N, σ ^ 2 * quad θ r x + ∑ x ∈ range N, pay θ r x) - σ * r.X N + w₀ * T [] = ∑ i ∈ range N, σ * r.corr i - ∑ i ∈ range N, σ ^ 2 * quad θ r i - ∑ n ∈ range N, pay θ r n
  simp [dead (.inr N1)]; /-> ⊢ ∑ x ∈ range N, σ * r.corr x - ∑ x ∈ range (N + 1), spent σ T r x - … + w₀ * T [] = … - ∑ x ∈ range N, pay θ r x -/ linarith

theorem walk_safe {r : (ℕ → ℕ) → Run} (h : ∀ u, (r u).Spec θ w₀ u) (hT : ∀ u, (r u).Sound σ T) (hN : ∀ u, (r u).ok (2 ^ 28) ≠ 1)
    (ha : ∀ u v n, (∀ m ≤ n, u m = v m) → (r u).Agree (r v) n) : ∃ g, Safe θ g (w₀ * T []) ∧ ∀ d N, let s := r (randint d · 4294967296);
    s.Done N → σ * ∑ n ∈ range N, s.corr n - σ ^ 2 * ∑ n ∈ range N, s.quad θ n - ∑ n ∈ range N, s.pay θ n ≤ g d := by
  refine ⟨_, (Safe.add_const (a := 0) ?_ (w₀ * T [])).mono (fun _ => le_rfl) (by simp), fun d N e => ((h _).final (hT _) e).ge⟩
  --> ⊢ Safe θ (fun d => Run.L θ σ T (r fun x => randint d x 4294967296) (2 ^ 28)) 0
  have ag (u v n) (e : ∀ m ≤ n, u m = v m) := (h u).agree (σ := σ) (T := T) (h v) fun m (hm : m ≤ n) => ha u v m fun i hi => e i (by omega)
  --> ag : ∀ (u v : ℕ → ℕ) (n : ℕ), (∀ m ≤ n, u m = v m) → Run.Z θ σ T (r u) n = Run.Z θ σ T (r v) n ∧ Run.t σ T (r u) n = Run.t σ T (r v) n ∧ (r u).odds n = (r v).odds n
  refine ⟨(h 0).pos.1, _, (under_mart (M := 4294967296) (by omega) (fun u n => (r u).Z θ σ T n ((r u).R σ T n)) (fun u => ?_)
    (fun u v n e => by simp only [Run.R, ag u v n e]) (fun u n => ?_) (2 ^ 28)).mono (by simp), fun d => ?_⟩
  --> u : ℕ → ℕ  ⊢ Run.Z θ σ T (r u) 0 (Run.R σ T (r u) 0) = 1
  · simp [Run.Z, Run.L, Run.spent, Run.corr, Run.R, Run.t, (h u).dead, show (r u).X 0 = 0 by rw [(h u).X_eq]; /-> ⊢ (if (r u).k 0 ≠ 0 ∧ (r u).coin 0 < 2 then (r u).X (0 - 1) + (r u).corr 0 else 0) = 0 -/ simp [(h u).dead]]
  --> u : ℕ → ℕ;  n : ℕ
  --> ⊢ (mean 4294967296 fun k => Run.Z θ σ T (r (Function.update u (n + 1) k)) (n + 1) (Run.R σ T (r (Function.update u (n + 1) k)) (n + 1))) ≤ Run.Z θ σ T (r u) n (Run.R σ T (r u) n)
  · let q := (r u).odds n
    let y a := (r u).t σ T n a * (4294967296 / q a)
    refine (mean_mono (g := fun k => (r u).Z θ σ T n ((if k < q 0 then y 0 - y 1 else 0) + if k < q 0 + q 1 then y 1 else 0))
      fun k _ => ((h _).step (hT _) n).trans_eq ?_).trans_eq ?_
    --> k : ℕ;  x✝ : k < 4294967296
    --> ⊢ Run.Z θ σ T (r (Function.update u (n + 1) k)) n (if (r (Function.update u (n + 1) k)).coin (n + 1) < 2 then Run.t σ T (r (Function.update u (n + 1) k)) n ((r (Function.update u (n + 1) k)).coin (n + 1)) * (4294967296 / ↑((r (Function.update u (n + 1) k)).odds n ((r (Function.update u (n + 1) k)).coin (n + 1)))) else 0) = Run.Z θ σ T (r u) n ((if k < q 0 then y 0 - y 1 else 0) + if k < q 0 + q 1 then y 1 else 0)
    · simp only [ag (Function.update u (n + 1) k) u n (by grind)]; congr 1
      --> ⊢ (if … then Run.t σ T (r u) n … * (4294967296 / ↑((r u).odds n …)) else 0) = (if k < q 0 then y 0 - y 1 else 0) + if k < q 0 + q 1 then y 1 else 0
      by_cases l : n < 17
      --> l : n < 17
      · simp [y, Run.t, (h u).dead, l]
      --> l : ¬n < 17
      · simp only [(h _).coin n (by omega), ag (Function.update u (n + 1) k) u n (by grind), toss, Function.update_self, y, q]
        split_ifs <;> first | omega | ring
    --> ⊢ (mean 4294967296 fun k => Run.Z θ σ T (r u) n ((if k < q 0 then y 0 - y 1 else 0) + if k < q 0 + q 1 then y 1 else 0)) = …
    · simp only [Run.Z, mean_const_mul, mean_add, mean_div_const, mean_const (n := 4294967296) (by omega)]; congr 4
      --> ⊢ ((mean 4294967296 fun k => if k < q 0 then y 0 - y 1 else 0) + mean 4294967296 fun k => if k < q 0 + q 1 then y 1 else 0) = Run.R σ T (r u) n
      by_cases hk : (r u).k n = 0
      --> hk : (r u).k n = 0
      · simp [y, Run.R, Run.t, hk, mean]
      --> hk : ¬(r u).k n = 0
      have : q 0 + q 1 ≤ _ := ((h u).kept hk).2.2.1
      --> this : q 0 + q 1 ≤ 4294967296
      have e (a) : (if (r u).odds n a = 0 then 0 else (r u).t σ T n a) = q a * y a / 4294967296 := by
        split_ifs with e <;> simp [y, q, e]; /-> e : ¬(r u).odds n a = 0  ⊢ Run.t σ T (r u) n a = ↑((r u).odds n a) * (Run.t σ T (r u) n a * (4294967296 / ↑((r u).odds n a))) / 4294967296 -/ field
      simp [mean_ite_lt this, mean_ite_lt (le_self_add.trans this), Run.R, e, sum_range_succ]; /-> ⊢ ↑(q 0) / 4294967296 * (y 0 - y 1) + (↑(q 0) + ↑(q 1)) / 4294967296 * y 1 = ↑(q 0) * y 0 / 4294967296 + ↑(q 1) * y 1 / 4294967296 -/ ring
  --> d : Draw
  --> ⊢ rexp (… d / θ) ≤ Run.Z θ σ T (r fun x => randint d x 4294967296) (2 ^ 28) (Run.R σ T (r fun x => randint d x 4294967296) (2 ^ 28))
  · generalize 2 ^ 28 = N at *
    --> N : ℕ;  hN : ∀ (u : ℕ → ℕ), (r u).ok N ≠ 1
    --> ⊢ rexp ((fun d => Run.L θ σ T (r fun x => randint d x 4294967296) N) d / θ) ≤ Run.Z θ σ T (r fun x => randint d x 4294967296) N (Run.R σ T (r fun x => randint d x 4294967296) N)
    have this (u) : (r u).k N = 0 := by_contra fun e => hN u ((h u).kept e).2.1
    simp [Run.Z, (h _).X_eq N, Run.R, Run.t, this]

end
end Cap

end

section -- Cap.Node


/-! Inequalities: the error of a node's estimate, and of the table for `log (1 + exp x)`. -/

namespace Cap
noncomputable section
open Finset Real

theorem taylor (n : ℕ) {f : ℝ → ℝ} (hf : ContDiff ℝ ⊤ f) (x h : ℝ) : ∃ y ≤ max x (x + h), f (x + h) =
    iteratedDeriv (n + 1) f y * h ^ (n + 1) / (n + 1).factorial + ∑ k ∈ range (n + 1), (k.factorial : ℝ)⁻¹ * h ^ k * iteratedDeriv k f x := by
  by_cases e : h = 0
  --> e : h = 0
  · exact ⟨x, by simp [e, sum_range_succ']⟩
  --> e : ¬h = 0
  have ne : x ≠ x + h := by simpa
  obtain ⟨y, hy, e⟩ := taylor_mean_remainder_lagrange_iteratedDeriv (n := n) ne (hf.of_le le_top).contDiffOn
  --> y : ℝ;  hy : y ∈ Set.uIoo x (x + h)
  --> e : f (x + h) - taylorWithinEval f n (Set.uIcc x (x + h)) x (x + h) = iteratedDeriv (n + 1) f y * (x + h - x) ^ (n + 1) / ↑(n + 1).factorial
  refine ⟨y, hy.2.le, ?_⟩
  --> ⊢ f (x + h) = iteratedDeriv (n + 1) f y * h ^ (n + 1) / ↑(n + 1).factorial + ∑ k ∈ range (n + 1), (↑k.factorial)⁻¹ * h ^ k * iteratedDeriv k f x
  simpa [taylor_within_apply, sub_eq_iff_eq_add,
    iteratedDerivWithin_eq_iteratedDeriv (uniqueDiffOn_uIcc ne) (hf.of_le le_top).contDiffAt Set.left_mem_uIcc] using e

def big (x : ℝ) : ℝ := max 1 (exp x)

theorem one_le_big (x) : 1 ≤ big x := le_max_left ..

theorem exp_one_le (x) : |exp x - 1| ≤ big x * |x| := by
  obtain ⟨y, hy, e⟩ := taylor 0 contDiff_exp 0 x
  --> y : ℝ;  hy : y ≤ max 0 (0 + x)
  --> e : rexp (0 + x) = iteratedDeriv (0 + 1) rexp y * x ^ (0 + 1) / ↑(0 + 1).factorial + ∑ k ∈ range (0 + 1), (↑k.factorial)⁻¹ * x ^ k * iteratedDeriv k rexp 0
  simp at e hy
  --> e : rexp x = rexp y * x + 1;  hy : y ≤ 0 ∨ y ≤ x
  rw [e, add_sub_cancel_right, abs_mul]; gcongr; /-> ⊢ |rexp y| ≤ big x -/ simpa [big]

theorem exp_two_le (x) : exp x - 1 - x ≤ big x * |x| ^ 2 / 2 := by
  obtain ⟨y, hy, e⟩ := taylor 1 contDiff_exp 0 x
  --> y : ℝ;  hy : y ≤ max 0 (0 + x)
  --> e : rexp (0 + x) = iteratedDeriv (1 + 1) rexp y * x ^ (1 + 1) / ↑(1 + 1).factorial + ∑ k ∈ range (1 + 1), (↑k.factorial)⁻¹ * x ^ k * iteratedDeriv k rexp 0
  simp [iteratedDeriv_succ, sum_range_succ] at e hy
  --> e : rexp x = rexp y * x ^ 2 / 2 + (1 + x);  hy : y ≤ 0 ∨ y ≤ x
  grw [← show exp y ≤ big x by simpa [big], sq_abs]; /-> ⊢ rexp x - 1 - x ≤ rexp y * x ^ 2 / 2 -/ linarith

theorem big_le (x) : big x ≤ 1 + big x * |x| := by
  grw [← exp_one_le]; /-> ⊢ big x ≤ 1 + |rexp x - 1| -/ exact max_le (by simp) (by linarith [le_abs_self (exp x - 1)])

theorem big_small {x : ℝ} (h : |x| ≤ 0.005) : big x ≤ 1.006 := by nlinarith [big_le x, one_le_big x]

theorem exp_small {x : ℝ} (h : |x| ≤ 0.005) : |exp x - 1| ≤ 1.006 * |x| := by grw [exp_one_le, big_small h]

def gap (r : ℝ) : ℝ := log r - r + 1

/-- The share of a term of the error that is upward, minus the share that is downward. -/
def bias (m t x : ℝ) := max (-1) (min 1 (2 * ((1 - exp m) * (exp x - 1)) / (big m * (big x * |x| * (t + |x| / 2))) - 1))

theorem bias_le (m t x) : |bias m t x| ≤ 1 := by simp [abs_le, bias]

theorem bias_ge {m t ε : ℝ} (ht : |m| ≤ t) (hε : ε = 1 ∨ ε = -1) (x) :
    ε * ((1 - exp m) * (exp x - 1)) + (1 - ε) / 2 * (exp x - 1 - x) ≤ (1 + ε * bias m t x) / 2 * (big m * (big x * |x| * (t + |x| / 2))) := by
  have a : |(1 - exp m) * (exp x - 1)| + (exp x - 1 - x) ≤ big m * (big x * |x| * (t + |x| / 2)) := by
    have b := one_le_big m; have := one_le_big x
    --> b : 1 ≤ big m;  this : 1 ≤ big x
    grw [abs_mul, abs_sub_comm, exp_one_le, exp_one_le, exp_two_le, ht]; /-> ⊢ big m * t * (big x * |x|) + big x * |x| ^ 2 / 2 ≤ big m * (big x * |x| * (t + |x| / 2)) -/ linear_combination big x * |x| ^ 2 / 2 * b
  have b : 0 ≤ exp x - 1 - x := by linarith [add_one_le_exp x]
  unfold bias; generalize (1 - exp m) * _ = u, big m * _ = N, exp x - 1 - x = q at *
  --> u N q : ℝ;  a : |u| + q ≤ N;  b : 0 ≤ q
  --> ⊢ ε * u + (1 - ε) / 2 * q ≤ (1 + ε * max (-1) (min 1 (2 * u / N - 1))) / 2 * N
  have := le_abs_self u; have := neg_abs_le u
  --> this✝ : u ≤ |u|;  this : -|u| ≤ u
  obtain rfl | n := (show 0 ≤ N by linarith).eq_or_lt
  --> a : |u| + q ≤ 0  ⊢ ε * u + (1 - ε) / 2 * q ≤ (1 + ε * max (-1) (min 1 (2 * u / 0 - 1))) / 2 * 0
  · rcases hε with rfl | rfl <;> linarith
  --> n : 0 < N
  have e := div_mul_cancel₀ (2 * u) n.ne'
  --> e : 2 * u / N * N = 2 * u
  generalize 2 * u / N = v at *
  --> v : ℝ;  e : v * N = 2 * u  ⊢ ε * u + (1 - ε) / 2 * q ≤ (1 + ε * max (-1) (min 1 (v - 1))) / 2 * N
  rw [max_def, min_def]; /-> ⊢ ε * u + (1 - ε) / 2 * q ≤ (1 + ε * if -1 ≤ if 1 ≤ v - 1 then 1 else v - 1 then if 1 ≤ v - 1 then 1 else v - 1 else -1) / 2 * N -/ rcases hε with rfl | rfl <;> split_ifs <;> nlinarith

section
variable {ι : Type} {I : Finset ι} {p x X Y : ι → ℝ} {m t T γ : ℝ}

def norm (I : Finset ι) (p x Y : ι → ℝ) (t : ℝ) : ℝ := ∑ i ∈ I, p i * (big (x i) * Y i * (t + Y i / 2))

variable (hp : ∀ i ∈ I, 0 ≤ p i) (h1 : ∑ i ∈ I, p i = 1)
include hp

theorem avg_mono {f g : ι → ℝ} (h : ∀ i ∈ I, f i ≤ g i) : ∑ i ∈ I, p i * f i ≤ ∑ i ∈ I, p i * g i :=
  sum_le_sum fun i hi => mul_le_mul_of_nonneg_left (h i hi) (hp i hi)

theorem fuzz_le (h1 : ∑ i ∈ I, p i ≤ 1) (hY : ∀ i ∈ I, |x i| ≤ Y i) (hX : ∀ i ∈ I, 0 ≤ X i ∧ Y i ≤ X i + γ) (ht : 0 ≤ t) (h0 : 0 ≤ γ) (hγ : γ ≤ 1 / 10000) :
    norm I p x Y t ≤ 1.0002 * (norm I p x X (t + γ) + γ * (t + γ)) := by
  grw [← mul_le_of_le_one_left (by positivity : 0 ≤ γ * (t + γ)) h1, sum_mul, norm, norm, ← sum_add_distrib, mul_sum]
  --> ⊢ ∑ i ∈ I, p i * (big (x i) * Y i * (t + Y i / 2)) ≤ ∑ i ∈ I, 1.0002 * (p i * (big (x i) * X i * (t + γ + X i / 2)) + p i * (γ * (t + γ)))
  simp only [← mul_add, mul_left_comm (1.0002 : ℝ)]
  --> ⊢ … ≤ ∑ x_1 ∈ I, p x_1 * (1.0002 * (big (x x_1) * X x_1 * (t + γ + X x_1 / 2) + γ * (t + γ)))
  refine avg_mono hp fun i hi => ?_
  --> i : ι;  hi : i ∈ I
  --> ⊢ big (x i) * Y i * (t + Y i / 2) ≤ 1.0002 * (big (x i) * X i * (t + γ + X i / 2) + γ * (t + γ))
  obtain ⟨a, b⟩ := hX i hi
  --> a : 0 ≤ X i;  b : Y i ≤ X i + γ
  have := one_le_big (x i); have := (abs_nonneg _).trans (hY i hi)
  --> this✝ : 1 ≤ big (x i);  this : 0 ≤ Y i
  have c := big_le (x i)
  --> c : big (x i) ≤ 1 + big (x i) * |x i|
  grw [hY i hi, b] at c
  --> c : big (x i) ≤ 1 + big (x i) * (X i + γ)
  grw [b, b]
  --> ⊢ big (x i) * (X i + γ) * (t + (X i + γ) / 2) ≤ 1.0002 * (big (x i) * X i * (t + γ + X i / 2) + γ * (t + γ))
  generalize big (x i) = M at *
  --> M : ℝ;  this : 1 ≤ M;  c : M ≤ 1 + M * (X i + γ)
  --> ⊢ M * (X i + γ) * (t + (X i + γ) / 2) ≤ 1.0002 * (M * X i * (t + γ + X i / 2) + γ * (t + γ))
  have : 0 ≤ M * γ * (X i ^ 2 + (1 - γ) * γ) := by have : 0 ≤ 1 - γ := (by linarith); positivity
  have d : 0 ≤ M * (X i + γ) * (t + (X i + γ) / 2) := by positivity
  linarith [mul_le_mul_of_nonneg_right hγ d, mul_le_mul_of_nonneg_right c (by positivity : 0 ≤ γ * (t + γ))]

include h1

theorem first_le (hY : ∀ i ∈ I, |x i| ≤ Y i) : |∑ i ∈ I, p i * exp (x i) - 1| ≤ ∑ i ∈ I, p i * (big (x i) * Y i) := by
  grw [← h1, ← sum_sub_distrib, abs_sum_le_sum_abs]
  --> ⊢ ∑ i ∈ I, |p i * rexp (x i) - p i| ≤ ∑ i ∈ I, p i * (big (x i) * Y i)
  refine sum_le_sum fun i hi => ?_
  --> i : ι;  hi : i ∈ I  ⊢ |p i * rexp (x i) - p i| ≤ p i * (big (x i) * Y i)
  have := hp i hi; have := one_le_big (x i)
  --> this✝ : 0 ≤ p i;  this : 1 ≤ big (x i)
  grw [← mul_sub_one, abs_mul, exp_one_le, hY i hi, abs_of_nonneg (hp i hi)]

theorem main_le {ε : ℝ} (ht : |m| ≤ t) (hε : ε = 1 ∨ ε = -1) :
    ε * (gap (exp m * ∑ i ∈ I, p i * exp (x i)) - gap (exp m)) ≤ big m * norm I (fun i => p i * ((1 + ε * bias m t (x i)) / 2)) x (|x ·|) t := by
  have b := avg_mono hp fun i _ => bias_ge ht hε (x i)
  --> b : ∑ i ∈ I, p i * (ε * ((1 - rexp m) * (rexp (x i) - 1)) + (1 - ε) / 2 * (rexp (x i) - 1 - x i)) ≤ ∑ i ∈ I, p i * ((1 + ε * bias m t (x i)) / 2 * (big m * (big (x i) * |x i| * (t + |x i| / 2))))
  have j := convexOn_exp.map_sum_le hp h1 (p := x) (by simp)
  --> j : rexp (∑ i ∈ I, p i • x i) ≤ ∑ i ∈ I, p i • rexp (x i)
  refine le_trans ?_ (b.trans_eq ((sum_congr rfl fun _ _ => by ring).trans (mul_sum ..).symm))
  --> ⊢ … ≤ ∑ i ∈ I, p i * (ε * ((1 - rexp m) * (rexp (x i) - 1)) + (1 - ε) / 2 * (rexp (x i) - 1 - x i))
  simp only [mul_add, mul_left_comm (p _), sum_add_distrib, ← mul_sum]
  --> ⊢ … ≤ ε * ((1 - rexp m) * ∑ i ∈ I, p i * (rexp (x i) - 1)) + (1 - ε) / 2 * ∑ i ∈ I, p i * (rexp (x i) - 1 - x i)
  simp only [mul_sub (p _), sum_sub_distrib, mul_one, h1, smul_eq_mul] at j ⊢
  --> j : rexp (∑ x_1 ∈ I, p x_1 * x x_1) ≤ ∑ x_1 ∈ I, p x_1 * rexp (x x_1)
  --> ⊢ … ≤ ε * ((1 - rexp m) * (∑ x_1 ∈ I, p x_1 * rexp (x x_1) - 1)) + (1 - ε) / 2 * (∑ x_1 ∈ I, p x_1 * rexp (x x_1) - 1 - ∑ x_1 ∈ I, p x_1 * x x_1)
  have pos := (exp_pos _).trans_le j
  --> pos : 0 < ∑ x_1 ∈ I, p x_1 * rexp (x x_1)
  rw [gap, gap, log_mul (by simp) pos.ne']
  --> ⊢ ε * (log (rexp m) + log (∑ x_1 ∈ I, p x_1 * rexp (x x_1)) - rexp m * ∑ i ∈ I, p i * rexp (x i) + 1 - (log (rexp m) - rexp m + 1)) ≤ …
  rcases hε with rfl | rfl <;> linarith only [log_le_sub_one_of_pos pos, (le_log_iff_exp_le pos).2 j]

omit h1 in
/-- `p * P` and `p * (P - d)` are two laws, and `|d| / 2` measures their distance. -/
theorem two_laws {D σ S : ℝ} (P d : ι → ℝ) (hY : ∀ i ∈ I, |x i| ≤ Y i) (hs : ∑ i ∈ I, p i * d i = 0 ∧ ∑ i ∈ I, p i * P i = 1) (hσ : 0 ≤ σ) (hS : 1 ≤ S)
    (h : ∀ i, 0 ≤ P i ∧ S * P i ≤ big (x i) ∧ d i ≤ P i * (|x i| - σ)) (hD : |D| ≤ ∑ i ∈ I, p i * (|d i| / 2 + P i * (Y i - |x i|))) :
    |D| ≤ ∑ i ∈ I, p i * (big (x i) * Y i) ∧ max (|D| ^ 2) (2 * |D| * (S * σ)) ≤ ∑ i ∈ I, p i * (big (x i) * Y i ^ 2) := by
  choose P0 P1 hd using h
  --> P0 : ∀ (i : ι), 0 ≤ P i;  P1 : ∀ (i : ι), S * P i ≤ big (x i)
  --> hd : ∀ (i : ι), d i ≤ P i * (|x i| - σ)
  have k (c) : |D| ≤ ∑ i ∈ I, p i * (|d i| / 2 + P i * (Y i - |x i|) + c * d i) := by
    simpa only [mul_add _ _ (c * _), sum_add_distrib, mul_left_comm _ c, ← mul_sum, hs, mul_zero, add_zero]
  have a : |D| ≤ ∑ i ∈ I, p i * (P i * Y i) := (k (1 / 2)).trans (avg_mono hp fun i _ => by
    --> i : ι;  x✝ : i ∈ I  ⊢ |d i| / 2 + P i * (Y i - |x i|) + 1 / 2 * d i ≤ P i * Y i
    rcases abs_choice (d i) with e | e <;> nlinarith only [e, hd i, P0 i, hσ, abs_nonneg (x i)])
  have v0 (i) (hi : i ∈ I) := mul_nonneg (hp i hi) (mul_nonneg (P0 i) (sq_nonneg (Y i)))
  --> v0 : ∀ i ∈ I, 0 ≤ p i * (P i * Y i ^ 2)
  refine ⟨a.trans (avg_mono hp fun i hi => ?_), le_trans (b := S * ∑ i ∈ I, p i * (P i * Y i ^ 2)) (max_le ?_ ?_) ?_⟩
  --> i : ι;  hi : i ∈ I  ⊢ P i * Y i ≤ big (x i) * Y i
  · have := (abs_nonneg _).trans (hY i hi); have := P0 i; /-> this✝ : 0 ≤ Y i;  this : 0 ≤ P i -/ grw [← P1, ← hS, one_mul]
  --> ⊢ |D| ^ 2 ≤ S * ∑ i ∈ I, p i * (P i * Y i ^ 2)
  · have := sum_nonneg v0
    --> this : 0 ≤ ∑ i ∈ I, p i * (P i * Y i ^ 2)
    grw [a, sum_sq_le_sum_mul_sum_of_sq_le_mul I (fun i hi => mul_nonneg (hp i hi) (P0 i)) v0 fun _ _ => by linarith, hs.2, hS]
  --> ⊢ 2 * |D| * (S * σ) ≤ S * ∑ i ∈ I, p i * (P i * Y i ^ 2)
  · grw [k 1]; simp only [mul_sum, sum_mul]
    --> ⊢ ∑ i ∈ I, 2 * (p i * (|d i| / 2 + P i * (Y i - |x i|) + 1 * d i)) * (S * σ) ≤ ∑ i ∈ I, S * (p i * (P i * Y i ^ 2))
    refine sum_le_sum fun i hi => ?_
    --> i : ι;  hi : i ∈ I
    --> ⊢ 2 * (p i * (|d i| / 2 + P i * (Y i - |x i|) + 1 * d i)) * (S * σ) ≤ S * (p i * (P i * Y i ^ 2))
    have := hp i hi; have := P0 i
    --> this✝ : 0 ≤ p i;  this : 0 ≤ P i
    rcases abs_choice (d i) with e | e <;> rw [e]
    --> e : |d i| = d i
    --> ⊢ 2 * (p i * (d i / 2 + P i * (Y i - |x i|) + 1 * d i)) * (S * σ) ≤ S * (p i * (P i * Y i ^ 2))
    · linear_combination p i * S * (3 * σ * hd i + P i * (σ * hY i hi + sq_nonneg (Y i - 1.5 * σ) + 0.75 * sq_nonneg σ))
    --> e : |d i| = -d i
    --> ⊢ 2 * (p i * (-d i / 2 + P i * (Y i - |x i|) + 1 * d i)) * (S * σ) ≤ S * (p i * (P i * Y i ^ 2))
    · linear_combination p i * S * (σ * hd i + P i * (σ * abs_nonneg (x i) + sq_nonneg (Y i - σ)))
  --> ⊢ S * ∑ i ∈ I, p i * (P i * Y i ^ 2) ≤ ∑ i ∈ I, p i * (big (x i) * Y i ^ 2)
  · rw [mul_sum]; /-> ⊢ ∑ i ∈ I, S * (p i * (P i * Y i ^ 2)) ≤ ∑ i ∈ I, p i * (big (x i) * Y i ^ 2) -/ exact sum_le_sum fun i hi => by have := hp i hi; /-> i : ι;  hi : i ∈ I;  this : 0 ≤ p i  ⊢ S * (p i * (P i * Y i ^ 2)) ≤ p i * (big (x i) * Y i ^ 2) -/ linear_combination p i * Y i ^ 2 * P1 i

theorem diff_le {κ δ : ℝ} {g ξ : ι → ℝ} (k0 : 0 < κ) (k1 : κ ≤ 0.005) (hδ : |δ| ≤ κ) (ht : κ * |m| + |δ| ≤ κ * t)
    (hY : ∀ i ∈ I, κ * |x i| + |ξ i| ≤ κ * Y i) (hg : ∀ i ∈ I, g i ∈ Set.Icc (p i) (exp κ * p i))
    (hk : ∀ i ∈ I, g i * exp δ * exp (ξ i) ∈ Set.Icc (p i) (exp κ * p i)) :
    |gap (exp m * (∑ i ∈ I, g i * exp δ * exp (ξ i) * exp (x i)) / ∑ i ∈ I, g i) - gap (exp m * ∑ i ∈ I, p i * exp (x i))
      - (gap (exp m * exp δ) - gap (exp m))| ≤ 1.05 * κ * big m * norm I p x Y t := by
  have hx (i) (hi : i ∈ I) : |x i| ≤ Y i := by nlinarith [hY i hi, abs_nonneg (ξ i)]
  have hu := first_le hp h1 hx
  --> hu : |∑ i ∈ I, p i * rexp (x i) - 1| ≤ ∑ i ∈ I, p i * (big (x i) * Y i)
  have pos := (exp_pos _).trans_le (convexOn_exp.map_sum_le hp h1 (p := x) (by simp))
  --> pos : 0 < ∑ i ∈ I, p i • rexp (x i)
  simp only [smul_eq_mul] at pos
  --> pos : 0 < ∑ x_1 ∈ I, p x_1 * rexp (x x_1)
  have ek : exp κ ≤ 1 + 1.006 * κ := by have := @exp_small κ; /-> this : |κ| ≤ 5e-3 → |rexp κ - 1| ≤ 1.006 * |κ| -/ grind
  have ed := exp_small (hδ.trans k1)
  --> ed : |rexp δ - 1| ≤ 1.006 * |δ|
  obtain ⟨d0, d1⟩ := abs_le.1 ed
  --> d0 : -(1.006 * |δ|) ≤ rexp δ - 1;  d1 : rexp δ - 1 ≤ 1.006 * |δ|
  have g0 : 1 ≤ ∑ i ∈ I, g i := h1 ▸ sum_le_sum fun i hi => (hg i hi).1
  have g1 := sum_le_sum fun i hi => (hg i hi).2
  --> g1 : ∑ i ∈ I, g i ≤ ∑ i ∈ I, rexp κ * p i
  have K0 := sum_le_sum fun i hi => mul_le_mul_of_nonneg_right (hk i hi).1 (exp_nonneg (x i))
  --> K0 : ∑ i ∈ I, p i * rexp (x i) ≤ ∑ i ∈ I, g i * rexp δ * rexp (ξ i) * rexp (x i)
  have K1 := sum_le_sum fun i hi => mul_le_mul_of_nonneg_right (hk i hi).2 (exp_nonneg (x i))
  --> K1 : ∑ i ∈ I, g i * rexp δ * rexp (ξ i) * rexp (x i) ≤ ∑ i ∈ I, rexp κ * p i * rexp (x i)
  simp only [mul_assoc (exp κ), ← mul_sum, h1] at g1 K1
  --> g1 : ∑ i ∈ I, g i ≤ rexp κ * 1
  --> K1 : ∑ i ∈ I, g i * rexp δ * rexp (ξ i) * rexp (x i) ≤ rexp κ * ∑ i ∈ I, p i * rexp (x i)
  rw [show norm I p x Y t = t * ∑ i ∈ I, p i * (big (x i) * Y i) + (∑ i ∈ I, p i * (big (x i) * Y i ^ 2)) / 2 by
    rw [mul_sum, sum_div, ← sum_add_distrib]; /-> ⊢ norm I p x Y t = ∑ x_1 ∈ I, (t * (p x_1 * (big (x x_1) * Y x_1)) + p x_1 * (big (x x_1) * Y x_1 ^ 2) / 2) -/ exact sum_congr rfl fun _ _ => by ring]
  --> ⊢ … ≤ 1.05 * κ * big m * (t * ∑ i ∈ I, p i * (big (x i) * Y i) + (∑ i ∈ I, p i * (big (x i) * Y i ^ 2)) / 2)
  obtain ⟨K, eK⟩ := GroupWithZero.dvd_iff.2 (fun h => (pos.ne' h).elim : _ → ∑ i ∈ I, g i * exp δ * exp (ξ i) * exp (x i) = 0)
  --> K : ℝ;  eK : ∑ i ∈ I, g i * rexp δ * rexp (ξ i) * rexp (x i) = (∑ x_1 ∈ I, p x_1 * rexp (x x_1)) * K
  rw [eK] at K0 K1 ⊢
  --> K1 : (∑ x_1 ∈ I, p x_1 * rexp (x x_1)) * K ≤ rexp κ * ∑ i ∈ I, p i * rexp (x i)
  --> K0 : ∑ i ∈ I, p i * rexp (x i) ≤ (∑ x_1 ∈ I, p x_1 * rexp (x x_1)) * K
  --> ⊢ |gap (rexp m * ((∑ x_1 ∈ I, p x_1 * rexp (x x_1)) * K) / ∑ i ∈ I, g i) - … - …| ≤ …
  rw [le_mul_iff_one_le_right pos] at K0
  --> K0 : 1 ≤ K
  rw [mul_comm, mul_le_mul_iff_left₀ pos] at K1
  --> K1 : K ≤ rexp κ
  obtain ⟨D, w1⟩ : ∃ D, K - exp δ * ∑ i ∈ I, g i = 1.012 * κ * D := ⟨_, (mul_div_cancel₀ _ (by positivity)).symm⟩
  generalize eS : ∑ i ∈ I, p i * exp (x i) = S at *
  --> S : ℝ;  eS : ∑ i ∈ I, p i * rexp (x i) = S;  hu : |S - 1| ≤ ∑ i ∈ I, p i * (big (x i) * Y i)
  --> pos : 0 < S;  eK : ∑ i ∈ I, g i * rexp δ * rexp (ξ i) * rexp (x i) = S * K
  --> ⊢ |gap (rexp m * (S * K) / ∑ i ∈ I, g i) - gap (rexp m * S) - …| ≤ …
  obtain ⟨Da, Dv⟩ : |D| ≤ ∑ i ∈ I, p i * (big (x i) * Y i) ∧ max (|D| ^ 2) (2 * |D| * |S - 1|) ≤ ∑ i ∈ I, p i * (big (x i) * Y i ^ 2) := by
    have k (P γ : ι → ℝ) (c : ℝ) (hc : |c| ≤ 1.0051) (P0 : ∀ i, 0 ≤ P i) (hγ : ∀ i ∈ I, γ i ∈ Set.Icc (p i) (exp κ * p i))
        (e : ∀ i, g i * exp δ * exp (ξ i) * exp (x i) / S - exp δ * g i = c * γ i * (exp (x i) / S - 1) + P i * (g i * exp δ * (exp (ξ i) - 1))) :
        |D| ≤ ∑ i ∈ I, p i * (|exp (x i) / S - 1| / 2 + P i * (Y i - |x i|)) := by
      refine le_of_mul_le_mul_left (a := 1.012 * κ) ?_ (by positivity)
      --> ⊢ 1.012 * κ * |D| ≤ 1.012 * κ * ∑ i ∈ I, p i * (|rexp (x i) / S - 1| / 2 + P i * (Y i - |x i|))
      calc _ = |∑ i ∈ I, (g i * exp δ * exp (ξ i) * exp (x i) / S - exp δ * g i - c * (1 + 0.503 * κ) * (p i * exp (x i) / S - p i))| := by
            simp [← mul_sum, ← sum_div, eK, eS, h1, pos.ne', w1, abs_of_pos k0]; /-> ⊢ (1.012 = |1.012| ∨ κ = 0) ∨ D = 0 -/ norm_num
        _ ≤ _ := ?_
      --> ⊢ |∑ i ∈ I, (g i * rexp δ * rexp (ξ i) * rexp (x i) / S - rexp δ * g i - c * (1 + 0.503 * κ) * (p i * rexp (x i) / S - p i))| ≤ …
      grw [abs_sum_le_sum_abs, mul_sum]; refine sum_le_sum fun i hi => ?_
      --> i : ι;  hi : i ∈ I  ⊢ |… - …| ≤ 1.012 * κ * (p i * …)
      have p0 := hp i hi; have := p0.trans (hg i hi).1; have := P0 i
      --> p0 : 0 ≤ p i;  this✝ : 0 ≤ g i;  this : 0 ≤ P i
      have u : |γ i - (1 + 0.503 * κ) * p i| ≤ 0.503 * κ * p i := abs_le.2 ⟨by linear_combination (hγ i hi).1, by linear_combination (hγ i hi).2 + p i * ek⟩
      have f : |g i * exp δ| * big (ξ i) ≤ 1.012 * p i := by
        grw [abs_of_nonneg (by positivity), big, mul_max_of_nonneg _ _ (by positivity), (hk i hi).2, (hg i hi).2, ek, k1, show exp δ ≤ 1.0051 by linarith]
        --> ⊢ max ((1 + 1.006 * 5e-3) * p i * 1.0051 * 1) ((1 + 1.006 * 5e-3) * p i) ≤ 1.012 * p i
        exact max_le (by linarith) (by linarith)
      grw [e, show ∀ y, c * γ i * (exp (x i) / S - 1) + y - c * (1 + 0.503 * κ) * (p i * exp (x i) / S - p i) = c * (γ i - (1 + 0.503 * κ) * p i) * (exp (x i) / S - 1) + y
        from fun _ => by ring, abs_add_le, abs_mul, abs_mul, hc, u, abs_mul, abs_mul, exp_one_le, ← mul_assoc |g i * _|, f, abs_of_nonneg this]
      --> ⊢ 1.0051 * (0.503 * κ * p i) * |rexp (x i) / S - 1| + P i * (1.012 * p i * |ξ i|) ≤ …
      linear_combination 1.012 * p i * P i * hY i hi + 0.0004347 * κ * |exp (x i) / S - 1| * p0
    rcases le_total 1 S with s | s
    --> s : 1 ≤ S
    · rw [abs_of_nonneg (sub_nonneg.2 s), show S - 1 = S * (1 - S⁻¹) by field]
      --> ⊢ … ∧ max (|D| ^ 2) (2 * |D| * (S * (1 - S⁻¹))) ≤ …
      refine two_laws hp (exp ∘ x / fun _ => S) (fun i => exp (x i) / S - 1) hx (by simp [mul_sub, ← mul_div_assoc, ← sum_div, eS, h1, pos.ne'])
        (sub_nonneg.2 (inv_le_one_of_one_le₀ s)) s (fun i => ?_) (k _ g (exp δ) (by rw [abs_exp]; linarith) (fun _ => by dsimp; positivity) hg fun _ => by dsimp; /-> x✝ : ι  ⊢ g x✝ * rexp δ * rexp (ξ x✝) * rexp (x x✝) / S - rexp δ * g x✝ = rexp δ * g x✝ * (rexp (x x✝) / S - 1) + rexp (x x✝) / S * (g x✝ * rexp δ * (rexp (ξ x✝) - 1)) -/ ring)
      --> i : ι
      --> ⊢ 0 ≤ (rexp ∘ x / fun x => S) i ∧ S * (rexp ∘ x / fun x => S) i ≤ big (x i) ∧ rexp (x i) / S - 1 ≤ (rexp ∘ x / fun x => S) i * (|x i| - (1 - S⁻¹))
      dsimp; refine ⟨by positivity, by simp [mul_div_cancel₀, pos.ne', big], ?_⟩
      --> ⊢ rexp (x i) / S - 1 ≤ rexp (x i) / S * (|x i| - (1 - S⁻¹))
      have a := add_one_le_exp (log S - x i); rw [exp_sub, exp_log pos] at a
      --> a : log S - x i + 1 ≤ S / rexp (x i)
      grw [← show 1 - S / exp (x i) ≤ |x i| - (1 - S⁻¹) by linarith [le_abs_self (x i), one_sub_inv_le_log_of_pos pos]]; apply le_of_eq; /-> ⊢ rexp (x i) / S - 1 = rexp (x i) / S * (1 - S / rexp (x i)) -/ field
    --> s : S ≤ 1
    · rw [abs_sub_comm, abs_of_nonneg (sub_nonneg.2 s), ← one_mul (1 - S)]
      --> ⊢ … ∧ max (|D| ^ 2) (2 * |D| * (1 * (1 - S))) ≤ …
      refine two_laws hp 1 (fun i => 1 - exp (x i) / S) hx (by simp [mul_sub, ← mul_div_assoc, ← sum_div, eS, h1, pos.ne'])
        (sub_nonneg.2 s) le_rfl (fun i => ⟨zero_le_one, by simp [big], ?_⟩) ?_
      --> i : ι  ⊢ 1 - rexp (x i) / S ≤ 1 i * (|x i| - (1 - S))
      · have a := add_one_le_exp (x i - log S); rw [exp_sub, exp_log pos] at a
        --> a : x i - log S + 1 ≤ rexp (x i) / S
        dsimp; /-> ⊢ 1 - rexp (x i) / S ≤ 1 * (|x i| - (1 - S)) -/ linarith [neg_abs_le (x i), log_le_sub_one_of_pos pos]
      --> ⊢ |D| ≤ ∑ i ∈ I, p i * (|1 - rexp (x i) / S| / 2 + 1 i * (Y i - |x i|))
      · simp only [abs_sub_comm (1 : ℝ)]; /-> ⊢ |D| ≤ ∑ x_1 ∈ I, p x_1 * (|rexp (x x_1) / S - 1| / 2 + 1 x_1 * (Y x_1 - |x x_1|)) -/ exact k _ _ 1 (by norm_num) (by simp) hk fun _ => by dsimp; /-> x✝ : ι  ⊢ g x✝ * rexp δ * rexp (ξ x✝) * rexp (x x✝) / S - rexp δ * g x✝ = 1 * (g x✝ * rexp δ * rexp (ξ x✝)) * (rexp (x x✝) / S - 1) + 1 * (g x✝ * rexp δ * (rexp (ξ x✝) - 1)) -/ ring
  generalize ∑ i ∈ I, p i * (big (x i) * Y i) = a, ∑ i ∈ I, p i * (big (x i) * Y i ^ 2) = v, ∑ i ∈ I, g i = G at *
  --> a v G : ℝ;  g0 : 1 ≤ G;  g1 : G ≤ rexp κ * 1;  w1 : K - rexp δ * G = 1.012 * κ * D;  hu : |S - 1| ≤ a
  --> Da : |D| ≤ a;  Dv : max (|D| ^ 2) (2 * |D| * |S - 1|) ≤ v
  --> ⊢ |gap (rexp m * (S * K) / G) - gap (rexp m * S) - …| ≤ 1.05 * κ * big m * (t * a + v / 2)
  replace w1 : |K - exp δ * G| ≤ 1.012 * κ * |D| := by rw [w1, abs_mul, abs_of_pos (by positivity)]
  obtain ⟨D1, D2⟩ := max_le_iff.1 Dv
  --> D1 : |D| ^ 2 ≤ v;  D2 : 2 * |D| * |S - 1| ≤ v
  have a0 := (abs_nonneg _).trans hu
  --> a0 : 0 ≤ a
  obtain ⟨w, rfl⟩ : ∃ w, K = exp δ * G * (1 + w) := ⟨K / exp δ / G - 1, by field⟩
  --> ⊢ |gap (rexp m * (S * (rexp δ * G * (1 + w))) / G) - gap (rexp m * S) - …| ≤ 1.05 * κ * big m * (t * a + v / 2)
  have lo : 1 - 1.006 * κ ≤ exp δ * G := by grw [← g0]; /-> ⊢ 1 - 1.006 * κ ≤ rexp δ * 1 -/ linarith
  have hi : exp δ * G ≤ 1 + 2.02 * κ := by grw [g1, ek, show exp δ ≤ 1 + 1.006 * κ by linarith]; /-> ⊢ (1 + 1.006 * κ) * ((1 + 1.006 * κ) * 1) ≤ 1 + 2.02 * κ -/ nlinarith only [k0, k1]
  have w2 : |exp δ * G * (1 + w) - exp δ * G| ≤ 2.02 * κ := abs_le.2 ⟨by linarith, by linarith⟩
  grw [← mul_sub_one, add_sub_cancel_left, abs_mul, ← le_abs_self (_ * G), ← show 0.994 ≤ exp δ * G by linarith] at w1 w2
  --> w1 : 0.994 * |w| ≤ 1.012 * κ * |D|;  w2 : 0.994 * |w| ≤ 2.02 * κ
  have w0 : 1 / 2 ≤ 1 + w := by linarith [neg_abs_le w]
  have wp : 0 < 1 + w := by linarith
  have lg : |log (1 + w) - w| ≤ 2 * |w| * |w| := by
    rw [abs_of_nonpos (by linarith [log_le_sub_one_of_pos wp]), mul_assoc, abs_mul_abs_self]
    --> ⊢ -(log (1 + w) - w) ≤ 2 * (w * w)
    grw [← one_sub_inv_le_log_of_pos wp]; field_simp; /-> ⊢ -(1 + w - 1 - w * (1 + w)) ≤ w ^ 2 * (1 + w) * 2 -/ nlinarith only [w0, sq_nonneg w]
  have b1 := one_le_big m
  --> b1 : 1 ≤ big m
  calc _ = |log (1 + w) - w - w * (exp m - 1 + exp m * (exp δ - 1 + exp δ * (S - 1))) - exp m * (exp δ - 1) * (S - 1)| := by
        rw [show exp m * (S * (exp δ * G * (1 + w))) / G = exp m * S * exp δ * (1 + w) by field]
        --> ⊢ |gap (rexp m * S * rexp δ * (1 + w)) - gap (rexp m * S) - …| = …
        simp only [gap, log_mul, ne_eq, mul_eq_zero, exp_ne_zero, pos.ne', wp.ne', or_self, not_false_eq_true]; /-> ⊢ |log (rexp m) + log S + log (rexp δ) + log (1 + w) - rexp m * S * rexp δ * (1 + w) + 1 - (log (rexp m) + log S - rexp m * S + 1) - (log (rexp m) + log (rexp δ) - rexp m * rexp δ + 1 - (log (rexp m) - rexp m + 1))| = … -/ ring_nf
    _ ≤ big m * (2 * |w| * |w|) + |w| * (big m * |m| + big m * (1.006 * |δ| + 1.006 * |S - 1|)) + big m * (1.006 * |δ|) * a := by
        grw [abs_sub, abs_sub, lg, abs_mul, abs_add_le, abs_mul, abs_add_le]
        --> ⊢ 2 * |w| * |w| + |w| * (|rexp m - 1| + |rexp m| * (|rexp δ - 1| + |rexp δ * (S - 1)|)) + |rexp m * (rexp δ - 1) * (S - 1)| ≤ …
        simp only [abs_mul, abs_exp]
        --> ⊢ 2 * |w| * |w| + |w| * (|rexp m - 1| + rexp m * (|rexp δ - 1| + rexp δ * |S - 1|)) + rexp m * |rexp δ - 1| * |S - 1| ≤ …
        grw [ed, ← hu, exp_one_le, show exp m ≤ big m from le_max_right .., show exp δ ≤ 1.006 by linarith]
        --> ⊢ 2 * |w| * |w| + … + big m * (1.006 * |δ|) * |S - 1| ≤ big m * (2 * |w| * |w|) + |w| * (big m * |m| + big m * (1.006 * |δ| + 1.006 * |S - 1|)) + big m * (1.006 * |δ|) * |S - 1|
        gcongr ?_ + _ + _; /-> ⊢ 2 * |w| * |w| ≤ big m * (2 * |w| * |w|) -/ exact le_mul_of_one_le_left (by positivity) b1
    _ ≤ _ := by
        have v0 := (sq_nonneg _).trans D1
        --> v0 : 0 ≤ v
        have w3 : |w| ≤ 1.02 * κ * |D| := by linarith [abs_nonneg w]
        grw [w3, w3]
        --> ⊢ big m * (2 * (1.02 * κ * |D|) * (1.02 * κ * |D|)) + 1.02 * κ * |D| * … + big m * (1.006 * |δ|) * a ≤ 1.05 * κ * big m * (t * a + v / 2)
        have : 0 ≤ big m * a * (κ * |m|) ∧ 0 ≤ big m * a * |δ| ∧ 0 ≤ big m * κ * v := by refine ⟨?_, ?_, ?_⟩ <;> positivity
        linear_combination (norm := linarith only [this]) big m *
          (2.0808 * κ * (κ * D1 + v * k1) + 0.51306 * κ * D2 + 1.02 * κ * |m| * Da + 1.02612 * |δ| * (κ * Da + a * k1) + 1.05 * a * ht)

end

def sp (x : ℝ) : ℝ := log (1 + exp x)

theorem sp_lip {x y : ℝ} (h : x ≤ y) : sp x ≤ sp y ∧ sp y ≤ sp x + (y - x) := by
  unfold sp
  --> ⊢ log (1 + rexp x) ≤ log (1 + rexp y) ∧ log (1 + rexp y) ≤ log (1 + rexp x) + (y - x)
  refine ⟨by grw [h], ?_⟩
  --> ⊢ log (1 + rexp y) ≤ log (1 + rexp x) + (y - x)
  rw [log_le_iff_le_exp (by positivity), exp_add, exp_log (by positivity), add_mul, ← exp_add]; /-> ⊢ 1 + rexp y ≤ 1 * rexp (y - x) + rexp (x + (y - x)) -/ simpa

theorem sp_small {x : ℝ} (h : x ≤ -128) : 0 ≤ sp x ∧ sp x ≤ 1 / 2 ^ 60 := by
  refine ⟨log_nonneg (by simp [exp_nonneg]), ?_⟩
  --> ⊢ sp x ≤ 1 / 2 ^ 60
  grw [sp, log_le_sub_one_of_pos (by positivity), h, show (-128 : ℝ) = (128 : ℕ) * -1 by simp, exp_nat_mul, exp_neg_one_lt_half]; /-> ⊢ 1 + (1 / 2) ^ 128 - 1 ≤ 1 / 2 ^ 60 -/ norm_num

theorem sp_taylor (x h : ℝ) : let p := exp x / (1 + exp x);
    |sp (x + h) - (sp x + p * h + p * (1 - p) * h ^ 2 / 2 + p * (1 - p) * (1 - 2 * p) * h ^ 3 / 6)| ≤ |h| ^ 4 := by
  have s (x) : exp x / (1 + exp x) = sigmoid x := by rw [sigmoid_def, exp_neg]; /-> ⊢ rexp x / (1 + rexp x) = (1 + (rexp x)⁻¹)⁻¹ -/ field
  have d : deriv sp = fun x => Polynomial.X.eval (sigmoid x) := funext fun x =>
    (((hasDerivAt_exp x).const_add 1).log (by positivity)).deriv.trans (by simp [s])
  have n (q : Polynomial ℝ) : deriv (fun x => q.eval (sigmoid x)) = fun x => (q.derivative * (.X * (1 - .X))).eval (sigmoid x) :=
    funext fun x => ((q.hasDerivAt _).comp x (hasDerivAt_sigmoid x)).deriv.trans (by simp)
  obtain ⟨y, -, e⟩ := taylor 3 (f := sp) (.log (by fun_prop) fun _ => by positivity) x h
  --> y : ℝ
  --> e : sp (x + h) = iteratedDeriv (3 + 1) sp y * h ^ (3 + 1) / ↑(3 + 1).factorial + ∑ k ∈ range (3 + 1), (↑k.factorial)⁻¹ * h ^ k * iteratedDeriv k sp x
  simp only [sum_range_succ, iteratedDeriv_succ, iteratedDeriv_zero, d, n] at e
  have : |sigmoid y * (1 - sigmoid y)| ≤ 1 := abs_le.2 (by constructor <;> nlinarith only [sigmoid_pos y, sigmoid_lt_one y])
  calc _ = |sigmoid y * (1 - sigmoid y) * (1 - 6 * (sigmoid y * (1 - sigmoid y))) / 24| * |h| ^ 4 := by
        rw [pow_abs, ← abs_mul, e, s]; congr 1; simp [Nat.factorial]; ring
    _ ≤ _ := mul_le_of_le_one_left (by positivity) (by grw [abs_div, abs_mul, abs_sub, abs_mul 6, this, this]; /-> ⊢ 1 * (|1| + |6| * 1) / |24| ≤ 1 -/ norm_num)

/-- The second alternative is what the checker can't evaluate. -/
def guard (p : Prop) [Decidable p] (x : ℕ) : ℕ := if p ∨ 18446744073709551615 + 1 = 0 then x else 0

theorem guard_eq (p : Prop) [Decidable p] (x : ℕ) : guard p x = if p then x else 0 := by simp [guard]

def softplus (P : ℕ → ℕ) (y x : ℕ) : ℕ :=
  let t := guard (y ≤ x) (x - y)
  let k := guard (t < 2 ^ 60) (t / 2 ^ 41 * 2)
  let u := t / 512 % 2 ^ 32
  if t < 2 ^ 60 then y + P (k + 278528) + (P (k + 278529) + P (k + 278529) % 2 ^ 22 * u) / 2 ^ 32 * u / 2 ^ 23 else x - 2 ^ 59

def softErr (m : ℝ) (x y : ℕ) : ℝ :=
  let p := exp m / (1 + exp m)
  let b : ℝ := y / 16777216
  let c : ℝ := (y % 2 ^ 22 : ℕ) * 128
  let t := p * (1 - p) * (1 - 2 * p) * 65536 / 24
  |x + b + c - 512 - sp m * 4503599627370496| + |b + 2 * c - p * 1099511627776 - 3 * t| + |c - p * (1 - p) * 134217728| + |t|

theorem cast_div (a b : ℕ) (hb : 0 < b := by omega) : (a / b : ℕ) ≤ (a / b : ℝ) ∧ (a / b : ℝ) < (a / b : ℕ) + 1 :=
  ⟨Nat.cast_div_le, by rw [div_lt_iff₀' (by positivity)]; /-> ⊢ ↑a < ↑b * (↑(a / b) + 1) -/ exact_mod_cast Nat.lt_mul_div_succ a hb⟩

theorem soft_le {m x y} (h : softErr m x y ≤ 374) {u r : ℕ} (hu : u < 2 ^ 32) (hr : r ≤ 511) :
    |(x + (y + y % 2 ^ 22 * u) / 2 ^ 32 * u / 2 ^ 23 : ℕ) - 2 ^ 52 * sp (m + (u / 2 ^ 31 - 1) / 4096 + r / 2 ^ 52)| ≤ 940 := by
  unfold softErr at h
  --> h : (have p := rexp m / (1 + rexp m); have b := ↑y / 16777216; have c := ↑(y % 2 ^ 22) * 128; have t := p * (1 - p) * (1 - 2 * p) * 65536 / 24; |↑x + b + c - 512 - sp m * 4503599627370496| + |b + 2 * c - p * 1099511627776 - 3 * t| + |c - p * (1 - p) * 134217728| + |t|) ≤ 374
  generalize y % 2 ^ 22 = c at *
  --> c : ℕ;  h : (have p := rexp m / (1 + rexp m); have b := ↑y / 16777216; have c := ↑c * 128; …) ≤ 374
  --> ⊢ |↑(x + (y + c * u) / 2 ^ 32 * u / 2 ^ 23) - 2 ^ 52 * sp (m + (↑u / 2 ^ 31 - 1) / 4096 + ↑r / 2 ^ 52)| ≤ 940
  have a := cast_div (y + c * u) (2 ^ 32)
  --> a : ↑((y + c * u) / 2 ^ 32) ≤ ↑(y + c * u) / ↑(2 ^ 32) ∧ ↑(y + c * u) / ↑(2 ^ 32) < ↑((y + c * u) / 2 ^ 32) + 1
  generalize (y + c * u) / 2 ^ 32 = q at *
  --> q : ℕ;  a : ↑q ≤ ↑(y + c * u) / ↑(2 ^ 32) ∧ ↑(y + c * u) / ↑(2 ^ 32) < ↑q + 1
  --> ⊢ |↑(x + q * u / 2 ^ 23) - 2 ^ 52 * sp (m + (↑u / 2 ^ 31 - 1) / 4096 + ↑r / 2 ^ 52)| ≤ 940
  have b := cast_div (q * u) (2 ^ 23)
  --> b : ↑(q * u / 2 ^ 23) ≤ ↑(q * u) / ↑(2 ^ 23) ∧ ↑(q * u) / ↑(2 ^ 23) < ↑(q * u / 2 ^ 23) + 1
  generalize q * u / 2 ^ 23 = v at *
  --> v : ℕ;  b : ↑v ≤ ↑(q * u) / ↑(2 ^ 23) ∧ ↑(q * u) / ↑(2 ^ 23) < ↑v + 1
  --> ⊢ |↑(x + v) - 2 ^ 52 * sp (m + (↑u / 2 ^ 31 - 1) / 4096 + ↑r / 2 ^ 52)| ≤ 940
  rify at hu hr a b ⊢
  --> hu : ↑u < 2 ^ 32;  hr : ↑r ≤ 511;  a : ↑q ≤ (↑y + ↑c * ↑u) / 2 ^ 32 ∧ (↑y + ↑c * ↑u) / 2 ^ 32 < ↑q + 1
  --> b : ↑v ≤ ↑q * ↑u / 2 ^ 23 ∧ ↑q * ↑u / 2 ^ 23 < ↑v + 1
  --> ⊢ |↑x + ↑v - 2 ^ 52 * sp (m + (↑u / 2 ^ 31 - 1) / 4096 + ↑r / 2 ^ 52)| ≤ 940
  have u0 := u.cast_nonneg (α := ℝ)
  --> u0 : 0 ≤ ↑u
  have a1 := mul_le_mul_of_nonneg_right a.1 u0
  --> a1 : ↑q * ↑u ≤ (↑y + ↑c * ↑u) / 2 ^ 32 * ↑u
  have a2 := mul_le_mul_of_nonneg_right a.2.le u0
  --> a2 : (↑y + ↑c * ↑u) / 2 ^ 32 * ↑u ≤ (↑q + 1) * ↑u
  generalize hs : (u / 2 ^ 31 - 1 : ℝ) = s
  --> s : ℝ;  hs : ↑u / 2 ^ 31 - 1 = s  ⊢ |↑x + ↑v - 2 ^ 52 * sp (m + s / 4096 + ↑r / 2 ^ 52)| ≤ 940
  have s1 : |s| ≤ 1 := abs_le.2 ⟨by linarith, by linarith⟩
  have s3 : |3 * s - 4 * s ^ 3| ≤ 1 := by
    rw [abs_le] at s1 ⊢; /-> s1 : -1 ≤ s ∧ s ≤ 1  ⊢ -1 ≤ 3 * s - 4 * s ^ 3 ∧ 3 * s - 4 * s ^ 3 ≤ 1 -/ constructor <;> nlinarith only [s1, sq_nonneg (2 * s - 1), sq_nonneg (2 * s + 1)]
  have k {a b c d : ℝ} : |a + b * s + c * s ^ 2 + d * (3 * s - 4 * s ^ 3)| ≤ |a| + |b| + |c| + |d| := by
    grw [abs_add_le, abs_add_three, abs_mul, abs_mul, abs_mul, abs_pow, s1, s3]; /-> ⊢ |a| + |b| * 1 + |c| * 1 ^ 2 + |d| * 1 ≤ |a| + |b| + |c| + |d| -/ simp
  have t := (sp_taylor m (s / 4096)).trans (c := 1 / 2 ^ 48) (by grw [abs_div, s1]; /-> ⊢ (1 / |4096|) ^ 4 ≤ 1 / 2 ^ 48 -/ norm_num)
  --> t : |sp (m + s / 4096) - (sp m + rexp m / (1 + rexp m) * (s / 4096) + rexp m / (1 + rexp m) * (1 - rexp m / (1 + rexp m)) * (s / 4096) ^ 2 / 2 + rexp m / (1 + rexp m) * (1 - rexp m / (1 + rexp m)) * (1 - 2 * (rexp m / (1 + rexp m))) * (s / 4096) ^ 3 / 6)| ≤ 1 / 2 ^ 48
  have l := sp_lip (le_add_of_nonneg_right (a := m + s / 4096) (b := r / 2 ^ 52) (by positivity))
  --> l : sp (m + s / 4096) ≤ sp (m + s / 4096 + ↑r / 2 ^ 52) ∧ sp (m + s / 4096 + ↑r / 2 ^ 52) ≤ sp (m + s / 4096) + (m + s / 4096 + ↑r / 2 ^ 52 - (m + s / 4096))
  replace h := k.trans h
  rw [show (u : ℝ) = 2 ^ 31 * (s + 1) by linarith] at a1 a2 b
  --> b : ↑v ≤ ↑q * (2 ^ 31 * (s + 1)) / 2 ^ 23 ∧ ↑q * (2 ^ 31 * (s + 1)) / 2 ^ 23 < ↑v + 1
  --> a2 : (↑y + ↑c * (2 ^ 31 * (s + 1))) / 2 ^ 32 * (2 ^ 31 * (s + 1)) ≤ (↑q + 1) * (2 ^ 31 * (s + 1))
  --> a1 : ↑q * (2 ^ 31 * (s + 1)) ≤ (↑y + ↑c * (2 ^ 31 * (s + 1))) / 2 ^ 32 * (2 ^ 31 * (s + 1))
  rw [abs_le] at h t ⊢
  --> t : -(1 / 2 ^ 48) ≤ … ∧ sp (m + s / 4096) - (sp m + rexp m / (1 + rexp m) * (s / 4096) + rexp m / (1 + rexp m) * (1 - rexp m / (1 + rexp m)) * (s / 4096) ^ 2 / 2 + rexp m / (1 + rexp m) * (1 - rexp m / (1 + rexp m)) * (1 - 2 * (rexp m / (1 + rexp m))) * (s / 4096) ^ 3 / 6) ≤ 1 / 2 ^ 48
  --> ⊢ -940 ≤ … ∧ ↑x + ↑v - 2 ^ 52 * sp (m + s / 4096 + ↑r / 2 ^ 52) ≤ 940
  constructor <;> linarith only [a1, a2, b, h, t, l, hr, abs_le.1 s1]

theorem softplus_le {P : ℕ → ℕ} (h : ∀ k < 524288, softErr (((k : ℕ) + 0.5) / 2048 - 128) (P (k * 2 + 278528)) (P (k * 2 + 278529)) ≤ 374) (y x : ℕ) :
    |softplus P y x - (y + 2 ^ 52 * sp ((x - y) / 2 ^ 52 - 128))| ≤ 950 := by
  simp only [softplus, guard_eq, show (if y ≤ x then x - y else 0) = x - y by lia]
  --> ⊢ |↑(if x - y < 2 ^ 60 then y + P ((if x - y < 2 ^ 60 then (x - y) / 2 ^ 41 * 2 else 0) + 278528) + (P ((if x - y < 2 ^ 60 then (x - y) / 2 ^ 41 * 2 else 0) + 278529) + P ((if x - y < 2 ^ 60 then (x - y) / 2 ^ 41 * 2 else 0) + 278529) % 2 ^ 22 * ((x - y) / 512 % 2 ^ 32)) / 2 ^ 32 * ((x - y) / 512 % 2 ^ 32) / 2 ^ 23 else x - 2 ^ 59) - …| ≤ 950
  generalize e : x - y = t
  --> t : ℕ;  e : x - y = t
  --> ⊢ |↑(if t < 2 ^ 60 then y + P ((if t < 2 ^ 60 then t / 2 ^ 41 * 2 else 0) + 278528) + (P ((if t < 2 ^ 60 then t / 2 ^ 41 * 2 else 0) + 278529) + P ((if t < 2 ^ 60 then t / 2 ^ 41 * 2 else 0) + 278529) % 2 ^ 22 * (t / 512 % 2 ^ 32)) / 2 ^ 32 * (t / 512 % 2 ^ 32) / 2 ^ 23 else x - 2 ^ 59) - …| ≤ 950
  split_ifs with ht
  --> ht : t < 2 ^ 60
  --> ⊢ |↑(y + P (t / 2 ^ 41 * 2 + 278528) + (P (t / 2 ^ 41 * 2 + 278529) + P (t / 2 ^ 41 * 2 + 278529) % 2 ^ 22 * (t / 512 % 2 ^ 32)) / 2 ^ 32 * (t / 512 % 2 ^ 32) / 2 ^ 23) - …| ≤ 950
  · have a := soft_le (h (t / 2 ^ 41) (by omega)) (u := t / 512 % 2 ^ 32) (r := t % 512) (by omega) (by omega)
    --> a : |↑(P (t / 2 ^ 41 * 2 + 278528) + (P (t / 2 ^ 41 * 2 + 278529) + P (t / 2 ^ 41 * 2 + 278529) % 2 ^ 22 * (t / 512 % 2 ^ 32)) / 2 ^ 32 * (t / 512 % 2 ^ 32) / 2 ^ 23) - 2 ^ 52 * sp ((↑(t / 2 ^ 41) + 0.5) / 2048 - 128 + (↑(t / 512 % 2 ^ 32) / 2 ^ 31 - 1) / 4096 + ↑(t % 512) / 2 ^ 52)| ≤ 940
    have b : t = 2 ^ 41 * (t / 2 ^ 41) + 512 * (t / 512 % 2 ^ 32) + t % 512 := by omega
    generalize t / 2 ^ 41 = k, t / 512 % 2 ^ 32 = u, t % 512 = r at *
    --> k u r : ℕ
    --> a : |↑(P (k * 2 + 278528) + (P (k * 2 + 278529) + P (k * 2 + 278529) % 2 ^ 22 * u) / 2 ^ 32 * u / 2 ^ 23) - 2 ^ 52 * sp ((↑k + 0.5) / 2048 - 128 + (↑u / 2 ^ 31 - 1) / 4096 + ↑r / 2 ^ 52)| ≤ 940
    --> b : t = 2 ^ 41 * k + 512 * u + r
    --> ⊢ |↑(y + P (k * 2 + 278528) + (P (k * 2 + 278529) + P (k * 2 + 278529) % 2 ^ 22 * u) / 2 ^ 32 * u / 2 ^ 23) - …| ≤ 950
    rw [congrArg sp (a₂ := (t : ℝ) / 2 ^ 52 - 128)] at a; swap
    --> ⊢ (↑k + 0.5) / 2048 - 128 + (↑u / 2 ^ 31 - 1) / 4096 + ↑r / 2 ^ 52 = ↑t / 2 ^ 52 - 128
    · rw [b]; push_cast; /-> ⊢ … = (2199023255552 * ↑k + 512 * ↑u + ↑r) / 2 ^ 52 - 128 -/ ring
    --> a : |… - 2 ^ 52 * sp (↑t / 2 ^ 52 - 128)| ≤ 940
    rw [add_assoc, Nat.cast_add]
    --> ⊢ |↑y + ↑(P (k * 2 + 278528) + …) - …| ≤ 950
    rw [abs_le] at a ⊢
    --> a : -940 ≤ … ∧ ↑(P (k * 2 + 278528) + (P (k * 2 + 278529) + P (k * 2 + 278529) % 2 ^ 22 * u) / 2 ^ 32 * u / 2 ^ 23) - 2 ^ 52 * sp (↑t / 2 ^ 52 - 128) ≤ 940
    --> ⊢ -950 ≤ … ∧ ↑y + ↑(P (k * 2 + 278528) + (P (k * 2 + 278529) + P (k * 2 + 278529) % 2 ^ 22 * u) / 2 ^ 32 * u / 2 ^ 23) - (↑y + 2 ^ 52 * sp ((↑x - ↑y) / 2 ^ 52 - 128)) ≤ 950
    obtain rfl | ⟨rfl, c⟩ : x = y + t ∨ t = 0 ∧ x ≤ y := by omega
    --> ⊢ -950 ≤ … - (↑y + 2 ^ 52 * sp ((↑(y + t) - ↑y) / 2 ^ 52 - 128)) ∧ … - (↑y + 2 ^ 52 * sp ((↑(y + t) - ↑y) / 2 ^ 52 - 128)) ≤ 950
    · rw [Nat.cast_add y, add_sub_cancel_left]; /-> ⊢ -950 ≤ … - (↑y + 2 ^ 52 * sp (↑t / 2 ^ 52 - 128)) ∧ … - (↑y + 2 ^ 52 * sp (↑t / 2 ^ 52 - 128)) ≤ 950 -/ constructor <;> linarith
    · rify at c
      --> c : ↑x ≤ ↑y
      constructor <;> linarith [@sp_small ((x - y) / 2 ^ 52 - 128) (by linarith), @sp_small ((0 : ℕ) / 2 ^ 52 - 128) (by simp)]
  --> ht : ¬t < 2 ^ 60  ⊢ |↑(x - 2 ^ 59) - (↑y + 2 ^ 52 * sp ((↑x - ↑y) / 2 ^ 52 - 128))| ≤ 950
  · have c : (y + 2 ^ 60 : ℝ) ≤ x := by norm_cast; /-> ⊢ y + 2 ^ 60 ≤ x -/ omega
    have this (x) : sp x = x + sp (-x) := by
      rw [sp, sp, exp_neg, ← log_exp x, ← log_mul (by simp) (by positivity), log_exp]; congr 1; /-> ⊢ 1 + rexp x = rexp x * (1 + (rexp x)⁻¹) -/ field
    rw [Nat.cast_sub (by omega), this, abs_le]; push_cast
    --> ⊢ -950 ≤ ↑x - 576460752303423488 - (↑y + 2 ^ 52 * ((↑x - ↑y) / 2 ^ 52 - 128 + sp (-((↑x - ↑y) / 2 ^ 52 - 128)))) ∧ ↑x - 576460752303423488 - (↑y + 2 ^ 52 * ((↑x - ↑y) / 2 ^ 52 - 128 + sp (-((↑x - ↑y) / 2 ^ 52 - 128)))) ≤ 950
    constructor <;> linarith [@sp_small (-((x - y) / 2 ^ 52 - 128)) (by linarith)]

-- Left out here: 284 repetitive declarations (words, mem_words, words_nonempty, …, upper_of_nats).
end
end Cap
namespace RD
noncomputable section
open Finset Filter

/-- Some channels have information + `β` errors at most `n F + o(n)`. -/
def LagLe (β F : ℝ) : Prop :=
  ∃ I D : ℕ → ℝ, (∀ n, Attains n (I n) (D n)) ∧ RateLe (fun n => I n + β * D n) F

theorem LagLe.mono {β F G : ℝ} (h : LagLe β F) (hG : F ≤ G) : LagLe β G :=
  let ⟨I, D, h1, h2⟩ := h
  ⟨I, D, h1, h2.mono hG⟩

theorem lagLe_entropy (β : ℝ) : LagLe β entropy := by
  choose I D h1 h2 using fun n => attains_entropy n β
  --> I D : ℕ → ℝ;  h1 : ∀ (n : ℕ), Attains n (I n) (D n)
  --> h2 : ∀ (n : ℕ), I n + β * D n ≤ Real.log 2 + ↑n * entropy
  exact ⟨I, D, h1, .of_const (Real.log 2) fun n => by linarith [h2 n]⟩

theorem lagLe_of_lyap {Q : List Bool → ℝ} {z ρ a : ℝ} (hQ : IsWeight Q) (hS : SumLe Q ρ) (hz : 0 < z)
    (hL : LyapGe P (K z Q) a) : LagLe (-Real.log z) (Real.log ρ - a) := by
  obtain ⟨hρ, C, C0, hC⟩ := hS.pos hQ
  --> hρ : 0 < ρ;  C : ℝ;  C0 : 0 < C;  hC : ∀ (n : ℕ), ∑ y ∈ words n, Q y ≤ C * ρ ^ n
  choose I D h1 h2 using fun n => attains_gibbs hQ hz (hC (n + 1))
  --> I D : ℕ → ℝ;  h1 : ∀ (n : ℕ), Attains n (I n) (D n)
  --> h2 : ∀ (n : ℕ), I n - Real.log z * D n = Real.log (C * ρ ^ (n + 1)) - E P (n + 1) fun x => Real.log (K z Q x)
  refine ⟨I, D, h1, ((rateLe_linear _).sub (RateGe.shift hL 1)).of_le (Real.log C + Real.log ρ) fun n => ?_⟩
  --> n : ℕ
  --> ⊢ I n + -Real.log z * D n ≤ (↑n * Real.log ρ - E P (n + 1) fun x => Real.log (K z Q x)) + (Real.log C + Real.log ρ)
  have := h2 n
  --> this : I n - Real.log z * D n = Real.log (C * ρ ^ (n + 1)) - E P (n + 1) fun x => Real.log (K z Q x)
  rw [Real.log_mul C0.ne' (by positivity), Real.log_pow] at this
  --> this : I n - Real.log z * D n = Real.log C + ↑(n + 1) * Real.log ρ - E P (n + 1) fun x => Real.log (K z Q x)
  push_cast at this
  --> this : I n - Real.log z * D n = Real.log C + (↑n + 1) * Real.log ρ - E P (n + 1) fun x => Real.log (K z Q x)
  linarith

theorem attains_of_grid {n : ℕ} {η d R : ℝ} (hη : 0 ≤ η) (hd : 0 ≤ d) (N : ℕ)
    (h : ∀ k < N, ∃ I D, Attains n I D ∧ I + k * η * (D - d) ≤ R) {I D : ℝ} (hA : Attains n I D)
    (hD : D ≤ d) (hI : I + N * η * (D - d) ≤ R) : Attains n (R + η * d) d := by
  induction N generalizing I D with
  --> h : ∀ k < 0, ∃ I D, Attains n I D ∧ I + ↑k * η * (D - d) ≤ R;  hI : I + ↑0 * η * (D - d) ≤ R
  | zero => exact hA.mono (by push_cast at hI; nlinarith) hD
  | succ N ih =>
    --> ih : (∀ k < N, ∃ I D, Attains n I D ∧ I + ↑k * η * (D - d) ≤ R) → ∀ {I D : ℝ}, Attains n I D → D ≤ d → I + ↑N * η * (D - d) ≤ R → Attains n (R + η * d) d
    --> h : ∀ k < N + 1, ∃ I D, Attains n I D ∧ I + ↑k * η * (D - d) ≤ R;  hI : I + ↑(N + 1) * η * (D - d) ≤ R
    obtain ⟨I', D', hA', hI'⟩ := h N N.lt_succ_self
    --> I' D' : ℝ;  hA' : Attains n I' D';  hI' : I' + ↑N * η * (D' - d) ≤ R
    rcases le_or_gt D' d with hD' | hD'
    --> hD' : D' ≤ d
    · exact ih (fun k hk => h k (by omega)) hA' hD' hI'
    --> hD' : d < D'
    obtain ⟨s, t, hs, ht, hst, e⟩ := Icc_subset_segment (𝕜 := ℝ) ⟨hD, hD'.le⟩
    --> s t : ℝ;  hs : 0 ≤ s;  ht : 0 ≤ t;  hst : s + t = 1;  e : s • D + t • D' = d
    simp only [smul_eq_mul] at e
    --> e : s * D + t * D' = d
    refine (hA.mix hA' hs ht hst).mono ?_ e.le
    --> ⊢ s * I + t * I' ≤ R + η * d
    push_cast at hI
    --> hI : I + (↑N + 1) * η * (D - d) ≤ R
    have D0 := hA.nonneg.2
    --> D0 : 0 ≤ D
    have : 0 ≤ η * (s * D + t * d) := by positivity
    linear_combination s * hI + t * hI' + this - N * η * e + (R + η * d + N * η * d) * hst

/-- Strong duality. -/
theorem value_le_of_lagLe {R : ℝ} (h : ∀ β, 0 ≤ β → LagLe β (R + β / 16)) : value * Real.log 2 ≤ R := by
  refine le_of_forall_pos_le_add fun ε hε => value_le_of_rateLe ?_
  --> ε : ℝ;  hε : 0 < ε  ⊢ RateLe (fun n => Real.log 2 * Problem.blockRate n) (R + ε)
  obtain ⟨N, hN⟩ := exists_nat_ge (16 * (1 - R) / ε)
  --> N : ℕ;  hN : 16 * (1 - R) / ε ≤ ↑N
  rw [div_le_iff₀ hε] at hN
  --> hN : 16 * (1 - R) ≤ ↑N * ε
  have (k : ℕ) : ∀ᶠ n : ℕ in atTop, ∃ I D, Attains n I D ∧
      I + k * ε * (D - (n + 1) / 16) ≤ (n + 1) * (R + ε * (15 / 16)) := by
    obtain ⟨I, D, h1, h2⟩ := h (k * ε) (by positivity)
    --> I D : ℕ → ℝ;  h1 : ∀ (n : ℕ), Attains n (I n) (D n)
    --> h2 : RateLe (fun n => I n + ↑k * ε * D n) (R + ↑k * ε / 16)
    filter_upwards [h2.of_le (-(R + ε * (15 / 16) + k * ε / 16)) (fun _ => le_rfl)
      (R + ε * (15 / 16) + k * ε / 16) (by linarith)] with n hn
    --> n : ℕ
    --> hn : I n + ↑k * ε * D n + -(R + ε * (15 / 16) + ↑k * ε / 16) ≤ ↑n * (R + ε * (15 / 16) + ↑k * ε / 16)
    exact ⟨_, _, h1 n, by linarith⟩
  refine (rateLe_linear _).of_eventually_le (R + ε) ?_
  --> ⊢ ∀ᶠ (n : ℕ) in atTop, Real.log 2 * Problem.blockRate n ≤ ↑n * (R + ε) + (R + ε)
  filter_upwards [(eventually_all_finset (range N)).2 fun k _ => this k] with n hn
  --> n : ℕ
  --> hn : ∀ i ∈ range N, ∃ I D, Attains n I D ∧ I + ↑i * ε * (D - (↑n + 1) / 16) ≤ (↑n + 1) * (R + ε * (15 / 16))
  obtain ⟨I, D, hA, hI⟩ := attains_crude n (N * ε + 16)
  --> I D : ℝ;  hA : Attains n I D;  hI : I + (↑N * ε + 16) * D ≤ ↑n + 1
  obtain ⟨I0, D0⟩ := hA.nonneg
  --> I0 : 0 ≤ I;  D0 : 0 ≤ D
  have : 0 ≤ N * ε * D := by positivity
  have := (attains_of_grid hε.le (by positivity) N (fun k hk => hn k (mem_range.2 hk)) hA (by linarith)
    (by nlinarith [n.cast_nonneg (α := ℝ)])).blockRate_le
  --> this : Real.log 2 * Problem.blockRate n ≤ (↑n + 1) * (R + ε * (15 / 16)) + ε * ((↑n + 1) / 16)
  linarith

/-- The Lagrangian at `z` is small enough for `R(1/16) ≤ R`, in nats. -/
def Good (R z : ℝ) : Prop := LagLe (-Real.log z) (R - Real.log z / 16)

variable {Q : List Bool → ℝ} {R z ρ a b I D : ℝ}

theorem value_le_of_good (h : ∀ z, 0 < z → z ≤ 1 → Good R z) : value * Real.log 2 ≤ R :=
  value_le_of_lagLe fun β hβ => by
    --> ⊢ LagLe β (R + β / 16)
    simpa [Good, neg_div] using h (Real.exp (-β)) (Real.exp_pos _) (by simpa)

theorem log_eighth : Real.log (1 / 8) = -(3 * Real.log 2) := by
  rw [one_div, Real.log_inv, show (8 : ℝ) = 2 ^ 3 by norm_num, Real.log_pow]; /-> ⊢ -(↑3 * Real.log 2) = -(3 * Real.log 2) -/ simp

/-- Time sharing with the lossless channel. -/
theorem good_small (hR : 0.051 ≤ R) (hz : 0 < z) (h : z ≤ 1 / 8) : Good R z :=
  (lagLe_entropy _).mono (by linarith [entropy_le, Real.log_le_log hz h, log_eighth, Real.log_two_gt_d9])

theorem upper_of_good (hb : 0.08 ≤ b) (h : ∀ z, 1 / 8 < z → z ≤ 1 → Good (b * Real.log 2) z) : Upper b :=
  upper_of_nats (value_le_of_good fun z hz hz1 => (le_or_gt z (1 / 8)).elim
    (good_small (by nlinarith [Real.log_two_gt_d9]) hz) fun h8 => h z h8 hz1)

theorem good_of_lyap (hQ : IsWeight Q) (hS : SumLe Q ρ) (hz : 0 < z) (hL : LyapGe P (K z Q) a)
    (h : Real.log ρ - a + Real.log z / 16 ≤ R) : Good R z :=
  (lagLe_of_lyap hQ hS hz hL).mono (by linarith)

theorem good_of_lyap_walls (hQ : IsWeight Q) (hS : SumLe Q ρ) (hz : 0 < z)
    (hL : LyapGe Pw (Kw z false Q) a) (h : Real.log ρ - a + Real.log z / 16 ≤ R) : Good R z :=
  good_of_lyap hQ.ofWalls (hS.ofWalls (hS.pos hQ).1) hz (hL.K_ofWalls hz hQ) h

theorem upper_of_line (hb0 : 0.08 ≤ b) (hb : I + 2.08 * max (D - 1 / 16) 0 ≤ b * Real.log 2)
    (h : ∀ z R, 0 < z → z ≤ 1 → I - D * Real.log z + Real.log z / 16 ≤ R → Good R z) : Upper b := by
  refine upper_of_good hb0 fun z h8 hz1 => h z _ (by linarith) hz1 ?_
  --> z : ℝ;  h8 : 1 / 8 < z;  hz1 : z ≤ 1  ⊢ I - D * Real.log z + Real.log z / 16 ≤ b * Real.log 2
  have h1 := Real.log_nonpos (by linarith) hz1
  --> h1 : Real.log z ≤ 0
  have h2 : -2.08 ≤ Real.log z := by
    linarith [Real.log_lt_log (by norm_num) h8, log_eighth, Real.log_two_lt_d9]
  nlinarith [le_max_left (D - 1 / 16) 0, le_max_right (D - 1 / 16) 0]

/-- An explicit channel (an ELBO) with rate `I` and distortion `D` gives this hypothesis. -/
theorem upper_of_channel (hQ : IsWeight Q) (hS : SumLe Q ρ)
    (hL : ∀ z, 0 < z → z ≤ 1 → LyapGe P (K z Q) (D * Real.log z - I)) (hb0 : 0.08 ≤ b)
    (hb : I + Real.log ρ + 2.08 * max (D - 1 / 16) 0 ≤ b * Real.log 2) : Upper b :=
  upper_of_line hb0 hb fun z _ hz hz1 h => good_of_lyap hQ hS hz (hL z hz hz1) (by linarith)

theorem upper_of_channel_walls (hQ : IsWeight Q) (hS : SumLe Q ρ)
    (hL : ∀ z, 0 < z → z ≤ 1 → LyapGe Pw (Kw z false Q) (D * Real.log z - I)) (hb0 : 0.08 ≤ b)
    (hb : I + Real.log ρ + 2.08 * max (D - 1 / 16) 0 ≤ b * Real.log 2) : Upper b :=
  upper_of_line hb0 hb fun z _ hz hz1 h => good_of_lyap_walls hQ hS hz (hL z hz hz1) (by linarith)

end
end RD

end

section -- Core.Slope


/-!
Upper bounds from one precise Lyapunov bound at `z₀` and rough knowledge of the distortion.
`log (K z Q x)` is convex in `log z`, and its slope is the distortion of the Gibbs channel.
-/

namespace RD
noncomputable section
open Finset Filter

/-- `z d/dz` of `K z f x`. -/
def Kd (z : ℝ) (f : List Bool → ℝ) (x : List Bool) : ℝ := K z (fun y => ham x y * f y) x

/-- `z d/dz` of `Kw z e f w`. -/
def Kwd (z : ℝ) (e : Bool) (f : List Bool → ℝ) (w : List Bool) : ℝ :=
  Kd z (fun y => f (walls e y)) (bits false w)

@[simp] theorem Kd_nil (z : ℝ) (f : List Bool → ℝ) : Kd z f [] = 0 := by simp [Kd]

theorem Kd_cons (z : ℝ) (f : List Bool → ℝ) (a : Bool) (x : List Bool) : Kd z f (a :: x) =
    Kd z (fun y => f (a :: y)) x + z * (Kd z (fun y => f ((!a) :: y)) x + K z (fun y => f ((!a) :: y)) x) := by
  simp [Kd, K_cons, add_mul, K_add, add_comm]

theorem hasDerivAt_K {z : ℝ} (hz : z ≠ 0) (f : List Bool → ℝ) (x : List Bool) :
    HasDerivAt (fun t => K t f x) (Kd z f x / z) z := by
  induction x generalizing f with
  --> ⊢ HasDerivAt (fun t => K t f []) (Kd z f [] / z) z
  | nil => simpa using hasDerivAt_const z (f [])
  | cons a x ih =>
    --> a : Bool;  ih : ∀ (f : List Bool → ℝ), HasDerivAt (fun t => K t f x) (Kd z f x / z) z
    --> ⊢ HasDerivAt (fun t => K t f (a :: x)) (Kd z f (a :: x) / z) z
    refine ((ih _).add ((hasDerivAt_id z).mul (ih _))).congr_deriv ?_
    --> ⊢ Kd z (fun y => f (a :: y)) x / z + (1 * K z (fun y => f ((!a) :: y)) x + id z * (Kd z (fun y => f ((!a) :: y)) x / z)) = Kd z f (a :: x) / z
    rw [Kd_cons, id]; field_simp; /-> ⊢ Kd z (fun y => f (a :: y)) x + z * (K z (fun y => f ((!a) :: y)) x + Kd z (fun y => f ((!a) :: y)) x) = Kd z (fun y => f (a :: y)) x + z * (Kd z (fun y => f ((!a) :: y)) x + K z (fun y => f ((!a) :: y)) x) -/ ring

theorem hasDerivAt_Kw {z : ℝ} (hz : z ≠ 0) (e : Bool) (f : List Bool → ℝ) (w : List Bool) :
    HasDerivAt (fun t => Kw t e f w) (Kwd z e f w / z) z := by
  simp only [Kw_eq_K]; /-> ⊢ HasDerivAt (fun t => K t (fun y => f (walls e y)) (bits false w)) (Kwd z e f w / z) z -/ exact hasDerivAt_K hz _ _

@[simp] theorem Kwd_nil (z : ℝ) (e : Bool) (f : List Bool → ℝ) : Kwd z e f [] = 0 := by simp [Kwd]

theorem Kwd_cons {z : ℝ} (hz : z ≠ 0) (e : Bool) (f : List Bool → ℝ) (u : Bool) (w : List Bool) :
    Kwd z e f (u :: w) = Kwd z false (fun v => f ((e ^^ u) :: v)) w +
      z * (Kwd z true (fun v => f ((!(e ^^ u)) :: v)) w + Kw z true (fun v => f ((!(e ^^ u)) :: v)) w) := by
  have := (hasDerivAt_Kw hz e f (u :: w)).unique
    ((hasDerivAt_Kw hz _ _ w).add ((hasDerivAt_id z).mul (hasDerivAt_Kw hz _ _ w)))
  --> this : Kwd z e f (u :: w) / z = Kwd z false (fun v => f ((e ^^ u) :: v)) w / z + (1 * Kw z true (fun v => f ((!(e ^^ u)) :: v)) w + id z * (Kwd z true (fun v => f ((!(e ^^ u)) :: v)) w / z))
  rw [div_eq_iff hz] at this
  --> this : Kwd z e f (u :: w) = (… + …) * z
  rw [this, id]; field_simp; /-> ⊢ … + z * (… + Kwd z true (fun v => f ((!(e ^^ u)) :: v)) w) = Kwd z false (fun v => f ((e ^^ u) :: v)) w + z * (Kwd z true (fun v => f ((!(e ^^ u)) :: v)) w + Kw z true (fun v => f ((!(e ^^ u)) :: v)) w) -/ ring

theorem K_tangent {Q : List Bool → ℝ} (hQ : IsWeight Q) {z z' : ℝ} (hz : 0 < z) (hz' : 0 < z')
    (x : List Bool) :
    (Real.log z' - Real.log z) * (Kd z Q x / K z Q x) ≤ Real.log (K z' Q x) - Real.log (K z Q x) := by
  have Z0 := hQ.K_pos hz x
  --> Z0 : 0 < K z Q x
  have Z1 := hQ.K_pos hz' x
  --> Z1 : 0 < K z' Q x
  rw [← Real.log_div Z1.ne' Z0.ne', Real.le_log_iff_exp_le (by positivity), le_div_iff₀ Z0]
  --> ⊢ Real.exp ((Real.log z' - Real.log z) * (Kd z Q x / K z Q x)) * K z Q x ≤ K z' Q x
  set t := Real.log z' - Real.log z
  --> ⊢ Real.exp (t * (Kd z Q x / K z Q x)) * K z Q x ≤ K z' Q x
  set m := Kd z Q x / K z Q x
  --> ⊢ Real.exp (t * m) * K z Q x ≤ K z' Q x
  have e : z' = z * Real.exp t := by simp only [t, Real.exp_sub, Real.exp_log, hz, hz']; /-> ⊢ z' = z * (z' / z) -/ field_simp
  have hm : Kd z Q x = m * K z Q x := by simp only [m]; /-> ⊢ Kd z Q x = Kd z Q x / K z Q x * K z Q x -/ field_simp
  calc _ = K z (fun y => Real.exp (t * m) * (t * (ham x y * Q y) + (1 - t * m) * Q y)) x := by
        rw [K_const_mul, K_add, K_const_mul, K_const_mul, ← Kd, hm]; /-> ⊢ Real.exp (t * m) * K z Q x = Real.exp (t * m) * (t * (m * K z Q x) + (1 - t * m) * K z Q x) -/ ring
    _ ≤ _ := by
      rw [K_eq_sum, K_eq_sum]
      --> ⊢ ∑ y ∈ words x.length, z ^ ham x y * (Real.exp (t * m) * …) ≤ ∑ y ∈ words x.length, z' ^ ham x y * Q y
      refine sum_le_sum fun y _ => ?_
      --> y : List Bool;  x✝ : y ∈ words x.length
      --> ⊢ z ^ ham x y * (Real.exp (t * m) * (t * (↑(ham x y) * Q y) + (1 - t * m) * Q y)) ≤ z' ^ ham x y * Q y
      have := hQ.nonneg y
      --> this : 0 ≤ Q y
      calc _ = z ^ ham x y * (Real.exp (t * m) * (ham x y * t - t * m + 1)) * Q y := by ring
        _ ≤ z ^ ham x y * (Real.exp (t * m) * Real.exp (ham x y * t - t * m)) * Q y := by
          gcongr; /-> ⊢ ↑(ham x y) * t - t * m + 1 ≤ Real.exp (↑(ham x y) * t - t * m) -/ exact Real.add_one_le_exp _
        _ = _ := by rw [← Real.exp_add, add_sub_cancel, Real.exp_nat_mul, ← mul_pow, ← e]

/-- `Z z = K z Q` in either representation, with `d z x` the mean number of errors given `x`. -/
structure UpperModel (p : List Bool → ℝ) (Z d : ℝ → List Bool → ℝ) (ρ : ℝ) : Prop where
  tangent : ∀ {z z'}, 0 < z → 0 < z' → ∀ x,
    (Real.log z' - Real.log z) * d z x ≤ Real.log (Z z' x) - Real.log (Z z x)
  good : ∀ {z a R}, 0 < z → LyapGe p (Z z) a → Real.log ρ - a + Real.log z / 16 ≤ R → Good R z

theorem UpperModel.bits {Q : List Bool → ℝ} {ρ : ℝ} (hQ : IsWeight Q) (hS : SumLe Q ρ) :
    UpperModel P (fun z => K z Q) (fun z x => Kd z Q x / K z Q x) ρ :=
  ⟨K_tangent hQ, good_of_lyap hQ hS⟩

theorem UpperModel.walls {Q : List Bool → ℝ} {ρ : ℝ} (hQ : IsWeight Q) (hS : SumLe Q ρ) :
    UpperModel Pw (fun z => Kw z false Q) (fun z w => Kwd z false Q w / Kw z false Q w) ρ :=
  ⟨fun hz hz' x => by simp only [Kw_eq_K]; /-> ⊢ (Real.log z'✝ - Real.log z✝) * (Kwd z✝ false Q x / K z✝ (fun y => Q (RD.walls false y)) (RD.bits false x)) ≤ Real.log (K z'✝ (fun y => Q (RD.walls false y)) (RD.bits false x)) - Real.log (K z✝ (fun y => Q (RD.walls false y)) (RD.bits false x)) -/ exact K_tangent (hQ.comp_walls _) hz hz' _,
    good_of_lyap_walls hQ hS⟩

/-- To the right of `z`, the slope of the Lyapunov exponent against `log z` is at least `D`. -/
def SlopeGe (p : List Bool → ℝ) (Z : ℝ → List Bool → ℝ) (z D : ℝ) : Prop :=
  ∀ s t, z ≤ s → s ≤ t →
    MeanGe p (fun x => Real.log (Z t x) - Real.log (Z s x)) ((Real.log t - Real.log s) * D)

/-- To the left of `z`, the slope of the Lyapunov exponent against `log z` is at most `D`. -/
def SlopeLe (p : List Bool → ℝ) (Z : ℝ → List Bool → ℝ) (z D : ℝ) : Prop :=
  ∀ s t, 0 < s → s ≤ t → t ≤ z →
    MeanLe p (fun x => Real.log (Z t x) - Real.log (Z s x)) ((Real.log t - Real.log s) * D)

variable {p : List Bool → ℝ} {Z d : ℝ → List Bool → ℝ} {ρ z z' z₀ z₁ z₂ a a' b e D D' D₁ D₂ : ℝ}

theorem SlopeGe.mono (h : SlopeGe p Z z D) (hz : 0 < z) (hz' : z ≤ z') (hD : D' ≤ D) : SlopeGe p Z z' D' :=
  fun s t hs hst => (h s t (hz'.trans hs) hst).mono
    (mul_le_mul_of_nonneg_left hD (sub_nonneg.2 (Real.log_le_log (by linarith) hst)))

theorem SlopeLe.mono (h : SlopeLe p Z z D) (hz' : z' ≤ z) (hD : D ≤ D') : SlopeLe p Z z' D' :=
  fun s t hs hst ht => (h s t hs hst (ht.trans hz')).mono
    (mul_le_mul_of_nonneg_left hD (sub_nonneg.2 (Real.log_le_log hs hst)))

theorem SlopeGe.lyapGe (h : SlopeGe p Z z D) (hL : LyapGe p (Z z) a) (hz' : z ≤ z') :
    LyapGe p (Z z') (a + (Real.log z' - Real.log z) * D) := by
  simpa only [LyapGe, add_sub_cancel] using MeanGe.add hL (h z z' le_rfl hz')

theorem SlopeLe.lyapGe (h : SlopeLe p Z z D) (hL : LyapGe p (Z z) a) (h0 : 0 < z') (hz' : z' ≤ z) :
    LyapGe p (Z z') (a - (Real.log z - Real.log z') * D) := by
  simpa only [LyapGe, sub_sub_cancel] using MeanGe.sub hL (h z' z h0 hz' le_rfl)

variable [IsLaw p] (M : UpperModel p Z d ρ)
include M

omit [IsLaw p] in
theorem UpperModel.d_mono (hz : 0 < z) (h : z ≤ z') (x : List Bool) : d z x ≤ d z' x := by
  rcases h.eq_or_lt with rfl | h
  --> h : z ≤ z  ⊢ d z x ≤ d z x
  · rfl
  --> h : z < z'
  nlinarith [M.tangent hz (hz.trans h) x, M.tangent (hz.trans h) hz x, Real.log_lt_log hz h]

/-- Slopes from the distortion. -/
theorem UpperModel.slopeGe (hz : 0 < z) (h : MeanGe p (d z) D) : SlopeGe p Z z D := by
  intro s t hs hst
  --> s t : ℝ;  hs : z ≤ s;  hst : s ≤ t
  --> ⊢ MeanGe p (fun x => Real.log (Z t x) - Real.log (Z s x)) ((Real.log t - Real.log s) * D)
  have s0 := hz.trans_le hs
  --> s0 : 0 < s
  have := sub_nonneg.2 (Real.log_le_log s0 hst)
  --> this : 0 ≤ Real.log t - Real.log s
  exact (h.const_mul this).of_le 0 fun x => by nlinarith [M.tangent s0 (s0.trans_le hst) x, M.d_mono hz hs x]

theorem UpperModel.slopeLe (h : MeanLe p (d z) D) : SlopeLe p Z z D := by
  intro s t s0 hst ht
  --> s t : ℝ;  s0 : 0 < s;  hst : s ≤ t;  ht : t ≤ z
  --> ⊢ MeanLe p (fun x => Real.log (Z t x) - Real.log (Z s x)) ((Real.log t - Real.log s) * D)
  have t0 := s0.trans_le hst
  --> t0 : 0 < t
  have := sub_nonneg.2 (Real.log_le_log s0 hst)
  --> this : 0 ≤ Real.log t - Real.log s
  exact (h.const_mul this).of_le 0 fun x => by nlinarith [M.tangent t0 s0 x, M.d_mono t0 ht x]

/-- The distortion from a secant. -/
theorem UpperModel.meanGe_of_secant (hz : 0 < z) (hz' : z < z') (h : LyapLe p (Z z) a) (h' : LyapGe p (Z z') a')
    (hD : (Real.log z' - Real.log z) * D ≤ a' - a) : MeanGe p (d z') D := by
  have t0 := sub_pos.2 (Real.log_lt_log hz hz')
  --> t0 : 0 < Real.log z' - Real.log z
  refine (((MeanGe.sub h' h).const_mul (inv_pos.2 t0).le).of_le 0 fun x => ?_).mono ((le_inv_mul_iff₀ t0).2 hD)
  --> x : List Bool  ⊢ (Real.log z' - Real.log z)⁻¹ * (Real.log (Z z' x) - Real.log (Z z x)) - 0 ≤ d z' x
  rw [sub_zero, inv_mul_le_iff₀ t0]
  --> ⊢ Real.log (Z z' x) - Real.log (Z z x) ≤ (Real.log z' - Real.log z) * d z' x
  linarith [M.tangent (hz.trans hz') hz x]

theorem UpperModel.meanLe_of_secant (hz : 0 < z) (hz' : z < z') (h : LyapGe p (Z z) a) (h' : LyapLe p (Z z') a')
    (hD : a' - a ≤ (Real.log z' - Real.log z) * D) : MeanLe p (d z) D := by
  have t0 := sub_pos.2 (Real.log_lt_log hz hz')
  --> t0 : 0 < Real.log z' - Real.log z
  refine (((MeanLe.sub h' h).const_mul (inv_pos.2 t0).le).of_le 0 fun x => ?_).mono ((inv_mul_le_iff₀ t0).2 hD)
  --> x : List Bool  ⊢ d z x ≤ (Real.log z' - Real.log z)⁻¹ * (Real.log (Z z' x) - Real.log (Z z x)) + 0
  rw [add_zero, le_inv_mul_iff₀ t0]
  --> ⊢ (Real.log z' - Real.log z) * d z x ≤ Real.log (Z z' x) - Real.log (Z z x)
  exact M.tangent hz (hz.trans hz') x

omit [IsLaw p] in
/--
The master theorem. `z₁ ≤ z₀ ≤ z₂` brackets the `z` with distortion 1/16 (`z₁ = 1/8` and `z₂ = 1` are free),
the distortion at `z₀` is in `[D₁, D₂]`, and the loss `e` is the PRODUCT of the two uncertainties.
-/
theorem UpperModel.upper (hz : 0 < z₁) (hz₁ : z₁ ≤ z₀) (hz₂ : z₀ ≤ z₂) (hL : LyapGe p (Z z₀) a)
    (h₁ : SlopeGe p Z z₀ D₁) (h₂ : SlopeLe p Z z₀ D₂) (hD₁ : D₁ ≤ 1 / 16) (hD₂ : 1 / 16 ≤ D₂)
    (left : z₁ ≤ 1 / 8 ∨ SlopeLe p Z z₁ (1 / 16)) (right : 1 ≤ z₂ ∨ SlopeGe p Z z₂ (1 / 16))
    (e₁ : (Real.log z₀ - Real.log z₁) * (D₂ - 1 / 16) ≤ e)
    (e₂ : (Real.log z₂ - Real.log z₀) * (1 / 16 - D₁) ≤ e) (hb0 : 0.08 ≤ b)
    (hb : Real.log ρ - a + Real.log z₀ / 16 + e ≤ b * Real.log 2) : Upper b := by
  refine upper_of_good hb0 fun z h8 hz1 => ?_
  --> z : ℝ;  h8 : 1 / 8 < z;  hz1 : z ≤ 1  ⊢ Good (b * Real.log 2) z
  have z0 : 0 < z := by linarith
  rcases le_total z z₀ with h | h
  --> h : z ≤ z₀
  · rcases le_total z₁ z with h' | h'
    --> h' : z₁ ≤ z
    · exact M.good z0 (h₂.lyapGe hL z0 h) (by nlinarith [Real.log_le_log hz h'])
    --> h' : z ≤ z₁
    · exact M.good z0 ((left.resolve_left (by linarith)).lyapGe (h₂.lyapGe hL hz hz₁) z0 h') (by linarith)
  --> h : z₀ ≤ z
  · rcases le_or_gt z z₂ with h' | h'
    --> h' : z ≤ z₂
    · exact M.good z0 (h₁.lyapGe hL h) (by nlinarith [Real.log_le_log z0 h'])
    --> h' : z₂ < z
    · exact M.good z0 ((right.resolve_left (by linarith)).lyapGe (h₁.lyapGe hL hz₂) h'.le) (by linarith)

/-- (i) One enclosure of the distortion, to full precision. -/
theorem UpperModel.upper_of_interval (hz : 1 / 2 ≤ z) (hz1 : z ≤ 1) (hL : LyapGe p (Z z) a) (he : 0 ≤ e)
    (h₁ : MeanGe p (d z) (1 / 16 - e)) (h₂ : MeanLe p (d z) (1 / 16 + e)) (hb0 : 0.08 ≤ b)
    (hb : Real.log ρ - a + Real.log z / 16 + (Real.log z + 3 * Real.log 2) * e ≤ b * Real.log 2) : Upper b := by
  refine M.upper (z₁ := 1 / 8) (by norm_num) (by linarith) hz1 hL (M.slopeGe (by linarith) h₁) (M.slopeLe h₂)
    (by linarith) (by linarith) (.inl le_rfl) (.inl le_rfl) (by rw [log_eighth]; linarith) ?_ hb0 hb
  --> ⊢ (Real.log 1 - Real.log z) * (1 / 16 - (1 / 16 - e)) ≤ (Real.log z + 3 * Real.log 2) * e
  have := Real.log_le_log (by norm_num) hz
  --> this : Real.log (1 / 2) ≤ Real.log z
  rw [one_div, Real.log_inv] at this
  --> this : -Real.log 2 ≤ Real.log z
  rw [Real.log_one]; /-> ⊢ (0 - Real.log z) * (1 / 16 - (1 / 16 - e)) ≤ (Real.log z + 3 * Real.log 2) * e -/ nlinarith [log_two_pos]

/-- (iii) Three one-sided bounds on the distortion, to half the precision. -/
theorem UpperModel.upper_of_bracket (hz : 0 < z) (hz' : z ≤ z') (hL : LyapGe p (Z z) a)
    (h₁ : MeanGe p (d z) (1 / 16 - e)) (h₂ : MeanLe p (d z) (1 / 16)) (h₃ : MeanGe p (d z') (1 / 16))
    (hb0 : 0.08 ≤ b)
    (hb : Real.log ρ - a + Real.log z / 16 + (Real.log z' - Real.log z) * e ≤ b * Real.log 2) : Upper b :=
  M.upper hz le_rfl hz' hL (M.slopeGe hz h₁) (M.slopeLe h₂) (RateGe.le_of_rateLe h₁ h₂) le_rfl
    (.inr (M.slopeLe h₂)) (.inr (M.slopeGe (hz.trans_le hz') h₃))
    (by nlinarith [Real.log_le_log hz hz', RateGe.le_of_rateLe h₁ h₂]) (by linarith) hb0 hb

/-- (ii) No distortion at all: four one-sided Lyapunov bounds (`≥ ≤ ≥ ≤`) at `z, z r, z r², z r³`. -/
theorem UpperModel.upper_of_points {r : ℝ} (hz : 0 < z) (hr : 1 < r) (he : 0 ≤ e)
    (h₀ : LyapGe p (Z z) (a + Real.log z / 16)) (h₁ : LyapLe p (Z (z * r)) (a + Real.log (z * r) / 16))
    (h₂ : LyapGe p (Z (z * r * r)) (a + Real.log (z * r * r) / 16))
    (h₃ : LyapLe p (Z (z * r * r * r)) (a + e + Real.log (z * r * r * r) / 16)) (hb0 : 0.08 ≤ b)
    (hb : Real.log ρ - a + 2 * e ≤ b * Real.log 2) : Upper b := by
  have r0 : 0 < r := by linarith
  have l (s : ℝ) (hs : 0 < s) : Real.log (s * r) = Real.log s + Real.log r := Real.log_mul hs.ne' r0.ne'
  have lt (s : ℝ) (hs : 0 < s) : s < s * r := lt_mul_right hs hr
  have z1 := mul_pos hz r0
  --> z1 : 0 < z * r
  have z2 := mul_pos z1 r0
  --> z2 : 0 < z * r * r
  have lr := Real.log_pos hr
  --> lr : 0 < Real.log r
  obtain ⟨c, c0, rfl⟩ : ∃ c, 0 ≤ c ∧ e = Real.log r * c := ⟨e / Real.log r, by positivity, by field_simp⟩
  have s₀ := M.slopeLe (M.meanLe_of_secant (D := 1 / 16) hz (lt _ hz) h₀ h₁ (by linarith))
  --> s₀ : SlopeLe p Z z (1 / 16)
  have s₁ := M.slopeGe z2 (M.meanGe_of_secant (D := 1 / 16) z1 (lt _ z1) h₁ h₂ (by linarith))
  --> s₁ : SlopeGe p Z (z * r * r) (1 / 16)
  have s₂ := M.slopeLe (M.meanLe_of_secant (D := 1 / 16 + c) z2 (lt _ z2) h₂ h₃ (by rw [l _ z2]; /-> ⊢ a + Real.log r * c + (Real.log (z * r * r) + Real.log r) / 16 - (a + Real.log (z * r * r) / 16) ≤ (Real.log (z * r * r) + Real.log r - Real.log (z * r * r)) * (1 / 16 + c) -/ linarith))
  --> s₂ : SlopeLe p Z (z * r * r) (1 / 16 + c)
  refine upper_of_good hb0 fun s h8 _ => ?_
  --> s : ℝ;  h8 : 1 / 8 < s;  x✝ : s ≤ 1  ⊢ Good (b * Real.log 2) s
  have s0 : 0 < s := by linarith
  rcases le_total s z with h | h
  --> h : s ≤ z
  · exact M.good s0 (s₀.lyapGe h₀ s0 h) (by linarith)
  --> h : z ≤ s
  rcases le_total s (z * r * r) with h' | h'
  --> h' : s ≤ z * r * r
  · refine M.good s0 (s₂.lyapGe h₂ s0 h') ?_
    --> ⊢ Real.log ρ - (a + Real.log (z * r * r) / 16 - (Real.log (z * r * r) - Real.log s) * (1 / 16 + c)) + Real.log s / 16 ≤ b * Real.log 2
    rw [l _ z1, l _ hz]; /-> ⊢ Real.log ρ - (a + (Real.log z + Real.log r + Real.log r) / 16 - (Real.log z + Real.log r + Real.log r - Real.log s) * (1 / 16 + c)) + Real.log s / 16 ≤ b * Real.log 2 -/ nlinarith [Real.log_le_log hz h]
  --> h' : z * r * r ≤ s
  · exact M.good s0 (s₁.lyapGe h₂ h') (by linarith)

end
end RD

end

section -- Cap.Model





/-! The matrices of the model, their left vectors, and what the tables say about them. -/

namespace Cap
noncomputable section
open Finset Real RD Numerics
seal nS nJ nV nD window

theorem ex_eq (x) : ex x = exp (x / 2 ^ 52) := by
  have : x = x % 8192 + x / 8192 % 8192 * 8192 + x / 67108864 % 8192 * 67108864 + x / 549755813888 % 8192 * 549755813888
    + x / 4503599627370496 * 4503599627370496 := by omega
  simp only [ex, limb, ← exp_add]
  --> ⊢ rexp (↑(x % 8192) * ↑(8192 ^ 0) / 4503599627370496 + ↑(x / 8192 % 8192) * ↑(8192 ^ 1) / 4503599627370496 + ↑(x / 67108864 % 8192) * ↑(8192 ^ 2) / 4503599627370496 + ↑(x / 549755813888 % 8192) * ↑(8192 ^ 3) / 4503599627370496 + ↑(x / 4503599627370496) * ↑(8192 ^ 4) / 4503599627370496) = rexp (↑x / 2 ^ 52)
  conv_rhs => rw [this]
  --> ⊢ … = rexp (↑(x % 8192 + x / 8192 % 8192 * 8192 + x / 67108864 % 8192 * 67108864 + x / 549755813888 % 8192 * 549755813888 + x / 4503599627370496 * 4503599627370496) / 2 ^ 52)
  push_cast; ring_nf

theorem ex_pos (x) : 0 < ex x := by rw [ex_eq]; /-> ⊢ 0 < rexp (↑x / 2 ^ 52) -/ positivity
theorem ex_add (x y) : ex (x + y) = ex x * ex y := by simp [ex_eq, add_div, exp_add]
theorem one_le_ex (x) : 1 ≤ ex x := by rw [ex_eq]; /-> ⊢ 1 ≤ rexp (↑x / 2 ^ 52) -/ exact one_le_exp (by positivity)
theorem weight_pos {z s k g} : 0 < weight z s k g := exp_pos _
theorem of_ite {p} {_ : Decidable p} (h : 0 < if p then 1 else 0) : p := by_contra fun n => by simp [n] at h

theorem sum_le_inj {α β : Type} {s : Finset α} {t : Finset β} {F : α → ℝ} {G : β → ℝ} (f : α → β) (g : β → α)
    (h : ∀ i ∈ s, f i ∈ t ∧ g (f i) = i ∧ F i ≤ G (f i)) (h0 : ∀ i ∈ t, 0 ≤ G i) : ∑ i ∈ s, F i ≤ ∑ i ∈ t, G i := by
  classical
  grw [sum_le_sum fun i hi => (h i hi).2.2, ← sum_image fun a ha b hb e => by rw [← (h a ha).2.1, e, (h b hb).2.1]]
  --> ⊢ ∑ x ∈ image f s, G x ≤ ∑ i ∈ t, G i
  exact sum_le_sum_of_subset_of_nonneg (image_subset_iff.2 fun i hi => (h i hi).1) fun i hi _ => h0 i hi

abbrev Vec := ℕ × ℕ → ℝ
@[irreducible] def Ix : Finset (ℕ × ℕ) := range nS ×ˢ range 2
theorem mem_Ix {u} : u ∈ Ix ↔ u.1 < nS ∧ u.2 < 2 := by rw [Ix, mem_product, mem_range, mem_range]
def Pos (x : Vec) := ∀ u ∈ Ix, 0 < x u
def nxt (a : ℕ) (u : ℕ × ℕ) (k : ℕ) := (dst u.1 k, (u.2 + a + bit u.1 k) % 2)
def M (z a : ℕ) (x : Vec) : Vec := fun u => ∑ k ∈ range (deg u.1), weight z u.1 k (nxt a u k).2 * x (nxt a u k)
def hv (z j : ℕ) : Vec := fun u => ex (vec z j u.1 u.2)
def unit (v : ℕ × ℕ) : Vec := fun t => if t = v then 1 else 0
def cp (j : ℕ) : Vec := fun u => ex (cap j u.1 u.2)

/-- The left vector of a past, latest letter first. Its `k`-th letter has the `β` of number `τ k`. -/
def left (τ : ℕ → ℕ) : List Bool → Vec
  | [], v => if (0, 1) = v then 1 else 0
  | a :: w, v => ∑ u ∈ Ix, left τ w u * M (τ w.length) a.toNat (unit v) u

def dot (τ : ℕ → ℕ) (w : List Bool) (x : Vec) := ∑ u ∈ Ix, left τ w u * x u

variable {τ : ℕ → ℕ} {w : List Bool} {x y : Vec} {u : ℕ × ℕ} {z a k j e n : ℕ}

theorem hv_pos : Pos (hv z j) := fun _ _ => ex_pos _
theorem M_mod {b} (e : a % 2 = b % 2) : M z a = M z b := by
  unfold M; /-> ⊢ (fun x u => ∑ k ∈ range (deg u.1), weight z u.1 k (nxt a u k).2 * x (nxt a u k)) = fun x u => ∑ k ∈ range (deg u.1), weight z u.1 k (nxt b u k).2 * x (nxt b u k) -/ rw [show nxt a = nxt b from funext₂ fun _ _ => congrArg (Prod.mk _) (by omega)]

theorem left_nonneg (τ w u) : 0 ≤ left τ w u := by
  induction w generalizing u with rw [left]
  --> ⊢ 0 ≤ if (0, 1) = u then 1 else 0
  | nil => positivity
  --> a : Bool;  ih : ∀ (u : ℕ × ℕ), 0 ≤ left τ w u
  --> ⊢ 0 ≤ ∑ u_1 ∈ Ix, left τ w u_1 * M (τ w.length) a.toNat (unit u) u_1
  | cons a w ih => exact sum_nonneg fun u _ => mul_nonneg (ih u) (by unfold M weight unit; /-> x✝ : u ∈ Ix  ⊢ 0 ≤ ∑ k ∈ range (deg u.1), rexp (↑(wt u.1 k + (nxt a.toNat u k).2 * beta (τ w.length)) / 16777216 - ↑(128 * min k 1)) * if nxt a.toNat u k = u✝ then 1 else 0 -/ positivity)

theorem dot_mono (e : ∀ u ∈ Ix, x u ≤ y u) : dot τ w x ≤ dot τ w y := avg_mono (fun _ _ => left_nonneg ..) e
theorem dot_mul (c : ℝ) (x : Vec) : dot τ w (fun u => c * x u) = c * dot τ w x := by simp only [dot, mul_sum, mul_left_comm]

theorem sum_edges (N) (f : ℕ → ℝ) : ∑ e ∈ range (2 * N), f e = ∑ j ∈ range N, (f (2 * j) + f (2 * j + 1)) := by
  induction N <;> simp [mul_add, sum_range_succ, add_assoc, *]

theorem flow_eq (j) : flow (2 * j) = eta j * (24 / 25) ∧ flow (2 * j + 1) = eta j * (1 / 25) := by simp [flow, letter, Nat.mul_add_div]

def Capped (n : ℕ) (c : ℝ) := ∀ τ : ℕ → ℕ, (∀ k, τ k < 4) → ∀ j < nJ, ∀ x : Vec, (∀ u ∈ Ix, 0 ≤ x u) →
  E Pw n (fun w => dot τ w x / dot τ w (hv 4 j)) ≤ c * ∑ u ∈ Ix, cp j u * x u

theorem calm_nonneg (t s f) : 0 ≤ calm t s f := by
  induction t generalizing s f with rw [calm]
  --> ⊢ 0 ≤ if 0 = 0 then ↑(if s = 0 then f else 0) else ∑ k ∈ range (deg s), weight 3 s k ((f + bit s k) % 2) * calm (0 - 1) (dst s k) ((f + bit s k) % 2)
  | zero => rw [if_pos rfl]; /-> ⊢ 0 ≤ ↑(if s = 0 then f else 0) -/ positivity
  --> ih : ∀ (s f : ℕ), 0 ≤ calm t s f
  --> ⊢ 0 ≤ if t + 1 = 0 then ↑(if s = 0 then f else 0) else ∑ k ∈ range (deg s), weight 3 s k ((f + bit s k) % 2) * calm (t + 1 - 1) (dst s k) ((f + bit s k) % 2)
  | succ t ih => exact sum_nonneg fun _ _ => mul_nonneg weight_pos.le (ih ..)

def Psi (z n : ℕ) := E Pw n fun w => ∑ j ∈ range nJ, eta j * log (dot (fun _ => z) w (hv z j))

def Q : ℕ → List Bool → ℝ
  | _, [] => 1
  | s, b :: v => ∑ k ∈ range (deg s), (if bit s k % 2 = b.toNat then weight 0 s k 0 else 0) * Q (dst s k) v

theorem Q_nonneg (s v) : 0 ≤ Q s v := by
  induction v generalizing s with
  --> ⊢ 0 ≤ Q s []
  | nil => exact zero_le_one
  --> b : Bool;  ih : ∀ (s : ℕ), 0 ≤ Q s v  ⊢ 0 ≤ Q s (b :: v)
  | cons b v ih => exact sum_nonneg fun _ _ => mul_nonneg (ite_nonneg weight_pos.le le_rfl) (ih _)

variable (h : Facts)
include h

theorem dst_lt {s} (hs : s < nS) (hk : k < deg s) : dst s k < nS := (h.states s hs).2.2.2.2.2.2.2 k hk
theorem nxt_mem (hu : u ∈ Ix) (hk : k ∈ range (deg u.1)) : nxt a u k ∈ Ix :=
  mem_Ix.2 ⟨dst_lt h (mem_Ix.1 hu).1 (mem_range.1 hk), Nat.mod_lt _ two_pos⟩
theorem to_lt (he : e < 2 * nJ) : «to» e < nJ := h.cells.2.1 e he
theorem start_mem : (0, 1) ∈ Ix := mem_Ix.2 ⟨h.sizes.1, one_lt_two⟩
theorem dot_nil : dot τ [] x = x (0, 1) := by simp [dot, left, start_mem h]

theorem dot_cons {a} : dot τ (a :: w) x = dot τ w (M (τ w.length) a.toNat x) := by
  simp only [dot, left, M, sum_mul, mul_sum]
  --> ⊢ ∑ x_1 ∈ Ix, ∑ x_2 ∈ Ix, ∑ i ∈ range (deg x_2.1), left τ w x_2 * (weight (τ w.length) x_2.1 i (nxt a.toNat x_2 i).2 * unit x_1 (nxt a.toNat x_2 i)) * x x_1 = ∑ u ∈ Ix, ∑ i ∈ range (deg u.1), left τ w u * (weight (τ w.length) u.1 i (nxt a.toNat u i).2 * x (nxt a.toNat u i))
  rw [sum_comm]; refine sum_congr rfl fun u hu => ?_
  --> u : ℕ × ℕ;  hu : u ∈ Ix
  --> ⊢ ∑ x_1 ∈ Ix, ∑ i ∈ range (deg u.1), left τ w u * (… * unit x_1 (nxt a.toNat u i)) * x x_1 = ∑ i ∈ range (deg u.1), left τ w u * (weight (τ w.length) u.1 i (nxt a.toNat u i).2 * x (nxt a.toNat u i))
  rw [sum_comm]; /-> ⊢ ∑ y ∈ range (deg u.1), ∑ x_1 ∈ Ix, left τ w u * (weight (τ w.length) u.1 y (nxt a.toNat u y).2 * unit x_1 (nxt a.toNat u y)) * x x_1 = … -/ exact sum_congr rfl fun k hk => by simp [unit, nxt_mem h hu hk, mul_assoc]

theorem M_pos (hx : Pos x) : Pos (M z a x) := fun _ hu =>
  sum_pos (fun _ hk => mul_pos weight_pos (hx _ (nxt_mem h hu hk))) ⟨0, mem_range.2 (h.states _ (mem_Ix.1 hu).1).1⟩

theorem M_nonneg (hx : ∀ u ∈ Ix, 0 ≤ x u) : ∀ u ∈ Ix, 0 ≤ M z a x u := fun _ hu => sum_nonneg fun _ hk => mul_nonneg weight_pos.le (hx _ (nxt_mem h hu hk))

theorem dot_pos (τ w) (hx : Pos x) : 0 < dot τ w x := by
  induction w generalizing x with
  --> ⊢ 0 < dot τ [] x
  | nil => rw [dot_nil h]; /-> ⊢ 0 < x (0, 1) -/ exact hx _ (start_mem h)
  --> a : Bool;  ih : ∀ {x : Vec}, Pos x → 0 < dot τ w x  ⊢ 0 < dot τ (a :: w) x
  | cons a w ih => rw [dot_cons h]; /-> ⊢ 0 < dot τ w (M (τ w.length) a.toNat x) -/ exact ih (M_pos h hx)

theorem M_mono (hx : ∀ u ∈ Ix, 0 ≤ x u) (hz : z ≤ k) (hu : u ∈ Ix) : M z a x u ≤ M k a x u :=
  sum_le_sum fun _ hk => mul_le_mul_of_nonneg_right (by unfold weight beta; gcongr) (hx _ (nxt_mem h hu hk))

theorem least_le (hj : j < nJ) (ha : a < 2) (z u) (hu : u ∈ Ix) : ex (kap 4 (2 * j + a)) * hv 4 («to» (2 * j + a)) u ≤ M z a (hv 4 j) u := by
  have : _ ≤ M 0 (2 * j + a) (hv 4 ((2 * j + a) / 2)) u := of_ite h.tables.2.1 (2 * j + a) (by omega) _ (mem_Ix.1 hu).1 _ (mem_Ix.1 hu).2
  --> this : (fun e => ex (kap 4 e)) (2 * j + a) * (fun j s f => ex (vec 4 j s f)) («to» (2 * j + a)) u.1 u.2 ≤ M 0 (2 * j + a) (hv 4 ((2 * j + a) / 2)) u
  rw [M_mod (b := a) (by omega), show (2 * j + a) / 2 = j by omega] at this
  --> this : … ≤ M 0 a (hv 4 j) u
  exact this.trans (M_mono h (fun u hu => (hv_pos u hu).le) (Nat.zero_le z) hu)

theorem adjoint (hj : j < nJ) (hy : ∀ u ∈ Ix, 0 ≤ y u) 
    (h0 : ∀ u : ℕ × ℕ, 2 ^ 62 ≤ cap j u.1 u.2 + vec 4 j u.1 u.2 ∨ u.1 = 0 ∧ u.2 = 1 ∧ anchor j ≤ 0.999999 * cp j u → y u = 0) :
    ∑ a ∈ range 2, letter a / ex (kap 4 (2 * j + a)) * ∑ u ∈ Ix, cp («to» (2 * j + a)) u * M 3 a y u ≤ 0.999999 * ∑ u ∈ Ix, cp j u * y u := by
  have t := h.tables.2.2
  --> t : 0 < checkCaps
  unfold checkCaps at t; extract_lets v c term at t
  --> v : ℕ → ℕ → ℕ → ℝ;  c : ℕ → ℝ;  term : ℕ → ℕ → ℕ → ℕ → ℝ
  --> t : 0 < if ∀ j < nJ, ∀ s < nS, ∀ f < 2, 4611686018427387904 ≤ cap j s f + vec 4 j s f ∨ ∑ m ∈ range (inDeg s), term j (inEdge s m / nD) (inEdge s m % nD) f ≤ 0.999999 * v j s f ∨ s = 0 ∧ f = 1 ∧ anchor j ≤ 0.999999 * v j s f then 1 else 0
  calc _ = ∑ s ∈ range nS, ∑ k ∈ range (deg s), ∑ f ∈ range 2, term j s k f * y (dst s k, f) := by
        simp only [Ix, sum_product, M, mul_sum, sum_range_succ _ 1, sum_range_one, ← sum_add_distrib]
        refine sum_congr rfl fun s _ => sum_congr rfl fun k _ => ?_
        --> s : ℕ;  x✝¹ : s ∈ range nS;  k : ℕ;  x✝ : k ∈ range (deg s)  ⊢ (long)
        rcases (bit s k).mod_two_eq_zero_or_one with e | e <;> simp [term, v, c, cp, nxt, Nat.add_mod, e] <;> ring
    _ ≤ ∑ s ∈ range nS, ∑ m ∈ range (inDeg s), ∑ f ∈ range 2, term j (inEdge s m / nD) (inEdge s m % nD) f * y (s, f) := by
        rw [sum_sigma' (range nS), sum_sigma' (range nS)]
        --> ⊢ ∑ x ∈ (range nS).sigma fun s => range (deg s), ∑ f ∈ range 2, term j x.fst x.snd f * y (dst x.fst x.snd, f) ≤ ∑ x ∈ (range nS).sigma fun s => range (inDeg s), ∑ f ∈ range 2, term j (inEdge x.fst x.snd / nD) (inEdge x.fst x.snd % nD) f * y (x.fst, f)
        refine sum_le_inj (fun i => ⟨dst i.1 i.2, rank i.1 i.2⟩) (fun i => ⟨inEdge i.1 i.2 / nD, inEdge i.1 i.2 % nD⟩) ?_ ?_ <;>
          simp only [mem_sigma, mem_range] <;> intro i ⟨a, b⟩
        --> i : (_ : ℕ) × ℕ;  a : i.fst < nS;  b : i.snd < deg i.fst
        --> ⊢ (dst i.fst i.snd < nS ∧ rank i.fst i.snd < inDeg (dst i.fst i.snd)) ∧ ⟨inEdge (dst i.fst i.snd) (rank i.fst i.snd) / nD, inEdge (dst i.fst i.snd) (rank i.fst i.snd) % nD⟩ = i ∧ ∑ f ∈ range 2, term j i.fst i.snd f * y (dst i.fst i.snd, f) ≤ ∑ x ∈ range 2, term j (inEdge (dst i.fst i.snd) (rank i.fst i.snd) / nD) (inEdge (dst i.fst i.snd) (rank i.fst i.snd) % nD) x * y (dst i.fst i.snd, x)
        · simp [h.inverse _ a _ b, dst_lt h a b]
        --> i : (_ : ℕ) × ℕ;  a : i.fst < nS;  b : i.snd < inDeg i.fst
        --> ⊢ 0 ≤ ∑ f ∈ range 2, term j (inEdge i.fst i.snd / nD) (inEdge i.fst i.snd % nD) f * y (i.fst, f)
        · exact sum_nonneg fun f hf => mul_nonneg (by simp only [term, v, c, ex_eq, weight, letter]; positivity) (hy _ (mem_Ix.2 ⟨a, mem_range.1 hf⟩))
    _ ≤ _ := by
        rw [mul_sum, Ix, sum_product]; refine sum_le_sum fun s hs => ?_
        --> s : ℕ;  hs : s ∈ range nS  ⊢ … ≤ ∑ y_1 ∈ range 2, 0.999999 * (cp j (s, y_1) * y (s, y_1))
        rw [sum_comm]; refine sum_le_sum fun f hf => ?_
        --> f : ℕ;  hf : f ∈ range 2
        --> ⊢ ∑ x ∈ range (inDeg s), term j (inEdge s x / nD) (inEdge s x % nD) f * y (s, f) ≤ 0.999999 * (cp j (s, f) * y (s, f))
        rw [mem_range] at hs hf; rw [← sum_mul, ← mul_assoc]
        --> hs : s < nS;  hf : f < 2
        --> ⊢ (∑ i ∈ range (inDeg s), term j (inEdge s i / nD) (inEdge s i % nD) f) * y (s, f) ≤ 0.999999 * cp j (s, f) * y (s, f)
        rcases of_ite t j hj s hs f hf with e | e | e
        --> e : 4611686018427387904 ≤ cap j s f + vec 4 j s f
        · simp [h0 (s, f) (.inl e)]
        --> e : ∑ m ∈ range (inDeg s), term j (inEdge s m / nD) (inEdge s m % nD) f ≤ 0.999999 * v j s f
        · exact mul_le_mul_of_nonneg_right e (hy _ (mem_Ix.2 ⟨hs, hf⟩))
        --> e : s = 0 ∧ f = 1 ∧ anchor j ≤ 0.999999 * v j s f
        · simp [h0 (s, f) (.inr e)]

theorem ratio_cons (hτ : ∀ k, τ k < 4) (hj : j < nJ) (hy : ∀ u ∈ Ix, 0 ≤ y u) (a w) : dot τ (a :: w) y / dot τ (a :: w) (hv 4 j) ≤
    dot τ w (M 3 a.toNat y) / dot τ w (hv 4 («to» (2 * j + a.toNat))) / ex (kap 4 (2 * j + a.toNat)) := by
  rw [dot_cons h, dot_cons h, div_div, mul_comm]
  --> ⊢ dot τ w (M (τ w.length) a.toNat y) / dot τ w (M (τ w.length) a.toNat (hv 4 j)) ≤ dot τ w (M 3 a.toNat y) / (ex (kap 4 (2 * j + a.toNat)) * …)
  exact div_le_div₀ (sum_nonneg fun u hu => mul_nonneg (left_nonneg ..) (M_nonneg h hy u hu)) (dot_mono fun u => M_mono h hy (Nat.le_of_lt_succ (hτ _)))
    (mul_pos (ex_pos _) (dot_pos h _ _ hv_pos)) ((dot_mul ..).ge.trans (dot_mono (least_le h hj a.toNat_lt _)))

theorem Capped.cons {c} (ih : Capped n c) (hτ : ∀ k, τ k < 4) (hj : j < nJ) (hy : ∀ u ∈ Ix, 0 ≤ y u) (a) :
    E Pw n (fun w => dot τ (a :: w) y / dot τ (a :: w) (hv 4 j)) ≤ (c * ∑ u ∈ Ix, cp («to» (2 * j + a.toNat)) u * M 3 a.toNat y u) / ex (kap 4 (2 * j + a.toNat)) := by
  have := ex_pos (kap 4 (2 * j + a.toNat)); have := a.toNat_lt
  --> this✝ : 0 < ex (kap 4 (2 * j + a.toNat));  this : a.toNat < 2
  grw [← ih τ hτ _ (to_lt h (by omega)) _ (M_nonneg h hy), ← E_div_const]
  --> ⊢ … ≤ E Pw n fun w => dot τ w (M 3 a.toNat y) / dot τ w (hv 4 («to» (2 * j + a.toNat))) / ex (kap 4 (2 * j + a.toNat))
  exact E_mono fun w _ => ratio_cons h hτ hj hy a w

theorem walls_le {c K s : ℝ} {t} {F : List Bool → ℝ} (hc : ∀ N ≥ n, Capped N c) (hτ : ∀ k, τ k < 4) (k) (hj : j < nJ) (hs : 0 ≤ s) (hK : ∀ w, F w ≤ K)
    (hF : ∀ w, F w ≤ s * (dot τ w (fun u => calm t u.1 u.2) / dot τ w (hv 4 j))) : E Pw (n + k) F ≤ letter 0 ^ k * K + s * c * Numerics.walls j t k := by
  induction k generalizing j t s F with rw [Numerics.walls]
  --> ⊢ E Pw (n + 0) F ≤ letter 0 ^ 0 * K + s * c * if 0 = 0 then 0 else letter 0 * (Numerics.walls («to» (2 * j)) (t + 1) (0 - 1) / ex (kap 4 (2 * j))) + letter 1 * ((∑ s ∈ range nS, ∑ f ∈ range 2, (fun s f => if calm (t + 1) s (1 - f) = 0 then 0 else ex (cap («to» (2 * j + 1)) s f) * calm (t + 1) s (1 - f)) s f) / ex (kap 4 (2 * j + 1)))
  | zero => simpa using E_le fun w _ => hK w
  | succ k ih =>
    --> ih : ∀ {j : ℕ} {s : ℝ} {t : ℕ} {F : List Bool → ℝ}, j < nJ → 0 ≤ s → (∀ (w : List Bool), F w ≤ K) → (∀ (w : List Bool), F w ≤ s * ((dot τ w fun u => calm t u.1 u.2) / dot τ w (hv 4 j))) → E Pw (n + k) F ≤ letter 0 ^ k * K + s * c * Numerics.walls j t k
    --> ⊢ E Pw (n + (k + 1)) F ≤ letter 0 ^ (k + 1) * K + s * c * if k + 1 = 0 then 0 else letter 0 * (Numerics.walls («to» (2 * j)) (t + 1) (k + 1 - 1) / ex (kap 4 (2 * j))) + letter 1 * ((∑ s ∈ range nS, ∑ f ∈ range 2, (fun s f => if calm (t + 1) s (1 - f) = 0 then 0 else ex (cap («to» (2 * j + 1)) s f) * calm (t + 1) s (1 - f)) s f) / ex (kap 4 (2 * j + 1)))
    have p (u : ℕ × ℕ) (_ : u ∈ Ix) := calm_nonneg t u.1 u.2
    --> p : ∀ u ∈ Ix, 0 ≤ calm t u.1 u.2
    have e : ∑ u ∈ Ix, cp («to» (2 * j + 1)) u * M 3 1 (fun u => calm t u.1 u.2) u = ∑ u ∈ Ix, cp («to» (2 * j + 1)) u * calm (t + 1) u.1 (1 - u.2) :=
      sum_congr rfl fun u hu => by rw [calm]; /-> u : ℕ × ℕ;  hu : u ∈ Ix  ⊢ cp («to» (2 * j + 1)) u * M 3 1 (fun u => calm t u.1 u.2) u = cp («to» (2 * j + 1)) u * if t + 1 = 0 then ↑(if u.1 = 0 then 1 - u.2 else 0) else ∑ k ∈ range (deg u.1), weight 3 u.1 k ((1 - u.2 + bit u.1 k) % 2) * calm (t + 1 - 1) (dst u.1 k) ((1 - u.2 + bit u.1 k) % 2) -/ simp [M, nxt, show ∀ b, (u.2 + 1 + b) % 2 = (1 - u.2 + b) % 2 by have := (mem_Ix.1 hu).2; /-> this : u.2 < 2 -/ omega]
    grw [← add_assoc, Ew_succ, E_mono fun w _ => hF (true :: w), E_const_mul, (hc _ le_self_add).cons h hτ hj p,
      ih (t := t + 1) (to_lt (e := 2 * j) h (by omega)) (div_nonneg hs (ex_pos (kap 4 (2 * j))).le) (fun w => hK (false :: w)) fun w => ?_]
    --> ⊢ 24 / 25 * (letter 0 ^ k * K + s / ex (kap 4 (2 * j)) * c * Numerics.walls («to» (2 * j)) (t + 1) k) + 1 / 25 * (s * ((c * ∑ u ∈ Ix, cp («to» (2 * j + true.toNat)) u * M 3 true.toNat (fun u => calm t u.1 u.2) u) / ex (kap 4 (2 * j + true.toNat)))) ≤ …
    · simp only [Bool.toNat_true, e, show ∀ x y : ℝ, (if x = 0 then 0 else y * x) = y * x by simp +contextual]
      --> ⊢ … + 1 / 25 * (s * ((c * ∑ u ∈ Ix, cp («to» (2 * j + 1)) u * calm (t + 1) u.1 (1 - u.2)) / ex (kap 4 (2 * j + 1)))) ≤ letter 0 ^ (k + 1) * K + s * c * if k + 1 = 0 then 0 else … + letter 1 * ((∑ x ∈ range nS, ∑ x_1 ∈ range 2, ex (cap («to» (2 * j + 1)) x x_1) * calm (t + 1) x (1 - x_1)) / ex (kap 4 (2 * j + 1)))
      simp only [Ix, sum_product, cp, letter_val, k.add_one_ne_zero, if_false, Nat.add_sub_cancel]; apply le_of_eq; /-> ⊢ 24 / 25 * ((24 / 25) ^ k * K + …) + 1 / 25 * (s * ((c * ∑ x ∈ range nS, …) / ex (kap 4 (2 * j + 1)))) = (24 / 25) ^ (k + 1) * K + s * c * (24 / 25 * (Numerics.walls («to» (2 * j)) (t + 1) k / ex (kap 4 (2 * j))) + 1 / 25 * ((∑ x ∈ range nS, ∑ x_1 ∈ range 2, ex (cap («to» (2 * j + 1)) x x_1) * calm (t + 1) x (1 - x_1)) / ex (kap 4 (2 * j + 1)))) -/ ring
    --> w : List Bool
    --> ⊢ F (false :: w) ≤ s / ex (kap 4 (2 * j)) * ((dot τ w fun u => calm (t + 1) u.1 u.2) / dot τ w (hv 4 («to» (2 * j))))
    · grw [hF, ratio_cons h hτ hj p, show (fun u : ℕ × ℕ => calm (t + 1) u.1 u.2) = M 3 0 fun u => calm t u.1 u.2 from funext fun _ => by rw [calm]; /-> x✝ : ℕ × ℕ  ⊢ (if t + 1 = 0 then ↑(if x✝.1 = 0 then x✝.2 else 0) else ∑ k ∈ range (deg x✝.1), weight 3 x✝.1 k ((x✝.2 + bit x✝.1 k) % 2) * calm (t + 1 - 1) (dst x✝.1 k) ((x✝.2 + bit x✝.1 k) % 2)) = M 3 0 (fun u => calm t u.1 u.2) x✝ -/ rfl]
      --> ⊢ s * (dot τ w (M 3 false.toNat fun u => calm t u.1 u.2) / dot τ w (hv 4 («to» (2 * j + false.toNat))) / ex (kap 4 (2 * j + false.toNat))) ≤ s / ex (kap 4 (2 * j)) * (dot τ w (M 3 0 fun u => calm t u.1 u.2) / dot τ w (hv 4 («to» (2 * j))))
      simp only [Bool.toNat_false, add_zero]; apply le_of_eq; /-> ⊢ s * (… / dot τ w (hv 4 («to» (2 * j))) / ex (kap 4 (2 * j))) = s / ex (kap 4 (2 * j)) * (dot τ w (M 3 0 fun u => calm t u.1 u.2) / dot τ w (hv 4 («to» (2 * j)))) -/ ring

omit h in
theorem capped_unit {c} (H : ∀ τ : ℕ → ℕ, (∀ k, τ k < 4) → ∀ j < nJ, ∀ u ∈ Ix, E Pw n (fun w => dot τ w (unit u) / dot τ w (hv 4 j)) ≤ c * cp j u) : Capped n c := by
  intro τ hτ j hj x hx
  --> τ : ℕ → ℕ;  hτ : ∀ (k : ℕ), τ k < 4;  j : ℕ;  hj : j < nJ;  x : Vec;  hx : ∀ u ∈ Ix, 0 ≤ x u
  --> ⊢ (E Pw n fun w => dot τ w x / dot τ w (hv 4 j)) ≤ c * ∑ u ∈ Ix, cp j u * x u
  simp only [mul_sum, ← mul_assoc, dot.eq_1 τ _ x, sum_div, E_sum]
  --> ⊢ (∑ i ∈ Ix, E Pw n fun w => left τ w i * x i / dot τ w (hv 4 j)) ≤ ∑ x_1 ∈ Ix, c * cp j x_1 * x x_1
  refine sum_le_sum fun u hu => ?_
  --> u : ℕ × ℕ;  hu : u ∈ Ix  ⊢ (E Pw n fun w => left τ w u * x u / dot τ w (hv 4 j)) ≤ c * cp j u * x u
  have := hx u hu
  --> this : 0 ≤ x u
  grw [← H τ hτ j hj u hu, mul_comm, ← E_const_mul]; /-> ⊢ … ≤ E Pw n fun w => x u * (dot τ w (unit u) / dot τ w (hv 4 j)) -/ simp [dot.eq_1 τ _ (unit u), unit, hu, mul_comm, mul_div_assoc]

theorem unit_le (hu : u ∈ Ix) (w) : dot τ w (unit u) / dot τ w (hv 4 j) ≤ (hv 4 j u)⁻¹ := by
  rw [div_le_iff₀ (dot_pos h _ _ hv_pos), ← dot_mul]
  --> ⊢ dot τ w (unit u) ≤ dot τ w fun u_1 => (hv 4 j u)⁻¹ * hv 4 j u_1
  refine dot_mono fun v _ => ?_
  --> v : ℕ × ℕ;  x✝ : v ∈ Ix  ⊢ unit u v ≤ (hv 4 j u)⁻¹ * hv 4 j v
  simp only [unit, hv, ex_eq]; split_ifs with e; simp [e]; /-> e : ¬v = u  ⊢ 0 ≤ (rexp (↑(vec 4 j u.1 u.2) / 2 ^ 52))⁻¹ * rexp (↑(vec 4 j v.1 v.2) / 2 ^ 52) -/ positivity

theorem capped_succ {c d} (ih : ∀ N ≥ n, Capped N c) (c0 : exp (-1024) ≤ c) (d0 : exp (-1024) ≤ d) (d1 : c * 0.999999 ≤ d) : Capped (n + 20) d := by
  refine capped_unit fun τ hτ j hj u hu => ?_
  --> τ : ℕ → ℕ;  hτ : ∀ (k : ℕ), τ k < 4;  j : ℕ;  hj : j < nJ;  u : ℕ × ℕ;  hu : u ∈ Ix
  --> ⊢ (E Pw (n + 20) fun w => dot τ w (unit u) / dot τ w (hv 4 j)) ≤ d * cp j u
  have c1 := (exp_nonneg _).trans c0; have : 0 < cp j u := ex_pos _
  --> c1 : 0 ≤ c
  by_cases e : 2 ^ 62 ≤ cap j u.1 u.2 + vec 4 j u.1 u.2
  --> e : 2 ^ 62 ≤ cap j u.1 u.2 + vec 4 j u.1 u.2
  · grw [E_le fun w _ => unit_le h hu w, ← d0]; rify at e
    --> e : 2 ^ 62 ≤ ↑(cap j u.1 u.2) + ↑(vec 4 j u.1 u.2)  ⊢ (hv 4 j u)⁻¹ ≤ rexp (-1024) * cp j u
    simp only [cp, hv, ex_eq, ← exp_add, ← exp_neg, exp_le_exp]; /-> ⊢ -(↑(vec 4 j u.1 u.2) / 2 ^ 52) ≤ -1024 + ↑(cap j u.1 u.2) / 2 ^ 52 -/ linarith
  --> e : ¬2 ^ 62 ≤ cap j u.1 u.2 + vec 4 j u.1 u.2
  grw [← d1, mul_assoc]
  --> ⊢ (E Pw (n + 20) fun w => dot τ w (unit u) / dot τ w (hv 4 j)) ≤ c * (0.999999 * cp j u)
  by_cases f : u.1 = 0 ∧ u.2 = 1 ∧ anchor j ≤ 0.999999 * cp j u
  --> f : u.1 = 0 ∧ u.2 = 1 ∧ anchor j ≤ 0.999999 * cp j u
  · obtain rfl : u = (0, 1) := Prod.ext f.1 f.2.1
    --> ⊢ (E Pw (n + 20) fun w => dot τ w (unit (0, 1)) / dot τ w (hv 4 j)) ≤ c * (0.999999 * cp j (0, 1))
    grw [← f.2.2, walls_le (t := 0) h ih hτ 20 hj zero_le_one (unit_le h hu) fun w => ?_, anchor, hv]
    --> ⊢ letter 0 ^ 20 * (ex (vec 4 j (0, 1).1 (0, 1).2))⁻¹ + 1 * c * Numerics.walls j 0 20 ≤ c * (letter 0 ^ 20 * rexp 1024 / ex (vec 4 j 0 1) + Numerics.walls j 0 20)
    · have := ex_pos (vec 4 j 0 1); have := letter_pos 0
      --> this✝ : 0 < ex (vec 4 j 0 1);  this : 0 < letter 0
      rw [exp_neg, inv_le_iff_one_le_mul₀ (exp_pos _)] at c0
      --> c0 : 1 ≤ c * rexp 1024
      linear_combination letter 0 ^ 20 / ex (vec 4 j 0 1) * c0
    --> w : List Bool
    --> ⊢ dot τ w (unit (0, 1)) / dot τ w (hv 4 j) ≤ 1 * ((dot τ w fun u => calm 0 u.1 u.2) / dot τ w (hv 4 j))
    · rw [one_mul]; refine div_le_div_of_nonneg_right (dot_mono fun v _ => ?_) (dot_pos h _ _ hv_pos).le
      --> v : ℕ × ℕ;  x✝ : v ∈ Ix  ⊢ unit (0, 1) v ≤ calm 0 v.1 v.2
      unfold unit; split_ifs with e; /-> e : v = (0, 1)  ⊢ 1 ≤ calm 0 v.1 v.2 -/ exacts [by rw [calm]; simp [e], calm_nonneg ..]
  --> f : ¬(u.1 = 0 ∧ u.2 = 1 ∧ anchor j ≤ 0.999999 * cp j u)
  have p (v) (_ : v ∈ Ix) : 0 ≤ unit u v := by unfold unit; /-> ⊢ 0 ≤ if v = u then 1 else 0 -/ positivity
  have a := adjoint h hj p fun v x => if_neg fun y => (y ▸ x).elim e f
  --> a : ∑ a ∈ range 2, letter a / ex (kap 4 (2 * j + a)) * ∑ u_1 ∈ Ix, cp («to» (2 * j + a)) u_1 * M 3 a (unit u) u_1 ≤ 0.999999 * ∑ u_1 ∈ Ix, cp j u_1 * unit u u_1
  have t := (ih (n + 19) le_self_add).cons h hτ hj p
  --> t : ∀ (a : Bool), (E Pw (n + 19) fun w => dot τ (a :: w) (unit u) / dot τ (a :: w) (hv 4 j)) ≤ (c * ∑ u_1 ∈ Ix, cp («to» (2 * j + a.toNat)) u_1 * M 3 a.toNat (unit u) u_1) / ex (kap 4 (2 * j + a.toNat))
  rw [show ∑ v ∈ Ix, cp j v * unit u v = cp j u by simp [unit, hu], sum_range_succ, sum_range_one] at a
  --> a : letter 0 / ex (kap 4 (2 * j + 0)) * ∑ u_1 ∈ Ix, cp («to» (2 * j + 0)) u_1 * M 3 0 (unit u) u_1 + letter 1 / ex (kap 4 (2 * j + 1)) * ∑ u_1 ∈ Ix, cp («to» (2 * j + 1)) u_1 * M 3 1 (unit u) u_1 ≤ 0.999999 * cp j u
  grw [Ew_succ, t, t, ← a]
  simp only [letter_val, Bool.toNat_false, Bool.toNat_true]; apply le_of_eq; /-> ⊢ 24 / 25 * ((c * ∑ x ∈ Ix, cp («to» (2 * j + 0)) x * M 3 0 (unit u) x) / ex (kap 4 (2 * j + 0))) + 1 / 25 * ((c * ∑ x ∈ Ix, cp («to» (2 * j + 1)) x * M 3 1 (unit u) x) / ex (kap 4 (2 * j + 1))) = c * (24 / 25 / ex (kap 4 (2 * j + 0)) * ∑ x ∈ Ix, cp («to» (2 * j + 0)) x * M 3 0 (unit u) x + 1 / 25 / ex (kap 4 (2 * j + 1)) * ∑ x ∈ Ix, cp («to» (2 * j + 1)) x * M 3 1 (unit u) x) -/ ring

theorem caps : ∀ᶠ n in .atTop, Capped n (exp (-1024)) := by
  have this (k) : ∀ n ≥ 20 * k, Capped n (max (exp (-1024)) (0.999999 ^ k)) := by
    induction k with intro n hn
    | zero =>
      --> n : ℕ;  hn : n ≥ 20 * 0  ⊢ Capped n (max (rexp (-1024)) (0.999999 ^ 0))
      refine capped_unit fun τ _ j _ u hu => ?_
      --> τ : ℕ → ℕ;  x✝¹ : ∀ (k : ℕ), τ k < 4;  j : ℕ;  x✝ : j < nJ;  u : ℕ × ℕ;  hu : u ∈ Ix
      --> ⊢ (E Pw n fun w => dot τ w (unit u) / dot τ w (hv 4 j)) ≤ max (rexp (-1024)) (0.999999 ^ 0) * cp j u
      grw [E_le fun w _ => unit_le h hu w, hv, cp, ← one_le_ex, ← one_le_ex, ← le_max_right]; /-> ⊢ 1⁻¹ ≤ 0.999999 ^ 0 * 1 -/ simp
    | succ k ih =>
      --> ih : ∀ n ≥ 20 * k, Capped n (max (rexp (-1024)) (0.999999 ^ k));  n : ℕ;  hn : n ≥ 20 * (k + 1)
      --> ⊢ Capped n (max (rexp (-1024)) (0.999999 ^ (k + 1)))
      rw [show n = n - 20 + 20 by omega]
      --> ⊢ Capped (n - 20 + 20) (max (rexp (-1024)) (0.999999 ^ (k + 1)))
      refine capped_succ h (fun _ _ => ih _ (by omega)) (le_max_left ..) (le_max_left ..) ?_
      --> ⊢ max (rexp (-1024)) (0.999999 ^ k) * 0.999999 ≤ max (rexp (-1024)) (0.999999 ^ (k + 1))
      rw [max_mul_of_nonneg _ _ (by norm_num), pow_succ]; gcongr; /-> ⊢ rexp (-1024) * 0.999999 ≤ rexp (-1024) -/ linarith [exp_pos (-1024)]
  obtain ⟨k, hk⟩ := exists_pow_lt_of_lt_one (y := 0.999999) (exp_pos (-1024)) (by norm_num)
  --> k : ℕ;  hk : 0.999999 ^ k < rexp (-1024)
  exact Filter.eventually_atTop.2 ⟨_, max_eq_left hk.le ▸ this k⟩

theorem fiber (F : ℕ → ℕ → ℝ) : ∑ e ∈ range (2 * nJ), F («to» e) e = ∑ j ∈ range nJ, ∑ m ∈ range (toDeg j), F j (toEdge j m) := by
  rw [← sum_fiberwise_of_maps_to (t := range nJ) (g := «to») fun e he => mem_range.2 (to_lt h (mem_range.1 he))]
  --> ⊢ ∑ j ∈ range nJ, ∑ i ∈ range (2 * nJ) with «to» i = j, F («to» i) i = …
  refine sum_congr rfl fun j hj => ?_
  --> j : ℕ;  hj : j ∈ range nJ
  --> ⊢ ∑ i ∈ range (2 * nJ) with «to» i = j, F («to» i) i = ∑ m ∈ range (toDeg j), F j (toEdge j m)
  obtain ⟨-, a, b⟩ := h.cells.2.2 j (mem_range.1 hj)
  --> a : ∀ m < toDeg j, toEdge j m < 2 * nJ
  --> b : ∀ e < 2 * nJ, (∑ m ∈ range (toDeg j), if toEdge j m = e then 1 else 0) = if «to» e = j then 1 else 0
  rw [sum_filter, ← sum_fiberwise_of_maps_to' (fun m hm => mem_range.2 (a m (mem_range.1 hm))) (F j)]
  --> ⊢ (∑ a ∈ range (2 * nJ), if «to» a = j then F («to» a) a else 0) = ∑ j_1 ∈ range (2 * nJ), ∑ i ∈ range (toDeg j) with toEdge j i = j_1, F j j_1
  refine sum_congr rfl fun e he => ?_
  --> e : ℕ;  he : e ∈ range (2 * nJ)
  --> ⊢ (if «to» e = j then F («to» e) e else 0) = ∑ i ∈ range (toDeg j) with toEdge j i = e, F j e
  rw [sum_const, card_filter, b e (mem_range.1 he)]; /-> ⊢ (if «to» e = j then F («to» e) e else 0) = (if «to» e = j then 1 else 0) • F j e -/ simp +contextual

theorem sum_eta : ∑ j ∈ range nJ, eta j = 1 := by simp only [eta, ← sum_div]; /-> ⊢ (∑ i ∈ range nJ, (law i 0 + law i 1)) / mass = 1 -/ rw [← mass, div_self h.cells.1.ne']

theorem log_hv (hz : z < 4) (hj : j < nJ) (τ w) : |log (dot τ w (hv z j)) - log (dot τ w 1)| ≤ 2048 := by
  have p := dot_pos h τ w (x := 1) fun _ _ => one_pos
  --> p : 0 < dot τ w 1
  have a := log_le_log p (dot_mono (y := hv z j) fun _ _ => one_le_ex _)
  --> a : log (dot τ w 1) ≤ log (dot τ w (hv z j))
  have b := log_le_log (dot_pos h τ w (@hv_pos z j)) ((dot_mono fun u hu => ?_).trans_eq (dot_mul (exp 2048) 1))
  --> b : log (dot τ w (hv z j)) ≤ log (rexp 2048 * dot τ w 1)
  · rw [log_mul (by simp) p.ne', log_exp] at b; /-> b : log (dot τ w (hv z j)) ≤ 2048 + log (dot τ w 1) -/ exact abs_le.2 ⟨by linarith, by linarith⟩
  --> u : ℕ × ℕ;  hu : u ∈ Ix  ⊢ hv z j u ≤ rexp 2048 * 1 u
  · grw [hv, ex_eq, ((h.entries _ (mem_Ix.1 hu).1 j hj _ (mem_Ix.1 hu).2).2 z hz).1]; /-> ⊢ rexp (↑9223372036854775808 / 2 ^ 52) ≤ rexp 2048 * 1 u -/ norm_num

theorem psi_step (hz : z < 4) (n) : |Psi z (n + 1) - Psi z n - ∑ e ∈ range (2 * nJ), flow e * E Pw n fun w => kap z e / 2 ^ 52 +
    gap (dot (fun _ => z) w (M z e (hv z (e / 2))) / dot (fun _ => z) w fun u => ex (kap z e) * hv z («to» e) u)| ≤ Numerics.residual := by
  simp only [Psi, Ew_cons, ← E_const_mul, ← E_sum, ← E_sub]
  refine (abs_E_le _).trans (E_le fun w _ => ?_)
  --> w : List Bool;  x✝ : w.length = n
  --> ⊢ |24 / 25 * ∑ j ∈ range nJ, eta j * log (dot (fun x => z) (false :: w) (hv z j)) + 1 / 25 * ∑ j ∈ range nJ, eta j * log (dot (fun x => z) (true :: w) (hv z j)) - ∑ j ∈ range nJ, eta j * log (dot (fun x => z) w (hv z j)) - ∑ i ∈ range (2 * nJ), flow i * (↑(kap z i) / 2 ^ 52 + gap (dot (fun x => z) w (M z i (hv z (i / 2))) / dot (fun x => z) w fun u => ex (kap z i) * hv z («to» i) u))| ≤ Numerics.residual
  let D := dot (fun _ => z) w
  let S j := ∑ m ∈ range (toDeg j), flow (toEdge j m) / ex (kap z (toEdge j m)) * D (M z (toEdge j m) (hv z (toEdge j m / 2)))
  have p (j) : 0 < D (hv z j) := dot_pos h _ _ hv_pos
  have one : ∑ j ∈ range nJ, inflow j = 1 := by
    simp only [inflow]; rw [← fiber h fun _ => flow, sum_edges, ← sum_eta h]; simp only [flow_eq]; /-> ⊢ ∑ x ∈ range nJ, (eta x * (24 / 25) + eta x * (1 / 25)) = ∑ j ∈ range nJ, eta j -/ ring_nf
  have f := fiber h fun j e => flow e * (log (D (hv z j)) - 1) + flow e / ex (kap z e) * D (M z e (hv z (e / 2))) / D (hv z j)
  --> f : ∑ e ∈ range (2 * nJ), (flow e * (log (D (hv z («to» e))) - 1) + flow e / ex (kap z e) * D (M z e (hv z (e / 2))) / D (hv z («to» e))) = ∑ j ∈ range nJ, ∑ m ∈ range (toDeg j), (flow (toEdge j m) * (log (D (hv z j)) - 1) + flow (toEdge j m) / ex (kap z (toEdge j m)) * D (M z (toEdge j m) (hv z (toEdge j m / 2))) / D (hv z j))
  calc _ = |∑ j ∈ range nJ, ((S j - inflow j * D (hv z j)) / D (hv z j) + (log (D (hv z j)) - log (D 1)) * (inflow j - eta j))| := by
        congr 1
        simp only [sub_mul, mul_sub, sum_add_distrib, sum_sub_distrib, ← mul_sum, ← sum_mul, one, sum_eta h, mul_comm _ (eta _), mul_one, one_mul]
        --> ⊢ … = ∑ x ∈ range nJ, (S x - inflow x * D (hv z x)) / D (hv z x) + (∑ x ∈ range nJ, log (D (hv z x)) * inflow x - log (D 1) - (∑ x ∈ range nJ, eta x * log (D (hv z x)) - log (D 1)))
        rw [sub_sub_sub_cancel_right, sub_right_comm, ← add_sub_assoc, ← sum_add_distrib]
        --> ⊢ … - … - ∑ j ∈ range nJ, eta j * log (dot (fun x => z) w (hv z j)) = ∑ x ∈ range nJ, (… + log (D (hv z x)) * inflow x) - …
        refine congrArg (· - _) (.trans ?_ (f.trans (sum_congr rfl fun j _ => ?_)))
        --> ⊢ … = ∑ e ∈ range (2 * nJ), (flow e * (log (D (hv z («to» e))) - 1) + flow e / ex (kap z e) * D (M z e (hv z (e / 2))) / D (hv z («to» e)))
        · rw [sub_eq_iff_eq_add, ← sum_add_distrib]
          --> ⊢ … = ∑ x ∈ range (2 * nJ), (flow x * (log (D (hv z («to» x))) - 1) + flow x / ex (kap z x) * D (M z x (hv z (x / 2))) / D (hv z («to» x)) + flow x * (↑(kap z x) / 2 ^ 52 + gap (dot (fun x => z) w (M z x (hv z (x / 2))) / dot (fun x => z) w fun u => ex (kap z x) * hv z («to» x) u)))
          refine .trans (b := ∑ e ∈ range (2 * nJ), flow e * log (D (M z e (hv z (e / 2))))) ?_ (sum_congr rfl fun e _ => ?_)
          --> ⊢ … = ∑ e ∈ range (2 * nJ), flow e * log (D (M z e (hv z (e / 2))))
          · rw [sum_edges, mul_sum, mul_sum, ← sum_add_distrib]
            --> ⊢ ∑ x ∈ range nJ, (24 / 25 * (eta x * log (dot (fun x => z) (false :: w) (hv z x))) + 1 / 25 * (eta x * log (dot (fun x => z) (true :: w) (hv z x)))) = ∑ j ∈ range nJ, (flow (2 * j) * log (D (M z (2 * j) (hv z (2 * j / 2)))) + flow (2 * j + 1) * log (D (M z (2 * j + 1) (hv z ((2 * j + 1) / 2)))))
            refine sum_congr rfl fun j _ => ?_
            --> j : ℕ;  x✝ : j ∈ range nJ
            --> ⊢ 24 / 25 * (eta j * log (dot (fun x => z) (false :: w) (hv z j))) + 1 / 25 * (eta j * log (dot (fun x => z) (true :: w) (hv z j))) = … + …
            rw [M_mod (b := 0) (by omega), M_mod (a := _ + 1) (b := 1) (by omega)]
            --> ⊢ … = flow (2 * j) * log (D (M z 0 (hv z (2 * j / 2)))) + flow (2 * j + 1) * log (D (M z 1 (hv z ((2 * j + 1) / 2))))
            simp [dot_cons h, flow_eq, Nat.mul_add_div, D]; /-> ⊢ 24 / 25 * (eta j * log (dot (fun x => z) w (M z 0 (hv z j)))) + 25⁻¹ * (eta j * log (dot (fun x => z) w (M z 1 (hv z j)))) = eta j * (24 / 25) * log (dot (fun x => z) w (M z 0 (hv z j))) + eta j * 25⁻¹ * log (dot (fun x => z) w (M z 1 (hv z j))) -/ ring
          --> e : ℕ;  x✝ : e ∈ range (2 * nJ)
          --> ⊢ flow e * log (D (M z e (hv z (e / 2)))) = flow e * (log (D (hv z («to» e))) - 1) + flow e / ex (kap z e) * D (M z e (hv z (e / 2))) / D (hv z («to» e)) + flow e * (↑(kap z e) / 2 ^ 52 + gap (dot (fun x => z) w (M z e (hv z (e / 2))) / dot (fun x => z) w fun u => ex (kap z e) * hv z («to» e) u))
          · rw [dot_mul, gap, log_div (dot_pos h _ _ (M_pos h hv_pos)).ne' (mul_pos (ex_pos _) (p _)).ne', log_mul (ex_pos _).ne' (p _).ne', ex_eq, log_exp]
            --> ⊢ … = … + flow e / rexp (↑(kap z e) / 2 ^ 52) * D (M z e (hv z (e / 2))) / D (hv z («to» e)) + flow e * (↑(kap z e) / 2 ^ 52 + (log (dot (fun x => z) w (M z e (hv z (e / 2)))) - (↑(kap z e) / 2 ^ 52 + log (D (hv z («to» e)))) - … / (rexp (↑(kap z e) / 2 ^ 52) * dot (fun x => z) w (hv z («to» e))) + 1))
            simp only [D]; /-> ⊢ flow e * … = flow e * (log (dot (fun x => z) w (hv z («to» e))) - 1) + flow e / rexp (↑(kap z e) / 2 ^ 52) * … / dot (fun x => z) w (hv z («to» e)) + flow e * (↑(kap z e) / 2 ^ 52 + (log (dot (fun x => z) w (M z e (hv z (e / 2)))) - (↑(kap z e) / 2 ^ 52 + log (dot (fun x => z) w (hv z («to» e)))) - dot (fun x => z) w (M z e (hv z (e / 2))) / … + 1)) -/ ring
        --> j : ℕ;  x✝ : j ∈ range nJ
        --> ⊢ ∑ m ∈ range (toDeg j), (flow (toEdge j m) * (log (D (hv z j)) - 1) + flow (toEdge j m) / ex (kap z (toEdge j m)) * D (M z (toEdge j m) (hv z (toEdge j m / 2))) / D (hv z j)) = (S j - inflow j * D (hv z j)) / D (hv z j) + log (D (hv z j)) * inflow j
        · have := p j
          --> this : 0 < D (hv z j)
          rw [sum_add_distrib, ← sum_mul, ← sum_div, ← inflow]; change _ + S j / _ = _; /-> ⊢ inflow j * (log (D (hv z j)) - 1) + S j / D (hv z j) = … -/ field
    _ ≤ ∑ j ∈ range nJ, (tol j * inflow j + 4096 * |inflow j - eta j|) := by
        refine (abs_sum_le_sum_abs ..).trans (sum_le_sum fun j hj => ?_)
        --> j : ℕ;  hj : j ∈ range nJ  ⊢ |… + …| ≤ tol j * inflow j + 4096 * |inflow j - eta j|
        rw [mem_range] at hj
        --> hj : j < nJ
        grw [abs_add_le, abs_mul, log_hv h hz hj, abs_div, abs_of_pos (p j)]
        --> ⊢ |S j - inflow j * D (hv z j)| / D (hv z j) + 2048 * |inflow j - eta j| ≤ …
        refine add_le_add ((div_le_iff₀ (p j)).2 ?_) (by gcongr; /-> ⊢ 2048 ≤ 4096 -/ norm_num)
        --> ⊢ |S j - inflow j * D (hv z j)| ≤ tol j * inflow j * D (hv z j)
        simp only [S, D, dot, mul_sum, mul_left_comm _ (left ..)]
        --> ⊢ |∑ x ∈ range (toDeg j), ∑ x_1 ∈ Ix, left (fun x => z) w x_1 * (flow (toEdge j x) / ex (kap z (toEdge j x)) * M z (toEdge j x) (hv z (toEdge j x / 2)) x_1) - ∑ x ∈ Ix, left (fun x => z) w x * (inflow j * hv z j x)| ≤ ∑ x ∈ Ix, left (fun x => z) w x * (tol j * inflow j * hv z j x)
        grw [sum_comm, ← sum_sub_distrib, abs_sum_le_sum_abs]
        --> ⊢ ∑ i ∈ Ix, |∑ x ∈ range (toDeg j), left (fun x => z) w i * (… * M z (toEdge j x) (hv z (toEdge j x / 2)) i) - left (fun x => z) w i * (inflow j * hv z j i)| ≤ …
        simp only [← mul_sum, ← mul_sub, abs_mul, abs_of_nonneg (left_nonneg ..)]
        --> ⊢ ∑ x ∈ Ix, left (fun x => z) w x * |∑ i ∈ range (toDeg j), flow (toEdge j i) / ex (kap z (toEdge j i)) * M z (toEdge j i) (hv z (toEdge j i / 2)) x - inflow j * hv z j x| ≤ …
        exact dot_mono fun u hu => of_ite (h.tables.1 z hz) j hj _ (mem_Ix.1 hu).1 _ (mem_Ix.1 hu).2
    _ = _ := by rw [Numerics.residual]

theorem Q_weight : IsWeight (Q 0) := by
  refine ⟨Q_nonneg 0, fun n => ?_⟩
  --> n : ℕ  ⊢ ∃ y, y.length = n ∧ 0 < Q 0 y
  suffices ∀ s < nS, ∃ y : List Bool, y.length = n ∧ 0 < Q s y from this 0 h.sizes.1
  induction n with intro s hs
  --> s : ℕ;  hs : s < nS  ⊢ ∃ y, y.length = 0 ∧ 0 < Q s y
  | zero => exact ⟨[], rfl, one_pos⟩
  | succ n ih =>
    --> ih : ∀ s < nS, ∃ y, y.length = n ∧ 0 < Q s y;  s : ℕ;  hs : s < nS
    --> ⊢ ∃ y, y.length = n + 1 ∧ 0 < Q s y
    have d := (h.states s hs).1
    --> d : 0 < deg s
    obtain ⟨y, rfl, p⟩ := ih _ (dst_lt h hs d)
    --> y : List Bool;  p : 0 < Q (dst s 0) y;  ih : ∀ s < nS, ∃ y_1, y_1.length = y.length ∧ 0 < Q s y_1
    --> ⊢ ∃ y_1, y_1.length = y.length + 1 ∧ 0 < Q s y_1
    exact ⟨(bit s 0).bodd :: y, rfl, sum_pos' (fun _ _ => mul_nonneg (ite_nonneg weight_pos.le le_rfl) (Q_nonneg ..))
      ⟨0, mem_range.2 d, mul_pos (by rw [if_pos (Nat.mod_two_of_bodd _)]; exact weight_pos) p⟩⟩

theorem Q_sum : SumLe (Q 0) (ex growth) := by
  refine ⟨ex (right 0), fun n => ?_⟩
  --> n : ℕ  ⊢ ∑ y ∈ words n, Q 0 y ≤ ex (right 0) * ex growth ^ n
  suffices ∀ s < nS, ∑ y ∈ words n, Q s y ≤ ex (right s) * ex growth ^ n from this 0 h.sizes.1
  induction n with intro s hs
  --> s : ℕ;  hs : s < nS  ⊢ ∑ y ∈ words 0, Q s y ≤ ex (right s) * ex growth ^ 0
  | zero => simp [Q, one_le_ex]
  | succ n ih =>
    --> ih : ∀ s < nS, ∑ y ∈ words n, Q s y ≤ ex (right s) * ex growth ^ n;  s : ℕ;  hs : s < nS
    --> ⊢ ∑ y ∈ words (n + 1), Q s y ≤ ex (right s) * ex growth ^ (n + 1)
    have := ex_pos growth
    --> this : 0 < ex growth
    simp only [sum_words_succ, Q, ← sum_add_distrib, ← add_mul]
    --> ⊢ ∑ x ∈ words n, ∑ x_1 ∈ range (deg s), ((if bit s x_1 % 2 = false.toNat then weight 0 s x_1 0 else 0) + if bit s x_1 % 2 = true.toNat then weight 0 s x_1 0 else 0) * Q (dst s x_1) x ≤ ex (right s) * ex growth ^ (n + 1)
    grw [pow_succ', ← mul_assoc, mul_comm (ex _), ← h.perron s hs, sum_mul, sum_comm]
    --> ⊢ ∑ y ∈ range (deg s), ∑ x ∈ words n, ((if bit s y % 2 = false.toNat then weight 0 s y 0 else 0) + if bit s y % 2 = true.toNat then weight 0 s y 0 else 0) * Q (dst s y) x ≤ ∑ i ∈ range (deg s), weight 0 s i 0 * ex (right (dst s i)) * ex growth ^ n
    refine sum_le_sum fun k hk => ?_
    --> k : ℕ;  hk : k ∈ range (deg s)
    --> ⊢ ∑ x ∈ words n, ((if bit s k % 2 = false.toNat then weight 0 s k 0 else 0) + if bit s k % 2 = true.toNat then weight 0 s k 0 else 0) * Q (dst s k) x ≤ weight 0 s k 0 * ex (right (dst s k)) * ex growth ^ n
    have := mul_le_mul_of_nonneg_left (ih _ (dst_lt h hs (mem_range.1 hk))) (@weight_pos 0 s k 0).le
    --> this : weight 0 s k 0 * ∑ y ∈ words n, Q (dst s k) y ≤ weight 0 s k 0 * (ex (right (dst s k)) * ex growth ^ n)
    rcases (bit s k).mod_two_eq_zero_or_one with e | e <;> simpa [e, mul_sum, mul_assoc] using this

def Lam (β : ℝ) (n : ℕ) := E Pw n (fun w => log (Kw (exp (-β)) false (Q 0) w)) + n * (β / 16)

theorem psi_lam (hz : z < 4) (n) : |Psi z n - n * (beta z * 15 / 2 ^ 28) - Lam (beta z / 2 ^ 24) n| ≤ 2048 := by
  let β : ℝ := beta z / 2 ^ 24
  let X (v : List Bool) : Vec := fun u => exp β ^ v.length * Kw (exp (-β)) (u.2 == 0) (Q u.1) v
  have s (a v) : ∀ u ∈ Ix, M z a.toNat (X v) u = X (a :: v) u := fun ⟨s, f⟩ hu => by
    --> a : Bool;  v : List Bool;  x✝ : ℕ × ℕ;  s f : ℕ;  hu : (s, f) ∈ Ix
    --> ⊢ M z a.toNat (X v) (s, f) = X (a :: v) (s, f)
    simp only [X, M, Kw_cons, Q, Kw_sum, Kw_const_mul, mul_sum, ← sum_add_distrib]
    refine sum_congr rfl fun k _ => ?_
    --> k : ℕ;  x✝ : k ∈ range (deg s)
    --> ⊢ weight z s k (nxt a.toNat (s, f) k).2 * (rexp β ^ v.length * Kw (rexp (-β)) ((nxt a.toNat (s, f) k).2 == 0) (Q (nxt a.toNat (s, f) k).1) v) = rexp β ^ (a :: v).length * ((if bit s k % 2 = (f == 0 ^^ a).toNat then weight 0 s k 0 else 0) * Kw (rexp (-β)) false (Q (dst s k)) v + rexp (-β) * ((if bit s k % 2 = (!(f == 0 ^^ a)).toNat then weight 0 s k 0 else 0) * Kw (rexp (-β)) true (Q (dst s k)) v))
    have this (g) : weight z s k g = weight 0 s k 0 * exp β ^ g := by simp [weight, ← exp_nat_mul, ← exp_add, β]; /-> ⊢ (↑(wt s k) + ↑g * ↑(beta z)) / 16777216 - 128 * min (↑k) 1 = ↑(wt s k) / 16777216 - 128 * min (↑k) 1 + ↑g * (↑(beta z) / 2 ^ 24) -/ ring
    have f2 : f < 2 := (mem_Ix.1 hu).2
    rw [this, exp_neg]
    --> ⊢ weight 0 s k 0 * rexp β ^ (nxt a.toNat (s, f) k).2 * (rexp β ^ v.length * Kw (rexp β)⁻¹ ((nxt a.toNat (s, f) k).2 == 0) (Q (nxt a.toNat (s, f) k).1) v) = rexp β ^ (a :: v).length * (… * Kw (rexp β)⁻¹ false (Q (dst s k)) v + (rexp β)⁻¹ * (… * Kw (rexp β)⁻¹ true (Q (dst s k)) v))
    rcases (bit s k).mod_two_eq_zero_or_one with e | e <;> interval_cases f <;> cases a <;> simp [nxt, Nat.add_mod, e] <;> field
  have t (w v) : dot (fun _ => z) w (X v) = X (w.reverse ++ v) (0, 1) := by
    induction w generalizing v with
    --> ⊢ dot (fun x => z) [] (X v) = X ([].reverse ++ v) (0, 1)
    | nil => exact dot_nil h
    --> a : Bool;  ih : ∀ (v : List Bool), dot (fun x => z) w (X v) = X (w.reverse ++ v) (0, 1)
    --> ⊢ dot (fun x => z) (a :: w) (X v) = X ((a :: w).reverse ++ v) (0, 1)
    | cons a w ih => rw [dot_cons h, List.reverse_cons, List.append_assoc, ← ih]; /-> ⊢ dot (fun x => z) w (M z a.toNat (X v)) = dot (fun x => z) w (X ([a] ++ v)) -/ exact sum_congr rfl fun u hu => congrArg _ (s a v u hu)
  --> t : ∀ (w v : List Bool), dot (fun x => z) w (X v) = X (w.reverse ++ v) (0, 1)
  have e : n * (beta z * 15 / 2 ^ 28) + Lam β n = E Pw n fun w => log (dot (fun _ => z) w 1) := by
    rw [← Ew_reverse, E_congr (g := fun w => n * β + log (Kw (exp (-β)) false (Q 0) w)) fun w hw => ?_, E_add, E_const, Lam]
    --> ⊢ ↑n * (↑(beta z) * 15 / 2 ^ 28) + ((E Pw n fun w => log (Kw (rexp (-β)) false (Q 0) w)) + ↑n * (β / 16)) = ↑n * β + E Pw n fun w => log (Kw (rexp (-β)) false (Q 0) w)
    · unfold β; /-> ⊢ ↑n * (↑(beta z) * 15 / 2 ^ 28) + ((E Pw n fun w => log (Kw (rexp (-(↑(beta z) / 2 ^ 24))) false (Q 0) w)) + ↑n * (↑(beta z) / 2 ^ 24 / 16)) = ↑n * (↑(beta z) / 2 ^ 24) + E Pw n fun w => log (Kw (rexp (-(↑(beta z) / 2 ^ 24))) false (Q 0) w) -/ ring
    --> w : List Bool;  hw : w.length = n
    --> ⊢ log (dot (fun x => z) w.reverse 1) = ↑n * β + log (Kw (rexp (-β)) false (Q 0) w)
    rw [show 1 = X [] by ext; simp [X, Q], t]
    --> ⊢ log (X (w.reverse.reverse ++ []) (0, 1)) = ↑n * β + log (Kw (rexp (-β)) false (Q 0) w)
    simp [X, log_mul, ((Q_weight h).Kw_pos (exp_pos _) _ _).ne', hw]
  --> e : ↑n * (↑(beta z) * 15 / 2 ^ 28) + Lam β n = E Pw n fun w => log (dot (fun x => z) w 1)
  rw [sub_sub, e, Psi, ← E_sub]
  --> ⊢ |E Pw n fun w => ∑ j ∈ range nJ, eta j * log (dot (fun x => z) w (hv z j)) - log (dot (fun x => z) w 1)| ≤ 2048
  refine (abs_E_le _).trans (E_le fun w _ => ?_)
  --> w : List Bool;  x✝ : w.length = n
  --> ⊢ |∑ j ∈ range nJ, eta j * log (dot (fun x => z) w (hv z j)) - log (dot (fun x => z) w 1)| ≤ 2048
  exact (convex_closedBall (_ : ℝ) 2048).sum_mem (fun j hj => (h.cells.2.2 j (mem_range.1 hj)).1) (sum_eta h) fun j hj => log_hv h hz (mem_range.1 hj) _ w

end
end Cap

end

section -- Cap.Bound


/-! The true value of a node, and the bound on its distance from the estimate. -/

namespace Cap
noncomputable section
open Finset Real RD Numerics
seal nS nJ nV nD window
/-- The vector of the cell (`t` even) or of the edge (`t` odd), after the letters `p`. -/
def vecs (y e t : ℕ) : List ℕ → Vec
  | [] => if t % 2 = 0 then fun u => ex (kap y e) * hv y («to» e) u else M y e (hv y (e / 2))
  | a :: p => M y a (vecs y e t p)

def sch (n i y k : ℕ) := if k < n then i else y
def gapAt (n i y e p w) := gap (dot (sch n i y) w (vecs y e 1 p) / dot (sch n i y) w (vecs y e 0 p))

/-- What the run `z` estimates, when the `n` letters before the window have the `β` of number `i`. -/
def target (n i z e p) := E Pw (n + (window - p.length)) fun w => if z = 1 then gapAt n i 1 e p w else gapAt n i z e p w - gapAt n i 1 e p w

def ratio (y e p m u) := log (vecs y e 1 p u) - log (vecs y e 0 p u) - centre m
def radius (z e p m m2 u) := |ratio 1 e p m u| + if z = 1 then 0 else zoom z * |ratio z e p m2 u - ratio 1 e p m u|
def slope (z m m2 : ℕ) : ℝ := reach z m m2 / 2 ^ 52 - blur z / 2 ^ 52
def coef (z : ℕ) : ℝ := if z = 1 then 1 else 1.05 / zoom z
def cut (z e p m m2 ε u) := if z = 1 then (1 + ε * bias (centre m) (slope z m m2) (ratio 1 e p m u)) / 2 else 1
def Le (l : ℕ) (x y : ℝ) := 0 ≤ x ∧ x ≤ ex l * y
def Near (x : ℕ) (X : ℝ) (ε : ℕ) := 0 < X ∧ |2 ^ 52 * log X - x| ≤ 950 * (ε : ℝ)
def tag (z t : ℕ) := if t < 2 then 1 else z

def cost (X k kt : ℕ) :=
  let y := X * pool (min k 262143 + 8192) / 2 ^ 32 + 1
  y * (y + pool (min k 262143 + kt)) / 2 ^ 38 + 1

def item (U a h a2 h2 mag w kt : ℕ) :=
  let X := guard (min a h ≤ max a h) (max a h - min a h)
  cost (if U = 4 then X else X + mag * (max (h2 + a) (a2 + h) - min (h2 + a) (a2 + h))) ((max a h + w) / 2 ^ 46) kt

variable {w : List Bool} {p : List ℕ} {u : ℕ × ℕ} {U y z a i j k l e n m m2 kt : ℕ}

theorem cast_apart (a b) : (apart a b : ℝ) = |(a : ℝ) - b| := by
  rcases le_total a b with h | h <;> simp [apart, h, abs_of_nonneg, abs_of_nonpos]

theorem cut_mem {ε} (hε : ε = 1 ∨ ε = -1) (z e p m m2 u) : 0 ≤ cut z e p m m2 ε u ∧ cut z e p m m2 ε u ≤ 1 := by
  have := abs_le.1 (bias_le (centre m) (slope z m m2) (ratio 1 e p m u))
  --> this : -1 ≤ bias (centre m) (slope z m m2) (ratio 1 e p m u) ∧ bias (centre m) (slope z m m2) (ratio 1 e p m u) ≤ 1
  unfold cut; /-> ⊢ (0 ≤ if z = 1 then (1 + ε * bias (centre m) (slope z m m2) (ratio 1 e p m u)) / 2 else 1) ∧ (if z = 1 then (1 + ε * bias (centre m) (slope z m m2) (ratio 1 e p m u)) / 2 else 1) ≤ 1 -/ rcases hε with rfl | rfl <;> split_ifs <;> constructor <;> linarith

theorem ex_mono (h : k ≤ l) : ex k ≤ ex l := by simp only [ex_eq]; /-> ⊢ rexp (↑k / 2 ^ 52) ≤ rexp (↑l / 2 ^ 52) -/ gcongr
theorem Le.nonneg {x y} (h : Le l x y) : 0 ≤ y := nonneg_of_mul_nonneg_right (h.1.trans h.2) (ex_pos _)
theorem Le.refl {x} (h : 0 ≤ x) : Le l x x := ⟨h, le_mul_of_one_le_left h (one_le_ex _)⟩
theorem Le.mono {x y} (h : Le k x y) (e : k ≤ l) : Le l x y := ⟨h.1, by have := h.nonneg; /-> this : 0 ≤ y  ⊢ x ≤ ex l * y -/ grw [h.2, ex_mono e]⟩
theorem Le.ex (h : i ≤ j + l) : Le l (ex i) (ex j) := ⟨(ex_pos _).le, by grw [ex_mono h, ex_add, mul_comm]⟩
theorem Le.mul {x y x' y'} (h : Le k x y) (h' : Le l x' y') : Le (k + l) (x * x') (y * y') :=
  ⟨mul_nonneg h.1 h'.1, by rw [ex_add]; /-> ⊢ x * x' ≤ Numerics.ex k * Numerics.ex l * (y * y') -/ linarith [mul_le_mul h.2 h'.2 h'.1 (h.1.trans h.2)]⟩
theorem Le.sum {α : Type} {s : Finset α} {x y : α → ℝ} (h : ∀ i ∈ s, Le l (x i) (y i)) : Le l (∑ i ∈ s, x i) (∑ i ∈ s, y i) :=
  ⟨sum_nonneg fun i hi => (h i hi).1, (sum_le_sum fun i hi => (h i hi).2).trans (mul_sum ..).ge⟩

theorem slope_ge (z m m2) : 0 ≤ slope z m m2 ∧
    if z = 1 then |centre m| ≤ slope z m m2 else |centre m| + zoom z * |centre m2 - centre m| ≤ slope z m m2 ∧
      (zoom z * apart m m2 ≤ 2 ^ 52 → zoom z * |centre m2 - centre m| ≤ 1) := by
  have a : apart m 144115188075855872 = 2 ^ 52 * |centre m| := by rw [cast_apart, centre]; push_cast; /-> ⊢ |↑m - 144115188075855872| = 2 ^ 52 * |↑m * 2220446049250313080847263336181640625e-52 - 32| -/ grind
  have b : apart m m2 = 2 ^ 52 * |centre m2 - centre m| := by rw [cast_apart, centre, centre]; /-> ⊢ |↑m - ↑m2| = 2 ^ 52 * |↑m2 * 2220446049250313080847263336181640625e-52 - 32 - (↑m * 2220446049250313080847263336181640625e-52 - 32)| -/ grind
  rw [slope, reach, Nat.cast_add, add_div, add_sub_cancel_right]
  --> ⊢ 0 ≤ ↑(apart m 144115188075855872 + if z = 1 then 0 else zoom z * apart m m2) / 2 ^ 52 ∧ if z = 1 then |centre m| ≤ ↑(apart m 144115188075855872 + if z = 1 then 0 else zoom z * apart m m2) / 2 ^ 52 else … ≤ ↑(apart m 144115188075855872 + if z = 1 then 0 else zoom z * apart m m2) / 2 ^ 52 ∧ …
  generalize apart m 144115188075855872 = x at *
  --> x : ℕ;  a : ↑x = 2 ^ 52 * |centre m|
  --> ⊢ 0 ≤ ↑(x + …) / 2 ^ 52 ∧ if z = 1 then |centre m| ≤ ↑(x + …) / 2 ^ 52 else … ≤ ↑(x + …) / 2 ^ 52 ∧ …
  refine ⟨by positivity, ?_⟩
  --> ⊢ if z = 1 then |centre m| ≤ ↑(x + if z = 1 then 0 else zoom z * apart m m2) / 2 ^ 52 else |centre m| + ↑(zoom z) * |centre m2 - centre m| ≤ ↑(x + if z = 1 then 0 else zoom z * apart m m2) / 2 ^ 52 ∧ (zoom z * apart m m2 ≤ 2 ^ 52 → ↑(zoom z) * |centre m2 - centre m| ≤ 1)
  split_ifs
  --> h✝ : z = 1  ⊢ |centre m| ≤ ↑(x + 0) / 2 ^ 52
  · push_cast; /-> ⊢ |centre m| ≤ (↑x + 0) / 2 ^ 52 -/ linarith
  --> h✝ : ¬z = 1  ⊢ … ≤ ↑(x + zoom z * apart m m2) / 2 ^ 52 ∧ …
  · rw [← Nat.cast_le (α := ℝ)]; push_cast [a, b]; /-> ⊢ … ≤ (2 ^ 52 * |centre m| + ↑(zoom z) * (2 ^ 52 * |centre m2 - centre m|)) / 2 ^ 52 ∧ (↑(zoom z) * (2 ^ 52 * |centre m2 - centre m|) ≤ 4503599627370496 → …) -/ exact ⟨by linarith, fun _ => by linarith⟩

theorem avg_exp {τ A H} (hA : Pos A) (hH : Pos H) (c D) :
    ∑ u ∈ Ix, left τ w u * A u / D * exp (log (H u) - log (A u) - c) = dot τ w H / D / exp c := by
  rw [dot, sum_div, sum_div]
  --> ⊢ ∑ u ∈ Ix, left τ w u * A u / D * rexp (log (H u) - log (A u) - c) = ∑ i ∈ Ix, left τ w i * H i / D / rexp c
  exact sum_congr rfl fun u hu => by have := hA u hu; rw [exp_sub, exp_sub, exp_log this, exp_log (hH u hu)]; /-> u : ℕ × ℕ;  hu : u ∈ Ix;  this : 0 < A u  ⊢ left τ w u * A u / D * (H u / A u / rexp c) = left τ w u * H u / D / rexp c -/ field

variable (h : Facts)
include h

theorem vecs_pos (y e t p) : Pos (vecs y e t p) := by
  induction p with
  --> ⊢ Pos (vecs y e t [])
  | nil => rw [vecs]; split_ifs; /-> h✝ : t % 2 = 0  ⊢ Pos fun u => ex (kap y e) * hv y («to» e) u -/ exacts [fun _ _ => mul_pos (ex_pos _) (ex_pos _), M_pos h hv_pos]
  --> a : ℕ;  ih : Pos (vecs y e t p)  ⊢ Pos (vecs y e t (a :: p))
  | cons a p ih => exact M_pos h ih

theorem tilt_M {x x' : Vec} (e : ∀ u ∈ Ix, Le l (x u) (x' u)) (hu : u ∈ Ix) : Le ((beta y - beta z) * 2 ^ 28 + l) (M y a x u) (M z a x' u) := by
  refine .sum fun k hk => .mul ⟨weight_pos.le, ?_⟩ (e _ (nxt_mem h hu hk))
  --> k : ℕ;  hk : k ∈ range (deg u.1)
  --> ⊢ weight y u.1 k (nxt a u k).2 ≤ ex ((beta y - beta z) * 2 ^ 28) * weight z u.1 k (nxt a u k).2
  have : (nxt a u k).2 * beta y ≤ (beta y - beta z) + (nxt a u k).2 * beta z := by
    rcases (u.2 + a + bit u.1 k).mod_two_eq_zero_or_one with e | e <;> simp only [nxt, e] <;> omega
  rw [weight, weight, ex_eq, ← exp_add, exp_le_exp]; rify at this ⊢; /-> this : ↑(nxt a u k).2 * ↑(beta y) ≤ ↑(beta y - beta z) + ↑(nxt a u k).2 * ↑(beta z)  ⊢ (↑(wt u.1 k) + ↑(nxt a u k).2 * ↑(beta y)) / 16777216 - 128 * min (↑k) 1 ≤ ↑(beta y - beta z) * 2 ^ 28 / 2 ^ 52 + ((↑(wt u.1 k) + ↑(nxt a u k).2 * ↑(beta z)) / 16777216 - 128 * min (↑k) 1) -/ linarith

theorem tilt {s} (he : e < 2 * nJ) (hp : p.length ≤ window) (hw : w.length = n + (window - p.length)) (hk : kap y e ≤ kap z e + k)
    (hs : ∀ j < nJ, ∀ u ∈ Ix, vec y j u.1 u.2 ≤ vec z j u.1 u.2 + s) (i t u) (hu : u ∈ Ix) :
    Le (k + s + (window + 1) * (beta y - beta z) * 2 ^ 28) (left (sch n i y) w u * vecs y e t p u) (left (sch n i z) w u * vecs z e t p u) := by
  refine (Le.mul (k := (w.length - n) * (beta y - beta z) * 2 ^ 28) (l := k + s + (p.length + 1) * (beta y - beta z) * 2 ^ 28) ?_ ?_).mono
    (by rw [show window = w.length - n + p.length by omega]; linarith) <;> clear hw hp
  --> ⊢ Le ((w.length - n) * (beta y - beta z) * 2 ^ 28) (left (sch n i y) w u) (left (sch n i z) w u)
  · clear hu; induction w generalizing u with
    --> ⊢ Le (([].length - n) * (beta y - beta z) * 2 ^ 28) (left (sch n i y) [] u) (left (sch n i z) [] u)
    | nil => exact .refl (left_nonneg ..)
    | cons a w ih =>
      --> a : Bool
      --> ih : ∀ (u : ℕ × ℕ), Le ((w.length - n) * (beta y - beta z) * 2 ^ 28) (left (sch n i y) w u) (left (sch n i z) w u)
      --> ⊢ Le (((a :: w).length - n) * (beta y - beta z) * 2 ^ 28) (left (sch n i y) (a :: w) u) (left (sch n i z) (a :: w) u)
      refine .sum fun v hv => ((ih v).mul (tilt_M (l := 0) h (fun _ _ => .refl (by unfold unit; positivity)) hv)).mono ?_
      --> v : ℕ × ℕ;  hv : v ∈ Ix
      --> ⊢ (w.length - n) * (beta y - beta z) * 2 ^ 28 + ((beta (sch n i y w.length) - beta (sch n i z w.length)) * 2 ^ 28 + 0) ≤ … * 2 ^ 28
      unfold sch; split_ifs with e
      --> he : e✝ < 2 * nJ;  hk : kap y e✝ ≤ kap z e✝ + k;  e : w.length < n
      --> ⊢ … + ((beta i - beta i) * 2 ^ 28 + 0) ≤ …
      · simp [e.le]
      --> he : e✝ < 2 * nJ;  hk : kap y e✝ ≤ kap z e✝ + k;  e : ¬w.length < n
      --> ⊢ … + ((beta y - beta z) * 2 ^ 28 + 0) ≤ …
      · rw [List.length_cons, Nat.sub_add_comm (by omega)]; /-> ⊢ … ≤ (w.length - n + 1) * (beta y - beta z) * 2 ^ 28 -/ linarith
  --> ⊢ Le (k + s + (p.length + 1) * (beta y - beta z) * 2 ^ 28) (vecs y e t p u) (vecs z e t p u)
  · induction p generalizing u with
    | nil =>
      --> ⊢ Le (k + s + ([].length + 1) * (beta y - beta z) * 2 ^ 28) (vecs y e t [] u) (vecs z e t [] u)
      unfold vecs; split_ifs
      --> h✝ : t % 2 = 0
      --> ⊢ Le … ((fun u => ex (kap y e) * hv y («to» e) u) u) ((fun u => ex (kap z e) * hv z («to» e) u) u)
      · exact ((Le.ex hk).mul (.ex (hs _ (to_lt h he) u hu))).mono (by omega)
      --> h✝ : ¬t % 2 = 0
      --> ⊢ Le (k + s + ([].length + 1) * (beta y - beta z) * 2 ^ 28) (M y e (hv y (e / 2)) u) (M z e (hv z (e / 2)) u)
      · exact (tilt_M h (fun u hu => .ex (hs _ (by omega) u hu)) hu).mono (by simp; /-> ⊢ (beta y - beta z) * 268435456 + s ≤ k + s + (beta y - beta z) * 268435456 -/ omega)
    --> a : ℕ
    --> ih : ∀ u ∈ Ix, Le (k + s + (p.length + 1) * (beta y - beta z) * 2 ^ 28) (vecs y e t p u) (vecs z e t p u)
    --> ⊢ Le (k + s + ((a :: p).length + 1) * (beta y - beta z) * 2 ^ 28) (vecs y e t (a :: p) u) (vecs z e t (a :: p) u)
    | cons a p ih => exact (tilt_M h ih hu).mono (by rw [List.length_cons]; /-> ⊢ (beta y - beta z) * 2 ^ 28 + (k + s + (p.length + 1) * (beta y - beta z) * 2 ^ 28) ≤ k + s + (p.length + 1 + 1) * (beta y - beta z) * 2 ^ 28 -/ linarith)

theorem node_le {ε} (hε : ε = 1 ∨ ε = -1) (hz : z < 4) (he : e < 2 * nJ) (hp : p.length ≤ window) (hm : z = 1 ∨ zoom z * apart m m2 ≤ 2 ^ 52)
    (hw : w.length = n + (window - p.length)) :
    ε * ((if z = 1 then gapAt n i 1 e p w else gapAt n i z e p w - gapAt n i 1 e p w) - estimate z m m2) ≤ coef z * big (centre m) *
      norm Ix (fun u => left (sch n i 1) w u * vecs 1 e 0 p u / dot (sch n i 1) w (vecs 1 e 0 p) * cut z e p m m2 ε u) (ratio 1 e p m) (radius z e p m m2) (slope z m m2) := by
  have P (y t) := vecs_pos h y e t p
  --> P : ∀ (y t : ℕ), Pos (vecs y e t p)
  have D (y) := dot_pos h (sch n i y) w (P y 0)
  --> D : ∀ (y : ℕ), 0 < dot (sch n i y) w (vecs y e 0 p)
  have p0 (u) (hu : u ∈ Ix) := div_nonneg (mul_nonneg (left_nonneg (sch n i 1) w u) (P 1 0 u hu).le) (D 1).le
  --> p0 : ∀ u ∈ Ix, 0 ≤ left (sch n i 1) w u * vecs 1 e 0 p u / dot (sch n i 1) w (vecs 1 e 0 p)
  have p1 := (sum_div ..).symm.trans (div_self (D 1).ne')
  --> p1 : ∑ i_1 ∈ Ix, left (sch n i 1) w i_1 * vecs 1 e 0 p i_1 / ∑ i_2 ∈ Ix, left (sch n i 1) w i_2 * vecs 1 e 0 p i_2 = 1
  have t := (slope_ge z m m2).2
  --> t : if z = 1 then |centre m| ≤ slope z m m2 else |centre m| + ↑(zoom z) * |centre m2 - centre m| ≤ slope z m m2 ∧ (zoom z * apart m m2 ≤ 2 ^ 52 → ↑(zoom z) * |centre m2 - centre m| ≤ 1)
  unfold estimate coef radius cut; split_ifs at t ⊢ with z1 <;> simp only [one_mul, mul_one, add_zero]
  --> z1 : z = 1;  t : |centre m| ≤ slope z m m2
  --> ⊢ ε * (gapAt n i 1 e p w - (centre m - rexp (centre m) + 1)) ≤ big (centre m) * norm Ix (fun u => … * ((1 + ε * bias (centre m) (slope z m m2) (ratio 1 e p m u)) / 2)) (ratio 1 e p m) (fun u => |ratio 1 e p m u|) (slope z m m2)
  · refine le_trans (congrArg (ε * ·) ?_).le (main_le p0 p1 t hε)
    --> ⊢ gapAt n i 1 e p w - (centre m - rexp (centre m) + 1) = gap (rexp (centre m) * ∑ i_1 ∈ Ix, left (sch n i 1) w i_1 * vecs 1 e 0 p i_1 / dot (sch n i 1) w (vecs 1 e 0 p) * rexp (ratio 1 e p m i_1)) - gap (rexp (centre m))
    simp [ratio, avg_exp (P 1 0) (P 1 1), mul_div_cancel₀, gapAt, gap]
  --> z1 : ¬z = 1
  --> t : |centre m| + ↑(zoom z) * |centre m2 - centre m| ≤ slope z m m2 ∧ (zoom z * apart m m2 ≤ 2 ^ 52 → ↑(zoom z) * |centre m2 - centre m| ≤ 1)
  --> ⊢ ε * (… - (centre m2 - rexp (centre m2) + 1 - (centre m - rexp (centre m) + 1))) ≤ 1.05 / ↑(zoom z) * big (centre m) * norm Ix (fun u => …) (ratio 1 e p m) (fun u => |ratio 1 e p m u| + ↑(zoom z) * |ratio z e p m2 u - ratio 1 e p m u|) (slope z m m2)
  refine (le_abs_self _).trans ?_; rw [abs_mul, (abs_eq zero_le_one).2 hε, one_mul]
  --> ⊢ |gapAt n i z e p w - gapAt n i 1 e p w - (centre m2 - rexp (centre m2) + 1 - (centre m - rexp (centre m) + 1))| ≤ 1.05 / ↑(zoom z) * big (centre m) * norm Ix (fun u => left (sch n i 1) w u * vecs 1 e 0 p u / dot (sch n i 1) w (vecs 1 e 0 p)) (ratio 1 e p m) (fun u => |ratio 1 e p m u| + ↑(zoom z) * |ratio z e p m2 u - ratio 1 e p m u|) (slope z m m2)
  obtain ⟨-, z0, -, s, k⟩ := h.tilts z hz
  --> z0 : 200 ≤ zoom z
  --> s : (spread z 0 + spread z 1 + 2 * spread z 2 + (window + 1) * apart (beta z) (beta 1) * 268435456) * zoom z ≤ 4503599627370496
  --> k : ∀ e < 2 * nJ, apart (kap z e) (kap 1 e) ≤ spread z 2 ∧ margin («to» e) + 4503599627370496 ≤ kap z e
  have v (j) (hj : j < nJ) (u) (hu : u ∈ Ix) := ((h.entries _ (mem_Ix.1 hu).1 j hj _ (mem_Ix.1 hu).2).2 z hz).2
  --> v : ∀ j < nJ, ∀ u ∈ Ix, vec z j u.1 u.2 ≤ vec 1 j u.1 u.2 + spread z 0 ∧ vec 1 j u.1 u.2 ≤ vec z j u.1 u.2 + spread z 1
  replace k := (k e he).1
  --> k : apart (kap z e) (kap 1 e) ≤ spread z 2
  rw [apart] at k s
  --> s : (… + (window + 1) * (beta z - beta 1 + (beta 1 - beta z)) * 268435456) * zoom z ≤ 4503599627370496
  --> k : kap z e - kap 1 e + (kap 1 e - kap z e) ≤ spread z 2
  obtain ⟨l, r, lr, L, R⟩ : ∃ l r, (l + r) * zoom z ≤ 2 ^ 52 ∧
      (∀ t, ∀ u ∈ Ix, Le l (left (sch n i 1) w u * vecs 1 e t p u) (left (sch n i z) w u * vecs z e t p u)) ∧
      ∀ t, ∀ u ∈ Ix, Le r (left (sch n i z) w u * vecs z e t p u) (left (sch n i 1) w u * vecs 1 e t p u) :=
    ⟨_, _, by linarith, tilt (k := spread z 2) h he hp hw (by omega) (fun j hj u hu => (v j hj u hu).2) i,
      tilt (k := spread z 2) h he hp hw (by omega) (fun j hj u hu => (v j hj u hu).1) i⟩
  clear k s v; rify at z0 lr
  --> z0 : 200 ≤ ↑(zoom z);  lr : (↑l + ↑r) * ↑(zoom z) ≤ 2 ^ 52
  have zp : (0 : ℝ) < zoom z := by linarith
  have l0 := ex_pos l; have D1 := D 1; have := D z
  --> l0 : 0 < ex l;  D1 : 0 < dot (sch n i 1) w (vecs 1 e 0 p)
  --> this : 0 < dot (sch n i z) w (vecs z e 0 p)
  have mem (t u) (hu : u ∈ Ix) {c} (hc : 0 < c) : ex l * (left (sch n i z) w u * vecs z e t p u / c) ∈
      Set.Icc (left (sch n i 1) w u * vecs 1 e t p u / c) (exp (1 / zoom z) * (left (sch n i 1) w u * vecs 1 e t p u / c)) := by
    refine ⟨by grw [(L t u hu).2, mul_div_assoc], ?_⟩
    --> ⊢ … ≤ rexp (1 / ↑(zoom z)) * …
    have := (L t u hu).1
    --> this : 0 ≤ left (sch n i 1) w u * vecs 1 e t p u
    grw [(R t u hu).2, mul_div_assoc, ← mul_assoc, ← ex_add, ex_eq]; gcongr exp ?_ * _; push_cast; field_simp; /-> ⊢ (↑l + ↑r) * ↑(zoom z) ≤ 2 ^ 52 -/ exact lr
  have d := diff_le (x := ratio 1 e p m) (m := centre m) (t := slope z m m2) (δ := centre m2 - centre m)
    (ξ := fun u => ratio z e p m2 u - ratio 1 e p m u) (Y := fun u => |ratio 1 e p m u| + zoom z * |ratio z e p m2 u - ratio 1 e p m u|)
    p0 p1 (one_div_pos.2 zp) (by grw [← z0]; norm_num) ((le_div_iff₀' zp).2 (t.2 (hm.resolve_left z1))) (by field_simp; /-> ⊢ |centre m| + ↑(zoom z) * |centre m2 - centre m| ≤ slope z m m2 -/ exact t.1)
    (fun _ _ => le_of_eq (by field)) (fun u hu => mem 0 u hu D1) fun u hu => ?_
  · refine le_trans (congrArg abs ?_).le (d.trans_eq (by ring))
    have this (a b c x y) : a * b * c * exp (x - y) * exp y = a * c * (b * exp x) := by rw [exp_sub]; /-> ⊢ a * b * c * (rexp x / rexp y) * rexp y = a * c * (b * rexp x) -/ field
    simp only [this, ← mul_sum, ratio, avg_exp (P _ 0) (P _ 1), ← sum_div, ← dot.eq_1]
    congr 1
    --> ⊢ … = gap (rexp (centre m) * (ex l * rexp (centre m2 - centre m) * (dot (sch n i z) w (vecs z e 1 p) / dot (sch n i 1) w (vecs 1 e 0 p) / rexp (centre m2))) / (ex l * (dot (sch n i z) w (vecs z e 0 p) / dot (sch n i 1) w (vecs 1 e 0 p)))) - gap (rexp (centre m) * (dot (sch n i 1) w (vecs 1 e 1 p) / dot (sch n i 1) w (vecs 1 e 0 p) / rexp (centre m)))
    · unfold gapAt; rw [exp_sub]; /-> ⊢ gap (dot (sch n i z) w (vecs z e 1 p) / dot (sch n i z) w (vecs z e 0 p)) - gap (dot (sch n i 1) w (vecs 1 e 1 p) / dot (sch n i 1) w (vecs 1 e 0 p)) = gap (rexp (centre m) * (ex l * (rexp (centre m2) / rexp (centre m)) * …) / …) - … -/ congr 2 <;> field
    --> ⊢ centre m2 - rexp (centre m2) + 1 - (centre m - rexp (centre m) + 1) = gap (rexp (centre m) * rexp (centre m2 - centre m)) - gap (rexp (centre m))
    · simp [← exp_add, gap]
  --> u : ℕ × ℕ;  hu : u ∈ Ix
  --> ⊢ ex l * (left (sch n i z) w u * vecs z e 0 p u / dot (sch n i 1) w (vecs 1 e 0 p)) * rexp (centre m2 - centre m) * rexp (ratio z e p m2 u - ratio 1 e p m u) ∈ Set.Icc (… / dot (sch n i 1) w (vecs 1 e 0 p)) (rexp (1 / ↑(zoom z)) * (left (sch n i 1) w u * vecs 1 e 0 p u / dot (sch n i 1) w (vecs 1 e 0 p)))
  · have := P 1 0 u hu; have := P 1 1 u hu; have := P z 0 u hu
    --> this✝¹ : 0 < vecs 1 e 0 p u;  this✝ : 0 < vecs 1 e 1 p u;  this : 0 < vecs z e 0 p u
    convert mem 1 u hu (c := dot (sch n i 1) w (vecs 1 e 0 p) * vecs 1 e 1 p u / vecs 1 e 0 p u) (by positivity) using 1
    --> ⊢ … = Set.Icc (left (sch n i 1) w u * vecs 1 e 1 p u / (dot (sch n i 1) w (vecs 1 e 0 p) * vecs 1 e 1 p u / vecs 1 e 0 p u)) (rexp (1 / ↑(zoom z)) * (left (sch n i 1) w u * vecs 1 e 1 p u / (dot (sch n i 1) w (vecs 1 e 0 p) * vecs 1 e 1 p u / vecs 1 e 0 p u)))
    · congr 1 <;> field
    --> ⊢ … = ex l * (left (sch n i z) w u * vecs z e 1 p u / (dot (sch n i 1) w (vecs 1 e 0 p) * vecs 1 e 1 p u / vecs 1 e 0 p u))
    · simp only [ratio, exp_sub, exp_log (P _ _ u hu)]; /-> ⊢ … * (rexp (centre m2) / rexp (centre m)) * (vecs z e 1 p u / vecs z e 0 p u / rexp (centre m2) / (vecs 1 e 1 p u / vecs 1 e 0 p u / rexp (centre m))) = … -/ field

theorem target_le {s ε : ℝ} {c : Vec} (hε : ε = 1 ∨ ε = -1) (hn : ∀ N ≥ n, Capped N (exp (-1024))) (hi : i < 4) (hz : z < 4) (he : e < 2 * nJ) (hp : p.length ≤ window)
    (hm : z = 1 ∨ zoom z * apart m m2 ≤ 2 ^ 52) (hj : j < nJ) (hs : 0 < s) (lo : ∀ u ∈ Ix, s * hv 4 j u ≤ vecs 1 e 0 p u)
    (hX : ∀ u ∈ Ix, ∃ X, (0 ≤ X ∧ radius z e p m m2 u ≤ X + blur z / 2 ^ 52) ∧
      exp (-1024) * cp j u * (vecs 1 e 0 p u * big (ratio 1 e p m u)) / s * (X * (reach z m m2 / 2 ^ 52 + X / 2)) ≤ c u) :
    ε * (target n i z e p - estimate z m m2) ≤ coef z * big (centre m) * (1.0002 * (∑ u ∈ Ix, cut z e p m m2 ε u * c u + blur z / 2 ^ 52 * (reach z m m2 / 2 ^ 52))) := by
  choose! X hX hc using hX
  --> X : ℕ × ℕ → ℝ;  hX : ∀ u ∈ Ix, 0 ≤ X u ∧ radius z e p m m2 u ≤ X u + ↑(blur z) / 2 ^ 52
  --> hc : ∀ u ∈ Ix, rexp (-1024) * cp j u * (vecs 1 e 0 p u * big (ratio 1 e p m u)) / s * (X u * (↑(reach z m m2) / 2 ^ 52 + X u / 2)) ≤ c u
  have P := vecs_pos h 1 e 0 p
  --> P : Pos (vecs 1 e 0 p)
  choose c0 c1 using cut_mem hε z e p m m2
  --> c0 : ∀ (u : ℕ × ℕ), 0 ≤ cut z e p m m2 ε u;  c1 : ∀ (u : ℕ × ℕ), cut z e p m m2 ε u ≤ 1
  let x u := cut z e p m m2 ε u * vecs 1 e 0 p u * (big (ratio 1 e p m u) * X u * (reach z m m2 / 2 ^ 52 + X u / 2))
  have x0 (u) (hu : u ∈ Ix) : 0 ≤ x u := by have := (hX u hu).1; have := P u hu; have := c0 u; unfold x big; /-> this✝¹ : 0 ≤ X u;  this✝ : 0 < vecs 1 e 0 p u;  this : 0 ≤ cut z e p m m2 ε u  ⊢ 0 ≤ cut z e p m m2 ε u * vecs 1 e 0 p u * (max 1 (rexp (ratio 1 e p m u)) * X u * (↑(reach z m m2) / 2 ^ 52 + X u / 2)) -/ positivity
  have b : E Pw (n + (window - p.length)) (fun w => dot (sch n i 1) w x / dot (sch n i 1) w (hv 4 j) / s) ≤ ∑ u ∈ Ix, cut z e p m m2 ε u * c u := by
    grw [E_div_const, hn _ le_self_add _ (fun _ => by unfold sch; split_ifs <;> omega) j hj x x0, mul_sum, sum_div]
    --> ⊢ ∑ i ∈ Ix, rexp (-1024) * (cp j i * x i) / s ≤ ∑ u ∈ Ix, cut z e p m m2 ε u * c u
    exact sum_le_sum fun u hu => by unfold x; /-> u : ℕ × ℕ;  hu : u ∈ Ix  ⊢ rexp (-1024) * (cp j u * (cut z e p m m2 ε u * vecs 1 e 0 p u * (big (ratio 1 e p m u) * X u * (↑(reach z m m2) / 2 ^ 52 + X u / 2)))) / s ≤ cut z e p m m2 ε u * c u -/ linear_combination mul_le_mul_of_nonneg_left (hc u hu) (c0 u)
  have : 0 ≤ coef z * big (centre m) := by unfold coef big; /-> ⊢ 0 ≤ (if z = 1 then 1 else 1.05 / ↑(zoom z)) * max 1 (rexp (centre m)) -/ positivity
  grw [← b, ← E_const (p := Pw) (n := n + (window - p.length)) (estimate ..), ← E_const (p := Pw) (n := n + (window - p.length)) (_ / _ * _),
    target, ← E_sub, ← E_add, ← E_const_mul, ← E_const_mul, ← E_const_mul]
  --> ⊢ (E Pw (n + (window - p.length)) fun w => ε * ((if z = 1 then gapAt n i 1 e p w else gapAt n i z e p w - gapAt n i 1 e p w) - estimate z m m2)) ≤ E Pw (n + (window - p.length)) fun w => coef z * big (centre m) * (1.0002 * (dot (sch n i 1) w x / dot (sch n i 1) w (hv 4 j) / s + …))
  refine E_mono fun w hw => ?_
  --> w : List Bool;  hw : w.length = n + (window - p.length)
  --> ⊢ ε * ((if z = 1 then gapAt n i 1 e p w else gapAt n i z e p w - gapAt n i 1 e p w) - estimate z m m2) ≤ coef z * big (centre m) * (1.0002 * (dot (sch n i 1) w x / dot (sch n i 1) w (hv 4 j) / s + ↑(blur z) / 2 ^ 52 * (↑(reach z m m2) / 2 ^ 52)))
  have D := dot_pos h (sch n i 1) w P
  --> D : 0 < dot (sch n i 1) w (vecs 1 e 0 p)
  have p0 (u) (hu : u ∈ Ix) := div_nonneg (mul_nonneg (left_nonneg (sch n i 1) w u) (P u hu).le) D.le
  --> p0 : ∀ u ∈ Ix, 0 ≤ left (sch n i 1) w u * vecs 1 e 0 p u / dot (sch n i 1) w (vecs 1 e 0 p)
  grw [node_le h hε hz he hp hm hw, fuzz_le (Y := radius z e p m m2) (fun u hu => mul_nonneg (p0 u hu) (c0 u))
    ((sum_le_sum fun u hu => mul_le_of_le_one_right (p0 u hu) (c1 u)).trans_eq ((sum_div ..).symm.trans (div_self D.ne'))) (fun _ _ => le_add_of_nonneg_right (by positivity)) hX (slope_ge ..).1 (by positivity)
    (by grw [(h.tilts z hz).2.2.1]; norm_num), slope, sub_add_cancel]
  --> ⊢ coef z * big (centre m) * (1.0002 * (norm Ix (fun u => left (sch n i 1) w u * vecs 1 e 0 p u / dot (sch n i 1) w (vecs 1 e 0 p) * cut z e p m m2 ε u) (ratio 1 e p m) X (↑(reach z m m2) / 2 ^ 52) + …)) ≤ coef z * big (centre m) * (1.0002 * (dot (sch n i 1) w x / dot (sch n i 1) w (hv 4 j) / s + ↑(blur z) / 2 ^ 52 * (↑(reach z m m2) / 2 ^ 52)))
  gcongr _ * (_ * (?_ + _))
  --> ⊢ norm Ix (fun u => left (sch n i 1) w u * vecs 1 e 0 p u / dot (sch n i 1) w (vecs 1 e 0 p) * cut z e p m m2 ε u) (ratio 1 e p m) X (↑(reach z m m2) / 2 ^ 52) ≤ dot (sch n i 1) w x / dot (sch n i 1) w (hv 4 j) / s
  refine le_trans (b := dot (sch n i 1) w x / dot (sch n i 1) w (vecs 1 e 0 p)) ((sum_div ..).trans (sum_congr rfl fun _ _ => by unfold x; ring)).ge ?_
  --> ⊢ dot (sch n i 1) w x / dot (sch n i 1) w (vecs 1 e 0 p) ≤ dot (sch n i 1) w x / dot (sch n i 1) w (hv 4 j) / s
  rw [div_div, mul_comm]
  --> ⊢ … ≤ dot (sch n i 1) w x / (s * dot (sch n i 1) w (hv 4 j))
  exact div_le_div_of_nonneg_left (sum_nonneg fun u hu => mul_nonneg (left_nonneg ..) (x0 u hu)) (mul_pos hs (dot_pos h _ _ hv_pos))
    ((dot_mul ..).ge.trans (dot_mono lo))

theorem pool_ge (hk : kt < 16384) (l : pool (min k 262143 + kt) < 2 ^ 64 - 1) : exp ((k - 192511) / 128) * scale kt ≤ pool (min k 262143 + kt) := by
  have a := (h.powers (min k 262143 + kt) (by omega)).resolve_left (by omega)
  --> a : rexp (↑(min k 262143 + kt - 200703) / 128) ≤ ↑(pool (min k 262143 + kt))
  generalize pool _ = x at a l ⊢
  --> x : ℕ;  a : rexp (↑(min k 262143 + kt - 200703) / 128) ≤ ↑x;  l : x < 2 ^ 64 - 1
  --> ⊢ rexp ((↑k - 192511) / 128) * scale kt ≤ ↑x
  rcases le_total k 262143 with e | e
  --> e : k ≤ 262143
  · have : k + kt ≤ min k 262143 + kt - 200703 + 200703 := by omega
    grw [← a, scale, ← exp_add, exp_le_exp]; rify at this; /-> this : ↑k + ↑kt ≤ ↑(min k 262143 + kt - 200703) + 200703  ⊢ (↑k - 192511) / 128 + (↑kt / 128 - 64) ≤ ↑(min k 262143 + kt - 200703) / 128 -/ linarith
  --> e : 262143 ≤ k
  · grw [← show 64 * 128 ≤ min k 262143 + kt - 200703 by omega, l.le, show ((64 * 128 : ℕ) / 128 : ℝ) = (64 : ℕ) * 1 by norm_num,
      exp_nat_mul, ← add_one_le_exp] at a
    --> a : (1 + 1) ^ 64 ≤ ↑(2 ^ 64 - 1)
    norm_num at a

theorem cost_ge {X} (hk : kt < 16384) (l : cost X k kt < 2 ^ 26) :
    exp ((k - 192511) / 128) ^ 2 * (X * (X + 2 ^ 32 * scale kt)) ≤ 2 ^ 102 * cost X k kt := by
  have a := @pool_ge k 8192 h (by omega); have b := @pool_ge k kt h hk
  --> a : pool (min k 262143 + 8192) < 2 ^ 64 - 1 → rexp ((↑k - 192511) / 128) * scale 8192 ≤ ↑(pool (min k 262143 + 8192))
  --> b : pool (min k 262143 + kt) < 2 ^ 64 - 1 → rexp ((↑k - 192511) / 128) * scale kt ≤ ↑(pool (min k 262143 + kt))
  simp only [cost] at l ⊢
  --> l : (X * pool (min k 262143 + 8192) / 2 ^ 32 + 1) * (X * pool (min k 262143 + 8192) / 2 ^ 32 + 1 + pool (min k 262143 + kt)) / 2 ^ 38 + 1 < 2 ^ 26
  --> ⊢ … ≤ 2 ^ 102 * ↑((X * pool (min k 262143 + 8192) / 2 ^ 32 + 1) * (X * pool (min k 262143 + 8192) / 2 ^ 32 + 1 + pool (min k 262143 + kt)) / 2 ^ 38 + 1)
  generalize pool (_ + 8192) = p, pool (_ + kt) = q at a b l ⊢
  --> p q : ℕ;  a : p < 2 ^ 64 - 1 → rexp ((↑k - 192511) / 128) * scale 8192 ≤ ↑p
  --> b : q < 2 ^ 64 - 1 → rexp ((↑k - 192511) / 128) * scale kt ≤ ↑q
  --> l : (X * p / 2 ^ 32 + 1) * (X * p / 2 ^ 32 + 1 + q) / 2 ^ 38 + 1 < 2 ^ 26
  --> ⊢ … ≤ 2 ^ 102 * ↑((X * p / 2 ^ 32 + 1) * (X * p / 2 ^ 32 + 1 + q) / 2 ^ 38 + 1)
  generalize e : X * p / 2 ^ 32 + 1 = y at l ⊢
  --> y : ℕ;  e : X * p / 2 ^ 32 + 1 = y;  l : y * (y + q) / 2 ^ 38 + 1 < 2 ^ 26
  --> ⊢ rexp ((↑k - 192511) / 128) ^ 2 * (↑X * (↑X + 2 ^ 32 * scale kt)) ≤ 2 ^ 102 * ↑(y * (y + q) / 2 ^ 38 + 1)
  have c : y * (y + q) < 2 ^ 64 - 1 := by omega
  have d : X * p ≤ 2 ^ 32 * y := by omega
  have f : y * (y + q) ≤ 2 ^ 38 * (y * (y + q) / 2 ^ 38 + 1) := by omega
  generalize _ / 2 ^ 38 + 1 = C at f ⊢
  --> C : ℕ;  f : y * (y + q) ≤ 2 ^ 38 * C
  --> ⊢ rexp ((↑k - 192511) / 128) ^ 2 * (↑X * (↑X + 2 ^ 32 * scale kt)) ≤ 2 ^ 102 * ↑C
  replace b := b (by have := Nat.le_mul_of_pos_left (y + q) (show 0 < y by omega); /-> this : y + q ≤ y * (y + q)  ⊢ q < 2 ^ 64 - 1 -/ omega)
  --> b : rexp ((↑k - 192511) / 128) * scale kt ≤ ↑q
  rcases X.eq_zero_or_pos with rfl | x
  --> e : 0 * p / 2 ^ 32 + 1 = y;  d : 0 * p ≤ 2 ^ 32 * y
  --> ⊢ rexp ((↑k - 192511) / 128) ^ 2 * (↑0 * (↑0 + 2 ^ 32 * scale kt)) ≤ 2 ^ 102 * ↑C
  · simp
  --> x : X > 0
  have : y < 2 ^ 32 := Nat.mul_self_lt_mul_self_iff.1 (by rw [mul_add] at c; /-> c : y * y + y * q < 2 ^ 64 - 1  ⊢ y * y < 2 ^ 32 * 2 ^ 32 -/ omega)
  replace a := a (by have := Nat.le_mul_of_pos_left p x; /-> this : p ≤ X * p  ⊢ p < 2 ^ 64 - 1 -/ omega)
  --> a : rexp ((↑k - 192511) / 128) * scale 8192 ≤ ↑p
  rw [show scale 8192 = 1 by norm_num [scale], mul_one] at a
  --> a : rexp ((↑k - 192511) / 128) ≤ ↑p
  rify at d f; grw [← a] at d; grw [← b] at f
  --> d : ↑X * rexp ((↑k - 192511) / 128) ≤ 2 ^ 32 * ↑y
  --> f : ↑y * (↑y + rexp ((↑k - 192511) / 128) * scale kt) ≤ 2 ^ 38 * ↑C
  have : 0 ≤ exp ((k - 192511) / 128) * (X + 2 ^ 32 * scale kt) + 2 ^ 32 * y := by unfold scale; /-> ⊢ 0 ≤ rexp ((↑k - 192511) / 128) * (↑X + 2 ^ 32 * rexp (↑kt / 128 - 64)) + 2 ^ 32 * ↑y -/ positivity
  linarith [mul_le_mul_of_nonneg_left d this]

theorem item_ge {x : ℕ → ℕ} {o S sc kb w ε C : ℕ} (hz : z < 4) (hU : U = if z = 1 then 4 else 8) (hk : kt < 16384) (ha : a < 2) (hε : 1900 * ε ≤ fuzz)
    (hr : (reach z m m2 : ℝ) ≤ 2147483648 * scale kt) (hS : o * beta 1 * 2 ^ 28 + 2 ^ 63 ≤ S + sc + m + kb * 2 ^ 45) (w0 : 0 < w % 1024)
    (hw : cap j u.1 u.2 + split (w % 1024) a ≤ w + 2 ^ 54 + k) (hx : ∀ t < U / 2, Near (x t + o * beta (tag z t) * 2 ^ 28) (vecs (tag z t) e t p u) ε)
    (hC : item U (x 0 + (S + m)) (x 1 + (S + 2 ^ 57)) (x 2 + m2) (x 3 + 2 ^ 57) (zoom z) w kt = C) (l : C < 2 ^ 26) :
    ∃ X, (0 ≤ X ∧ radius z e p m m2 u ≤ X + blur z / 2 ^ 52) ∧ exp (-1024) * cp j u * (vecs 1 e 0 p u * big (ratio 1 e p m u)) / ex (sc + k)
      * (X * (reach z m m2 / 2 ^ 52 + X / 2)) ≤ (C * portion (w % 1024) a : ℕ) * (exp (1 / 2 ^ 14) * scale kb / 8192 / letter a) := by
  have ap (a b) : max a b - min a b = apart a b := by unfold apart; /-> ⊢ max a b - min a b = a - b + (b - a) -/ omega
  simp only [item, guard_eq, min_le_max, if_true, ap] at hC
  --> hC : cost (if U = 4 then apart (x 0 + (S + m)) (x 1 + (S + 2 ^ 57)) else apart (x 0 + (S + m)) (x 1 + (S + 2 ^ 57)) + zoom z * apart (x 3 + 2 ^ 57 + (x 0 + (S + m))) (x 2 + m2 + (x 1 + (S + 2 ^ 57)))) ((max (x 0 + (S + m)) (x 1 + (S + 2 ^ 57)) + w) / 2 ^ 46) kt = C
  generalize hX : ite (U = 4) _ (_ : ℕ) = X, hK : _ / 2 ^ 46 = K at hC
  --> X K : ℕ
  --> hX : (if U = 4 then apart (x 0 + (S + m)) (x 1 + (S + 2 ^ 57)) else apart (x 0 + (S + m)) (x 1 + (S + 2 ^ 57)) + zoom z * apart (x 3 + 2 ^ 57 + (x 0 + (S + m))) (x 2 + m2 + (x 1 + (S + 2 ^ 57)))) = X
  --> hK : (max (x 0 + (S + m)) (x 1 + (S + 2 ^ 57)) + w) / 2 ^ 46 = K;  hC : cost X K kt = C
  have c := cost_ge h hk (hC ▸ l)
  --> c : rexp ((↑K - 192511) / 128) ^ 2 * (↑X * (↑X + 2 ^ 32 * scale kt)) ≤ 2 ^ 102 * ↑(cost X K kt)
  obtain ⟨A0, x0⟩ := hx 0 (by split_ifs at hU <;> omega)
  --> A0 : 0 < vecs (tag z 0) e 0 p u
  --> x0 : |2 ^ 52 * log (vecs (tag z 0) e 0 p u) - ↑(x 0 + o * beta (tag z 0) * 2 ^ 28)| ≤ 950 * ↑ε
  have x1 := (hx 1 (by split_ifs at hU <;> omega)).2
  --> x1 : |2 ^ 52 * log (vecs (tag z 1) e 1 p u) - ↑(x 1 + o * beta (tag z 1) * 2 ^ 28)| ≤ 950 * ↑ε
  simp only [tag, two_pos, one_lt_two, if_true, abs_le] at A0 x0 x1
  --> A0 : 0 < vecs 1 e 0 p u
  --> x0 : -(950 * ↑ε) ≤ 2 ^ 52 * log (vecs 1 e 0 p u) - ↑(x 0 + o * beta 1 * 2 ^ 28) ∧ 2 ^ 52 * log (vecs 1 e 0 p u) - ↑(x 0 + o * beta 1 * 2 ^ 28) ≤ 950 * ↑ε
  --> x1 : -(950 * ↑ε) ≤ 2 ^ 52 * log (vecs 1 e 1 p u) - ↑(x 1 + o * beta 1 * 2 ^ 28) ∧ 2 ^ 52 * log (vecs 1 e 1 p u) - ↑(x 1 + o * beta 1 * 2 ^ 28) ≤ 950 * ↑ε
  have bl : 1900 * ε ≤ 2 ^ 38 := le_trans (by unfold blur; rw [mul_add]; split_ifs <;> omega) (h.tilts z hz).2.2.1
  rify at x0 x1 hε bl
  --> x0 : -(950 * ↑ε) ≤ 2 ^ 52 * log (vecs 1 e 0 p u) - (↑(x 0) + ↑o * ↑(beta 1) * 2 ^ 28) ∧ 2 ^ 52 * log (vecs 1 e 0 p u) - (↑(x 0) + ↑o * ↑(beta 1) * 2 ^ 28) ≤ 950 * ↑ε
  --> x1 : -(950 * ↑ε) ≤ 2 ^ 52 * log (vecs 1 e 1 p u) - (↑(x 1) + ↑o * ↑(beta 1) * 2 ^ 28) ∧ 2 ^ 52 * log (vecs 1 e 1 p u) - (↑(x 1) + ↑o * ↑(beta 1) * 2 ^ 28) ≤ 950 * ↑ε
  --> hε : 1900 * ↑ε ≤ ↑fuzz;  bl : 1900 * ↑ε ≤ 2 ^ 38
  have tri {x y c : ℝ} (a : x + y / 2 ^ 52 ≤ c ∧ -c ≤ x + y / 2 ^ 52) : |x| ≤ |y| / 2 ^ 52 + c :=
    abs_le.2 ⟨by linarith only [a, le_abs_self y], by linarith only [a, neg_abs_le y]⟩
  refine ⟨X / 2 ^ 52, ⟨by positivity, ?_⟩, ?_⟩
  --> ⊢ radius z e p m m2 u ≤ ↑X / 2 ^ 52 + ↑(blur z) / 2 ^ 52
  · have r : |ratio 1 e p m u| ≤ apart (x 0 + (S + m)) (x 1 + (S + 2 ^ 57)) / 2 ^ 52 + fuzz / 2 ^ 52 := by
      rw [cast_apart, ratio, centre]; push_cast; apply tri; /-> ⊢ log (vecs 1 e 1 p u) - log (vecs 1 e 0 p u) - (↑m * 2220446049250313080847263336181640625e-52 - 32) + (↑(x 0) + (↑S + ↑m) - (↑(x 1) + (↑S + 144115188075855872))) / 2 ^ 52 ≤ ↑fuzz / 2 ^ 52 ∧ -(↑fuzz / 2 ^ 52) ≤ log (vecs 1 e 1 p u) - log (vecs 1 e 0 p u) - (↑m * 2220446049250313080847263336181640625e-52 - 32) + (↑(x 0) + (↑S + ↑m) - (↑(x 1) + (↑S + 144115188075855872))) / 2 ^ 52 -/ constructor <;> linarith only [x0, x1, hε]
    grw [radius, r, ← hX, blur]
    --> ⊢ (↑(apart (x 0 + (S + m)) (x 1 + (S + 2 ^ 57))) / 2 ^ 52 + ↑fuzz / 2 ^ 52 + if z = 1 then 0 else ↑(zoom z) * |ratio z e p m2 u - ratio 1 e p m u|) ≤ ↑(if U = 4 then apart (x 0 + (S + m)) (x 1 + (S + 2 ^ 57)) else apart (x 0 + (S + m)) (x 1 + (S + 2 ^ 57)) + zoom z * apart (x 3 + 2 ^ 57 + (x 0 + (S + m))) (x 2 + m2 + (x 1 + (S + 2 ^ 57)))) / 2 ^ 52 + ↑(if z = 1 then fuzz else fuzz * (1 + 2 * zoom z)) / 2 ^ 52
    split_ifs at hU with z1 <;> subst hU
    --> z1 : z = 1;  hx : ∀ t < 4 / 2, Near (x t + o * beta (tag z t) * 2 ^ 28) (vecs (tag z t) e t p u) ε
    --> hX : (if 4 = 4 then … else …) = X  ⊢ … ≤ ↑(if 4 = 4 then … else …) / 2 ^ 52 + …
    · simp [z1]
    --> z1 : ¬z = 1;  hx : ∀ t < 8 / 2, Near (x t + o * beta (tag z t) * 2 ^ 28) (vecs (tag z t) e t p u) ε
    --> hX : (if 8 = 4 then … else …) = X  ⊢ … ≤ ↑(if 8 = 4 then … else …) / 2 ^ 52 + …
    have v (t) : vecs z e (t + 2) p = vecs z e t p := p.rec (by simp [vecs]) fun _ _ e => congrArg (M z _) e
    have x2 := (hx 2 (by omega)).2; have x3 := (hx 3 (by omega)).2
    --> x2 : |2 ^ 52 * log (vecs (tag z 2) e 2 p u) - ↑(x 2 + o * beta (tag z 2) * 2 ^ 28)| ≤ 950 * ↑ε
    --> x3 : |2 ^ 52 * log (vecs (tag z 3) e 3 p u) - ↑(x 3 + o * beta (tag z 3) * 2 ^ 28)| ≤ 950 * ↑ε
    simp only [tag, Nat.reduceLT, if_false, abs_le, v] at x2 x3
    --> x2 : -(950 * ↑ε) ≤ 2 ^ 52 * log (vecs z e 0 p u) - ↑(x 2 + o * beta z * 2 ^ 28) ∧ 2 ^ 52 * log (vecs z e 0 p u) - ↑(x 2 + o * beta z * 2 ^ 28) ≤ 950 * ↑ε
    --> x3 : -(950 * ↑ε) ≤ 2 ^ 52 * log (vecs z e 1 p u) - ↑(x 3 + o * beta z * 2 ^ 28) ∧ 2 ^ 52 * log (vecs z e 1 p u) - ↑(x 3 + o * beta z * 2 ^ 28) ≤ 950 * ↑ε
    have r : |ratio z e p m2 u - ratio 1 e p m u| ≤
        apart (x 3 + 2 ^ 57 + (x 0 + (S + m))) (x 2 + m2 + (x 1 + (S + 2 ^ 57))) / 2 ^ 52 + fuzz / 2 ^ 51 := by
      rw [cast_apart, abs_sub_comm]; unfold ratio centre; push_cast at x2 x3 ⊢; apply tri; /-> x2 : -(950 * ↑ε) ≤ 2 ^ 52 * log (vecs z e 0 p u) - (↑(x 2) + ↑o * ↑(beta z) * 268435456) ∧ 2 ^ 52 * log (vecs z e 0 p u) - (↑(x 2) + ↑o * ↑(beta z) * 268435456) ≤ 950 * ↑ε;  x3 : -(950 * ↑ε) ≤ 2 ^ 52 * log (vecs z e 1 p u) - (↑(x 3) + ↑o * ↑(beta z) * 268435456) ∧ 2 ^ 52 * log (vecs z e 1 p u) - (↑(x 3) + ↑o * ↑(beta z) * 268435456) ≤ 950 * ↑ε  ⊢ (long) -/ constructor <;> linarith only [x0, x1, x2, x3, hε]
    simp only [z1, Nat.reduceEqDiff, if_false]; grw [r]; push_cast; linarith only
  --> ⊢ … * (↑X / 2 ^ 52 * (↑(reach z m m2) / 2 ^ 52 + ↑X / 2 ^ 52 / 2)) ≤ …
  · have s := (h.splits (w % 1024) (by omega) a ha).resolve_left w0.ne'
    --> s : letter a * 1024 ≤ ↑(portion (w % 1024) a) * rexp (↑(split (w % 1024) a) / 4503599627370496 - 4)
    have k0 : x 0 + S + m + w ≤ 2 ^ 46 * (K + 1) ∧ x 1 + S + 2 ^ 57 + w ≤ 2 ^ 46 * (K + 1) := by omega
    rify at k0 hS hw
    --> k0 : ↑(x 0) + ↑S + ↑m + ↑w ≤ 2 ^ 46 * (↑K + 1) ∧ ↑(x 1) + ↑S + 2 ^ 57 + ↑w ≤ 2 ^ 46 * (↑K + 1)
    --> hS : ↑o * ↑(beta 1) * 2 ^ 28 + 2 ^ 63 ≤ ↑S + ↑sc + ↑m + ↑kb * 2 ^ 45
    --> hw : ↑(cap j u.1 u.2) + ↑(split (w % 1024) a) ≤ ↑w + 2 ^ 54 + ↑k
    have b : exp (-1024) * cp j u * (vecs 1 e 0 p u * big (ratio 1 e p m u)) / ex (sc + k) ≤
        exp ((K - 192511) / 128) ^ 2 * exp (1 / 2 ^ 14) * scale kb / exp (split (w % 1024) a / 4503599627370496 - 4) := by
      rw [← exp_log A0, show big _ = exp (max 0 (ratio 1 e p m u)) by rw [exp_monotone.map_max, exp_zero]; /-> ⊢ big (ratio 1 e p m u) = max 1 (rexp (ratio 1 e p m u)) -/ rfl]
      --> ⊢ rexp (-1024) * cp j u * (rexp (log (vecs 1 e 0 p u)) * rexp (max 0 (ratio 1 e p m u))) / ex (sc + k) ≤ …
      simp only [cp, ex_eq, scale, sq, ← exp_add, ← exp_sub, exp_le_exp, Nat.cast_add]
      --> ⊢ -1024 + ↑(cap j u.1 u.2) / 2 ^ 52 + (log (vecs 1 e 0 p u) + max 0 (ratio 1 e p m u)) - (↑sc + ↑k) / 2 ^ 52 ≤ (↑K - 192511) / 128 + (↑K - 192511) / 128 + 1 / 2 ^ 14 + (↑kb / 128 - 64) - …
      rw [max_def]; split_ifs; unfold ratio centre; /-> h✝ : 0 ≤ ratio 1 e p m u  ⊢ -1024 + ↑(cap j u.1 u.2) / 2 ^ 52 + (log (vecs 1 e 0 p u) + (log (vecs 1 e 1 p u) - log (vecs 1 e 0 p u) - (↑m * 2220446049250313080847263336181640625e-52 - 32))) - (↑sc + ↑k) / 2 ^ 52 ≤ … -/ all_goals linarith only [x0, x1, k0, hS, hw, bl]
    have := letter_pos a; have : 0 < scale kb := exp_pos _
    grw [b, hr, Nat.cast_mul, ← (div_le_iff₀ (exp_pos _)).2 s, ← hC, ← (div_le_iff₀' (by simp)).2 c]
    --> ⊢ rexp ((↑K - 192511) / 128) ^ 2 * rexp (1 / 2 ^ 14) * scale kb / rexp (↑(split (w % 1024) a) / 4503599627370496 - 4) * (↑X / 2 ^ 52 * (2147483648 * scale kt / 2 ^ 52 + ↑X / 2 ^ 52 / 2)) ≤ rexp ((↑K - 192511) / 128) ^ 2 * (↑X * (↑X + 2 ^ 32 * scale kt)) / 2 ^ 102 * (letter a * 1024 / rexp (↑(split (w % 1024) a) / 4503599627370496 - 4)) * …
    apply le_of_eq; /-> ⊢ rexp ((↑K - 192511) / 128) ^ 2 * rexp (1 / 2 ^ 14) * scale kb / rexp (↑(split (w % 1024) a) / 4503599627370496 - 4) * (↑X / 2 ^ 52 * (2147483648 * scale kt / 2 ^ 52 + ↑X / 2 ^ 52 / 2)) = rexp ((↑K - 192511) / 128) ^ 2 * (↑X * (↑X + 2 ^ 32 * scale kt)) / 2 ^ 102 * (letter a * 1024 / rexp (↑(split (w % 1024) a) / 4503599627370496 - 4)) * (rexp (1 / 2 ^ 14) * scale kb / 8192 / letter a) -/ field

end
end Cap

end

section -- Cap.Link


/-! The two jobs of the program, without their heuristics and dead code. -/

namespace Cap
noncomputable section
open Finset Chance Numerics
seal pool

def cv (U : ℕ) := 8 + 17 * U
def col (U : ℕ) := cv U + nV * U + 11
def wid (U : ℕ) := col U + 11
def gat := 1327104 + 4 * nD * 32776

structure Hints where
  (a b : (ℕ → ℕ) → ℕ → ℕ)

def chain (stop x : ℕ → ℕ) : ℕ → ℕ → ℕ → ℕ
  | 0, _, y => y
  | n + 1, k, y => if stop k = 0 then y else chain stop x n (k + 1) (softplus pool y (x k))

variable (U z e : ℕ) (H : Hints) (R f u : ℕ → ℕ)

def instr (k w c : ℕ) := pool (1327104 + (4 * k + 2 * w + U / 8) * 32776 + c % 32768)
def fetch (s : ℕ) := R (s % 2 ^ 28) + s / 2 ^ 28 * 2 ^ 28
def term (b c k : ℕ) := fetch R (R (b % 2 ^ 32 + instr U k 0 c % 256) + instr U k 1 c)
def vertex (b c : ℕ) := chain (instr U · 0 c % 256) (term U R b c) (nD - 1) 1 (term U R b c 0)

def capWord (b : ℕ) (i : (_ : ℕ) × ℕ × ℕ) := pool (gat + 2 * ((R (b + 4) * nS + first i.1) % 2 ^ 32 + i.2.1 % 4096) + i.2.2)
def charge (b m m2 kt base : ℕ) (i : (_ : ℕ) × ℕ × ℕ) :=
  let x := R (b + (8 + i.2.2 + i.1 * U))
  let p := x % 2 ^ 28 + cv U + i.2.1 % 4096 * U
  item U (R p + (x + base + m)) (R (p + 2) + (x + base + 2 ^ 57)) (R (p + 4) + m2) (R (p + 6) + 2 ^ 57) (zoom z) (capWord R b i) (kt % 16384)

def bounds (b m m2 kt base : ℕ) := ∑ t ∈ range 16, ∑ v ∈ range (first (t + 1) - first t),
  let y i := charge U z R b m m2 kt base i * (2 ^ 37 + capWord R b i % 1024)
  y ⟨t, v, 0⟩ + y ⟨t, v, 1⟩

@[irreducible] def slots := (range 16).sigma fun t => range (first (t + 1) - first t) ×ˢ range 2
theorem bounds_eq (b m m2 kt base) : bounds U z R b m m2 kt base = ∑ i ∈ slots, charge U z R b m m2 kt base i * (2 ^ 37 + capWord R b i % 1024) := by
  simp only [bounds, slots, sum_sigma, sum_product, sum_range_succ _ 1, sum_range_one]

def cell (coin n c i : ℕ) : ℕ :=
  let W := wid U; let C := col U; let b := n * W
  let below x := if x % 2 = 1 ∧ R (x / 2 * W + (C + 9)) = 0 then x - 1 else R (x / 2 * W + 2)
  let peek := if R (b - 1) = 0 then 2 * n - 1 else below (2 * n - 1)
  let x := R (b + 1); let p := x / 2 * W; let y := if c % U < 4 then 1 else z
  let s := state ((c - cv U) / U) (16 - (n + c / 2 % 2))
  if cv U ≤ c ∧ c < C - 11 ∧ (17 * W ≤ b % 2 ^ 32 ∨ 16 * W ≤ b % 2 ^ 32 ∧ c / 2 % 2 = 1) then
    if R (b % 2 ^ 32 + 1) = 1 then 1 else vertex U R (b % 2 ^ 32) c
  else if 1 < c ∧ x = 1 then 1
  else if c < 8 then
    if n ≤ 17 then root z e n c
    else if c = 0 then toss coin (R (b - 2)) (R (b - 1))
    else if c = 1 then if R (b - (W - 1)) = 1 then 1 else if R b < 2 then 2 * n - 2 + R b else peek
    else if c = 2 then if R b < 2 then peek else below x
    else if c = 3 then R (p + 3) + 1
    else if c = 4 then «to» (2 * R (p + 4) + x % 2)
    else if c = 5 then R (p + 5) + kap 4 (2 * R (p + 4) + x % 2) else H.a R i
  else if c < cv U then
    if c < 8 + U ∨ n < 16 then (n - (c - 8) / U) * W + c % U else R (p + ((c - U) / 2 * 2 + (c + x) % 2)) + c % 2 * beta y * 2 ^ 28
  else if c < C - 11 then
    if nS ≤ s then 0 else if c / 2 % 2 = 0 then vec y («to» e) s ((c + e) % 2) + (kap y e - if n < 16 then c % 2 * beta y * 2 ^ 28 else 0)
    else vec y (e / 2) s (c % 2)
  else if n < 17 then 0 else if c = C - 1 ∨ c = C + 6 then
    if c = C + 6 ∧ R (i - 6) = R (i - 13) ∧ R (i - 5) = R (i - 12) ∧ R (i - 2) = R (i - 9) ∧ R (i - 1) = R (i - 8) then R (i - 7)
    else bounds U z R b (R (i - 6)) (R (i - 5)) (R (i - 2)) (2 ^ 63 - (R (b + 5) + R (i - 6) + R (i - 1) * 2 ^ 45))
  else H.b R i

def entry (n c : ℕ) := f (n * wid U + c % wid U)

def view (book : ℕ → ℝ) : Run :=
  let E := entry U f; let C := col U
  { coin n := E n 0, code n := E n 1, top n := E n 2, odds n a := E n (C + 9 + a), book
    ok n := if n < 2 ^ 28 / wid U ∧ E n 3 < window then valid z (E n C) (E n (C + 1)) (E n (C + 4)) (E n (C + 6)) else 0
    est n a := if n < 17 then 0 else (if n < 17 then 0 else estimate z (E n C) (E n (C + 1))) +
      (E n (C + 2 + a) * 4336808689942017736029811203479766845703125e-61 - 2)
    err n a := error z a (E n C) (E n (C + 2 + a)) (E n (C + 4)) (E n (C + 5)) (E n (C + 6)) }

def work := table fun R i => cell U z e H R (u (i / wid U)) (i / wid U) (i % wid U) i
def run := view U z f (table ((view U z f 0).ledger stake (flow e)))

def Run.value (r : Run) (θ N) := report (∑ n ∈ range N, r.corr n) (∑ n ∈ range N, r.quad θ n) (∑ n ∈ range N, r.pay θ n)
def Result (d : Draw) (x : ℝ) := let r := run U z e (work U z e H (randint d · 4294967296)); 0 < x → ∃ N, r.Done N ∧ x = r.value stake N

def Fits (d : Draw) := ∀ i R, (∀ x, (if x < i ∨ 18446744073709551615 + 1 = 0 then f x else 0) = R x) →
  f i = cell U z e H R (randint d (i / wid U) 4294967296) (i / wid U) (i % wid U) i

theorem link {U z e H d} (f book N) {_ : Decidable ((view U z f book).Done N)} (hf : Fits U z e H f d)
    (hb : ∀ i, book i = (view U z f 0).ledger stake (flow e) (old book i) i) :
    Result U z e H d (if (view U z f book).Done N then (view U z f book).value stake N else 0) := by
  obtain rfl : work U z e H (randint d · 4294967296) = f :=
    funext fun n => table_ext table_eq (fun i => hf i _ (by simp [old])) n fun _ _ _ => rfl
  --> ⊢ Result U z e H d (if (view U z (work U z e H fun x => randint d x 4294967296) book).Done N then (view U z (work U z e H fun x => randint d x 4294967296) book).value stake N else 0)
  obtain rfl := funext fun n => table_ext hb table_eq n fun _ _ _ => rfl
  --> x✝ : Decidable ((view U z … fun n => table (Run.ledger stake (view U z (work U z e H fun x => randint d x 4294967296) 0) (flow e)) n).Done N)
  --> hb : ∀ (i : ℕ), (fun n => table (Run.ledger stake … (flow e)) n) i = Run.ledger stake (view U z (work U z e H fun x => randint d x 4294967296) 0) (flow e) (old (fun n => table (Run.ledger stake (view U z (work U z e H fun x => randint d x 4294967296) 0) (flow e)) n) i) i
  --> ⊢ Result U z e H d (if (view U z … fun n => table (Run.ledger stake (view U z … 0) (flow e)) n).Done N then (view U z (work U z e H fun x => randint d x 4294967296) fun n => table (Run.ledger stake (view U z (work U z e H fun x => randint d x 4294967296) 0) (flow e)) n).value stake N else 0)
  split_ifs with h; /-> h : (view U z (work U z e H fun x => randint d x 4294967296) fun n => table (Run.ledger stake (view U z (work U z e H fun x => randint d x 4294967296) 0) (flow e)) n).Done N  ⊢ Result U z e H d (… stake N) -/ exacts [fun _ => ⟨N, h, rfl⟩, fun h => h.false.elim]

open Lean Meta in
simproc_decl numeral (_) := fun e => do
  if e.hasFVar || e.hasMVar || e.nat?.isSome || e.isRawNatLit then return .continue
  unless (← inferType e).isConstOf ``Nat do return .continue
  let .ok (.lit (.natVal n)) := Kernel.whnf (← getEnv) {} e | return .continue
  return .done { expr := mkNatLit n, proof? := mkExpectedPropHint (← mkEqRefl e) (mkNatEq e (mkNatLit n)) }

theorem chain_eq (stop x n k y) : chain stop x n k y =
    if n = 0 then y else if stop k = 0 then y else chain stop x (n - 1) (k + 1) (softplus pool y (x k)) := by cases n <;> simp [chain]
theorem item_four (a h a2 h2 mag w kt) : item 4 a h a2 h2 (zoom mag) w kt = item 4 a h 0 0 0 w kt := by simp only [item, if_true]

end
end Cap

end

section -- Cap.Row


/-! What the rows of a job contain. -/

namespace Cap
noncomputable section
open Finset Real RD Numerics
seal nS nJ nV window pool

def Rows (U z e H) (u f : ℕ → ℕ) := ∀ i, f i = cell U z e H (old f i) (u (i / wid U)) (i / wid U) (i % wid U) i

variable {U z e n c a t x d g k ε : ℕ} {H : Hints} {f u : ℕ → ℕ} {X : Vec} {p : List ℕ}

theorem layout (U) : cv U = 8 + 17 * U ∧ col U = cv U + nV * U + 11 ∧ wid U = col U + 11 := ⟨rfl, rfl, rfl⟩
seal cv col wid beta vec
theorem row_lt (h : a < n) (W) : a * W + W ≤ n * W := Nat.succ_mul a W ▸ Nat.mul_le_mul_right W h
theorem row_div (h : c < a) : (n * a + c) / a = n := Nat.div_eq_of_lt_le le_self_add (by linarith)

macro "osimp " "[" l:Lean.Parser.Tactic.simpLemma,* "]" at_:(Lean.Parser.Tactic.location)? : tactic =>
  `(tactic| simp (disch := omega) only [↓if_pos, ↓if_neg, if_pos, if_neg, if_true, if_false, old_eq, $l,*] $[$at_]?)

theorem Rows.eq (hf : Rows U z e H u f) (hc : c < wid U := by omega) :
    f (n * wid U + c) = cell U z e H (old f (n * wid U + c)) (u n) n c (n * wid U + c) := by
  rw [hf, row_div hc, Nat.mul_add_mod_of_lt hc]

theorem shifts (U n) : (n + 1) * wid U - 2 = n * wid U + (col U + 9) ∧ (n + 1) * wid U - 1 = n * wid U + (col U + 9 + 1) ∧
    (n + 1) * wid U - (wid U - 1) = n * wid U + 1 := by have := layout U; rw [add_one_mul]; /-> this : cv U = 8 + 17 * U ∧ col U = cv U + nV * U + 11 ∧ wid U = col U + 11  ⊢ n * wid U + wid U - 2 = n * wid U + (col U + 9) ∧ n * wid U + wid U - 1 = n * wid U + (col U + 9 + 1) ∧ n * wid U + wid U - (wid U - 1) = n * wid U + 1 -/ omega
theorem halves (n) : 2 * (n + 1) - 2 = 2 * n ∧ 2 * (n + 1) - 1 = 2 * n + 1 ∧ (2 * n + 1) / 2 = n := by omega

theorem work_agree {v} (h : ∀ m ≤ n, u m = v m) : (run U z e (work U z e H u)).Agree (run U z e (work U z e H v)) n := by
  have : entry U (work U z e H u) n = entry U (work U z e H v) n := funext fun c => table_ext table_eq table_eq _ fun i hi _ => by
    --> c i : ℕ;  hi : i ≤ n * wid U + c % wid U
    --> ⊢ cell U z e H x✝ (u (i / wid U)) (i / wid U) (i % wid U) i = cell U z e H x✝ (v (i / wid U)) (i / wid U) (i % wid U) i
    rw [h _ ((Nat.div_le_div_right hi).trans (row_div (Nat.mod_lt (y := wid U) _ (by simp [layout]))).le)]
  simp +instances only [Run.Agree, run, view, this, and_self]

theorem Near.mono {X} (h : Near x X k) (e : k ≤ ε) : Near x X ε := ⟨h.1, by grw [h.2, e]⟩

theorem Near.mul {X} (h : Near x X ε) (k) : Near (x + k) (ex k * X) ε :=
  ⟨mul_pos (ex_pos _) h.1, by rw [log_mul (ex_pos _).ne' h.1.ne', ex_eq, log_exp]; convert h.2 using 2; push_cast; /-> ⊢ 2 ^ 52 * (↑k / 2 ^ 52 + log X) - (↑x + ↑k) = 2 ^ 52 * log X - ↑x -/ ring⟩

theorem near_ex : Near x (ex x) ε := by simpa using Near.mul (x := 0) (X := 1) (by simp [Near]) x

theorem lane_sum {α : Type} {s : Finset α} {c w : α → ℕ} (hx : ∑ i ∈ s, c i * (2 ^ 37 + w i % 1024) = x) (l : x < 2 ^ 63) (a) :
    (∀ i ∈ s, c i < 2 ^ 26) ∧ lane x a = ∑ i ∈ s, c i * portion (w i % 1024) a := by
  simp only [mul_add, sum_add_distrib, ← sum_mul] at hx
  --> hx : (∑ i ∈ s, c i) * 2 ^ 37 + ∑ x ∈ s, c x * (w x % 1024) = x
  have : ∑ i ∈ s, c i * (1024 - w i % 1024) + ∑ i ∈ s, c i * (w i % 1024) = (∑ i ∈ s, c i) * 1024 := by
    simp (disch := omega) only [← sum_add_distrib, ← mul_add, sum_mul, Nat.sub_add_cancel]
  exact ⟨fun i hi => (single_le_sum (f := (c ·)) (by simp) hi).trans_lt (by omega), by unfold lane portion; /-> ⊢ (if a = 0 then x / 137438953472 * 1024 - x % 137438953472 else x % 137438953472) = ∑ i ∈ s, c i * if a = 0 then 1024 - w i % 1024 else w i % 1024 -/ split_ifs <;> omega⟩

theorem lane_lt (ht : t < U / 2) (g) : 2 * t + g % 2 < U := by omega
theorem tag_eq (z t g) : (if 2 * t + g % 2 < 4 then 1 else z) = tag z t := if_congr (by omega) rfl rfl
theorem fetch_add (f a o) : fetch f (a + o * 2 ^ 28) = fetch f a + o * 2 ^ 28 := by
  rw [fetch, fetch, Nat.add_mul_mod_self_right, Nat.add_mul_div_right _ _ (Nat.two_pow_pos _), add_mul, add_assoc]
theorem fetch_eq (h : a < 2 ^ 28) : fetch f a = f a := by rw [fetch, Nat.div_eq_of_lt h, Nat.mod_eq_of_lt h, zero_mul, add_zero]
theorem fetch_old (h : a < n) : fetch (old f n) a = fetch f a := by rw [fetch, fetch, old_eq ((Nat.mod_le ..).trans_lt h)]
theorem col_lt (hd : d < n) (hc : c < U) (k) : k + d * U + c < k + n * U := by have := row_lt hd U; /-> this : d * U + U ≤ n * U -/ omega
theorem cv_lt (U) : cv U < wid U := by have := layout U; /-> this : cv U = 8 + 17 * U ∧ col U = cv U + nV * U + 11 ∧ wid U = col U + 11 -/ omega

theorem early (U) (hc : c < 8) : c < wid U ∧ ¬cv U ≤ c ∧ c % wid U = c :=
  have a : c < cv U := (layout U).1 ▸ Nat.lt_add_right _ hc
  ⟨a.trans (cv_lt U), a.not_ge, Nat.mod_eq_of_lt (a.trans (cv_lt U))⟩
theorem old_row (h : a < n) (hc : c < wid U) : old f (n * wid U + k) (a * wid U + c) = f (a * wid U + c) :=
  old_eq (Nat.lt_add_right _ ((Nat.add_lt_add_left hc _).trans_le (row_lt h _)))
theorem old_col (h : a < c) : old f (n + c) (n + a) = f (n + a) := old_eq (Nat.add_lt_add_left h _)
theorem old_zero (h : 0 < c) : old f (n + c) n = f n := old_col h

theorem col_mod (hU : U = 4 ∨ U = 8) (hc : c < U) (d) : (8 + d * U + c) % U = c := by
  rw [add_assoc, ← Nat.mod_add_mod, show 8 % U = 0 by rcases hU with rfl | rfl <;> rfl, zero_add, Nat.mul_add_mod_of_lt hc]

theorem col_two (hU : U = 4 ∨ U = 8) (d t g) : (8 + d * U + (2 * t + g % 2)) / 2 * 2 = 8 + d * U + 2 * t ∧
    (8 + d * U + (2 * t + g % 2)) % 2 = g % 2 ∧ (8 + d * U + (2 * t + g % 2)) / 2 % 2 = t % 2 ∧ ∀ e, (8 + d * U + (2 * t + g % 2) + e) % 2 = (g + e) % 2 := by
  obtain ⟨k, hk⟩ : 4 ∣ 8 + d * U := dvd_add (by decide) (.mul_left (by rcases hU with rfl | rfl <;> decide) d)
  rw [hk]; clear hk hU
  --> ⊢ (4 * k + (2 * t + g % 2)) / 2 * 2 = 4 * k + 2 * t ∧ (4 * k + (2 * t + g % 2)) % 2 = g % 2 ∧ (4 * k + (2 * t + g % 2)) / 2 % 2 = t % 2 ∧ ∀ (e : ℕ), (4 * k + (2 * t + g % 2) + e) % 2 = (g + e) % 2
  have : (4 * k + (2 * t + g % 2)) % 2 = g % 2 := by omega
  exact ⟨by omega, this, by omega, fun e => by rw [← Nat.mod_add_mod, this, Nat.mod_add_mod]⟩

/-- `x` is twice a row, plus a letter. -/
def slot (U : ℕ) (f : ℕ → ℕ) (x d t g : ℕ) := f (x / 2 * wid U + (8 + d * U + (2 * t + (g + x) % 2)))
def Ptrs (U z f x) := ∀ d < 16, ∀ g, ∃ b ≤ x / 2 * wid U + 1, ∃ o, ∀ t < U / 2, slot U f x d t g = b + 2 * t + o * beta (tag z t) * 2 ^ 28
def Vals (U f x t) (X : Vec) (k) := k ≤ window + 2 → ∀ u ∈ Ix, Near (fetch f (slot U f x (dly u.1) t u.2 + (cv U + vert u.1 * U))) (X u) (joins k u.1)
def Live (U) (f : ℕ → ℕ) (n) := f (n * wid U + 1) ≠ 1 ∧ f (n * wid U + 1) / 2 < n ∧ 16 ≤ n ∧ n * wid U + wid U ≤ 2 ^ 28
def Above (j l) (X : Vec) := j < nJ ∧ ∀ u ∈ Ix, ex l * hv 4 j u ≤ X u

def Node (U z e f n) (p : List ℕ) := 17 ≤ n ∧ Live U f n ∧ f (n * wid U + 3) = p.length ∧ Above (f (n * wid U + 4)) (f (n * wid U + 5)) (vecs 1 e 0 p) ∧
  Ptrs U z f (f (n * wid U + 1)) ∧ ∀ t < U / 2, Vals U f (f (n * wid U + 1)) t (vecs (tag z t) e t p) (p.length + 1)

section
variable (hf : Rows U z e H u f)
include hf

theorem Rows.low (hn : n ≤ 17) : f (n * wid U + 1) = if n < 17 then 30 else 32 + e % 2 := by
  have a := @early 1 U (by decide)
  --> a : 1 < wid U ∧ ¬cv U ≤ 1 ∧ 1 % wid U = 1
  rw [hf.eq a.1]; /-> ⊢ cell U z e H (old f (n * wid U + 1)) (u n) n 1 (n * wid U + 1) = if n < 17 then 30 else 32 + e % 2 -/ simp only [cell, a, root, hn, Nat.reduceLT, one_ne_zero, false_and, ↓reduceIte]

theorem Rows.root (hn : n ≤ 17) (hc : c < 8) : f (n * wid U + c) = root z e n c := by
  rw [hf.eq (early U hc).1]; simp only [cell, early U hc, hc, hn, false_and, ↓reduceIte]
  --> ⊢ (if 1 < c ∧ old f (n * wid U + c) (n * wid U + 1) = 1 then 1 else Numerics.root z e n c) = Numerics.root z e n c
  exact if_neg fun ⟨a, b⟩ => by rw [old_col a, hf.low hn] at b; /-> x✝ : 1 < c ∧ old f (n * wid U + c) (n * wid U + 1) = 1;  a : 1 < c;  b : (if n < 17 then 30 else 32 + e % 2) = 1  ⊢ False -/ split_ifs at b <;> omega

theorem Rows.spec (h : 0 < stake ∧ 0 ≤ flow e) : (run U z e f).Spec stake (flow e) u := by
  have L : col U + 9 < wid U ∧ col U + 9 + 1 < wid U := by simp [(layout U).2.2]
  have a := @early 0 U (by decide); have b := @early 1 U (by decide); have c := @early 2 U (by decide)
  --> a : 0 < wid U ∧ ¬cv U ≤ 0 ∧ 0 % wid U = 0;  b : 1 < wid U ∧ ¬cv U ≤ 1 ∧ 1 % wid U = 1
  --> c : 2 < wid U ∧ ¬cv U ≤ 2 ∧ 2 % wid U = 2
  refine ⟨h, fun n hn => ?_, ?_, ?_, ?_, ?_, table_eq⟩ <;>
    simp only [run, view, entry, Run.peek, Run.below, a, b, c, add_zero (col U + 9), Nat.mod_eq_of_lt L.1, Nat.mod_eq_of_lt L.2, Nat.reduceLT, ↓reduceIte]
  --> n : ℕ;  hn : n ≤ 17  ⊢ f (n * wid U + 0) = 2
  · exact hf.root hn (by omega)
  --> ⊢ f (17 * wid U + 1) / 2 = 16 ∧ f (17 * wid U + 2) = 1 ∧ ∀ (a : ℕ), True
  · rw [hf.low le_rfl, if_neg (lt_irrefl _), hf.root le_rfl (by omega)]; /-> ⊢ (32 + e % 2) / 2 = 16 ∧ Numerics.root z e 17 2 = 1 ∧ ∀ (a : ℕ), True -/ exact ⟨by omega, rfl, fun _ => trivial⟩
  --> ⊢ ∀ n ≥ 17, f ((n + 1) * wid U + 0) = toss (u (n + 1)) (f (n * wid U + (col U + 9))) (f (n * wid U + (col U + 9 + 1)))
  all_goals intro n hn; replace hn := (Nat.lt_add_one_of_le hn).not_ge
  --> n : ℕ;  hn : ¬n + 1 ≤ 17
  on_goal 1 => rw [hf.eq a.1]
  on_goal 2 => rw [hf.eq b.1]
  on_goal 3 => intro l p; rw [hf.eq c.1]; replace hn := And.intro hn (And.intro l fun c => @old_row U _ c _ 2 f (Nat.lt_add_one_of_le p))
  --> ⊢ cell U z e H (old f ((n + 1) * wid U + 0)) (u (n + 1)) (n + 1) 0 ((n + 1) * wid U + 0) = …
  all_goals simp only [cell, shifts, halves, hn, a, b, c, L, old_row n.lt_add_one, old_col, old_zero, Nat.reduceLT, OfNat.ofNat_ne_zero, OfNat.ofNat_ne_one, one_ne_zero,
    false_and, and_false, ↓reduceIte]
  all_goals simp only [add_zero]

theorem Rows.value (l : f (n * wid U + 1) ≠ 1) (hn : n * wid U < 2 ^ 32) (hc : cv U ≤ c ∧ c < col U - 11 ∧ c < wid U) :
    f (n * wid U + c) = if 17 ≤ n ∨ 16 ≤ n ∧ c / 2 % 2 = 1 then vertex U (old f (n * wid U + c)) (n * wid U) c else
      let y := if c % U < 4 then 1 else z; let s := state ((c - cv U) / U) (16 - (n + c / 2 % 2))
      if nS ≤ s then 0 else if c / 2 % 2 = 0 then vec y («to» e) s ((c + e) % 2) + (kap y e - if n < 16 then c % 2 * beta y * 2 ^ 28 else 0)
      else vec y (e / 2) s (c % 2) := by
  have a : 1 < c := lt_of_lt_of_le (by rw [(layout U).1]; exact Nat.lt_add_right _ (by decide)) hc.1
  rw [hf.eq hc.2.2]
  --> ⊢ cell U z e H (old f (n * wid U + c)) (u n) n c (n * wid U + c) = …
  simp only [cell, hc, Nat.mod_eq_of_lt hn, Nat.mul_le_mul_right_iff hc.2.2.pos, old_eq (Nat.add_lt_add_left a _), l, hc.1.not_gt, true_and, and_false,
    (le_self_add.trans ((layout U).1 ▸ hc.1)).not_gt, if_true, if_false]

variable (hU : U = 4 ∨ U = 8)
include hU

theorem Rows.pointer (l : f (n * wid U + 1) ≠ 1) (hd : d < 17) (hc : c < U) :
    f (n * wid U + (8 + d * U + c)) = if d = 0 ∨ n < 16 then (n - d) * wid U + c else old f (n * wid U + (8 + d * U + c))
      (f (n * wid U + 1) / 2 * wid U + ((8 + d * U + c - U) / 2 * 2 + (8 + d * U + c + f (n * wid U + 1)) % 2)) + (8 + d * U + c) % 2 * beta (if c < 4 then 1 else z) * 2 ^ 28 := by
  have a := (col_lt hd hc 8).trans_eq (layout U).1.symm
  --> a : 8 + d * U + c < cv U
  have b : 8 ≤ 8 + d * U + c := le_self_add.trans le_self_add
  have q : (8 + d * U + c - 8) / U = d := by rw [add_assoc, Nat.add_sub_cancel_left, row_div hc]
  have r : 8 + d * U + c < 8 + U ↔ d = 0 := by rw [add_assoc, Nat.add_lt_add_iff_left, ← Nat.div_eq_zero_iff_lt hc.pos, row_div hc]
  rw [hf.eq (a.trans (cv_lt U))]
  --> ⊢ cell U z e H (old f (n * wid U + (8 + d * U + c))) (u n) n (8 + d * U + c) (n * wid U + (8 + d * U + c)) = …
  simp only [cell, a, a.not_ge, b.not_gt, q, r, col_mod hU hc, old_eq (Nat.add_lt_add_left (b.trans_lt' (by decide : 1 < 8)) _), l, false_and, and_false, if_true, if_false]

theorem Rows.slot_zero (l : f (x / 2 * wid U + 1) ≠ 1) (hd : d = 0 ∨ d < 16 ∧ x < 32) (ht : t < U / 2) :
    slot U f x d t g = (x / 2 - d) * wid U + (2 * t + (g + x) % 2) := by
  rw [slot, hf.pointer hU l (by omega) (lane_lt ht _), if_pos (hd.imp_right (Nat.div_lt_of_lt_mul ·.2))]

theorem Rows.slot_succ (l : Live U f (x / 2)) (hd : d < 16) (ht : t < U / 2) :
    slot U f x (d + 1) t g = slot U f (f (x / 2 * wid U + 1)) d t ((g + x) % 2) + (g + x) % 2 * beta (tag z t) * 2 ^ 28 := by
  have c := lane_lt ht
  --> c : ∀ (g : ℕ), 2 * t + g % 2 < U
  rw [slot, hf.pointer hU l.1 (Nat.add_lt_add_right hd 1) (c _), if_neg (not_or.2 ⟨d.add_one_ne_zero, l.2.2.1.not_gt⟩), tag_eq,
    show ∀ c, 8 + (d + 1) * U + c - U = 8 + d * U + c from fun _ => Nat.sub_eq_of_eq_add (by ring)]
  --> ⊢ old f (x / 2 * wid U + (8 + (d + 1) * U + (2 * t + (g + x) % 2))) (f (x / 2 * wid U + 1) / 2 * wid U + ((8 + d * U + (2 * t + (g + x) % 2)) / 2 * 2 + (8 + (d + 1) * U + (2 * t + (g + x) % 2) + f (x / 2 * wid U + 1)) % 2)) + (8 + (d + 1) * U + (2 * t + (g + x) % 2)) % 2 * beta (tag z t) * 2 ^ 28 = …
  simp only [col_two hU]
  --> ⊢ old f … (f (x / 2 * wid U + 1) / 2 * wid U + (8 + d * U + 2 * t + (g + x + f (x / 2 * wid U + 1)) % 2)) + … = slot U f (f (x / 2 * wid U + 1)) d t ((g + x) % 2) + (g + x) % 2 * beta (tag z t) * 2 ^ 28
  rw [slot, Nat.mod_add_mod, add_assoc (8 + d * U), old_eq]
  --> ⊢ f (x / 2 * wid U + 1) / 2 * wid U + (8 + d * U + (2 * t + (g + x + f (x / 2 * wid U + 1)) % 2)) < x / 2 * wid U + …
  exact Nat.lt_add_right _ ((Nat.add_lt_add_left ((col_lt (Nat.lt_succ_of_lt hd) (c _) 8).trans ((layout U).1 ▸ cv_lt U)) _).trans_le (row_lt l.2.1 _))

theorem Rows.ptrs (l : Live U f (x / 2)) (ih : Ptrs U z f (f (x / 2 * wid U + 1))) : Ptrs U z f x := by
  rintro (_ | d) hd g
  --> hd : 0 < 16;  g : ℕ
  --> ⊢ ∃ b ≤ x / 2 * wid U + 1, ∃ o, ∀ t < U / 2, slot U f x 0 t g = b + 2 * t + o * beta (tag z t) * 2 ^ 28
  · exact ⟨x / 2 * wid U + (g + x) % 2, by omega, 0, fun t ht => by rw [hf.slot_zero hU l.1 (.inl rfl) ht, Nat.sub_zero]; /-> t : ℕ;  ht : t < U / 2  ⊢ x / 2 * wid U + (2 * t + (g + x) % 2) = x / 2 * wid U + (g + x) % 2 + 2 * t + 0 * beta (tag z t) * 2 ^ 28 -/ ring⟩
  --> d : ℕ;  hd : d + 1 < 16;  g : ℕ
  --> ⊢ ∃ b ≤ x / 2 * wid U + 1, ∃ o, ∀ t < U / 2, slot U f x (d + 1) t g = b + 2 * t + o * beta (tag z t) * 2 ^ 28
  obtain ⟨b, hb, o, ho⟩ := ih d (by omega) ((g + x) % 2)
  --> b : ℕ;  hb : b ≤ f (x / 2 * wid U + 1) / 2 * wid U + 1;  o : ℕ
  --> ho : ∀ t < U / 2, slot U f (f (x / 2 * wid U + 1)) d t ((g + x) % 2) = b + 2 * t + o * beta (tag z t) * 2 ^ 28
  exact ⟨b, by have := row_lt l.2.1 (wid U); omega, o + (g + x) % 2, fun t ht => by rw [hf.slot_succ hU l (by omega) ht, ho t ht]; /-> t : ℕ;  ht : t < U / 2  ⊢ … + (g + x) % 2 * beta (tag z t) * 2 ^ 28 = b + 2 * t + (o + (g + x) % 2) * beta (tag z t) * 2 ^ 28 -/ ring⟩

theorem Rows.ptrs_low : Ptrs U z f 30 := fun d hd g =>
  ⟨(30 / 2 - d) * wid U + (g + 30) % 2, by gcongr <;> omega, 0, fun t ht => by rw [hf.slot_zero hU (by simp [hf.low]) (by omega) ht]; /-> ⊢ (30 / 2 - d) * wid U + (2 * t + (g + 30) % 2) = (30 / 2 - d) * wid U + (g + 30) % 2 + 2 * t + 0 * beta (tag z t) * 2 ^ 28 -/ ring⟩

end

variable (h : Facts)
include h

theorem Near.join {y X Y} (a : Near y Y ε) (b : Near x (exp 128 * X) ε) : Near (softplus pool y x) (Y + X) (ε + 1) := by
  have X0 := pos_of_mul_pos_right b.1 (exp_pos _).le
  --> X0 : 0 < X
  obtain ⟨Y0, a⟩ := a; replace b := b.2
  --> Y0 : 0 < Y;  a : |2 ^ 52 * log Y - ↑y| ≤ 950 * ↑ε;  b : |2 ^ 52 * log (rexp 128 * X) - ↑x| ≤ 950 * ↑ε
  have s := softplus_le (P := pool) h.soft y x
  --> s : |↑(softplus pool y x) - (↑y + 2 ^ 52 * sp ((↑x - ↑y) / 2 ^ 52 - 128))| ≤ 950
  have : sp (log X - log Y) = log (Y + X) - log Y := by
    rw [sp, exp_sub, exp_log X0, exp_log Y0, one_add_div Y0.ne', log_div (by positivity) Y0.ne']
  refine ⟨by positivity, ?_⟩
  --> ⊢ |2 ^ 52 * log (Y + X) - ↑(softplus pool y x)| ≤ 950 * ↑(ε + 1)
  rw [log_mul (by simp) X0.ne', log_exp] at b; rw [abs_le] at a b s ⊢; push_cast
  --> a : -(950 * ↑ε) ≤ 2 ^ 52 * log Y - ↑y ∧ 2 ^ 52 * log Y - ↑y ≤ 950 * ↑ε
  --> b : -(950 * ↑ε) ≤ 2 ^ 52 * (128 + log X) - ↑x ∧ 2 ^ 52 * (128 + log X) - ↑x ≤ 950 * ↑ε
  --> s : -950 ≤ … ∧ ↑(softplus pool y x) - (↑y + 2 ^ 52 * sp ((↑x - ↑y) / 2 ^ 52 - 128)) ≤ 950
  --> ⊢ -(950 * (↑ε + 1)) ≤ … ∧ 2 ^ 52 * log (Y + X) - ↑(softplus pool y x) ≤ 950 * (↑ε + 1)
  rcases le_total ((x - y) / 2 ^ 52 - 128 : ℝ) (log X - log Y) with e | e <;> constructor <;> linarith [sp_lip e]

theorem near_chain {stop x : ℕ → ℕ} {X : ℕ → ℝ} (hs : ∀ k < nD, stop k = 0 ↔ d ≤ k) (hx : ∀ k < d, Near (x k) (exp (128 * min k 1 : ℕ) * X k) (ε + max k 1 - d))
    (d0 : 0 < d) (d1 : d ≤ nD) (d2 : d ≤ ε + 1) : Near (chain stop x (nD - 1) 1 (x 0)) (∑ k ∈ range d, X k) ε := by
  suffices ∀ n k y, n + k + 1 = nD → k < d → Near y (∑ k ∈ range (k + 1), X k) (ε + (k + 1) - d) →
    Near (chain stop x n (k + 1) y) (∑ k ∈ range d, X k) ε from this _ 0 _ (by omega) d0 (by simpa using hx 0 d0)
  --> ⊢ ∀ (n k y : ℕ), n + k + 1 = nD → k < d → Near y (∑ k ∈ range (k + 1), X k) (ε + (k + 1) - d) → Near (chain stop x n (k + 1) y) (∑ k ∈ range d, X k) ε
  intro n
  --> n : ℕ  ⊢ ∀ (k y : ℕ), …
  induction n with (intro k y e l hy; rw [chain])
  --> k y : ℕ;  e : 0 + k + 1 = nD;  l : k < d;  hy : Near y (∑ k ∈ range (k + 1), X k) (ε + (k + 1) - d)
  --> ⊢ Near y (∑ k ∈ range d, X k) ε
  | zero => obtain rfl : d = k + 1 := (by omega); /-> ⊢ Near y (∑ k ∈ range (k + 1), X k) ε -/ simpa using hy
  | succ n ih =>
    --> ih : ∀ (k y : ℕ), n + k + 1 = nD → k < d → Near y (∑ k ∈ range (k + 1), X k) (ε + (k + 1) - d) → Near (chain stop x n (k + 1) y) (∑ k ∈ range d, X k) ε
    --> k y : ℕ;  e : n + 1 + k + 1 = nD;  l : k < d
    --> hy : Near y (∑ k ∈ range (k + 1), X k) (ε + (k + 1) - d)
    --> ⊢ Near (if stop (k + 1) = 0 then y else chain stop x n (k + 1 + 1) (softplus pool y (x (k + 1)))) (∑ k ∈ range d, X k) ε
    have := hs (k + 1) (by omega); split_ifs
    --> this : stop (k + 1) = 0 ↔ d ≤ k + 1;  h✝ : stop (k + 1) = 0  ⊢ Near y (∑ k ∈ range d, X k) ε
    · obtain rfl : d = k + 1 := (by omega); simpa using hy
    --> this : stop (k + 1) = 0 ↔ d ≤ k + 1;  h✝ : ¬stop (k + 1) = 0
    --> ⊢ Near (chain stop x n (k + 1 + 1) (softplus pool y (x (k + 1)))) (∑ k ∈ range d, X k) ε
    refine ih _ _ (by omega) (by omega) ?_
    --> ⊢ Near (softplus pool y (x (k + 1))) (∑ k ∈ range (k + 1 + 1), X k) (ε + (k + 1 + 1) - d)
    rw [sum_range_succ]; /-> ⊢ Near (softplus pool y (x (k + 1))) (∑ x ∈ range (k + 1), X x + X (k + 1)) (ε + (k + 1 + 1) - d) -/ exact (hy.join h (by simpa using hx (k + 1) (by omega))).mono (by omega)

theorem Above.step {j l} (ih : Above j l X) (ha : a < 2) : Above («to» (2 * j + a)) (l + kap 4 (2 * j + a)) (M 1 a X) := by
  refine ⟨to_lt h (by linarith [ih.1]), fun u hu => ?_⟩
  --> u : ℕ × ℕ;  hu : u ∈ Ix  ⊢ ex (l + kap 4 (2 * j + a)) * hv 4 («to» (2 * j + a)) u ≤ M 1 a X u
  have := ex_pos l
  --> this : 0 < ex l
  grw [ex_add, mul_assoc, least_le h ih.1 ha 1 u hu, M, mul_sum]
  --> ⊢ ∑ i ∈ range (deg u.1), ex l * (weight 1 u.1 i (nxt a u i).2 * hv 4 j (nxt a u i)) ≤ M 1 a X u
  exact sum_le_sum fun k hk => (mul_left_comm ..).trans_le (mul_le_mul_of_nonneg_left (ih.2 _ (nxt_mem h hu hk)) weight_pos.le)

theorem target_eq (hp : p.length < window) (n i) : target n i z e p = letter 0 * target n i z e (0 :: p) + letter 1 * target n i z e (1 :: p) := by
  rw [target, show n + (window - p.length) = n + (window - (p.length + 1)) + 1 by omega, Ew_succ]
  --> ⊢ ((24 / 25 * E Pw (n + (window - (p.length + 1))) fun w => if z = 1 then gapAt n i 1 e p (false :: w) else gapAt n i z e p (false :: w) - gapAt n i 1 e p (false :: w)) + 1 / 25 * E Pw (n + (window - (p.length + 1))) fun w => if z = 1 then gapAt n i 1 e p (true :: w) else gapAt n i z e p (true :: w) - gapAt n i 1 e p (true :: w)) = …
  congr 2 <;> exact E_congr fun w hw => by simp only [gapAt, dot_cons h, show ∀ y, sch n i y w.length = y from fun _ => if_neg (by omega)]; rfl

variable (hU : U = 4 ∨ U = 8)
include hU

theorem place {s} (hs : s < nS) (hc : c < U) : (cv U ≤ cv U + vert s * U + c ∧ cv U + vert s * U + c < col U - 11 ∧ cv U + vert s * U + c < wid U) ∧
    wid U < 32768 ∧ 8 + (dly s + 1) * U + c < cv U ∧ cv U < 256 := by
  obtain ⟨-, -, a, b, -⟩ := h.states s hs
  --> a : dly s < 16;  b : vert s < nV
  have u : U ≤ 8 := hU.elim (·.trans_le (by decide)) (·.le)
  have v := Nat.mul_le_mul h.sizes.2.2.2.1 u
  --> v : nV * U ≤ 4000 * 8
  replace a := col_lt (Nat.add_lt_add_right a 1) hc 8; replace b := col_lt b hc (cv U); clear hU hs hc
  --> a : 8 + (dly s + 1) * U + c < 8 + (16 + 1) * U;  b : cv U + vert s * U + c < cv U + nV * U
  simp only [layout, Nat.add_sub_cancel] at b ⊢
  --> b : 8 + 17 * U + vert s * U + c < 8 + 17 * U + nV * U
  --> ⊢ (8 + 17 * U ≤ 8 + 17 * U + vert s * U + c ∧ 8 + 17 * U + vert s * U + c < 8 + 17 * U + nV * U ∧ 8 + 17 * U + vert s * U + c < 8 + 17 * U + nV * U + 11 + 11) ∧ 8 + 17 * U + nV * U + 11 + 11 < 32768 ∧ 8 + (dly s + 1) * U + c < 8 + 17 * U ∧ 8 + 17 * U < 256
  exact ⟨⟨by omega, b, by omega⟩, by omega, a, by omega⟩

theorem instr_eq {s w} (hs : s < nS) (hd : dly s = 0) (hk : k < nD) (hw : w < 2) (hc : c < U) :
    instr U k w (cv U + vert s * U + c) = operand U k w s c := by
  have a := place h hU hs hc
  --> a : (cv U ≤ cv U + vert s * U + c ∧ cv U + vert s * U + c < col U - 11 ∧ cv U + vert s * U + c < wid U) ∧ wid U < 32768 ∧ 8 + (dly s + 1) * U + c < cv U ∧ cv U < 256
  have u : U / 8 < 2 ∧ 4 + 4 * (U / 8) = U := by rcases hU with rfl | rfl <;> decide
  have b := (h.program s hs).resolve_left hd.not_gt (U / 8) u.1 k hk w hw c
  --> b : c < 4 + 4 * (U / 8) → pool (1327104 + (4 * k + 2 * w + U / 8) * 32776 + (8 + (17 + vert s) * (4 + 4 * (U / 8)) + c)) = operand (4 + 4 * (U / 8)) k w s c
  rw [u.2] at b
  --> b : c < U → pool (1327104 + (4 * k + 2 * w + U / 8) * 32776 + (8 + (17 + vert s) * U + c)) = operand U k w s c
  rw [← b hc, instr, Nat.mod_eq_of_lt (a.1.2.2.trans a.2.1), (layout U).1]; /-> ⊢ pool (1327104 + (4 * k + 2 * w + U / 8) * 32776 + (8 + 17 * U + vert s * U + c)) = pool (1327104 + (4 * k + 2 * w + U / 8) * 32776 + (8 + (17 + vert s) * U + c)) -/ exact congrArg _ (by ring)

variable (hf : Rows U z e H u f)
include hf

theorem vals_step (l : Live U f (x / 2)) (hn : 34 ≤ x ∨ t % 2 = 1) (ht : t < U / 2) (P : Ptrs U z f (f (x / 2 * wid U + 1)))
    (ih : Vals U f (f (x / 2 * wid U + 1)) t X k) : Vals U f x t (M (tag z t) x X) (k + 1) := by
  intro hk ⟨s, g⟩ hu
  --> hk : k + 1 ≤ window + 2;  s g : ℕ;  hu : (s, g) ∈ Ix
  --> ⊢ Near (fetch f (slot U f x (dly (s, g).1) t (s, g).2 + (cv U + vert (s, g).1 * U))) (M (tag z t) x X (s, g)) (joins (k + 1) (s, g).1)
  have hs : s < nS := (mem_Ix.1 hu).1
  have r := (h.rounding k hk s hs).2; specialize ih (by omega); clear hk
  --> ih : ∀ u ∈ Ix, Near (fetch f (slot U f (f (x / 2 * wid U + 1)) (dly u.1) t u.2 + (cv U + vert u.1 * U))) (X u) (joins k u.1)
  --> r : ∀ k_1 < deg s, joins k (dst s k_1) + deg s ≤ joins (k + 1) s + max k_1 1
  obtain ⟨d0, d1, -⟩ := h.states s hs
  --> d0 : 0 < deg s;  d1 : deg s ≤ nD
  have key (j) (hj : j < deg s) : Near (fetch f (slot U f x (dly (dst s j) + 1) t (g + bit s j) + (wt s j * 268435456 + (cv U + vert (dst s j) * U))))
      (exp (128 * min j 1 : ℕ) * (weight (tag z t) s j ((g + x + bit s j) % 2) * X (nxt x (s, g) j))) (joins (k + 1) s + max j 1 - deg s) := by
    have d := dst_lt h hs hj
    --> d : dst s j < nS
    convert ((ih _ (nxt_mem (a := x) h hu (mem_range.2 hj))).mul ((wt s j + (g + x + bit s j) % 2 * beta (tag z t)) * 2 ^ 28)).mono
      (Nat.le_sub_of_add_le (r j hj)) using 1
    --> ⊢ fetch f … = fetch f (slot U f (f (x / 2 * wid U + 1)) (dly (nxt x (s, g) j).1) t (nxt x (s, g) j).2 + (cv U + vert (nxt x (s, g) j).1 * U)) + (wt s j + (g + x + bit s j) % 2 * beta (tag z t)) * 2 ^ 28
    · rw [hf.slot_succ hU l (h.states _ d).2.2.1 ht, add_right_comm g, nxt, ← fetch_add]
      exact congrArg _ (by ring)
    --> ⊢ rexp ↑(128 * min j 1) * … = ex ((wt s j + (g + x + bit s j) % 2 * beta (tag z t)) * 2 ^ 28) * X (nxt x (s, g) j)
    · simp only [weight, ex_eq, ← mul_assoc, ← exp_add]; congr 2; push_cast; /-> ⊢ 128 * min (↑j) 1 + ((↑(wt s j) + ↑((g + x + bit s j) % 2) * ↑(beta (tag z t))) / 16777216 - 128 * min (↑j) 1) = (↑(wt s j) + ↑((g + x + bit s j) % 2) * ↑(beta (tag z t))) * 268435456 / 2 ^ 52 -/ ring
  dsimp only
  --> ⊢ Near (fetch f (slot U f x (dly s) t g + (cv U + vert s * U))) (M (tag z t) x X (s, g)) (joins (k + 1) s)
  rcases h.lines s hs with d | ⟨a, b, c, v, d⟩; swap
  --> a : deg s = 1;  b : bit s 0 = 0;  c : wt s 0 = 0;  v : vert (dst s 0) = vert s
  --> d : dly s = dly (dst s 0) + 1
  · simpa [M, nxt, a, b, c, v, d] using key 0 d0
  --> d : dly s = 0
  have c := lane_lt ht
  --> c : ∀ (g : ℕ), 2 * t + g % 2 < U
  obtain ⟨L, -, -, L2⟩ := place h hU hs (c (g + x))
  --> L : cv U ≤ cv U + vert s * U + (2 * t + (g + x) % 2) ∧ cv U + vert s * U + (2 * t + (g + x) % 2) < col U - 11 ∧ cv U + vert s * U + (2 * t + (g + x) % 2) < wid U
  --> L2 : cv U < 256
  have I (k w) (hk) (hw) := instr_eq (k := k) (w := w) h hU hs d hk hw (c (g + x))
  --> I : ∀ (k w : ℕ), k < nD → w < 2 → instr U k w (cv U + vert s * U + (2 * t + (g + x) % 2)) = operand U k w s (2 * t + (g + x) % 2)
  have m : x / 2 * wid U < 2 ^ 32 := (le_self_add.trans l.2.2.2).trans_lt (by decide)
  have q (b) : (2 * t + (g + x) % 2) / 2 * 2 + (2 * t + (g + x) % 2 + b) % 2 = 2 * t + (g + b + x) % 2 := by clear * -; omega
  have D (j) (hj : j < deg s) := (place h hU (dst_lt h hs hj) (c (g + bit s j + x))).2.2.1
  --> D : ∀ j < deg s, 8 + (dly (dst s j) + 1) * U + (2 * t + (g + bit s j + x) % 2) < cv U
  rw [hf.slot_zero hU l.1 (.inl d) ht, d, Nat.sub_zero, add_assoc, add_comm (2 * t + _), fetch_eq ((Nat.add_lt_add_left L.2.2 _).trans_le l.2.2.2),
    hf.value l.1 m L, if_pos (hn.imp (Nat.le_div_iff_mul_le two_pos).2 fun a => ⟨l.2.2.1, by rw [(layout U).1, add_assoc 8, ← add_mul, (col_two hU ..).2.2.1, a]⟩), vertex]
  refine near_chain (d := deg s) (x := term U _ _ _) h (fun j hj => ?_) (fun j hj => cast (congrArg (Near · _ _) ?_) (key j hj)) d0 d1 (le_add_self.trans (r 0 d0))
  --> j : ℕ;  hj : j < nD  ⊢ instr U j 0 (cv U + vert s * U + (2 * t + (g + x) % 2)) % 256 = 0 ↔ deg s ≤ j
  · rw [I j 0 hj two_pos, operand, if_pos rfl, q]; split_ifs with e; /-> hf : Rows U z e✝ H u f;  e : deg s ≤ j  ⊢ 0 % 256 = 0 ↔ deg s ≤ j -/ · exact iff_of_true rfl e
    --> hf : Rows U z e✝ H u f;  e : ¬deg s ≤ j
    --> ⊢ (8 + (dly (dst s j) + 1) * U + (2 * t + (g + bit s j + x) % 2)) % 256 = 0 ↔ deg s ≤ j
    rw [Nat.mod_eq_of_lt ((D j (not_le.1 e)).trans L2)]; /-> ⊢ 8 + (dly (dst s j) + 1) * U + (2 * t + (g + bit s j + x) % 2) = 0 ↔ deg s ≤ j -/ simp [e]
  --> j : ℕ;  hj : j < deg s
  --> ⊢ fetch f (slot U f x (dly (dst s j) + 1) t (g + bit s j) + (wt s j * 268435456 + (cv U + vert (dst s j) * U))) = term U (old f (x / 2 * wid U + (cv U + vert s * U + (2 * t + (g + x) % 2)))) (x / 2 * wid U) (cv U + vert s * U + (2 * t + (g + x) % 2)) j
  have hd := (h.states _ (dst_lt h hs hj)).2.2.1
  --> hd : dly (dst s j) < 16
  obtain ⟨b, hb, o, ho⟩ := P _ hd ((g + bit s j + x) % 2)
  --> b : ℕ;  hb : b ≤ f (x / 2 * wid U + 1) / 2 * wid U + 1;  o : ℕ
  --> ho : ∀ t < U / 2, slot U f (f (x / 2 * wid U + 1)) (dly (dst s j)) t ((g + bit s j + x) % 2) = b + 2 * t + o * beta (tag z t) * 2 ^ 28
  simp only [term, I j _ (hj.trans_le d1) two_pos, I j _ (hj.trans_le d1) one_lt_two, operand, hj.not_ge, q, one_ne_zero, if_true, if_false]
  --> ⊢ … = fetch … (old f (x / 2 * wid U + …) (x / 2 * wid U % 2 ^ 32 + (8 + (dly (dst s j) + 1) * U + (2 * t + (g + bit s j + x) % 2)) % 256) + (wt s j * 268435456 + (8 + (17 + vert (dst s j)) * U)))
  rw [Nat.mod_eq_of_lt m, Nat.mod_eq_of_lt ((D j hj).trans L2), old_eq (Nat.add_lt_add_left ((D j hj).trans_le L.1) _), ← slot.eq_1 U f x, hf.slot_succ hU l hd ht, ho t ht]
  --> ⊢ fetch f (b + 2 * t + o * beta (tag z t) * 2 ^ 28 + (g + bit s j + x) % 2 * beta (tag z t) * 2 ^ 28 + …) = fetch … (b + 2 * t + o * beta (tag z t) * 2 ^ 28 + (g + bit s j + x) % 2 * beta (tag z t) * 2 ^ 28 + …)
  simp only [(layout U).1, add_mul 17, ← add_assoc 8]
  --> ⊢ fetch f (… + (wt s j * 268435456 + (8 + 17 * U + vert (dst s j) * U))) = fetch (old f (x / 2 * wid U + (8 + 17 * U + vert s * U + (2 * t + (g + x) % 2)))) (… + (wt s j * 268435456 + (8 + 17 * U + vert (dst s j) * U)))
  have q : ∀ a b c d e : ℕ, a + b * 2 ^ 28 + c * 2 ^ 28 + (d * 268435456 + e) = a + e + (b + c + d) * 2 ^ 28 := by intros; /-> ⊢ a✝ + b✝ * 2 ^ 28 + c✝ * 2 ^ 28 + (d✝ * 268435456 + e✝) = a✝ + e✝ + (b✝ + c✝ + d✝) * 2 ^ 28 -/ ring
  rw [q, fetch_add, fetch_add, fetch_old]
  --> ⊢ b + 2 * t + (8 + 17 * U + vert (dst s j) * U) < x / 2 * wid U + …
  refine Nat.lt_add_right _ ?_
  --> ⊢ b + 2 * t + (8 + 17 * U + vert (dst s j) * U) < x / 2 * wid U
  have : _ + (2 * t + 1) < _ := (place h hU (dst_lt h hs hj) (c 1)).1.2.2
  --> this : cv U + vert (dst s j) * U + (2 * t + 1) < wid U
  linear_combination hb + row_lt l.2.1 (wid U) + this + (layout U).1.ge

theorem start_eq {s} (hs : s < nS) (ht : t < U / 2) (hn : n + dly s + t % 2 = 16) (o) :
    fetch f (n * wid U + (2 * t + g % 2) + o * 2 ^ 28 + (cv U + vert s * U)) = (if t % 2 = 0 then vec (tag z t) («to» e) s ((g + e) % 2) +
      (kap (tag z t) e - if n < 16 then g % 2 * beta (tag z t) * 2 ^ 28 else 0) else vec (tag z t) (e / 2) s (g % 2)) + o * 2 ^ 28 := by
  have c := lane_lt ht g
  --> c : 2 * t + g % 2 < U
  obtain ⟨L, W, -⟩ := place h hU hs c
  --> L : cv U ≤ cv U + vert s * U + (2 * t + g % 2) ∧ cv U + vert s * U + (2 * t + g % 2) < col U - 11 ∧ cv U + vert s * U + (2 * t + g % 2) < wid U
  --> W : wid U < 32768
  obtain ⟨n0, n1, n2⟩ : n < 17 ∧ ¬(17 ≤ n ∨ 16 ≤ n ∧ t % 2 = 1) ∧ 16 - (n + t % 2) = dly s := by generalize t % 2 = a at hn; clear * - hn; /-> a : ℕ;  hn : n + dly s + a = 16  ⊢ n < 17 ∧ ¬(17 ≤ n ∨ 16 ≤ n ∧ a = 1) ∧ 16 - (n + a) = dly s -/ omega
  have m : n * wid U + wid U ≤ 2 ^ 28 := by grw [row_lt n0, W.le]; /-> ⊢ 17 * 32768 ≤ 2 ^ 28 -/ decide
  rw [add_right_comm, fetch_add, add_assoc, add_comm (2 * t + _), fetch_eq ((Nat.add_lt_add_left L.2.2 _).trans_le m),
    hf.value (by rw [hf.low n0.le, if_pos n0]; decide) ((le_self_add.trans m).trans_lt (by decide)) L,
    show (cv U + vert s * U + (2 * t + g % 2) - cv U) / U = vert s by rw [add_assoc, Nat.add_sub_cancel_left, row_div c], (layout U).1, add_assoc 8, ← add_mul]
  generalize 2 ^ 28 = P; /-> P : ℕ  ⊢ (long) -/ simp only [col_two hU, col_mod hU c, tag_eq, n1, n2, (h.states s hs).2.2.2.2.2.2.1, hs.not_ge, if_false]

variable (hz : z < 4) (he : e < 2 * nJ)
include hz he

theorem node_root : Node U z e f 17 [] := by
  have L := (place h hU h.sizes.1 (c := 0) (by omega)).2.1
  --> L : wid U < 32768
  have x : (32 + e % 2) / 2 = 16 := by clear * -; omega
  have c : f (16 * wid U + 1) = 30 := hf.low (by decide)
  have l : Live U f ((32 + e % 2) / 2) := by rw [Live, x, c]; clear * - L; /-> ⊢ 30 ≠ 1 ∧ 30 / 2 < 16 ∧ 16 ≤ 16 ∧ 16 * wid U + wid U ≤ 2 ^ 28 -/ omega
  have P : Ptrs U z f (f ((32 + e % 2) / 2 * wid U + 1)) := by rw [x, c]; /-> ⊢ Ptrs U z f 30 -/ exact hf.ptrs_low hU
  have K (y) (hy : y < 4) := ((h.tilts y hy).2.2.2.2 e he).2
  --> K : ∀ y < 4, margin («to» e) + 4503599627370496 ≤ kap y e
  simp only [Node, Live, hf.root le_rfl, root, Nat.reduceLT, Nat.reduceEqDiff, ↓reduceIte]
  --> ⊢ 17 ≤ 17 ∧ (32 + e % 2 ≠ 1 ∧ (32 + e % 2) / 2 < 17 ∧ 16 ≤ 17 ∧ 17 * wid U + wid U ≤ 2 ^ 28) ∧ 0 = [].length ∧ Above («to» e) (kap 1 e - margin («to» e)) (vecs 1 e 0 []) ∧ Ptrs U z f (32 + e % 2) ∧ ∀ t < U / 2, Vals U f (32 + e % 2) t (vecs (tag z t) e t []) ([].length + 1)
  refine ⟨le_rfl, by clear * - L; omega, rfl, ⟨to_lt h he, fun u hu => ?_⟩, hf.ptrs hU l P, fun t ht => ?_⟩
  --> hf : Rows U z e H u✝ f;  u : ℕ × ℕ;  hu : u ∈ Ix
  --> ⊢ ex (kap 1 e - margin («to» e)) * hv 4 («to» e) u ≤ vecs 1 e 0 [] u
  · have := (h.entries _ (mem_Ix.1 hu).1 _ (to_lt h he) _ (mem_Ix.1 hu).2).1; have := K 1 (by omega)
    --> this✝ : vec 4 («to» e) u.1 u.2 ≤ vec 1 («to» e) u.1 u.2 + margin («to» e)
    --> this : margin («to» e) + 4503599627370496 ≤ kap 1 e
    simp only [vecs, if_true, hv, ← ex_add]; /-> ⊢ ex (kap 1 e - margin («to» e) + vec 4 («to» e) u.1 u.2) ≤ ex (kap 1 e + vec 1 («to» e) u.1 u.2) -/ exact ex_mono (by clear x c hU; /-> ⊢ kap 1 e - margin («to» e) + vec 4 («to» e) u.1 u.2 ≤ kap 1 e + vec 1 («to» e) u.1 u.2 -/ omega)
  --> t : ℕ;  ht : t < U / 2
  have Z {s g} (hs : s < nS) := hf.slot_zero (x := 30) (g := g) hU (by simp [hf.low]) (.inr ⟨(h.states s hs).2.2.1, by omega⟩) ht
  --> Z : ∀ {s g : ℕ}, s < nS → slot U f 30 (dly s) t g = (30 / 2 - dly s) * wid U + (2 * t + (g + 30) % 2)
  unfold vecs; split_ifs with t0
  --> t0 : t % 2 = 0
  --> ⊢ Vals U f (32 + e % 2) t (fun u => ex (kap (tag z t) e) * hv (tag z t) («to» e) u) ([].length + 1)
  · rintro - ⟨s, g⟩ hu; obtain ⟨hs, hg⟩ := mem_Ix.1 hu; simp only [hv, ← ex_add] at hs hg ⊢
    --> s g : ℕ;  hu : (s, g) ∈ Ix;  hs : s < nS;  hg : g < 2
    --> ⊢ Near (fetch f (slot U f (32 + e % 2) (dly s) t g + (cv U + vert s * U))) (ex (kap (tag z t) e + vec (tag z t) («to» e) s g)) (joins ([].length + 1) s)
    convert near_ex
    --> ⊢ kap (tag z t) e + vec (tag z t) («to» e) s g = fetch f …
    have g2 : (g + (32 + e % 2) + e) % 2 = g := by clear * - hg; omega
    have := (h.states s hs).2.2.1
    --> this : dly s < 16
    rcases d : dly s with _ | j
    --> d : dly s = 0
    --> ⊢ kap (tag z t) e + vec (tag z t) («to» e) s g = fetch f (slot U f (32 + e % 2) 0 t g + (cv U + vert s * U))
    · rw [hf.slot_zero hU l.1 (.inl rfl) ht, x]
      --> ⊢ … = fetch f ((16 - 0) * wid U + (2 * t + (g + (32 + e % 2)) % 2) + (cv U + vert s * U))
      have := start_eq (n := 16) (g := g + (32 + e % 2)) h hU hf hs ht (by rw [d, t0]) 0
      --> this : fetch f (16 * wid U + (2 * t + (g + (32 + e % 2)) % 2) + 0 * 2 ^ 28 + (cv U + vert s * U)) = (if t % 2 = 0 then vec (tag z t) («to» e) s ((g + (32 + e % 2) + e) % 2) + (kap (tag z t) e - if 16 < 16 then (g + (32 + e % 2)) % 2 * beta (tag z t) * 2 ^ 28 else 0) else vec (tag z t) (e / 2) s ((g + (32 + e % 2)) % 2)) + 0 * 2 ^ 28
      rw [g2, if_pos t0] at this; /-> this : … = vec (tag z t) («to» e) s g + … + 0 * 2 ^ 28 -/ simpa [add_comm] using this.symm
    --> j : ℕ;  d : dly s = j + 1  ⊢ … = fetch f (slot U f (32 + e % 2) (j + 1) t g + (cv U + vert s * U))
    · obtain ⟨d0, d1, d2⟩ : j < 16 ∧ 30 / 2 - j + dly s + t % 2 = 16 ∧ 30 / 2 - j < 16 := by rw [t0]; clear * - this d; /-> ⊢ j < 16 ∧ 30 / 2 - j + dly s + 0 = 16 ∧ 30 / 2 - j < 16 -/ omega
      rw [hf.slot_succ hU l d0 ht, x, c, hf.slot_zero hU (by simp [hf.low]) (.inr ⟨d0, by decide⟩) ht, show ∀ a, (a % 2 + 30) % 2 = a % 2 by clear * -; omega,
        start_eq h hU hf hs ht d1, g2, if_pos t0, if_pos d2]
      --> ⊢ … = vec (tag z t) («to» e) s g + (kap (tag z t) e - (g + (32 + e % 2)) % 2 * beta (tag z t) * 2 ^ 28) + (g + (32 + e % 2)) % 2 * beta (tag z t) * 2 ^ 28
      have y : tag z t ≤ 3 := by unfold tag; /-> ⊢ (if t < 2 then 1 else z) ≤ 3 -/ split_ifs <;> omega
      have k := K (tag z t) (Nat.lt_succ_of_le y)
      --> k : margin («to» e) + 4503599627370496 ≤ kap (tag z t) e
      have : (g + (32 + e % 2)) % 2 * beta (tag z t) ≤ 1 * 16777216 := by grw [← h.sizes.2.2.2.2.2]; unfold beta; gcongr; clear * -; /-> ⊢ (g + (32 + e % 2)) % 2 ≤ 1 -/ omega
      rw [add_assoc, Nat.sub_add_cancel (by grw [this, ← k]; exact le_add_left (by decide)), add_comm]
  --> t0 : ¬t % 2 = 0  ⊢ Vals U f (32 + e % 2) t (M (tag z t) e (hv (tag z t) (e / 2))) ([].length + 1)
  have t1 := Nat.mod_two_ne_zero.1 t0
  --> t1 : t % 2 = 1
  rw [M_mod (b := 32 + e % 2) (by clear * -; /-> ⊢ e % 2 = (32 + e % 2) % 2 -/ omega)]
  --> ⊢ Vals U f (32 + e % 2) t (M (tag z t) (32 + e % 2) (hv (tag z t) (e / 2))) ([].length + 1)
  refine vals_step h hU hf l (.inr t1) ht P fun _ u hu => ?_
  --> hf : Rows U z e H u✝ f;  x✝ : [].length ≤ window + 2;  u : ℕ × ℕ;  hu : u ∈ Ix
  --> ⊢ Near (fetch f (slot U f (f ((32 + e % 2) / 2 * wid U + 1)) (dly u.1) t u.2 + (cv U + vert u.1 * U))) (hv (tag z t) (e / 2) u) (joins [].length u.1)
  obtain ⟨hs, hg⟩ := mem_Ix.1 hu
  --> hs : u.1 < nS;  hg : u.2 < 2
  have := start_eq (n := 30 / 2 - dly u.1) (g := u.2 + 30) h hU hf hs ht (by have := (h.states _ hs).2.2.1; rw [t1]; clear * - this; omega) 0
  --> this : fetch f ((30 / 2 - dly u.1) * wid U + (2 * t + (u.2 + 30) % 2) + 0 * 2 ^ 28 + (cv U + vert u.1 * U)) = (if t % 2 = 0 then vec (tag z t) («to» e) u.1 ((u.2 + 30 + e) % 2) + (kap (tag z t) e - if 30 / 2 - dly u.1 < 16 then (u.2 + 30) % 2 * beta (tag z t) * 2 ^ 28 else 0) else vec (tag z t) (e / 2) u.1 ((u.2 + 30) % 2)) + 0 * 2 ^ 28
  rw [if_neg t0, zero_mul, add_zero] at this
  --> this : fetch f (… + (cv U + vert u.1 * U)) = … + 0
  rw [x, c, Z hs, this, show (u.2 + 30) % 2 = u.2 by clear * - hg; omega]; /-> ⊢ Near (vec (tag z t) (e / 2) u.1 u.2 + 0) (hv (tag z t) (e / 2) u) (joins [].length u.1) -/ exact near_ex

omit hz he in
theorem Node.child (ih : Node U z e f (x / 2) p) : Ptrs U z f x ∧ ∀ t < U / 2, Vals U f x t (vecs (tag z t) e t (x % 2 :: p)) (p.length + 2) := by
  obtain ⟨n, l, -, -, P, V⟩ := ih
  --> n : 17 ≤ x / 2;  l : Live U f (x / 2);  P : Ptrs U z f (f (x / 2 * wid U + 1))
  --> V : ∀ t < U / 2, Vals U f (f (x / 2 * wid U + 1)) t (vecs (tag z t) e t p) (p.length + 1)
  refine ⟨hf.ptrs hU l P, fun t ht => ?_⟩
  --> t : ℕ;  ht : t < U / 2
  rw [vecs, M_mod (Nat.mod_mod ..)]; /-> ⊢ Vals U f x t (M (tag z t) x (vecs (tag z t) e t p)) (p.length + 2) -/ exact vals_step h hU hf l (by omega) ht P (V t ht)

omit hz he in
theorem Node.step (hn : 17 < n) (l : Live U f n) (ih : Node U z e f (f (n * wid U + 1) / 2) p) : Node U z e f n (f (n * wid U + 1) % 2 :: p) := by
  have a := @early 3 U (by decide); have b := @early 4 U (by decide); have c := @early 5 U (by decide)
  --> a : 3 < wid U ∧ ¬cv U ≤ 3 ∧ 3 % wid U = 3;  b : 4 < wid U ∧ ¬cv U ≤ 4 ∧ 4 % wid U = 4
  --> c : 5 < wid U ∧ ¬cv U ≤ 5 ∧ 5 % wid U = 5
  refine ⟨hn.le, l, and_assoc.1 ⟨?_, ih.child h hU hf⟩⟩
  --> ⊢ f (n * wid U + 3) = (f (n * wid U + 1) % 2 :: p).length ∧ Above (f (n * wid U + 4)) (f (n * wid U + 5)) (vecs 1 e 0 (f (n * wid U + 1) % 2 :: p))
  rw [hf.eq a.1, hf.eq b.1, hf.eq c.1]
  --> ⊢ cell U z e H (old f (n * wid U + 3)) (u n) n 3 (n * wid U + 3) = (f (n * wid U + 1) % 2 :: p).length ∧ Above (cell U z e H (old f (n * wid U + 4)) (u n) n 4 (n * wid U + 4)) (cell U z e H (old f (n * wid U + 5)) (u n) n 5 (n * wid U + 5)) …
  simp only [cell, a, b, c, hn.not_ge, l.1, old_col, old_row l.2.1, ih.2.2.1, Nat.reduceLT, Nat.reduceEqDiff, false_and, and_false, ↓reduceIte]
  --> ⊢ p.length + 1 = (f (n * wid U + 1) % 2 :: p).length ∧ Above («to» (2 * f (f (n * wid U + 1) / 2 * wid U + 4) + f (n * wid U + 1) % 2)) (f (f (n * wid U + 1) / 2 * wid U + 5) + kap 4 (2 * f (f (n * wid U + 1) / 2 * wid U + 4) + f (n * wid U + 1) % 2)) …
  exact ⟨rfl, ih.2.2.2.1.step h (Nat.mod_lt _ two_pos)⟩

end
end Cap

end

section -- Cap.Jobs


namespace Cap
open Numerics
seal pool

theorem work1_eq (z e) : ∃ H, ∀ d P0 I, (∀ a h w kt o, I a h w kt o = item 4 a h 0 0 0 w kt * (137438953472 + w % 1024)) →
    ∀ P J, P = pool → J = softplus P → Fits 4 z e H (job1.work d z e P0 P J J J J J J J J J J J I I) d := by
  apply Exists.intro (Hints.mk ..); rintro d P0 I hI _ _ rfl rfl i R h
  --> d : Chance.Draw;  P0 : ℕ → ℕ → ℕ → ℕ → ℕ;  I : ℕ → ℕ → ℕ → ℕ → ℕ → ℕ
  --> hI : ∀ (a h w kt o : ℕ), I a h w kt o = item 4 a h 0 0 0 w kt * (137438953472 + w % 1024);  i : ℕ
  --> R : ℕ → ℕ
  --> h : ∀ (x : ℕ), (if x < i ∨ 18446744073709551615 + 1 = 0 then job1.work d z e P0 pool (softplus pool) (softplus pool) (softplus pool) (softplus pool) (softplus pool) (softplus pool) (softplus pool) (softplus pool) (softplus pool) (softplus pool) (softplus pool) I I x else 0) = R x
  --> ⊢ job1.work d z e P0 pool (softplus pool) (softplus pool) (softplus pool) (softplus pool) (softplus pool) (softplus pool) (softplus pool) (softplus pool) (softplus pool) (softplus pool) (softplus pool) I I i = cell 4 z e { a := ?m.56, b := ?m.57 } R (Chance.randint d (i / wid 4) 4294967296) (i / wid 4) (i % wid 4) i
  conv_lhs => rw [job1.work.eq_def]; simp only [h, hI]; simp only [↓numeral]
  conv_rhs => simp only [↓numeral, ↓reduceIte, cell, vertex, chain_eq, term, fetch, instr, charge, capWord, bounds, item_four, Nat.reduceEqDiff]

theorem job1_eq (z e) : ∃ H, ∀ d rows, Result 4 z e H d (job1 d z e rows) := by
  refine (work1_eq z e).imp fun H h d rows => ?_
  --> H : Hints
  --> h : ∀ (d : Chance.Draw) (P0 : ℕ → ℕ → ℕ → ℕ → ℕ) (I : ℕ → ℕ → ℕ → ℕ → ℕ → ℕ), (∀ (a h w kt o : ℕ), I a h w kt o = item 4 a h 0 0 0 w kt * (137438953472 + w % 1024)) → ∀ (P : ℕ → ℕ) (J : ℕ → ℕ → ℕ), P = pool → J = softplus P → Fits 4 z e H (job1.work d z e P0 P J J J J J J J J J J J I I) d
  --> d : Chance.Draw;  rows : ℕ
  unfold job1; extract_lets -underBinder P0 P J I E N odds guess est dev ok θ
  --> P0 : ℕ → ℕ → ℕ → ℕ → ℕ;  P : ℕ → ℕ;  J : ℕ → ℕ → ℕ;  I : ℕ → ℕ → ℕ → ℕ → ℕ → ℕ;  E : ℕ → ℕ → ℕ;  N : ℕ
  --> odds : ℕ → ℕ → ℕ;  guess : ℕ → ℝ;  est dev : ℕ → ℕ → ℝ;  ok : ℕ → ℕ;  θ total✝ quad✝ pay✝ : ℝ
  --> ⊢ Result 4 z e H d (if E N 1 = 1 ∧ 17 < N ∧ N ≤ 268435456 ∧ ∀ n < N, n < 17 ∨ E n 0 < 2 ∨ job1.book e E odds est dev ok θ (4 * n + 2) ≠ 0 then report total✝ quad✝ pay✝ else 0)
  refine link _ (job1.book e E odds est dev ok θ) N (h d P0 I ?_ P J rfl rfl) fun i => ?_
  --> ⊢ ∀ (a h w kt o : ℕ), I a h w kt o = item 4 a h 0 0 0 w kt * (137438953472 + w % 1024)
  · intros; rw [item, if_pos rfl]; /-> ⊢ I a✝ h✝ w✝ kt✝ o✝ = cost (guard (min a✝ h✝ ≤ max a✝ h✝) (max a✝ h✝ - min a✝ h✝)) ((max a✝ h✝ + w✝) / 2 ^ 46) kt✝ * (137438953472 + w✝ % 1024) -/ rfl
  --> i : ℕ
  --> ⊢ job1.book e E odds est dev ok θ i = Run.ledger stake (view 4 z (job1.work d z e P0 P J J J J J J J J J J J I I) 0) (flow e) (old (job1.book e E odds est dev ok θ) i) i
  conv_lhs => rw [job1.book.eq_def]; simp only [E, odds, guess, est, dev, ok, θ]
  conv_rhs => simp only [↓numeral, Run.ledger, view, Run.dev, old, entry, E, odds, guess, est, dev, ok, θ]
  rfl

theorem work2_eq (z e) : ∃ H, ∀ d P0 I, (∀ a h a2 h2 mag w kt o, I a h a2 h2 mag w kt o = item 8 a h a2 h2 mag w kt * (137438953472 + w % 1024)) →
    ∀ P J, P = pool → J = softplus P → Fits 8 z e H (job2.work d z e P0 P J J J J J J J J J J J I I) d := by
  apply Exists.intro (Hints.mk ..); rintro d P0 I hI _ _ rfl rfl i R h
  --> d : Chance.Draw;  P0 : ℕ → ℕ → ℕ → ℕ → ℕ;  I : ℕ → ℕ → ℕ → ℕ → ℕ → ℕ → ℕ → ℕ → ℕ
  --> hI : ∀ (a h a2 h2 mag w kt o : ℕ), I a h a2 h2 mag w kt o = item 8 a h a2 h2 mag w kt * (137438953472 + w % 1024)
  --> i : ℕ;  R : ℕ → ℕ
  --> h : ∀ (x : ℕ), (if x < i ∨ 18446744073709551615 + 1 = 0 then job2.work d z e P0 pool (softplus pool) (softplus pool) (softplus pool) (softplus pool) (softplus pool) (softplus pool) (softplus pool) (softplus pool) (softplus pool) (softplus pool) (softplus pool) I I x else 0) = R x
  --> ⊢ job2.work d z e P0 pool (softplus pool) (softplus pool) (softplus pool) (softplus pool) (softplus pool) (softplus pool) (softplus pool) (softplus pool) (softplus pool) (softplus pool) (softplus pool) I I i = cell 8 z e { a := ?m.53, b := ?m.54 } R (Chance.randint d (i / wid 8) 4294967296) (i / wid 8) (i % wid 8) i
  conv_lhs => rw [job2.work.eq_def]; simp only [h, hI]; simp only [↓numeral]
  conv_rhs => simp only [↓numeral, ↓reduceIte, cell, vertex, chain_eq, term, fetch, instr, charge, capWord, bounds, Nat.reduceEqDiff]

theorem job2_eq (z e) : ∃ H, ∀ d rows, Result 8 z e H d (job2 d z e rows) := …  -- left out, as it's much like another proof

end Cap

end

section -- Cap.Main



/-! From the jobs to the bound. -/

namespace Cap
noncomputable section
open Finset Real RD MC Chance Numerics
seal nS nJ nV window pool cv col wid vec

variable {U z e n a i j N : ℕ} {H : Hints} {f u : ℕ → ℕ} {p : List ℕ} {σ g x y : ℝ}

def Below (σ g r : ℝ) := 0 < r → σ * sumOf r - σ ^ 2 * quadOf r - payOf r ≤ g

theorem report_le {t q p} (hσ : |σ| ≤ 1) (h : σ * t - σ ^ 2 * q - p ≤ g) : Below σ g (report t q p) := by
  unfold report; extract_lets r; split_ifs with c <;> intro l
  --> r : ℝ;  c : |t - sumOf r| + p ≤ payOf r ∧ q ≤ quadOf r;  l : 0 < r
  --> ⊢ σ * sumOf r - σ ^ 2 * quadOf r - payOf r ≤ g
  · have : σ * (sumOf r - t) ≤ |t - sumOf r| := by grw [le_abs_self (σ * _), abs_mul, hσ, one_mul, abs_sub_comm]
    grw [← c.2]; /-> ⊢ σ * sumOf r - σ ^ 2 * q - payOf r ≤ g -/ linarith [c.1]
  --> r : ℝ;  c : ¬(|t - sumOf r| + p ≤ payOf r ∧ q ≤ quadOf r);  l : 0 < 0
  --> ⊢ σ * sumOf 0 - σ ^ 2 * quadOf 0 - payOf 0 ≤ g
  · exact l.false.elim

theorem safe_scale {θ s m} (h : Safe θ s m) (x0 : 0 ≤ x) (x1 : x ≤ 1) : Safe θ (fun d => x * s d) (x * m) := by
  obtain ⟨hθ, g, hg, e⟩ := h.add_const (-m)
  --> hθ : 0 < θ;  g : Draw → ℝ;  hg : Under g (rexp ((m + -m) / θ))
  --> e : ∀ (d : Draw), rexp ((fun d => s d + -m) d / θ) ≤ g d
  refine (Safe.add_const (s := fun d => x * (s d - m)) (a := 0) ⟨hθ, _, ((hg.const_mul x0).add_const (1 - x)).mono (by simp), fun d => ?_⟩
    (x * m)).mono (fun d => by linarith) (by simp)
  --> d : Draw  ⊢ rexp ((fun d => x * (s d - m)) d / θ) ≤ x * g d + (1 - x)
  grw [← e]
  --> ⊢ rexp ((fun d => x * (s d - m)) d / θ) ≤ x * rexp ((fun d => s d + -m) d / θ) + (1 - x)
  convert @convexOn_exp.2 ((s d + -m) / θ) trivial 0 trivial _ _ x0 (sub_nonneg.2 x1) (by ring) using 2 <;> simp; /-> ⊢ x * (s d - m) / θ = x * ((s d + -m) / θ) -/ field

/-- The run `z` may estimate `x` times one of its targets minus `y` times another. -/
def Mix (z : ℕ) (x y : ℝ) := 0 ≤ x ∧ 0 ≤ y ∧ if z = 1 then x ≤ 1 ∧ y ≤ x ∧ x - y ≤ 2 / 3 else x + y ≤ 1

theorem Mix.abs (h : Mix z x y) : |x - y| ≤ 1 := by unfold Mix at h; /-> h : 0 ≤ x ∧ 0 ≤ y ∧ if z = 1 then x ≤ 1 ∧ y ≤ x ∧ x - y ≤ 2 / 3 else x + y ≤ 1 -/ grind

theorem Mix.drift (h : Mix z x y) (k : ℕ) : (x - y) * (k - 2 ^ 62) ≤ drift z k := by
  unfold Numerics.drift; split_ifs with z1
  --> z1 : z = 1  ⊢ (x - y) * (↑k - 2 ^ 62) ≤ ↑(k - 4611686018427387904 - (k - 4611686018427387904) / 3)
  · obtain ⟨-, a, b⟩ := (if_pos z1).mp h.2.2
    --> a : y ≤ x;  b : x - y ≤ 2 / 3
    generalize e : _ - (_ / 3 : ℕ) = d
    --> d : ℕ;  e : k - 4611686018427387904 - (k - 4611686018427387904) / 3 = d
    --> ⊢ (x - y) * (↑k - 2 ^ 62) ≤ ↑d
    have : 2 * k ≤ 2 ^ 63 + 3 * d := by omega
    rify at this; /-> this : 2 * ↑k ≤ 2 ^ 63 + 3 * ↑d -/ nlinarith only [a, b, this, d.cast_nonneg (α := ℝ)]
  --> z1 : ¬z = 1  ⊢ (x - y) * (↑k - 2 ^ 62) ≤ ↑(apart k 4611686018427387904)
  · grw [le_abs_self (_ * _), abs_mul, h.abs, cast_apart]; /-> ⊢ 1 * |↑k - 2 ^ 62| ≤ |↑k - ↑4611686018427387904| -/ norm_num

theorem error_ge {m m2 kt kb k Y : ℕ} {c : Vec} {T : ℕ → ℝ} (hx : Mix z x y) (hi : i < 4) (hj : j < 4) (r : (reach z m m2 : ℝ) ≤ 2147483648 * scale kt)
    (s : ∑ u ∈ Ix, c u ≤ lane Y a * (exp (1 / 2 ^ 14) * scale kb / 8192 / letter a)) (c0 : ∀ u, 0 ≤ c u)
    (h : ∀ ε, ε = 1 ∨ ε = -1 → ∀ i < 4, ε * (T i - estimate z m m2) ≤
      coef z * big (centre m) * (1.0002 * (∑ u ∈ Ix, cut z e p m m2 ε u * c u + blur z / 2 ^ 52 * (reach z m m2 / 2 ^ 52)))) :
    0 ≤ error z a m k kt kb Y ∧
      -error z a m k kt kb Y ≤ letter a * (x * T i - y * T j - (x - y) * (estimate z m m2 + (k * 4336808689942017736029811203479766845703125e-61 - 2))) := by
  have d : ∑ u ∈ Ix, (x * (cut z e p m m2 (-1) u * c u) + y * (cut z e p m m2 1 u * c u)) ≤ ∑ u ∈ Ix, c u := sum_le_sum fun u _ => by
    --> u : ℕ × ℕ;  x✝ : u ∈ Ix  ⊢ x * (cut z e p m m2 (-1) u * c u) + y * (cut z e p m m2 1 u * c u) ≤ c u
    obtain ⟨b0, b1⟩ := abs_le.1 (bias_le (centre m) (slope z m m2) (ratio 1 e p m u))
    --> b0 : -1 ≤ bias (centre m) (slope z m m2) (ratio 1 e p m u)
    --> b1 : bias (centre m) (slope z m m2) (ratio 1 e p m u) ≤ 1
    obtain ⟨x0, y0, hx⟩ := hx
    --> x0 : 0 ≤ x;  y0 : 0 ≤ y;  hx : if z = 1 then x ≤ 1 ∧ y ≤ x ∧ x - y ≤ 2 / 3 else x + y ≤ 1
    rw [← mul_assoc, ← mul_assoc, ← add_mul]; refine mul_le_of_le_one_left (c0 u) ?_
    --> ⊢ x * cut z e p m m2 (-1) u + y * cut z e p m m2 1 u ≤ 1
    unfold cut; /-> ⊢ ((x * if z = 1 then (1 + -1 * bias (centre m) (slope z m m2) (ratio 1 e p m u)) / 2 else 1) + y * if z = 1 then (1 + 1 * bias (centre m) (slope z m m2) (ratio 1 e p m u)) / 2 else 1) ≤ 1 -/ split_ifs at hx ⊢ <;> nlinarith only [b0, b1, hx]
  have f : x + y ≤ (if z = 1 then 2 else 1 : ℕ) := by obtain ⟨-, -, hx⟩ := hx; /-> hx : if z = 1 then x ≤ 1 ∧ y ≤ x ∧ x - y ≤ 2 / 3 else x + y ≤ 1 -/ split_ifs at hx ⊢ <;> push_cast <;> linarith only [hx]
  rw [sum_add_distrib, ← mul_sum, ← mul_sum] at d
  --> d : x * ∑ i ∈ Ix, cut z e p m m2 (-1) i * c i + y * ∑ i ∈ Ix, cut z e p m m2 1 i * c i ≤ ∑ u ∈ Ix, c u
  have b : big (centre m) ≤ exp ((m / 35184372088832 - 4096 + 1 : ℕ) / 128) := by
    have a := (cast_div m 35184372088832).2
    --> s : ∑ u ∈ Ix, c u ≤ ↑(lane Y a✝) * (rexp (1 / 2 ^ 14) * scale kb / 8192 / letter a✝)
    --> a : ↑m / ↑35184372088832 < ↑(m / 35184372088832) + 1
    generalize m / 35184372088832 = k at a ⊢; clear * - a
    --> a : ↑m / ↑35184372088832 < ↑k + 1  ⊢ big (centre m) ≤ rexp (↑(k - 4096 + 1) / 128)
    refine max_le (one_le_exp (div_nonneg (Nat.cast_nonneg _) (by norm_num))) (exp_le_exp.2 ?_)
    --> ⊢ centre m ≤ ↑(k - 4096 + 1) / 128
    have : k ≤ k - 4096 + 4096 := le_tsub_add
    rw [centre]; rify at a this ⊢; /-> a : ↑m / 35184372088832 < ↑k + 1;  this : ↑k ≤ ↑(k - 4096) + 4096  ⊢ ↑m * 2220446049250313080847263336181640625e-52 - 32 ≤ (↑(k - 4096) + 1) / 128 -/ linarith
  have g : coef z * 1.001 ≤ if z = 1 then (1.001 : ℝ) else 1.06 / zoom z := by unfold coef; split_ifs; simp; rw [div_mul_eq_mul_div]; gcongr; /-> h✝ : ¬z = 1  ⊢ 1.05 * 1.001 ≤ 1.06 -/ norm_num
  have := letter_pos a; have : 0 < scale kb := exp_pos _; have : 0 < scale kt := exp_pos _
  have : 0 ≤ coef z := by unfold coef; /-> ⊢ 0 ≤ if z = 1 then 1 else 1.05 / ↑(zoom z) -/ positivity
  have := one_le_big (centre m)
  --> this : 1 ≤ big (centre m)
  rw [error, gain, haze, show ∀ (d : ℕ) (x y : ℝ), (if d = 0 then 0 else x * d * y) = x * d * y by simp +contextual]
  refine ⟨by positivity, neg_le.1 (le_trans (b := letter a * (coef z * big (centre m) * (1.0002 * (x * ∑ u ∈ Ix, cut z e p m m2 (-1) u * c u +
    y * ∑ u ∈ Ix, cut z e p m m2 1 u * c u + (x + y) * (blur z / 2 ^ 52 * (reach z m m2 / 2 ^ 52)))) + drift z k / 2 ^ 61)) ?_ ?_)⟩
  --> ⊢ -(letter a * …) ≤ letter a * (coef z * big (centre m) * (1.0002 * (x * ∑ u ∈ Ix, cut z e p m m2 (-1) u * c u + y * ∑ u ∈ Ix, cut z e p m m2 1 u * c u + (x + y) * (↑(blur z) / 2 ^ 52 * (↑(reach z m m2) / 2 ^ 52)))) + ↑(drift z k) / 2 ^ 61)
  · have := hx.1; have := hx.2.1
    --> this✝ : 0 ≤ x;  this : 0 ≤ y
    linear_combination letter a * (x * h _ (.inr rfl) i hi + y * h _ (.inl rfl) j hj + hx.drift k / 2 ^ 61)
  grw [d, s, f, r, ← g, ← b, exp_bound_div_one_sub_of_interval (by norm_num) (by norm_num), ← sub_nonneg]
  --> ⊢ 0 ≤ coef z * 1.001 * big (centre m) / 8192 * (↑(lane Y a) * scale kb + ↑(if z = 1 then 2 else 1) * letter a * ↑(blur z) * scale kt / 1152921504606846976) + letter a * ↑(drift z k) * … - letter a * (coef z * big (centre m) * (1.0002 * (↑(lane Y a) * (1 / (1 - 1 / 2 ^ 14) * scale kb / 8192 / letter a) + ↑(if z = 1 then 2 else 1) * (↑(blur z) / 2 ^ 52 * (2147483648 * scale kt / 2 ^ 52)))) + ↑(drift z k) / 2 ^ 61)
  field_simp; ring_nf; /-> ⊢ 0 ≤ coef z * big (centre m) * ↑(lane Y a) * scale kb * (176932311218553769083574493218298654925586505517760512 / 625) + coef z * big (centre m) * ↑(if z = 1 then 2 else 1) * letter a * ↑(blur z) * scale kt * (166143358268312658277763908909400064 / 625) -/ positivity

def total (n i z) := ∑ e ∈ range (2 * nJ), flow e * target n i z e []
def bulk (z : ℕ) : ℝ := (∑ e ∈ range (2 * nJ), flow e * kap z e) / 4503599627370496 - (beta z * 15 : ℕ) / 268435456

def test (r : ℕ → ℝ) (i j : ℕ) (y : ℝ) : ℝ :=
  let phi z := bulk z + sumOf (r 1) + if z = 1 then 0 else sumOf (r z)
  let charge z := Numerics.residual + if z = 1 then 0 else payOf (r z) + quadOf (r z)
  phi i - charge i - y * (phi j + charge j) - (1 - y) ^ 2 * quadOf (r 1) - payOf (r 1) - 20.724 * stake

def side (r i j k) := min (1.5 * test r j i (1 / 3)) (2 * test r j k (1 / 2))

theorem passes {d} (h : Passes d) : let r z := survey (part d z) z; ((∀ z < 4, 0 < r z) ∧ 0 ≤ min (test r 0 1 1) (test r 3 2 1)) ∧
    growth / 4503599627370496 - claim * log 2 ≤ min (side r 0 1 2) (side r 3 2 1) := by
  have this {c} {_ : Decidable c} {a b : ℝ} (h : (if c then (a - b) / log 2 else 1) ≤ claim) : c ∧ a - claim * log 2 ≤ b := by
    split_ifs at h with e
    --> e : c;  h : (a - b) / log 2 ≤ claim
    exacts [⟨e, sub_le_comm.1 ((div_le_iff₀ (by positivity)).1 h)⟩, by norm_num [claim] at h]
  exact this h.1

theorem convex_side {L : ℝ → ℕ → ℝ} (c : ∀ n s, ∃ D, ∀ t, L s n + D * (t - s) ≤ L t n) (h0 : RateGe (fun n => L 0 n - 1 * L 1 n) 0)
    (h1 : RateGe (fun n => L 1 n - 1 / 3 * L 0 n) (g / 1.5)) (h2 : RateGe (fun n => L 1 n - 1 / 2 * L 2 n) (g / 2)) (hx : x ≤ 1.5) : RateGe (L x) g := by
  have k (p q r s : ℝ) (h : 0 ≤ p ∧ 0 ≤ q ∧ 0 ≤ r ∧ g ≤ p * 0 + q * (g / 1.5) + r * (g / 2))
      (e : ∀ n D, (∀ t, L s n + D * (t - s) ≤ L t n) → p * (L 0 n - 1 * L 1 n) + q * (L 1 n - 1 / 3 * L 0 n) + r * (L 1 n - 1 / 2 * L 2 n) - 0 ≤ L x n) : RateGe (L x) g :=
    ((((h0.const_mul h.1).add (h1.const_mul h.2.1)).add (h2.const_mul h.2.2.1)).mono h.2.2.2).of_le 0 fun n => (c n s).elim (e n)
  rcases le_total x 0 with a | a
  --> a : x ≤ 0
  · exact k (1.5 - x) 1.5 0 0 (by grind) fun n D e => by linear_combination e x + mul_le_mul_of_nonpos_left (e 1) a
  --> a : 0 ≤ x
  rcases le_total x 1 with b | b
  --> b : x ≤ 1
  · exact k (x / 2) (1.5 * x) (2 - 2 * x) 1 (by grind) fun n D e => by linear_combination e x + mul_le_mul_of_nonneg_left (e 2) (sub_nonneg.2 b)
  --> b : 1 ≤ x
  · exact k (1.5 - x) 1.5 0 1 (by grind) fun n D e => by linarith [e x, mul_le_mul_of_nonneg_left (e 0) (sub_nonneg.2 b)]

theorem Rows.sum (hf : Rows U z e H u f) (n0 : 17 ≤ n) (l : f (n * wid U + 1) ≠ 1) : ∃ c, col U ≤ c + 1 ∧ f (n * wid U + (col U + 6)) =
    bounds U z (old f (n * wid U + c)) (n * wid U) (f (n * wid U + col U)) (f (n * wid U + (col U + 1))) (f (n * wid U + (col U + 4)))
      (2 ^ 63 - (f (n * wid U + 5) + f (n * wid U + col U) + f (n * wid U + (col U + 5)) * 2 ^ 45)) := by
  have L := layout U
  --> L : cv U = 8 + 17 * U ∧ col U = cv U + nV * U + 11 ∧ wid U = col U + 11
  have A := hf.eq (n := n) (c := col U + 6); have B := hf.eq (n := n) (c := col U - 1)
  --> A : f (n * wid U + (col U + 6)) = cell U z e H (old f (n * wid U + (col U + 6))) (u n) n (col U + 6) (n * wid U + (col U + 6))
  --> B : f (n * wid U + (col U - 1)) = cell U z e H (old f (n * wid U + (col U - 1))) (u n) n (col U - 1) (n * wid U + (col U - 1))
  rw [cell] at A B; generalize 2 ^ 63 = P, 2 ^ 45 = Q at *
  --> P Q : ℕ
  --> ⊢ ∃ c, col U ≤ c + 1 ∧ f (n * wid U + (col U + 6)) = bounds U z (old f (n * wid U + c)) (n * wid U) (f (n * wid U + col U)) (f (n * wid U + (col U + 1))) (f (n * wid U + (col U + 4))) (P - (… + f (n * wid U + (col U + 5)) * Q))
  have s (k) (hk : k ≤ 6) : n * wid U + (col U + 6) - k = n * wid U + (col U + (6 - k)) := by omega
  have t (k) : n * wid U + (col U - 1) - k = n * wid U + (col U + 6) - (k + 7) := by omega
  osimp [s, t, Nat.reduceSub, Nat.reduceAdd, add_zero] at A B
  --> B : f (n * wid U + (col U - 1)) = bounds U z (old f (n * wid U + (col U - 1))) (n * wid U) (f (n * wid U + (col U + 6) - 13)) (f (n * wid U + (col U + 6) - 12)) (f (n * wid U + (col U + 6) - 9)) (P - (f (n * wid U + 5) + f (n * wid U + (col U + 6) - 13) + f (n * wid U + (col U + 6) - 8) * Q))
  split_ifs at A with c
  --> c : True ∧ f (n * wid U + col U) = f (n * wid U + (col U + 6) - 13) ∧ f (n * wid U + (col U + 1)) = f (n * wid U + (col U + 6) - 12) ∧ f (n * wid U + (col U + 4)) = f (n * wid U + (col U + 6) - 9) ∧ f (n * wid U + (col U + 5)) = f (n * wid U + (col U + 6) - 8)
  --> A : f (n * wid U + (col U + 6)) = f (n * wid U + (col U + 6) - 7)
  · exact ⟨col U - 1, by omega, by simp only [c]; rw [A, ← B]; /-> ⊢ f (n * wid U + (col U + 6) - 7) = f (n * wid U + (col U - 1)) -/ exact congrArg f (by omega)⟩
  --> c : ¬(True ∧ f (n * wid U + col U) = f (n * wid U + (col U + 6) - 13) ∧ f (n * wid U + (col U + 1)) = f (n * wid U + (col U + 6) - 12) ∧ f (n * wid U + (col U + 4)) = f (n * wid U + (col U + 6) - 9) ∧ f (n * wid U + (col U + 5)) = f (n * wid U + (col U + 6) - 8))
  --> A : f (n * wid U + (col U + 6)) = bounds U z (old f (n * wid U + (col U + 6))) (n * wid U) (f (n * wid U + col U)) (f (n * wid U + (col U + 1))) (f (n * wid U + (col U + 4))) (P - (f (n * wid U + 5) + f (n * wid U + col U) + f (n * wid U + (col U + 5)) * Q))
  · exact ⟨_, by omega, A⟩

variable (h : Facts)
include h

theorem Node.error_le (hU : U = if z = 1 then 4 else 8) (hf : Rows U z e H u f) (hN : ∀ n ≥ N, Capped n (exp (-1024))) (hi : i < 4) (hj : j < 4) (hz : z < 4)
    (hx : Mix z x y) (he : e < 2 * nJ) (ih : Node U z e f n p) (ok : (run U z e f).ok n = 1) : p.length < window ∧ ∀ a < 2, 0 ≤ (run U z e f).err n a ∧
    -(run U z e f).err n a ≤ letter a * (x * target N i z e (a :: p) - y * target N j z e (a :: p) - (x - y) * (run U z e f).est n a) := by
  have U4 : U = 4 ∨ U = 8 := by split_ifs at hU <;> omega
  have L (c) (hc : c ≤ 10) : c < wid U ∧ col U + c < wid U := by have := (layout U).2.2; clear * - this hc; /-> this : wid U = col U + 11 -/ omega
  obtain ⟨n0, ⟨l, -, -, l2⟩, d, A, -⟩ := id ih
  --> n0 : 17 ≤ n;  l : f (n * wid U + 1) ≠ 1;  l2 : n * wid U + wid U ≤ 2 ^ 28
  --> d : f (n * wid U + 3) = p.length;  A : Above (f (n * wid U + 4)) (f (n * wid U + 5)) (vecs 1 e 0 p)
  obtain ⟨⟨-, hp⟩, v⟩ := (ite_eq_iff.1 ok).resolve_right fun e => zero_ne_one e.2
  --> v : valid z (entry U f n (col U)) (entry U f n (col U + 1)) (entry U f n (col U + 4)) (entry U f n (col U + 6)) = 1
  --> hp : entry U f n 3 < window
  replace v := of_ite v.ge
  --> v : entry U f n (col U + 6) < 9223372036854775808 ∧ entry U f n (col U + 4) < 16384 ∧ ↑(reach z (entry U f n (col U)) (entry U f n (col U + 1))) ≤ 2147483648 * scale (entry U f n (col U + 4)) ∧ (z = 1 ∨ zoom z * apart (entry U f n (col U)) (entry U f n (col U + 1)) ≤ 4503599627370496)
  have E (c) (hc : c < wid U) : entry U f n c = f (n * wid U + c) := by rw [entry, Nat.mod_eq_of_lt hc]
  have F : entry U f n (col U) = _ := E _ (L 0 (by decide)).2
  --> F : entry U f n (col U) = f (n * wid U + col U)
  simp only [E, F, L, d, Nat.reduceLeDiff] at hp v
  --> hp : p.length < window
  --> v : f (n * wid U + (col U + 6)) < 9223372036854775808 ∧ f (n * wid U + (col U + 4)) < 16384 ∧ ↑(reach z (f (n * wid U + col U)) (f (n * wid U + (col U + 1)))) ≤ 2147483648 * scale (f (n * wid U + (col U + 4))) ∧ (z = 1 ∨ zoom z * apart (f (n * wid U + col U)) (f (n * wid U + (col U + 1))) ≤ 4503599627370496)
  refine ⟨hp, fun a ha => ?_⟩
  --> a : ℕ;  ha : a < 2
  obtain ⟨C, hC, Y⟩ := hf.sum n0 l
  --> C : ℕ;  hC : col U ≤ C + 1
  --> Y : f (n * wid U + (col U + 6)) = bounds U z (old f (n * wid U + C)) (n * wid U) (f (n * wid U + col U)) (f (n * wid U + (col U + 1))) (f (n * wid U + (col U + 4))) (2 ^ 63 - (f (n * wid U + 5) + f (n * wid U + col U) + f (n * wid U + (col U + 5)) * 2 ^ 45))
  simp only [run, view, n0.not_gt, if_false, E, F, L, Nat.reduceLeDiff, E (col U + 2 + a) (add_assoc _ 2 a ▸ (L _ (by clear * - ha; omega)).2)]
  replace hC : col U - 11 ≤ C := by clear * - hC; omega
  generalize f (_ + col U) = m, f (_ + (col U + 1)) = m2, f (_ + (col U + 4)) = kt, f (_ + (col U + 5)) = kb, f (_ + (col U + 6)) = r,
    f (_ + (col U + 2 + a)) = k at v Y ⊢
  --> m m2 kt kb r k : ℕ
  --> v : r < 9223372036854775808 ∧ kt < 16384 ∧ ↑(reach z m m2) ≤ 2147483648 * scale kt ∧ (z = 1 ∨ zoom z * apart m m2 ≤ 4503599627370496)
  --> Y : r = bounds U z (old f (n * wid U + C)) (n * wid U) m m2 kt (2 ^ 63 - (f (n * wid U + 5) + m + kb * 2 ^ 45))
  --> ⊢ 0 ≤ error z a m k kt kb r ∧ -error z a m k kt kb r ≤ letter a * (… - (x - y) * (estimate z m m2 + (↑k * 4336808689942017736029811203479766845703125e-61 - 2)))
  have R (c) (hc : c < C) : old f (n * wid U + C) (n * wid U + c) = f (n * wid U + c) := old_eq (Nat.add_lt_add_left hc _)
  obtain ⟨v0, v1, v2, v3⟩ := v
  --> v0 : r < 9223372036854775808;  v1 : kt < 16384;  v2 : ↑(reach z m m2) ≤ 2147483648 * scale kt
  --> v3 : z = 1 ∨ zoom z * apart m m2 ≤ 4503599627370496
  rw [bounds_eq] at Y
  --> Y : r = ∑ i ∈ slots, charge U z (old f (n * wid U + C)) (n * wid U) m m2 kt … i * (2 ^ 37 + capWord (old f (n * wid U + C)) (n * wid U) i % 1024)
  obtain ⟨y0, y1⟩ := lane_sum Y.symm v0 a
  --> y0 : ∀ i ∈ slots, charge U z (old f (n * wid U + C)) (n * wid U) m m2 kt (2 ^ 63 - (f (n * wid U + 5) + m + kb * 2 ^ 45)) i < 2 ^ 26
  --> y1 : lane r a = ∑ i ∈ slots, charge U z (old f (n * wid U + C)) (n * wid U) m m2 kt (2 ^ 63 - (f (n * wid U + 5) + m + kb * 2 ^ 45)) i * portion (capWord (old f (n * wid U + C)) (n * wid U) i % 1024) a
  have := letter_pos a; have : 0 < scale kb := exp_pos _
  let ι (u : ℕ × ℕ) : (_ : ℕ) × ℕ × ℕ := ⟨dly u.1, vert u.1, (u.2 + a) % 2⟩
  have mem (u) (hu : u ∈ Ix) : ι u ∈ slots := by
    obtain ⟨-, -, a, -, b, -⟩ := h.states _ (mem_Ix.1 hu).1
    --> ha : a✝ < 2;  y1 : lane r a✝ = ∑ i ∈ slots, … * portion … a✝;  this✝ : 0 < letter a✝
    --> a : dly u.1 < 16;  b : first (dly u.1) + vert u.1 < first (dly u.1 + 1)
    simp only [slots, ι, mem_sigma, mem_product, mem_range]; /-> ⊢ dly u.1 < 16 ∧ vert u.1 < first (dly u.1 + 1) - first (dly u.1) ∧ (u.2 + a✝) % 2 < 2 -/ exact ⟨a, Nat.lt_sub_iff_add_lt'.2 b, Nat.mod_lt _ two_pos⟩
  have S := sum_le_inj (s := Ix) (t := slots) (G := fun i => (charge U z (old f (n * wid U + C)) (n * wid U) m m2 kt
    (2 ^ 63 - (f (n * wid U + 5) + m + kb * 2 ^ 45)) i * portion (capWord (old f (n * wid U + C)) (n * wid U) i % 1024) a : ℕ))
    ι (fun i => (state i.2.1 i.1, (i.2.2 + a) % 2)) (fun u hu => ⟨mem u hu, Prod.ext (h.states _ (mem_Ix.1 hu).1).2.2.2.2.2.2.1
      (by have := (mem_Ix.1 hu).2; dsimp only [ι]; clear * - this; omega), le_rfl⟩) fun _ _ => Nat.cast_nonneg _
  --> S : ∑ i ∈ Ix, ↑(charge U z (old f (n * wid U + C)) (n * wid U) m m2 kt (2 ^ 63 - (f (n * wid U + 5) + m + kb * 2 ^ 45)) (ι i) * portion (capWord (old f (n * wid U + C)) (n * wid U) (ι i) % 1024) a) ≤ ∑ i ∈ slots, ↑(charge U z (old f (n * wid U + C)) (n * wid U) m m2 kt (2 ^ 63 - (f (n * wid U + 5) + m + kb * 2 ^ 45)) i * portion (capWord (old f (n * wid U + C)) (n * wid U) i % 1024) a)
  rw [← Nat.cast_sum slots, ← y1] at S
  --> S : … ≤ ↑(lane r a)
  replace S := (sum_mul ..).ge.trans (mul_le_mul_of_nonneg_right S (show 0 ≤ exp (1 / 2 ^ 14) * scale kb / 8192 / letter a by positivity))
  --> S : ∑ i ∈ Ix, … * (rexp (1 / 2 ^ 14) * scale kb / 8192 / letter a) ≤ ↑(lane r a) * (rexp (1 / 2 ^ 14) * scale kb / 8192 / letter a)
  have B := A.step h ha
  --> B : Above («to» (2 * f (n * wid U + 4) + a)) (f (n * wid U + 5) + kap 4 (2 * f (n * wid U + 4) + a)) (M 1 a (vecs 1 e 0 p))
  refine error_ge (T := (target N · z e (a :: p))) hx hi hj v2 S (fun _ => by positivity) fun ε hε i hi => target_le h hε hN hi hz he hp v3 B.1 (ex_pos _) B.2 fun u hu => ?_
  --> hf : Rows U z e H u✝ f;  hi✝ : i✝ < 4;  ε : ℝ;  hε : ε = 1 ∨ ε = -1;  u : ℕ × ℕ;  hu : u ∈ Ix
  --> ⊢ (long)
  specialize y0 _ (mem u hu); clear S y1 Y
  --> y0 : charge U z (old f (n * wid U + C)) (n * wid U) m m2 kt … (ι u) < 2 ^ 26  ⊢ (long)
  obtain ⟨hs, hg⟩ := mem_Ix.1 hu
  --> hs : u.1 < nS;  hg : u.2 < 2  ⊢ (long)
  obtain ⟨-, -, s0, s1, -, s2, -⟩ := h.states _ hs
  --> s0 : dly u.1 < 16;  s1 : vert u.1 < nV;  s2 : first (dly u.1) ≤ nS  ⊢ (long)
  obtain ⟨-, -, z0, z1, -⟩ := h.sizes
  --> z0 : nJ * nS < 2147483648;  z1 : nV ≤ 4000  ⊢ (long)
  have s3 : vert u.1 % 4096 = vert u.1 := Nat.mod_eq_of_lt (s1.trans_le (z1.trans (by decide)))
  have U2 : 0 < U / 2 := by rw [hU]; /-> ⊢ 0 < (if z = 1 then 4 else 8) / 2 -/ split_ifs <;> decide
  obtain ⟨⟨L0, L1, -⟩, -, L2, -⟩ := place h U4 hs (lane_lt U2 (u.2 + a))
  --> L0 : cv U ≤ cv U + vert u.1 * U + (2 * 0 + (u.2 + a) % 2)
  --> L1 : cv U + vert u.1 * U + (2 * 0 + (u.2 + a) % 2) < col U - 11
  --> L2 : 8 + (dly u.1 + 1) * U + (2 * 0 + (u.2 + a) % 2) < cv U  ⊢ (long)
  replace L2 : 8 + (u.2 + a) % 2 + dly u.1 * U < C := by
    generalize (u.2 + a) % 2 = g, col U - 11 = c at L1 L2 hC ⊢; /-> g c : ℕ;  L1 : cv U + vert u.1 * U + (2 * 0 + g) < c;  L2 : 8 + (dly u.1 + 1) * U + (2 * 0 + g) < cv U;  hC : c ≤ C  ⊢ 8 + g + dly u.1 * U < C -/ linear_combination L1 + L2 + hC + Nat.zero_le (U + vert u.1 * U + g)
  have w : 0 < covers (capWord (old f (n * wid U + C)) (n * wid U) (ι u)) (f (n * wid U + 4)) u.1 ((u.2 + a) % 2) := by
    have : f (n * wid U + 4) * nS + first (dly u.1) < 2 ^ 32 := ((Nat.add_le_add_left s2 _).trans (row_lt A.1 nS)).trans_lt (z0.trans (by decide))
    simp only [capWord, ι, R 4 (L2.trans_le' (le_add_right (le_add_right (by decide)))), Nat.mod_eq_of_lt this, s3]
    --> ⊢ 0 < covers (pool (gat + 2 * (f (n * wid U + 4) * nS + first (dly u.1) + vert u.1) + (u.2 + a) % 2)) (f (n * wid U + 4)) u.1 ((u.2 + a) % 2)
    exact h.words _ A.1 _ hs _ (Nat.mod_lt _ two_pos)
  obtain ⟨w0, w⟩ := of_ite w; specialize w a ha
  --> w0 : 0 < capWord (old f (n * wid U + C)) (n * wid U) (ι u) % 1024
  --> w : childCap (2 * f (n * wid U + 4) + a) u.1 ((u.2 + a) % 2) + split (capWord (old f (n * wid U + C)) (n * wid U) (ι u) % 1024) a ≤ capWord (old f (n * wid U + C)) (n * wid U) (ι u) + 18014398509481984
  --> ⊢ (long)
  rw [childCap, show ∀ j, ((u.2 + a) % 2 + (2 * j + a)) % 2 = u.2 by clear * - hg; omega] at w
  --> w : cap («to» (2 * f (n * wid U + 4) + a)) u.1 u.2 - kap 4 (2 * f (n * wid U + 4) + a) + … ≤ …
  --> ⊢ (long)
  have x2 : (2 * n + a) / 2 = n ∧ (2 * n + a) % 2 = a ∧ (u.2 + (2 * n + a)) % 2 = (u.2 + a) % 2 := by clear * - ha; exact ⟨by omega, by omega, by omega⟩
  obtain ⟨P, V⟩ := (x2.1.symm ▸ ih : Node U z e f ((2 * n + a) / 2) p).child h U4 hf
  --> P : Ptrs U z f (2 * n + a)
  --> V : ∀ t < U / 2, Vals U f (2 * n + a) t (vecs (tag z t) e t ((2 * n + a) % 2 :: p)) (p.length + 2)
  --> ⊢ (long)
  obtain ⟨b, hb, o, ho⟩ := P _ s0 u.2
  --> b : ℕ;  hb : b ≤ (2 * n + a) / 2 * wid U + 1;  o : ℕ
  --> ho : ∀ t < U / 2, slot U f (2 * n + a) (dly u.1) t u.2 = b + 2 * t + o * beta (tag z t) * 2 ^ 28
  --> ⊢ (long)
  rw [x2.1] at hb; rw [x2.2.1] at V
  --> V : ∀ t < U / 2, Vals U f (2 * n + a) t (vecs (tag z t) e t (a :: p)) (p.length + 2)
  --> hb : b ≤ n * wid U + 1  ⊢ (long)
  have q := ho 0 U2
  --> q : slot U f (2 * n + a) (dly u.1) 0 u.2 = b + 2 * 0 + o * beta (tag z 0) * 2 ^ 28  ⊢ (long)
  simp only [slot, x2, mul_zero, zero_add, add_zero, tag, two_pos, if_true] at q
  --> q : f (n * wid U + (8 + dly u.1 * U + (u.2 + a) % 2)) = b + o * beta 1 * 2 ^ 28  ⊢ (long)
  rw [add_right_comm] at q
  --> q : f (n * wid U + (8 + (u.2 + a) % 2 + dly u.1 * U)) = b + o * beta 1 * 2 ^ 28  ⊢ (long)
  have b1 : b < 2 ^ 28 := hb.trans_lt ((Nat.add_lt_add_left (L 1 (by decide)).1 _).trans_le l2)
  refine item_ge (x := fun t => old f (n * wid U + C) (b + cv U + vert u.1 * U + 2 * t)) (o := o) (ε := joins (p.length + 2) u.1)
    (S := b + o * beta 1 * 2 ^ 28 + (2 ^ 63 - (f (n * wid U + 5) + m + kb * 2 ^ 45)))
    h hz hU v1 ha (h.rounding _ (by clear * - hp; omega) _ hs).1 v2 (by clear * -; omega) w0 (Nat.le_add_of_sub_le (by clear * - w; omega)) (fun t ht => ?_) ?_ y0
  --> t : ℕ;  ht : t < U / 2
  --> ⊢ Near (old f (n * wid U + C) (b + cv U + vert u.1 * U + 2 * t) + o * beta (tag z t) * 2 ^ 28) (vecs (tag z t) e t (a :: p) u) (joins (p.length + 2) u.1)
  · have := V t ht (Nat.add_le_add_right hp.le 2) u hu
    --> this : Near (fetch f (slot U f (2 * n + a) (dly u.1) t u.2 + (cv U + vert u.1 * U))) (vecs (tag z t) e t (a :: p) u) (joins (p.length + 2) u.1)
    obtain ⟨-, c0, c1⟩ : _ ∧ _ + (2 * t + 1) < _ ∧ _ + (2 * t + 1) < _ := (place h U4 hs (lane_lt ht 1)).1
    --> c0 : cv U + vert u.1 * U + (2 * t + 1) < col U - 11;  c1 : cv U + vert u.1 * U + (2 * t + 1) < wid U
    rw [ho t ht, add_right_comm, fetch_add, fetch_eq (by linear_combination hb + c1 + l2), add_right_comm b, ← add_assoc b] at this
    --> this : Near (f (b + cv U + vert u.1 * U + 2 * t) + o * beta (tag z t) * 2 ^ 28) (vecs (tag z t) e t (a :: p) u) (joins (p.length + 2) u.1)
    rwa [old_eq (by linear_combination hb + c0.trans_le hC)]
  · simp only [charge, ι, R _ L2, q, Nat.add_mul_mod_self_right, Nat.mod_eq_of_lt b1, s3, Nat.mod_eq_of_lt v1, Nat.reduceMul, add_zero]

theorem job_safe {job : Draw → ℕ → ℝ} (hU : U = if z = 1 then 4 else 8) (hN : ∀ n ≥ N, Capped n (exp (-1024))) (hi : i < 4) (hj : j < 4) (hz : z < 4)
    (he : e < 2 * nJ) (hx : Mix z x y) (hJ : ∃ H, ∀ d rows, Result U z e H d (job d rows)) :
    ∃ g, Safe stake g (flow e * (x * target N i z e [] - y * target N j z e [])) ∧ ∀ d rows, Below (x - y) (g d) (job d rows) := by
  obtain ⟨H, hJ⟩ := hJ
  --> H : Hints;  hJ : ∀ (d : Draw) (rows : ℕ), Result U z e H d (job d rows)
  have U4 : U = 4 ∨ U = 8 := by split_ifs at hU <;> omega
  have R (u) : Rows U z e H u (work U z e H u) := table_eq
  have S (u) := (R u).spec ⟨(h.tilts z hz).1, mul_nonneg (h.cells.2.2 _ (by omega)).1 (letter_pos _).le⟩
  --> S : ∀ (u : ℕ → ℕ), Run.Spec stake (run U z e (work U z e H u)) (flow e) u
  have O {f n} (o : (run U z e f).ok n = 1) : n < 2 ^ 28 / wid U := ((ite_eq_iff.1 o).resolve_right fun e => zero_ne_one e.2).1.1
  have hσ := hx.abs
  --> hσ : |x - y| ≤ 1
  refine (walk_safe (T := fun p => x * target N i z e p - y * target N j z e p) S (fun u => ⟨hσ, fun n k => ?_⟩)
    (fun _ o => (O o).not_ge (Nat.div_le_self ..)) fun _ _ _ => work_agree).imp fun g => .imp id fun c d rows l => ?_
  swap; /-> g : Draw → ℝ;  c : ∀ (d : Draw) (N : ℕ), have s := run U z e (work U z e H fun x => randint d x 4294967296); s.Done N → (x - y) * ∑ n ∈ range N, s.corr n - (x - y) ^ 2 * ∑ n ∈ range N, Run.quad stake s n - ∑ n ∈ range N, Run.pay stake s n ≤ g d;  d : Draw;  rows : ℕ;  l : 0 < job d rows  ⊢ (x - y) * sumOf (job d rows) - (x - y) ^ 2 * quadOf (job d rows) - payOf (job d rows) ≤ g d -/ · obtain ⟨n, a, b⟩ := hJ d rows l; rw [b] at l ⊢; exact report_le hσ (c d n a) l
  --> u : ℕ → ℕ;  n : ℕ;  k : (run U z e (work U z e H u)).k n ≠ 0  ⊢ (long)
  specialize R u; specialize S u; generalize work U z e H u = f at *
  --> f : ℕ → ℕ;  S : Run.Spec stake (run U z e f) (flow e) u;  R : Rows U z e H u f
  --> k : (run U z e f).k n ≠ 0  ⊢ (long)
  have c (n) : (run U z e f).code n = f (n * wid U + 1) := congrArg (fun c => f (_ + c)) (Nat.mod_eq_of_lt (by simp [layout]))
  have P := (S.ind (Node U z e f) (fun _ => node_root h U4 R hz he) (fun n p l o ih => by
    --> k : (run U z e f).k n✝ ≠ 0;  p : List ℕ;  l : 17 < n ∧ (run U z e f).code n / 2 < n
    --> o : (run U z e f).ok n = 1;  ih : Node U z e f ((run U z e f).code n / 2) p
    --> ⊢ Node U z e f n ((run U z e f).code n % 2 :: p)
    rw [c] at l ih ⊢
    --> l : 17 < n ∧ f (n * wid U + 1) / 2 < n;  ih : Node U z e f (f (n * wid U + 1) / 2) p
    --> ⊢ Node U z e f n (f (n * wid U + 1) % 2 :: p)
    exact ih.step h U4 R l.1 ⟨by have := ih.1; omega, l.2, by omega, (row_lt (O o) _).trans (Nat.div_mul_le_self ..)⟩) k).2
  --> P : Node U z e f n ((run U z e f).word n)  ⊢ (long)
  refine (P.error_le h hU R hN hi hj hz hx he (S.kept k).2.1).imp_left fun l => ?_
  --> l : ((run U z e f).word n).length < window
  --> ⊢ (fun p => x * target N i z e p - y * target N j z e p) ((run U z e f).word n) = letter 0 * (fun p => x * target N i z e p - y * target N j z e p) (0 :: (run U z e f).word n) + letter 1 * (fun p => x * target N i z e p - y * target N j z e p) (1 :: (run U z e f).word n)
  simp only [target_eq h l]; ring

theorem survey_safe (hN : ∀ n ≥ N, Capped n (exp (-1024))) (hi : i < 4) (hj : j < 4) (hz : z < 4) (hx : Mix z x y) :
    ∃ g, Safe stake g (x * total N i z - y * total N j z) ∧ ∀ d, Below (x - y) (g d) (survey d z) := by
  choose! g S B using fun e he => job_safe (e := e) (job := fun d n => if z = 1 then job1 d z e n else job2 d z e n) h rfl hN hi hj hz he hx
    (by split_ifs; /-> e : ℕ;  he : e < 2 * nJ;  h✝ : z = 1  ⊢ ∃ H, ∀ (d : Draw) (rows : ℕ), Result 4 z e H d (job1 d z e rows) -/ exacts [job1_eq z e, job2_eq z e])
  --> g : ℕ → Draw → ℝ
  --> S : ∀ e < 2 * nJ, Safe stake (g e) (flow e * (x * target N i z e [] - y * target N j z e []))
  --> B : ∀ e < 2 * nJ, ∀ (d : Draw) (rows : ℕ), Below (x - y) (g e d) (if z = 1 then job1 d z e rows else job2 d z e rows)
  refine ⟨_, (Safe.sum_parts (h.tilts z hz).1 g S).mono (fun _ => le_rfl) ?_, fun d => ?_⟩
  --> ⊢ ∑ i_1 ∈ range (2 * nJ), flow i_1 * (x * target N i z i_1 [] - y * target N j z i_1 []) ≤ x * total N i z - y * total N j z
  · simp only [total, mul_sum, ← sum_sub_distrib]; /-> ⊢ … ≤ ∑ x_1 ∈ range (2 * nJ), (x * (flow x_1 * target N i z x_1 []) - y * (flow x_1 * target N j z x_1 [])) -/ exact sum_le_sum fun _ _ => le_of_eq (by ring)
  --> d : Draw  ⊢ Below (x - y) (∑ i ∈ range (2 * nJ), g i (part d i)) (survey d z)
  have A (e) (he : e < 2 * nJ) (d n k) : Below (x - y) (g e d) (attempt d z e n k) := by
    fun_induction attempt <;> first | assumption | exact B e he _ _
  unfold survey; extract_lets r; split_ifs with a; swap; /-> r : ℕ → ℝ;  a : ¬∀ e < 2 * nJ, 0 < r e  ⊢ Below (x - y) (∑ i ∈ range (2 * nJ), g i (part d i)) 0 -/ · exact fun l => l.false.elim
  --> r : ℕ → ℝ;  a : ∀ e < 2 * nJ, 0 < r e
  --> ⊢ Below (x - y) … (report (∑ e ∈ range (2 * nJ), sumOf (r e)) (∑ e ∈ range (2 * nJ), quadOf (r e)) (∑ e ∈ range (2 * nJ), payOf (r e)))
  refine report_le hx.abs ?_
  --> ⊢ (x - y) * ∑ e ∈ range (2 * nJ), sumOf (r e) - (x - y) ^ 2 * ∑ e ∈ range (2 * nJ), quadOf (r e) - ∑ e ∈ range (2 * nJ), payOf (r e) ≤ ∑ i ∈ range (2 * nJ), g i (part d i)
  simp only [mul_sum, ← sum_sub_distrib]
  --> ⊢ ∑ x_1 ∈ range (2 * nJ), ((x - y) * sumOf (r x_1) - (x - y) ^ 2 * quadOf (r x_1) - payOf (r x_1)) ≤ …
  exact sum_le_sum fun e he => A e (mem_range.1 he) _ _ _ (a e (mem_range.1 he))

theorem total_eq (hi : i < 4) (N) :
    |Psi i (N + 1 + window) - Psi i (N + window) - beta i * 15 / 2 ^ 28 - (bulk i + total N i 1 + if i = 1 then 0 else total N i i)| ≤ Numerics.residual := by
  refine le_trans (congrArg abs ?_).le (psi_step h hi (N + window))
  --> ⊢ … = Psi i (N + window + 1) - Psi i (N + window) - ∑ e ∈ range (2 * nJ), flow e * E Pw (N + window) fun w => ↑(kap i e) / 2 ^ 52 + gap (dot (fun x => i) w (M i e (hv i (e / 2))) / dot (fun x => i) w fun u => ex (kap i e) * hv i («to» e) u)
  have s : sch N i i = fun _ => i := funext fun _ => ite_self _
  --> s : sch N i i = fun x => i
  rw [add_right_comm N]
  --> ⊢ … - ↑(beta i) * 15 / 2 ^ 28 - (bulk i + total N i 1 + if i = 1 then 0 else total N i i) = Psi i (N + window + 1) - Psi i (N + window) - …
  split_ifs with e <;> [subst e; skip] <;>
    simp only [bulk, total, target, gapAt, vecs, E_add, E_sub, E_const, mul_add, mul_sub, sum_add_distrib, sum_sub_distrib, ← mul_div_assoc, ← sum_div,
      List.length_nil, Nat.sub_zero, Nat.reduceMod, one_ne_zero, if_true, if_false, Nat.cast_mul, *] <;> ring

theorem test_rate (i j y) (ht : ∀ d, Passes d → g ≤ test (fun z => survey (part d z) z) i j y) (c : i < 4 ∧ j < 4 ∧ i ≠ j ∧ 1 / 3 ≤ y ∧ y ≤ 1) :
    RateGe (fun n => Lam (beta i / 2 ^ 24) n - y * Lam (beta j / 2 ^ 24) n) g := by
  obtain ⟨hi, hj, ij, hy⟩ := c
  --> hi : i < 4;  hj : j < 4;  ij : i ≠ j;  hy : 1 / 3 ≤ y ∧ y ≤ 1
  have y0 : 0 ≤ y := by linarith
  let F i (n : ℕ) := Psi i n - n * (beta i * 15 / 2 ^ 28)
  refine .of_le (u := fun n => F i n - y * F j n) (.of_shift window (.of_step ?_)) ((1 + y) * 2048) fun n => ?_
  swap; /-> n : ℕ  ⊢ F i n - y * F j n - (1 + y) * 2048 ≤ Lam (↑(beta i) / 2 ^ 24) n - y * Lam (↑(beta j) / 2 ^ 24) n -/ · linear_combination (abs_le.1 (psi_lam h hi n)).2 + y * (abs_le.1 (psi_lam h hj n)).1
  --> ⊢ ∀ᶠ (n : ℕ) in Filter.atTop, F i (n + window) - y * F j (n + window) + g ≤ F i (n + 1 + window) - y * F j (n + 1 + window)
  filter_upwards [Filter.eventually_forall_ge_atTop.2 (caps h)] with N hN
  --> N : ℕ;  hN : ∀ (y : ℕ), N ≤ y → Capped y (rexp (-1024))
  --> ⊢ F i (N + window) - y * F j (N + window) + g ≤ F i (N + 1 + window) - y * F j (N + 1 + window)
  suffices g + (Numerics.residual - bulk i) + y * (Numerics.residual + bulk j) ≤
      1 * (total N i 1 + if i = 1 then 0 else total N i i) - y * (total N j 1 + if j = 1 then 0 else total N j j) by
    --> this : g + (Numerics.residual - bulk i) + y * (Numerics.residual + bulk j) ≤ 1 * (total N i 1 + if i = 1 then 0 else total N i i) - y * (total N j 1 + if j = 1 then 0 else total N j j)
    unfold F; push_cast; /-> ⊢ Psi i (N + window) - (↑N + ↑window) * (↑(beta i) * 15 / 2 ^ 28) - y * (Psi j (N + window) - (↑N + ↑window) * (↑(beta j) * 15 / 2 ^ 28)) + g ≤ Psi i (N + 1 + window) - (↑N + 1 + ↑window) * (↑(beta i) * 15 / 2 ^ 28) - y * (Psi j (N + 1 + window) - (↑N + 1 + ↑window) * (↑(beta j) * 15 / 2 ^ 28)) -/ linear_combination this + (abs_le.1 (total_eq h hi N)).1 + y * (abs_le.1 (total_eq h hj N)).2
  choose! G S B using fun z hz => survey_safe (z := z) (x := if z = 1 ∨ z = i then 1 else 0) (y := if z = 1 then y else if z = j then 1 else 0)
    h hN hi hj hz (by clear * - hy ij; unfold Mix; /-> z : ℕ  ⊢ (0 ≤ if z = 1 ∨ z = i then 1 else 0) ∧ (0 ≤ if z = 1 then y else if z = j then 1 else 0) ∧ if z = 1 then (if z = 1 ∨ z = i then 1 else 0) ≤ 1 ∧ ((if z = 1 then y else if z = j then 1 else 0) ≤ if z = 1 ∨ z = i then 1 else 0) ∧ ((if z = 1 ∨ z = i then 1 else 0) - if z = 1 then y else if z = j then 1 else 0) ≤ 2 / 3 else ((if z = 1 ∨ z = i then 1 else 0) + if z = 1 then y else if z = j then 1 else 0) ≤ 1 -/ grind)
  --> G : ℕ → Draw → ℝ
  --> S : ∀ z < 4, Safe stake (G z) ((if z = 1 ∨ z = i then 1 else 0) * total N i z - (if z = 1 then y else if z = j then 1 else 0) * total N j z)
  --> B : ∀ z < 4, ∀ (d : Draw), Below ((if z = 1 ∨ z = i then 1 else 0) - if z = 1 then y else if z = j then 1 else 0) (G z d) (survey d z)
  let c z := if z = 1 ∨ z = i then 1 else if z = j then y else 0
  have c0 (z) : 0 ≤ c z := by positivity
  replace S (z hz) := (safe_scale (S z hz) (c0 z) (ite_le_one le_rfl (ite_le_one hy.2 zero_le_one))).mono (fun _ => le_rfl)
    (show _ ≤ (if z = 1 ∨ z = i then 1 else 0) * total N i z - (if z = 1 ∨ z = j then y else 0) * total N j z by
      clear * - ij; simp only [c]; /-> ⊢ (if z = 1 ∨ z = i then 1 else if z = j then y else 0) * … ≤ … -/ split_ifs <;> first | omega | linarith only)
  --> S : ∀ z < 4, Safe stake (fun x => c z * G z x) (… - (if z = 1 ∨ z = j then y else 0) * total N j z)
  have k {i} (hi : i < 4) (x) (F : ℕ → ℝ) : ∑ z ∈ range 4, (if z = 1 ∨ z = i then x else 0) * F z = x * (F 1 + if i = 1 then 0 else F i) := by
    interval_cases i <;> simp [sum_range_succ, mul_add, add_comm]
  rw [← k hi, ← k hj, ← sum_sub_distrib]
  --> ⊢ … ≤ ∑ x ∈ range 4, ((if x = 1 ∨ x = i then 1 else 0) * total N i x - (if x = 1 ∨ x = j then y else 0) * total N j x)
  refine (Safe.sum_parts (h.tilts i hi).1 _ S).conclude h.2.2.2.2.2.2.2.2.2.2.2.2.2.2.2.1 fun d hd => ?_
  --> d : Draw;  hd : Passes d  ⊢ … + 20.724 * stake ≤ ∑ i ∈ range 4, c i * G i (part d i)
  grw [← sum_le_sum fun z hz => mul_le_mul_of_nonneg_left (B z (mem_range.1 hz) _ ((passes hd).1.1 z (mem_range.1 hz))) (c0 z), ht d hd]
  simp only [c, test]; clear * - hi hj ij
  interval_cases i <;> interval_cases j <;> first | contradiction | apply le_of_eq; simp [sum_range_succ]; ring

theorem lam_convex (s n) : ∃ D, ∀ t, Lam s n + D * (t - s) ≤ Lam t n := by
  have this (t) := E_mono (p := Pw) (n := n) fun w _ => (UpperModel.walls (Q_weight h) (Q_sum h)).tangent (exp_pos (-s)) (exp_pos (-t)) w
  --> this : ∀ (t : ℝ), (E Pw n fun w => (log (rexp (-t)) - log (rexp (-s))) * (Kwd (rexp (-s)) false (Q 0) w / Kw (rexp (-s)) false (Q 0) w)) ≤ E Pw n fun w => log (Kw (rexp (-t)) false (Q 0) w) - log (Kw (rexp (-s)) false (Q 0) w)
  simp only [E_const_mul, E_sub, log_exp] at this
  --> this : ∀ (t : ℝ), ((-t - -s) * E Pw n fun w => Kwd (rexp (-s)) false (Q 0) w / Kw (rexp (-s)) false (Q 0) w) ≤ (E Pw n fun w => log (Kw (rexp (-t)) false (Q 0) w)) - E Pw n fun w => log (Kw (rexp (-s)) false (Q 0) w)
  generalize E Pw n _ = D at this
  --> D : ℝ;  this : ∀ (t : ℝ), (-t - -s) * D ≤ …
  exact ⟨n / 16 - D, fun t => by unfold Lam; /-> t : ℝ  ⊢ (E Pw n fun w => log (Kw (rexp (-s)) false (Q 0) w)) + ↑n * (s / 16) + (↑n / 16 - D) * (t - s) ≤ (E Pw n fun w => log (Kw (rexp (-t)) false (Q 0) w)) + ↑n * (t / 16) -/ linarith [this t]⟩

theorem upper : Upper claim := by
  refine upper_of_good (by norm_num [claim]) fun z z0 _ => good_of_lyap_walls (a := growth / 4503599627370496 - claim * log 2 + log z / 16)
    (Q_weight h) (Q_sum h) (by linarith) ?_ (by rw [ex_eq, log_exp]; /-> z : ℝ;  z0 : 1 / 8 < z;  x✝ : z ≤ 1  ⊢ ↑growth / 2 ^ 52 - (↑growth / 4503599627370496 - claim * log 2 + log z / 16) + log z / 16 ≤ claim * log 2 -/ linarith)
  --> z : ℝ;  z0 : 1 / 8 < z;  x✝ : z ≤ 1
  --> ⊢ LyapGe Pw (Kw z false (Q 0)) (↑growth / 4503599627370496 - claim * log 2 + log z / 16)
  suffices RateGe (Lam (-log z)) (growth / 4503599627370496 - claim * log 2) from
    (this.add (rateGe_linear _)).of_le 0 fun n => by rw [Lam, neg_neg, exp_log (by linarith)]; /-> this : RateGe (Lam (-log z)) (↑growth / 4503599627370496 - claim * log 2);  n : ℕ  ⊢ (E Pw n fun w => log (Kw z false (Q 0) w)) + ↑n * (-log z / 16) + ↑n * (log z / 16) - 0 ≤ E Pw n fun x => log (Kw z false (Q 0) x) -/ linarith
  --> ⊢ RateGe (Lam (-log z)) (↑growth / 4503599627370496 - claim * log 2)
  let L (b c s : ℝ) := Lam ((beta0 + (b + c * s) * step) / 2 ^ 24)
  have C (b c n s) : ∃ D, ∀ t, L b c s n + D * (t - s) ≤ L b c t n := by
    obtain ⟨D, e⟩ := lam_convex h ((beta0 + (b + c * s) * step) / 2 ^ 24) n
    --> D : ℝ
    --> e : ∀ (t : ℝ), Lam ((↑beta0 + (b + c * s) * ↑step) / 2 ^ 24) n + D * (t - (↑beta0 + (b + c * s) * ↑step) / 2 ^ 24) ≤ Lam t n
    exact ⟨D * c * step / 2 ^ 24, fun t => le_trans (by unfold L; linarith) (e _)⟩
  obtain ⟨s, e⟩ : ∃ s : ℝ, -log z = (beta0 + s * step) / 2 ^ 24 := ⟨(-log z * 2 ^ 24 - beta0) / step, by have := h.sizes.2.2.2.2.1; /-> this : 0 < step  ⊢ -log z = (↑beta0 + (-log z * 2 ^ 24 - ↑beta0) / ↑step * ↑step) / 2 ^ 24 -/ field⟩
  have P := @passes; simp only [side, le_min_iff, ← div_le_iff₀' (by norm_num : (0 : ℝ) < 1.5), ← div_le_iff₀' (two_pos (α := ℝ))] at P
  have T {g} (i j y) (ht k) {b c s t : ℝ} (e : b + c * s = (i : ℕ) ∧ b + c * t = (j : ℕ)) :=
    show RateGe (fun n => L b c s n - y * L b c t n) g from cast (by simp [L, e, beta]) (test_rate (g := g) h i j y ht k)
  --> T : ∀ {g : ℝ} (i j : ℕ) (y : ℝ), (∀ (d : Draw), Passes d → g ≤ test (fun z => survey (part d z) z) i j y) → i < 4 ∧ j < 4 ∧ i ≠ j ∧ 1 / 3 ≤ y ∧ y ≤ 1 → ∀ {b c s t : ℝ}, b + c * s = ↑i ∧ b + c * t = ↑j → RateGe (fun n => L b c s n - y * L b c t n) g
  rw [e]; rcases le_total s 1.5 with l | l
  --> l : s ≤ 1.5
  --> ⊢ RateGe (Lam ((↑beta0 + s * ↑step) / 2 ^ 24)) (↑growth / 4503599627370496 - claim * log 2)
  on_goal 1 =>
    rw [show s = 0 + 1 * s by ring]
    --> ⊢ RateGe (Lam ((↑beta0 + (0 + 1 * s) * ↑step) / 2 ^ 24)) (↑growth / 4503599627370496 - claim * log 2)
    refine convex_side (L := L 0 1) (C 0 1) (T 0 1 _ ?_ ?_ ?_) (T 1 0 _ ?_ ?_ ?_) (T 1 2 _ ?_ ?_ ?_) l
  on_goal -1 =>
    --> l : 1.5 ≤ s
    --> ⊢ RateGe (Lam ((↑beta0 + s * ↑step) / 2 ^ 24)) (↑growth / 4503599627370496 - claim * log 2)
    rw [show s = 3 + -1 * (3 - s) by ring]
    --> ⊢ RateGe (Lam ((↑beta0 + (3 + -1 * (3 - s)) * ↑step) / 2 ^ 24)) (↑growth / 4503599627370496 - claim * log 2)
    refine convex_side (L := L 3 (-1)) (C 3 (-1)) (T 3 2 _ ?_ ?_ ?_) (T 2 3 _ ?_ ?_ ?_) (T 2 1 _ ?_ ?_ ?_) (by linarith)
  --> ⊢ ∀ (d : Draw), Passes d → 0 ≤ test (fun z => survey (part d z) z) 0 1 1
  all_goals first | (with_reducible refine fun d hd => ?_); simp only [P hd] | norm_num
end
end Cap

end

section -- Cap.Final


theorem main : Facts → Upper (0.0839927566220036) :=
  Cap.upper

end
```
